# Spontaneous magnetisation of a spin-1 ferromagnet in three dimensions: bounds proved in Lean

## Problem

In this Blume–Capel model, each site of the cubic lattice carries a spin σ that is −1, 0 or 1. A configuration has weight exp((2/3) Σ σ(x) σ(y) − Σ σ(x)²), where the first sum is over the bonds and the second over the sites. Let m(n) be the mean spin at the origin when all spins outside the cube [−n, n]³ are 1. The number is the spontaneous magnetisation: the limit of m(n), which is also its infimum.

## Result

The exact value is between 0.9315953296967040401729 and 0.9315953296967040404297. The gap is 2.8e-19 of its size.

## The claim in Lean 4

```lean
import Mathlib

namespace Problem

noncomputable section

abbrev Site := Fin 3 → ℤ

def box (n : ℕ) : Finset Site := Fintype.piFinset fun _ => Finset.Icc (-(n : ℤ)) n

def spin {n : ℕ} (σ : box n → Fin 3) (x : Site) : ℝ :=
  if h : x ∈ box n then ((σ ⟨x, h⟩).val : ℝ) - 1 else 1

/-- The first sum includes every bond that touches `box n`. -/
def weight (n : ℕ) (σ : box n → Fin 3) : ℝ :=
  Real.exp (2 / 3 * (∑ x ∈ box (n + 1), ∑ i : Fin 3, spin σ x * spin σ (x + Pi.single i 1))
    - ∑ x ∈ box n, spin σ x ^ 2)

def magnetisation (n : ℕ) : ℝ :=
  (∑ σ : box n → Fin 3, spin σ 0 * weight n σ) / ∑ σ : box n → Fin 3, weight n σ

end

end Problem

noncomputable def value : ℝ :=
  ⨅ n : ℕ, Problem.magnetisation n

def Lower (b : ℝ) : Prop := b ≤ value

def Upper (b : ℝ) : Prop := value ≤ b
```

## Numerical facts for the lower bound

The proof assumes some finite numerical facts, as the proposition `Facts`, with their definitions in the namespace `Numerics`. They were checked in ball arithmetic by a generated program, which isn't shown.

## Proof for the lower bound

Comments that start with `-->` or `/->` are Lean's own output: what is new in the first goal and its hypotheses before the next tactic, apart from very long entries. In them, … is a subterm that hasn't changed since that goal or hypothesis was last shown.

```lean
section -- BC.Quick

/-! Settings that only make the elaboration faster and the list of dependencies shorter. -/
namespace BC
instance : CharZero ℝ := inferInstance
instance : AddLeftMono ℝ := inferInstance
instance : AddRightMono ℝ := inferInstance
instance : AddLeftStrictMono ℝ := inferInstance
instance : AddRightStrictMono ℝ := inferInstance
instance : AddLeftReflectLE ℝ := inferInstance
instance : AddRightReflectLE ℝ := inferInstance
instance : IsOrderedRing ℝ := inferInstance
instance : IsOrderedAddMonoid ℝ := inferInstance
instance : PosMulMono ℝ := inferInstance
instance : MulPosMono ℝ := inferInstance
instance : ExistsAddOfLE ℝ := inferInstance
instance : PosMulStrictMono ℝ := inferInstance
instance : MulPosStrictMono ℝ := inferInstance
instance : PosMulReflectLT ℝ := inferInstance
instance : MulPosReflectLT ℝ := inferInstance
instance : NoZeroDivisors ℝ := inferInstance
instance : CharZero ℕ := inferInstance
instance : AddLeftMono ℕ := inferInstance
instance : AddRightMono ℕ := inferInstance
instance : AddLeftStrictMono ℕ := inferInstance
instance : AddRightStrictMono ℕ := inferInstance
instance : AddLeftReflectLE ℕ := inferInstance
instance : AddRightReflectLE ℕ := inferInstance
instance : IsOrderedRing ℕ := inferInstance
instance : IsOrderedAddMonoid ℕ := inferInstance
instance : PosMulMono ℕ := inferInstance
instance : MulPosMono ℕ := inferInstance
instance : ExistsAddOfLE ℕ := inferInstance
instance : IsOrderedRing ℤ := inferInstance
variable {a b c d : ℝ}
@[gcongr high + 2] lemma mul_le_left (h : b ≤ c) (k : 0 ≤ a) : a * b ≤ a * c := mul_le_mul_of_nonneg_left h k
@[gcongr high + 2] lemma mul_le_right (h : b ≤ c) (k : 0 ≤ a) : b * a ≤ c * a := mul_le_mul_of_nonneg_right h k
@[gcongr high + 1] lemma mul_le_both (h : a ≤ b) (k : c ≤ d) (c0 : 0 ≤ c) (b0 : 0 ≤ b) : a * c ≤ b * d := mul_le_mul h k c0 b0
macro "quick" : command => `(
  attribute [-instance] supSet_to_nonempty infSet_to_nonempty top_nonempty bot_nonempty ConnectedSpace.toNonempty IrreducibleSpace.toNonempty
    AddTorsor.nonempty Torsor.nonempty CategoryTheory.IsConnected.is_nonempty One.instNonempty Zero.instNonempty Nontrivial.to_nonempty
    Group.IsPerfect.subsingleton_of_isMulCommutative IdemSemiring.toCanonicallyOrderedAdd Invertible.toNeZero
    TestFunctionClass.toDFunLike ContDiffMapSupportedInClass.toDFunLike RKHS.instFunLike
  attribute [-simp] Real.one_le_cosh Real.sinh_nonneg_iff
  set_option linter.all false)
end BC

end

section -- BC.Fast

/-! Faster versions of `linarith` and `positivity` for the real numbers, which fall back on the usual ones. They build ordinary proof terms. -/
namespace BC.Fast
open Lean Meta Elab Tactic Mathlib Mathlib.Tactic
open Lean.Grind.CommRing (Poly Mon)

structure Hyp where
  (a b proof : Expr)
  strict : Bool

variable {a b x : ℝ}
lemma start (n : ℕ) (h : a < b) : (n + 1) * (a - b) < 0 := mul_neg_of_pos_of_neg n.cast_add_one_pos (sub_neg.2 h)
lemma step (n : ℕ) (h : a ≤ b) (k : x < 0) : x + n * (a - b) < 0 :=
  add_neg_of_neg_of_nonpos k (mul_nonpos_of_nonneg_of_nonpos n.cast_nonneg (sub_nonpos.2 h))
lemma finish (k : x < 0) (h : x = 0) : False := k.ne h
lemma weaken (h : a < b) : a ≤ b := h.le
lemma ofEq (h : a = b) : a ≤ b ∧ b ≤ a := ⟨h.le, h.ge⟩
lemma notLe (h : ¬a ≤ b) : b < a := not_le.1 h
lemma notLt (h : ¬a < b) : b ≤ a := not_lt.1 h
lemma one : (0 : ℝ) < 1 := one_pos

def app (n : Name) := mkAppN (.const n [])

/-- `e` as a polynomial in its atoms, divided by a positive integer. -/
partial def poly (e : Expr) : AtomM (Poly × Int) := do
  let e ← whnfR e
  let atom (e) : AtomM (Poly × Int) := return (.ofVar (← AtomM.addAtom e).1, 1)
  let add (s : Int) (p q : Poly × Int) := let l : Int := p.2.lcm q.2; ((p.1.mulConst (l / p.2)).combine (q.1.mulConst (s * l / q.2)), l)
  let mul (p q : Poly × Int) := (p.1.mul q.1, p.2 * q.2)
  match e.getAppFnArgs with
  | (``HAdd.hAdd, #[_, _, _, _, a, b]) => return add 1 (← poly a) (← poly b)
  | (``HSub.hSub, #[_, _, _, _, a, b]) => return add (-1) (← poly a) (← poly b)
  | (``HMul.hMul, #[_, _, _, _, a, b]) => return mul (← poly a) (← poly b)
  | (``Neg.neg, #[_, _, a]) => return mul (.num (-1), 1) (← poly a)
  | (``HDiv.hDiv, #[_, _, _, _, a, b]) =>
    if let (.num n, d) ← poly b then if 0 < n then return mul (.num d, n) (← poly a)
    return mul (← atom (mkApp2 e.appFn!.appFn! b b)) (← poly a)
  | (``HPow.hPow, #[_, .const ``Nat _, _, _, a, n]) =>
    let some n ← (evalNat n).run | atom e
    let (p, d) ← poly a
    return (p.pow n, d ^ n)
  | (``OfNat.ofNat, #[_, .lit (.natVal n), _]) => return (.num n, 1)
  | (``OfScientific.ofScientific, #[_, _, m, .const ``true _, k]) => return (.num ((← (evalNat m).run).getD 0), 10 ^ (← (evalNat k).run).getD 0)
  | _ => atom e

partial def hyps (h t : Expr) : MetaM (List Hyp) := do
  let via (n a b) := do let h := app n #[a, b, h]; hyps h (← inferType h)
  let t ← whnfR (← instantiateMVars t)
  match t.getAppFnArgs with
  | (``And, #[p, q]) => return (← hyps (app ``And.left #[p, q, h]) p) ++ (← hyps (app ``And.right #[p, q, h]) q)
  | (``LE.le, #[.const ``Real _, _, a, b]) => return [⟨a, b, h, false⟩]
  | (``LT.lt, #[.const ``Real _, _, a, b]) => return [⟨a, b, h, true⟩]
  | (``Eq, #[.const ``Real _, a, b]) => via ``ofEq a b
  | (``Not, #[p]) => match p.getAppFnArgs with
    | (``LE.le, #[.const ``Real _, _, a, b]) => via ``notLe a b
    | (``LT.lt, #[.const ``Real _, _, a, b]) => via ``notLt a b
    | _ => return []
  | _ => return []

def terms : Poly → List (Mon × Int)
  | .num k => if k = 0 then [] else [(.unit, k)]
  | .add k m p => (m, k) :: terms p

/-- Drops the inequalities with a term that nothing can cancel. -/
partial def prune {α} (l : List (List (Mon × Int) × α)) : List (List (Mon × Int) × α) :=
  let s := Std.HashSet.ofList (l.flatMap (·.1.map fun (m, k) => (hash m, k.sign)))
  let l' := l.filter (·.1.all fun (m, k) => s.contains (hash m, -k.sign))
  if l'.length = l.length then l else prune l'

def refute (hs : List Expr) : MetaM Expr := do
  let hs ← (app ``one #[] :: hs).flatMapM fun h => do hyps h (← inferType h)
  let l := prune <| ← AtomM.run .reducible <| hs.mapM fun h => do
    let (p, c) ← poly h.a
    let (q, d) ← poly h.b
    return (terms ((p.mulConst (c.lcm d / c)).combine (q.mulConst (-c.lcm d / d))), h, c.lcm d)
  let ms := (l.flatMap (·.1.map (hash ·.1))).eraseDups
  let cert ← Linarith.CertificateOracle.simplexAlgorithmSparse.produceCertificate
    (l.map fun (p, h, _) => ⟨if h.strict then .lt else .le, p.map fun (m, k) => (ms.idxOf (hash m), k)⟩) ms.length
  let used := l.zipIdx.filterMap fun ((_, h, d), i) => cert[i]?.map (h, · * d)
  let ((h, n) :: s, t) := used.partition (·.1.strict) | failure
  let mut p := app ``start #[h.a, h.b, mkNatLit (n - 1), h.proof]
  for (h, n) in s ++ t do
    p := app ``step #[h.a, h.b, (← inferType p).appFn!.appArg!, mkNatLit n, if h.strict then app ``weaken #[h.a, h.b, h.proof] else h.proof, p]
  p := app ``finish #[(← inferType p).appFn!.appArg!, p]
  let g ← mkFreshExprMVar (← inferType p).bindingDomain!
  AtomM.run .reducible (Ring.proveEq g.mvarId!)
  return p.app (← instantiateMVars g)

elab_rules : tactic | `(tactic| linarith $[only%$o]? $[[$args,*]]?) => withMainContext do
  let t ← whnfR (← getMainTarget)
  let contra ← match t.getAppFnArgs with
    | (``LE.le, #[.const ``Real _, _, a, b]) => pure (some (app ``notLt #[b, a]))
    | (``LT.lt, #[.const ``Real _, _, a, b]) => pure (some (app ``notLe #[b, a]))
    | (``False, _) => pure none
    | _ => throwUnsupportedSyntax
  let args ← ((args.map (·.getElems)).getD #[]).mapM (elabTermWithoutNewMVars `linarith)
  let hs := (args ++ (← if o.isSome then pure #[] else getLocalHyps)).toList
  liftMetaFinishingTactic fun g => do
    let some f := contra | g.assign (← refute hs)
    g.assign <| f.app <| ← withLocalDeclD `h (← inferType f).bindingDomain!.appArg! fun h => do mkLambdaFVars #[h] (← refute (h :: hs))

lemma add0 (h : 0 ≤ a) (k : 0 ≤ b) : 0 ≤ a + b := add_nonneg h k
lemma mul0 (h : 0 ≤ a) (k : 0 ≤ b) : 0 ≤ a * b := mul_nonneg h k
lemma div0 (h : 0 ≤ a) (k : 0 ≤ b) : 0 ≤ a / b := div_nonneg h k
lemma pow0 (n : ℕ) (h : 0 ≤ a) : 0 ≤ a ^ n := pow_nonneg h n
lemma sq0 : 0 ≤ a ^ 2 := sq_nonneg a
lemma abs0 : 0 ≤ |a| := abs_nonneg a
lemma cast0 (n : ℕ) : (0 : ℝ) ≤ n := n.cast_nonneg

partial def nonneg (hs : List Hyp) (e : Expr) : MetaM Expr := do
  if let some h := hs.find? (·.b == e) then return if h.strict then app ``weaken #[h.a, e, h.proof] else h.proof
  let both (n a b) := return app n #[a, b, ← nonneg hs a, ← nonneg hs b]
  match e.getAppFnArgs with
  | (``HAdd.hAdd, #[_, _, _, _, a, b]) => both ``add0 a b
  | (``HMul.hMul, #[_, _, _, _, a, b]) => both ``mul0 a b
  | (``HDiv.hDiv, #[_, _, _, _, a, b]) => both ``div0 a b
  | (``HPow.hPow, #[_, .const ``Nat _, _, _, a, n]) => if n.nat? = some 2 then return app ``sq0 #[a] else return app ``pow0 #[a, n, ← nonneg hs a]
  | (``abs, #[_, _, _, a]) => return app ``abs0 #[a]
  | (``Real.sqrt, #[a]) => return app ``Real.sqrt_nonneg #[a]
  | (``Real.exp, #[a]) => return app ``Real.exp_nonneg #[a]
  | (``Nat.cast, #[_, _, n]) => return app ``cast0 #[n]
  | _ => Mathlib.Meta.Positivity.proveNonneg e

elab_rules : tactic | `(tactic| positivity) => liftMetaFinishingTactic fun g => do
  let [⟨a, b, _, false⟩] ← hyps default (← g.getType) | throwUnsupportedSyntax
  unless a.nat? = some 0 ∧ (← whnfR (← g.getType)).isAppOf ``LE.le do throwUnsupportedSyntax
  let hs ← (← getLocalHyps).toList.flatMapM fun h => do hyps h (← inferType h)
  g.assign (← nonneg (hs.filter (·.a.nat? = some 0)) b)

end BC.Fast

end

section -- BC.Types

/-! The structures. They come first because Lean waits for all earlier proofs before it declares one. -/
quick
namespace BC
open Finset Matrix Real
noncomputable section

variable {ι α : Type} [Fintype ι] [DecidableEq ι]

def nrm (x : ι → ℝ) : ℝ := ‖(WithLp.toLp 2 x : EuclideanSpace ℝ ι)‖

def sv (s : Fin 3) : ℝ := (s.val : ℝ) - 1

def IsB (B : Fin 3 → Fin 3 → ℝ) : Prop := ∀ s s', ∑ p, B s p * B s' p = exp (2 / 3 * (sv s * sv s'))

abbrev Ten (α R : Type) := α → α → α → α → R

/-- An orthonormal eigenbasis: the rows of `O`. -/
structure Eig (T : Matrix ι ι ℝ) where
  O : Matrix ι ι ℝ
  l : ι → ℝ
  h1 : O * Oᵀ = 1
  h2 : Oᵀ * O = 1
  hT : O * T = diagonal l * O

inductive Pol : (ℂ → ℂ) → Prop
  | const (a) : Pol fun _ => a
  | id : Pol fun z => z
  | add {F G} : Pol F → Pol G → Pol fun z => F z + G z
  | mul {F G} : Pol F → Pol G → Pol fun z => F z * G z

/-- Two of the numbers are near 1, and the rest are near 0. -/
structure P2 (x : ι → ℝ) (ε : ℝ) : Prop where
  h0 : ∀ i, 0 ≤ x i
  h1 : ∀ i, x i ≤ 1
  s1 : ∑ i, x i ≤ 2 + 3 * ε
  s2 : 2 - 5 * ε ≤ ∑ i, x i ^ 2

structure Contr (S : Matrix ι ι ℝ) : Prop where
  symm : ∀ i j, S i j = S j i
  row : ∀ i, ∑ j, S i j ^ 2 ≤ 1

structure Nice (W : Ten α ℝ) (o : α) : Prop where
  s12 : ∀ l r, W l r = W r l
  swap : ∀ l r d u, W l r d u = W d u l r
  pos : 0 < W o o o o

/-- There are `q` hidden states, and a bond has `D` components. -/
structure Cap (R : Type) (q D : ℕ) where
  u : ℕ → ℕ → R
  P : ℕ → ℕ → R

/-- A tensor `∑ w u⁴`, with edge matrices `E` and a diagonal corner matrix `c`. -/
structure Ctm (S α ι : Type) where
  w : S → ℝ
  u : S → α → ℝ
  E : α → Matrix ι ι ℝ
  c : ι → ℝ
  sym : ∀ a i j, E a i j = E a j i
  pos : ∀ i, 0 < c i

structure Approx (T : Matrix ι ι ℝ) (φ : ι → ℝ) (ρ : ℝ) : Prop where
  z0 : |φ ⬝ᵥ φ - 1| ≤ 1e-15
  z1 : |φ ⬝ᵥ T *ᵥ φ - 1| ≤ 2e-13
  large : 1e-21 ≤ ρ ^ 2
  res : nrm (T *ᵥ φ - φ) ≤ ρ
  small : ρ ^ 2 ≤ 4e-13

/-- `F` is a polynomial extension of `f`. -/
structure En (F : ℂ → ℂ) (f : ℝ → ℝ) : Prop where
  pol : Pol F
  real : ∀ x : ℝ, F x = f x

structure Nodes (N : ℕ) (h : ℕ → ℝ) (c ρ : ℝ) : Prop where
  zero : h 0 = 0
  inside : ∀ t < N + 1, |h t - c| < ρ
  inj : ∀ t < N + 1, ∀ j < t, h t ≠ h j

/-- The coefficients of the cap (first index 0) and of a bulk layer (first index 1). -/
structure Fam where
  (q D du dp : ℕ)
  (uc pc : ℕ → ℕ → ℕ → ℕ → ℝ)
  B : ℕ → ℕ → ℝ
  (m p : ℝ)

/-- To first order, the bulk layer is the Blume–Capel model in a field. -/
structure Fam.Phys (F : Fam) : Prop where
  isB : IsB fun s p => F.B s p
  u0 : ∀ s l, F.uc 1 s l 0 = F.B s l
  u1 : ∀ s t, ∑ l : Fin 3, (F.uc 1 s l 1 * F.B t l + F.B s l * F.uc 1 t l 1) = 0
  p0 : ∀ s l, F.pc 1 s l 0 = Real.exp (-F.p - (s - 1) ^ 2) * F.B s l
  p1 : ∀ s l, F.pc 1 s l 1 = (s - 1 - F.m) * F.pc 1 s l 0
  deg : 0 < F.du ∧ 0 < F.dp

end
end BC

end

section -- BC.Lift


/-! Generated. The assertions, and the local definitions of `Numerics.node` for the task `Job.k`. -/
quick
namespace BC
noncomputable section
structure Top : Prop where
  sizes : (((0 : ℕ) < Numerics.«du») ∧ (((0 : ℕ) < Numerics.«dp») ∧ (((2 : ℕ) ≤ Numerics.«hl») ∧ (((0 : ℕ) < Numerics.«Q») ∧ ((Numerics.«Q» = (12 : ℕ)) ∧ (((0 : ℕ) < Numerics.«DD») ∧ (Numerics.«DD» = (7 : ℕ))))))))
  jobs : (∀ «j» : ℕ, «j» < (Numerics.«cfg» (9 : ℕ)) → … (the rest restates the numerics in Lean)
lemma Top.of : Facts → Top := fun ⟨h_sizes, h_jobs, h_sched, h_sched0, h_sched1, h_sched2, h_perron, h_tasks, h_rules, h_count, h_circles, h_small, h_slopes, h_depth, h_tilts, h_perron1, h_num, h_bounds, _⟩ => ⟨h_sizes, h_jobs, h_sched, h_sched0, h_sched1, h_sched2, h_perron, h_tasks, h_rules, h_count, h_circles, h_small, h_slopes, h_depth, h_tilts, h_perron1, h_num, h_bounds⟩
lemma holds {p : Prop} {_ : Decidable p} (h : (if p then 0 else 1) = 0) : p := by simpa using h
lemma sum_flat {M : Type} [AddCommMonoid M] (m n : ℕ) (f : ℕ → ℕ → M) :
    ∑ i ∈ .range m, ∑ j ∈ .range n, f i j = ∑ s ∈ .range (m * n), f (s / n) (s % n) := by
  simp only [Finset.sum_range]; rw [← Fintype.sum_prod_type']
  exact (Fintype.sum_equiv finProdFinEquiv.symm _ _ fun _ => rfl).symm
class Job where k : ℕ
/-- Reflexivity, checked by the kernel alone. -/
elab "krfl" : tactic => Lean.Elab.Tactic.liftMetaFinishingTactic fun g => do
  g.assign (← Lean.Meta.mkEqRefl (← g.getType).appArg!)
section
open Lean Meta
def nested := [`part, `low, `sharp, `fine, `T3]
def addDef (args : Array Expr) (n : Name) (t v : Expr) : MetaM Unit := do
  let value ← mkLambdaFVars args v
  let hints := .regular (getMaxHeight (← getEnv) value + 1)
  addDecl (.defnDecl {name := `BC.Nd ++ n, levelParams := [], type := ← mkForallFVars args t, value, hints, safety := .safe})
  enableRealizationsForConst (`BC.Nd ++ n)
/-- Makes an ordinary definition `Nd.x` for each `let x`, and `Nd.name` for the final value. -/
partial def liftDefs (name : Name) (args xs : Array Expr) : Expr → MetaM Unit
  | .mdata _ e => liftDefs name args xs e
  | .lam n t b _ => withLocalDeclD n t fun i => liftDefs name (args.push i) (xs.push i) b
  | .letE n t v b _ => do
    if n ∈ nested then liftDefs n args xs v else addDef args n t (v.instantiateRev xs)
    liftDefs name args (xs.push (mkAppN (.const (`BC.Nd ++ n) []) args)) b
  | e => addDef args name (.const ``Real []) (e.instantiateRev xs)
run_meta withLocalDecl `J .instImplicit (.const ``Job []) fun J => do
  liftDefs `result #[J] #[.app (.const ``Job.k []) J] (← getConstInfo ``Numerics.node).value!.bindingBody!
def congOf (eqs : Array (Expr × Expr × Expr)) (v : Expr) : MetaM Expr := do
  let s := (collectFVars {} v).fvarSet
  let ds := eqs.filter (s.contains ·.1.fvarId!)
  ds.foldlM (mkCongr · ·.2.2) (← mkEqRefl (ds.foldr (.lam `x ·.2.1 · .default) (v.abstract (ds.map (·.1)))))
/-- Proves, one `let` after the other, that each local definition equals the constant of the same name. -/
partial def liftEqs (args : Array Expr) (eqs : Array (Expr × Expr × Expr)) (hs : Array Expr) (e : Expr) : List Expr → MetaM Expr
  | [] => (Expr.abstract · hs) <$> match e with
    | .lam n t b _ => withLocalDeclD n t fun i => do
      mkFunExt (.lam n t ((← liftEqs (args.push i) eqs #[] (b.instantiate1 i) []).abstract #[i]) .default)
    | .letE n t v b _ => withLetDecl n t v fun x => return .letE n t v (← liftEqs args eqs #[x] (b.instantiate1 x) [x]) false
    | e => congOf eqs e
  | x :: xs => do
    let d ← x.fvarId!.getDecl
    let t ← mkEq x (mkAppN (.const (`BC.Nd ++ d.userName) []) args)
    let p ← if d.userName ∈ nested then liftEqs args eqs #[] d.value [] else congOf eqs d.value
    withLocalDeclD `h t fun h => return .letE `h (t.abstract hs) (p.abstract hs) (← liftEqs args (eqs.push (x, d.type, h)) (hs.push h) e xs) false
/-- The `let`s come first, with their original de Bruijn indices, so that the export shares them with the definition. -/
partial def liftLets (hk e : Expr) (xs : Array Expr) : MetaM Expr := do
  let .letE n t v b _ := e.consumeMData | withLocalDeclD `h hk fun h => do
    let p ← liftEqs #[xs[0]!] #[(xs[1]!, .const ``Nat [], h)] #[] (e.instantiateRev xs) (xs.toList.drop 2)
    return .lam `h (hk.abstract xs) (p.abstract (xs.push h)) .default
  withLetDecl n t (v.instantiateRev xs) fun x => return .letE n t v (← liftLets hk b (xs.push x)) false
elab "lift_node" : tactic => Elab.Tactic.liftMetaFinishingTactic fun g => do
  forallBoundedTelescope (← g.getType) (some 2) fun a t => do
    let p ← liftLets t.bindingDomain! (← getConstInfo ``Numerics.node).value!.bindingBody! a
    g.assign (.lam `J (.const ``Job []) (.lam `k (.const ``Nat []) p .default) .instImplicit)
end
lemma wneg_out (x y : ℕ) : Numerics.wneg x y = ((if ((«x» % (2 : ℕ)) = (0 : ℕ)) then «y» else ((18446744073709551615 : ℕ) - «y»))) := by krfl
lemma mulhi_out (x y : ℕ) : Numerics.mulhi x y = ((((«x» / (4294967296 : ℕ)) * («y» / (4294967296 : ℕ))) + ((((«x» / (4294967296 : ℕ)) * («y» % (4294967296 : ℕ))) / (4294967296 : ℕ)) + (((«x» % (4294967296 : ℕ)) * («y» / (4294967296 : ℕ))) / (4294967296 : ℕ))))) := by krfl
lemma term_out (x y : ℕ) : Numerics.term x y = (let «z1_» : ℕ := (if ((«x» % (2 : ℕ)) = (0 : ℕ)) then «y» else ((18446744073709551615 : ℕ) - «y»)); (((«x» / (4294967296 : ℕ)) * («z1_» / (4294967296 : ℕ))) + ((((«x» / (4294967296 : ℕ)) * («z1_» % (4294967296 : ℕ))) / (4294967296 : ℕ)) + (((«x» % (4294967296 : ℕ)) * («z1_» / (4294967296 : ℕ))) / (4294967296 : ℕ))))) := by krfl
lemma mul1_out (x y : ℕ) : Numerics.mul1 x y = (let «z1_» : ℕ := (if ((«x» % (2 : ℕ)) = (0 : ℕ)) then «y» else ((18446744073709551615 : ℕ) - «y»)); ((4 : ℕ) * (((((«x» / (4294967296 : ℕ)) * («z1_» / (4294967296 : ℕ))) + ((((«x» / (4294967296 : ℕ)) * («z1_» % (4294967296 : ℕ))) / (4294967296 : ℕ)) + (((«x» % (4294967296 : ℕ)) * («z1_» / (4294967296 : ℕ))) / (4294967296 : ℕ)))) + ((2305843009213693952 : ℕ) + (1 : ℕ))) - («x» / (2 : ℕ))))) := by krfl
lemma mag_out (y : ℕ) : Numerics.mag y = (((max «y» ((18446744073709551615 : ℕ) - «y»)) - (9223372036854775808 : ℕ))) := by krfl
lemma pack_out (y : ℕ) : Numerics.pack y = ((((((max «y» ((18446744073709551615 : ℕ) - «y»)) - (9223372036854775808 : ℕ)) / (2 : ℕ)) * (2 : ℕ)) + ((1 : ℕ) - («y» / (9223372036854775808 : ℕ))))) := by krfl
lemma sq1_out (x : ℕ) : Numerics.sq1 x = (((«x» + (1 : ℕ)) * («x» + (1 : ℕ)))) := by krfl
namespace Nd
structure Chk [Job] : Prop where
  size : (((Nd.job) < (Numerics.«cfg» (9 : ℕ))) ∧ (((2 : ℕ) ≤ (Nd.job)) ∧ (((Numerics.«jb» (Nd.job) (1 : ℕ)) < (2 : ℕ)) ∧ (((Numerics.«jb» (Nd.job) (2 : ℕ)) < (2 : ℕ)) ∧ (((Numerics.«jb» (Nd.job) (0 : ℕ)) < (2 : ℕ)) ∨ ((6 : ℕ) ≤ (Numerics.«jb» (Nd.job) (0 : … (the rest restates the numerics in Lean)
lemma node_eq' : ∀ [Job] k, k = Job.k → Numerics.node k = result := by lift_node
lemma job_def [Job] : job  = (Numerics.«tk» Job.k (1 : ℕ)) := by krfl
lemma nb_def [Job] : nb  = (Numerics.«tk» Job.k (2 : ℕ)) := by krfl
lemma temple_def [Job] : temple  = (Numerics.«tk» Job.k (8 : ℕ)) := by krfl
lemma y1_def [Job] : y1  = ((2 : ℕ) - (Numerics.«jb» (Nd.job) (1 : ℕ))) := by krfl
lemma y3_def [Job] : y3  = ((2 : ℕ) - (Numerics.«jb» (Nd.job) (2 : ℕ))) := by krfl
lemma m1_def [Job] : m1  = ((3 : ℕ) ^ (Numerics.«jb» (Nd.job) (1 : ℕ))) := by krfl
lemma m3_def [Job] : m3  = ((3 : ℕ) ^ (Numerics.«jb» (Nd.job) (2 : ℕ))) := by krfl
lemma dS_def [Job] : dS  = ((Numerics.«Q» * (Nd.m1)) * (Numerics.«Q» * (Nd.m3))) := by krfl
lemma dA_def [Job] : dA  = ((Numerics.«DD» * (Nd.m1)) * (Numerics.«DD» * (Nd.m3))) := by krfl

-- Left out here: 8 repetitive declarations (ut_def, pt_def, hp_def, …, kron_def).
lemma WW_def [Job] : WW  = (∑ «s» ∈ Finset.range (Nd.dS), (|(Nd.ww «s»)|)) := by krfl

-- Left out here: 11 repetitive declarations (lam3_def, lam_def, wd_def, …, sl_def).
lemma ns_def [Job] : ns  = (∑ «s» ∈ Finset.range (Nd.dS), ((1 : ℕ) - (Nd.fp «s»))) := by krfl
lemma rep_def [Job] («t» : ℕ) : rep t = ((∑ «s» ∈ Finset.range (Nd.dS), (if (((Nd.sl «s») = «t») ∧ ((Nd.fp «s») = (0 : ℕ))) then «s» else (0 : ℕ)))) := by krfl
lemma mu_def [Job] («a» : ℕ) : mu a = ((if («a» < (Nd.ia «a»)) then (2 : ℕ) else (if («a» = (Nd.ia «a»)) then (1 : ℕ) else (0 : ℕ)))) := by krfl
lemma ai_def [Job] («a» : ℕ) : ai a = ((∑ «b» ∈ Finset.range «a», (min (Nd.mu «b») (1 : ℕ)))) := by krfl
lemma na_def [Job] : na  = (Nd.ai (Nd.dA)) := by krfl
lemma ra_def [Job] («b» : ℕ) : ra b = ((∑ «a» ∈ Finset.range (Nd.dA), (if ((Nd.ai («a» + (1 : ℕ))) ≤ «b») then (1 : ℕ) else (0 : ℕ)))) := by krfl
lemma mirrored_def [Job] («n» : ℕ) («s» : ℕ) («t» : ℕ) : mirrored n s t = ((if ((((«s» / («n» * (Nd.m3))) / (Nd.m1)) = ((«t» % («n» * (Nd.m3))) / (Nd.m3))) ∧ ((((«s» % («n» * (Nd.m3))) / (Nd.m3)) = ((«t» / («n» * (Nd.m3))) / (Nd.m1))) ∧ (if ((Nd.y1) = (Nd.y3)) then ((((«s» / («n» * (Nd.m3))) % (Nd.m1)) = ((«t» % («n» * (Nd.m3))) % (Nd.m3))) ∧ (((«s» % («n» * (Nd.m3))) % (Nd.m3)) = ((«t» / («n» * (Nd.m3))) % (Nd.m1)))) else ((((«s» / («n» * (Nd.m3))) % (Nd.m1)) = ((«t» / («n» * (Nd.m3))) % (Nd.m1))) ∧ (((«s» % («n» * (Nd.m3))) % (Nd.m3)) = ((«t» % («n» * (Nd.m3))) % (Nd.m3))))))) then (1 : ℕ) else (0 : ℕ))) := by krfl
lemma rH1_def [Job] : rH1  = (((1 : ℕ) * (Numerics.«Q» * (Nd.m1))) * Numerics.«Q») := by krfl
lemma rH2_def [Job] : rH2  = ((Nd.m3) * ((1 : ℕ) * (Numerics.«Q» * (Nd.m1)))) := by krfl
lemma rH3_def [Job] : rH3  = (((Numerics.«DD» * (Nd.m3)) * (1 : ℕ)) * Numerics.«Q») := by krfl
lemma rH4_def [Job] : rH4  = ((Nd.m1) * ((Numerics.«DD» * (Nd.m3)) * (1 : ℕ))) := by krfl
lemma d_o0_def [Job] : d_o0  = (Numerics.«tk» Job.k (4 : ℕ)) := by krfl
lemma d_o1_def [Job] : d_o1  = ((Nd.d_o0) + ((((2 : ℕ) * (Nd.nb)) + (3 : ℕ)) * (Nd.nb))) := by krfl

-- Left out here: 10 repetitive declarations (sz_def, lk_def, kg_def, …, bd_def).
lemma X_def [Job] : X  = (Nd.bd (Nd.nb)) := by krfl
lemma n0_def [Job] : n0  = (Nd.bd (Numerics.«tk» Job.k (3 : ℕ))) := by krfl
lemma top_def [Job] : top  = (Numerics.«tk» Job.k (7 : ℕ)) := by krfl
lemma nr_def [Job] : nr  = ((Nd.X) + (min (Nd.n0) (Nd.n1))) := by krfl
lemma bl_def [Job] («i» : ℕ) : bl i = ((∑ «I» ∈ Finset.range (Nd.nb), (if ((Nd.bd («I» + (1 : ℕ))) ≤ «i») then (1 : ℕ) else (0 : ℕ)))) := by krfl
lemma mb_def [Job] («I» : ℕ) («J» : ℕ) : mb I J = ((Numerics.«mult» (Nd.bd «I») (((Nd.bd «J») + (Nd.sz «J»)) - (1 : ℕ)))) := by krfl
lemma ln_def [Job] («r» : ℕ) : ln r = ((Nd.bd (Nd.lk (Nd.bl («r» % (Nd.X)))))) := by krfl
lemma st_def [Job] («r» : ℕ) : st r = ((∑ «i» ∈ Finset.range «r», (Nd.ln «i»))) := by krfl
lemma nz_def [Job] : nz  = (Nd.st ((Nd.X) + (Nd.n0))) := by krfl
lemma ny_def [Job] : ny  = (Nd.st (Nd.X)) := by krfl
lemma nx_def [Job] : nx  = (Nd.st (Nd.nr)) := by krfl
lemma zr_def [Job] («z» : ℕ) : zr z = (let «s13» : ℕ := (0 : ℕ); let «s12» : ℕ := («s13» + (if ((Nd.st (min («s13» + (4096 : ℕ)) ((Nd.X) + (Nd.n0)))) ≤ «z») then (4096 : ℕ) else (0 : ℕ))); let «s11» : ℕ := («s12» + (if ((Nd.st (min («s12» + (2048 : ℕ)) ((Nd.X) + (Nd.n0)))) ≤ «z») then (2048 : ℕ) … (the rest restates the numerics in Lean)
lemma su_def [Job] («r» : ℕ) : su r = ((∑ «i» ∈ Finset.range «r», (min (Nd.ln «i») («i» + (1 : ℕ))))) := by krfl
lemma nv_def [Job] : nv  = (Nd.su (Nd.X)) := by krfl
lemma uj_def [Job] («z» : ℕ) : uj z = (let «s13» : ℕ := (0 : ℕ); let «s12» : ℕ := («s13» + (if ((Nd.su (min («s13» + (4096 : ℕ)) (Nd.X))) ≤ «z») then (4096 : ℕ) else (0 : ℕ))); let «s11» : ℕ := («s12» + (if ((Nd.su (min («s12» + (2048 : ℕ)) (Nd.X))) ≤ «z») then (2048 : ℕ) else (0 : ℕ))); let «s10» … (the rest restates the numerics in Lean)
lemma zu_def [Job] («z» : ℕ) : zu z = (((Nd.su (max (Nd.zr «z») («z» - (Nd.st (Nd.zr «z»))))) + (min (Nd.zr «z») («z» - (Nd.st (Nd.zr «z»)))))) := by krfl
lemma ka_def [Job] («t» : ℕ) («I» : ℕ) («J» : ℕ) : ka t I J = ((Nd.KA ((((«t» * (Nd.nb)) + «I») * (Nd.nb)) + «J»))) := by krfl
lemma kh_def [Job] («t» : ℕ) («I» : ℕ) («J» : ℕ) : kh t I J = ((Nd.KH ((((«I» * (Nd.nb)) + «J») * (Nd.ns)) + «t»))) := by krfl
lemma yr_def [Job] («s» : ℕ) : yr s = (((((«s» % (4 : ℕ)) / (2 : ℕ)) * (Nd.X)) + (Nd.bd («s» / (4 : ℕ))))) := by krfl
lemma ye_def [Job] («s» : ℕ) : ye s = ((((Nd.yr «s») + (Nd.sz («s» / (4 : ℕ)))) - (1 : ℕ))) := by krfl
lemma stored_def [Job] («s» : ℕ) («n» : ℕ) : stored s n = ((if (((«n» * (Nd.yn «s»)) ≤ ((Nd.yc «s») * (64 : ℕ))) ∧ (∀ «c» : ℕ, «c» < (Nd.yc «s») → ((Nd.ys ((((Nd.ya «s») + «c») * (2 : ℕ)) + («s» % (2 : ℕ)))) = «s»))) then (1 : ℕ) else (0 : ℕ))) := by krfl
lemma cc_def [Job] («i» : ℕ) : cc i = (((Nat.cast (Nd.cn «i») : ℝ) / (140737488355328 : ℝ))) := by krfl
lemma even_def [Job] («p» : ℕ) («odd» : ℕ) : even p odd = ((if ((«p» = (0 : ℕ)) ∨ (∀ «a» : ℕ, «a» < (Nd.dA) → ((Nd.V0 ((«p» * (Nd.dA)) + (Nd.ia «a»))) = ((Numerics.«wneg» «odd» (Nd.V0 ((«p» * (Nd.dA)) + «a»))) + («odd» % (2 : ℕ)))))) then (1 : ℕ) else (0 : ℕ))) := by krfl
lemma limbs_def [Job] («p» : ℕ) («n» : ℕ) («g» : ℕ) : limbs p n g = (let «at_» («l» : ℕ) : ℕ := (let «y» : ℕ := (Nd.V0 («p» + «l»)); let «x» : ℕ := ((max «y» (9223372036854775808 : ℕ)) - (min «y» (9223372036854775808 : ℕ))); (if («g» = (4 : ℕ)) then ((«x» / (4294967296 : ℕ)) * («x» / (4294967296 : ℕ))) else ((if («g» < (2 : ℕ)) then («x» % (4294967296 : ℕ)) else ((«x» / (4294967296 : ℕ)) * (2 : ℕ))) * (if ((«g» % (2 : ℕ)) = (0 : ℕ)) then ((«x» % (4294967296 : ℕ)) % (65536 : ℕ)) else ((«x» % (4294967296 : ℕ)) / (65536 : ℕ)))))); (∑ «l» ∈ Finset.range «n», («at_» «l»))) := …  -- left out, as it's much like another proof
lemma vv_def [Job] («p» : ℕ) : vv p = (((∑ «g» ∈ Finset.range (5 : ℕ), ((((65536 : ℝ)) ^ «g») * (Nat.cast (Nd.limbs («p» * (Nd.dA)) (Nd.dA) «g») : ℝ))) * (Numerics.«ulp» ^ (2 : ℕ)))) := by krfl
lemma k0_def [Job] : k0  = (∑ «j» ∈ Finset.range (Nd.X), ((Nd.cc «j») ^ (4 : ℕ))) := by krfl

-- Left out here: 9 repetitive declarations (tune_def, th_def, py_def, …, lx_def).
lemma rV1_def [Job] : rV1  = (((Nd.np) * (Numerics.«DD» * (Nd.m1))) * Numerics.«DD») := by krfl
lemma rV2_def [Job] : rV2  = ((Nd.m3) * ((Nd.np) * (Numerics.«DD» * (Nd.m1)))) := by krfl
lemma rV3_def [Job] : rV3  = (((Numerics.«Q» * (Nd.m3)) * (Nd.np)) * Numerics.«DD») := by krfl
lemma rV4_def [Job] : rV4  = ((Nd.m1) * ((Numerics.«Q» * (Nd.m3)) * (Nd.np))) := by krfl

-- Left out here: 6 repetitive declarations (V1_def, dotV2_def, V2_def, …, V4_def).
lemma VS_def [Job] («o» : ℕ) : VS o = ((Nd.V4 (((Nd.rep («o» / (Nd.np))) * (Nd.np)) + («o» % (Nd.np))))) := by
  unfold VS; simp only [lt_self_iff_false, false_and, if_false, Nat.div_one, sum_flat, wneg_out, mulhi_out, term_out, mul1_out, mag_out, pack_out, sq1_out]
lemma V1bad_def [Job] («p» : ℕ) («n» : ℕ) : V1bad p n = (let «at_» («l» : ℕ) : ℕ := (let «y» : ℕ := (Nd.V1 («p» + «l»)); (((1 : ℕ) - «y») + («y» - (18446744073709551615 : ℕ)))); (∑ «l» ∈ Finset.range «n», («at_» «l»))) := …  -- left out, as it's much like another proof
lemma V1ok_def [Job] : V1ok  = (Nd.V1bad (0 : ℕ) ((Nd.m3) * (Nd.rV1))) := by krfl
lemma V2bad_def [Job] («p» : ℕ) («n» : ℕ) : V2bad p n = (let «at_» («l» : ℕ) : ℕ := (let «y» : ℕ := (Nd.V2 («p» + «l»)); (((1 : ℕ) - «y») + («y» - (18446744073709551615 : ℕ)))); (∑ «l» ∈ Finset.range «n», («at_» «l»))) := …  -- left out, as it's much like another proof
lemma V2ok_def [Job] : V2ok  = (Nd.V2bad (0 : ℕ) (Numerics.«Q» * (Nd.rV2))) := by krfl
lemma V3bad_def [Job] («p» : ℕ) («n» : ℕ) : V3bad p n = (let «at_» («l» : ℕ) : ℕ := (let «y» : ℕ := (Nd.V3 («p» + «l»)); (((1 : ℕ) - «y») + («y» - (18446744073709551615 : ℕ)))); (∑ «l» ∈ Finset.range «n», («at_» «l»))) := …  -- left out, as it's much like another proof
lemma V3ok_def [Job] : V3ok  = (Nd.V3bad (0 : ℕ) ((Nd.m1) * (Nd.rV3))) := by krfl
lemma VSbad_def [Job] («p» : ℕ) («n» : ℕ) : VSbad p n = (let «at_» («l» : ℕ) : ℕ := (let «y» : ℕ := (Nd.VS («p» + «l»)); (((1 : ℕ) - «y») + («y» - (18446744073709551615 : ℕ)))); (∑ «l» ∈ Finset.range «n», («at_» «l»))) := …  -- left out, as it's much like another proof
lemma VSok_def [Job] : VSok  = (Nd.VSbad (0 : ℕ) ((Nd.ns) * (Nd.np))) := by krfl

-- Left out here: 8 repetitive declarations (XS_def, ED_def, half__def, …, AU_def).
lemma zc_def [Job] («z» : ℕ) : zc z = (((Nd.cn (Nd.uj (Nd.zu «z»))) * (32768 : ℕ))) := by krfl
lemma AS_def [Job] («o» : ℕ) : AS o = (let «s» : ℕ := (Nd.ys (((«o» / (64 : ℕ)) * (2 : ℕ)) + (1 : ℕ))); let «d» : ℕ := («o» - ((Nd.ya «s») * (64 : ℕ))); let «n» : ℕ := (Nd.yn «s»); let «r» : ℕ := (min ((Nd.yr («s» % (128 : ℕ))) + («d» / «n»)) (Nd.ye («s» % (128 : ℕ)))); let «z» : ℕ := ((Nd.st «r») + («d» % «n»)); let «x» : ℕ := (Nd.zc «z»); let «p» : ℕ := (Nd.zu «z»); let «y» : ℕ := (Nd.AU (((«s» / (128 : ℕ)) * (Nd.nv)) + «p»)); (Numerics.«mul1» «x» «y»)) := …  -- left out, as it's much like another proof
lemma dotH__def [Job] («p_» : ℕ) («q_» : ℕ) («l» : ℕ) : dotH_ p_ q_ l = (let «a_» : ℕ := («p_» + ((4 : ℕ) * («l» % (4294967296 : ℕ)))); let «b_» : ℕ := («q_» + ((4 : ℕ) * («l» % (4294967296 : ℕ)))); let «a» : ℕ := (if («a_» < (3 : ℕ)) then (3 : ℕ) else «a_»); let «b» : ℕ := (if («b_» < (3 : ℕ)) … (the rest restates the numerics in Lean)
lemma dotH_def [Job] («p» : ℕ) («q» : ℕ) («n» : ℕ) : dotH p q n = (let «p_» : ℕ := («p» + (3 : ℕ)); let «q_» : ℕ := («q» + (3 : ℕ)); (∑ «l» ∈ Finset.range «n», (Nd.dotH_ «p_» «q_» «l»))) := …  -- left out, as it's much like another proof
lemma prodH_def [Job] («t» : ℕ) («s» : ℕ) («i» : ℕ) («j» : ℕ) («K» : ℕ) : prodH t s i j K = (let «n» : ℕ := (Nd.bd «K»); (if («K» = (0 : ℕ)) then (9223372036854775808 : ℕ) else ((4 : ℕ) * (((Nd.dotH ((«t» * (Nd.nx)) + (Nd.st «j»)) (((Nd.ya ((«t» * (128 : ℕ)) + «s»)) * (64 : ℕ)) + («i» * (Nd.yn ((«t» * (128 : ℕ)) + «s»)))) («n» / (4 : ℕ))) + ((2305843009213693952 : ℕ) + «n»)) - (Nd.XC ((((«t» * (32 : ℕ)) + «K») * (Nd.nr)) + «j»)))))) := …  -- left out, as it's much like another proof
lemma oneA_def [Job] («p» : ℕ) («n» : ℕ) : oneA p n = (let «at_» («l» : ℕ) : ℕ := (let «y» : ℕ := (Nd.AS («p» + «l»)); (((Numerics.«mag» «y») / (4096 : ℕ)) + (1 : ℕ))); (∑ «l» ∈ Finset.range «n», («at_» «l»))) := …  -- left out, as it's much like another proof
lemma cb_def [Job] («I» : ℕ) : cb I = ((Nd.cc (Nd.bd «I»))) := by krfl

-- Left out here: 15 repetitive declarations (wb_def, weighed_def, twoVS_def, …, wq_def).
lemma ms_def [Job] : ms  = ((Nd.m1) * (Nd.m3)) := by krfl
lemma mh_def [Job] : mh  = (((Nd.ms) + (1 : ℕ)) / (2 : ℕ)) := by krfl
lemma rlam_def [Job] : rlam  = (Real.sqrt (Nd.lam)) := by krfl
lemma lscale_def [Job] : lscale  = ((Real.sqrt (Nd.WW)) / ((1000000000 : ℝ) * Numerics.«ulp»)) := by krfl

-- Left out here: 12 repetitive declarations (lc_def, lq_def, LF_def, …, tword_def).
lemma i0_def [Job] («I» : ℕ) («J» : ℕ) : i0 I J = (Nd.bd «I») := by krfl
lemma j0_def [Job] («I» : ℕ) («J» : ℕ) : j0 I J = (Nd.bd «J») := by krfl
lemma si_def [Job] («I» : ℕ) («J» : ℕ) : si I J = (Nd.sz «I») := by krfl
lemma sj_def [Job] («I» : ℕ) («J» : ℕ) : sj I J = (Nd.sz «J») := by krfl
lemma sb_def [Job] («I» : ℕ) («J» : ℕ) : sb I J = ((Nd.si «I» «J») * (Nd.sj «I» «J»)) := by krfl
lemma kb_def [Job] («I» : ℕ) («J» : ℕ) : kb I J = (((«I» * (Nd.nb)) + «J») * (Nd.ns)) := by krfl
lemma seg_def [Job] («I» : ℕ) («J» : ℕ) : seg I J = ((«I» * (4 : ℕ)) + (1 : ℕ)) := by krfl

-- Left out here: 48 repetitive declarations (used_def, HS_def, HMone_def, …, r1_def).
lemma nw1_def [Job] : nw1  = (((Nd.na) + (3 : ℕ)) / (4 : ℕ)) := by krfl
lemma nw4_def [Job] : nw4  = ((4 : ℕ) * (Nd.nw1)) := by krfl
lemma VW_def [Job] («b» : ℕ) : VW b = ((Numerics.«word» (Real.sqrt ((Nat.cast (Nd.mu (Nd.ra «b»)) : ℝ) / (2 : ℝ))))) := by krfl
lemma VY_def [Job] («o» : ℕ) : VY o = (let «b» : ℕ := (min («o» % (Nd.nw4)) ((Nd.na) - (1 : ℕ))); let «x» : ℕ := (Nd.VW «b»); let «a» : ℕ := (Nd.ra «b»); let «y» : ℕ := (Nd.V0 (((«o» / (Nd.nw4)) * (Nd.dA)) + «a»)); let «v» : ℕ := (Numerics.«mul1» «x» «y»); (if (((«o» % (Nd.nw4)) < (Nd.na)) ∧ ((«o» / (Nd.nw4)) ≠ (0 : ℕ))) then («v» - (4611686018427387904 : ℕ)) else (4611686018427387904 : ℕ))) := …  -- left out, as it's much like another proof
lemma dotN__def [Job] («p_» : ℕ) («q_» : ℕ) («l» : ℕ) : dotN_ p_ q_ l = (let «a_» : ℕ := («p_» + ((4 : ℕ) * («l» % (4294967296 : ℕ)))); let «b_» : ℕ := («q_» + ((4 : ℕ) * («l» % (4294967296 : ℕ)))); let «a» : ℕ := (if («a_» < (3 : ℕ)) then (3 : ℕ) else «a_»); let «b» : ℕ := (if («b_» < (3 : ℕ)) … (the rest restates the numerics in Lean)
lemma dotN_def [Job] («p» : ℕ) («q» : ℕ) («n» : ℕ) : dotN p q n = (let «p_» : ℕ := («p» + (3 : ℕ)); let «q_» : ℕ := («q» + (3 : ℕ)); (∑ «l» ∈ Finset.range «n», (Nd.dotN_ «p_» «q_» «l»))) := …  -- left out, as it's much like another proof
lemma VC_def [Job] («p» : ℕ) : VC p = (((Nd.dotN («p» * (Nd.nw4)) ((0 : ℕ) * (Nd.nw4)) (Nd.nw1)) - (((Nd.nw4) + (1 : ℕ)) * (36028797018963968 : ℕ)))) := by krfl

-- Left out here: 6 repetitive declarations (gprod_def, gsum_def, UU_def, …, GB_def).
lemma rC1_def [Job] : rC1  = (((Nd.p0) * (Numerics.«DD» * (Nd.m1))) * Numerics.«DD») := by krfl
lemma rC2_def [Job] : rC2  = ((Nd.m3) * ((Nd.p0) * (Numerics.«DD» * (Nd.m1)))) := by krfl
lemma rC3_def [Job] : rC3  = (((Numerics.«Q» * (Nd.m3)) * (Nd.p0)) * Numerics.«DD») := by krfl
lemma rC4_def [Job] : rC4  = ((Nd.m1) * ((Numerics.«Q» * (Nd.m3)) * (Nd.p0))) := by krfl

-- Left out here: 19 repetitive declarations (C0_def, C1_def, C2_def, …, T2_def).
lemma rG1_def [Job] : rG1  = (((1 : ℕ) * (Numerics.«Q» * (Nd.m1))) * Numerics.«Q») := by krfl
lemma rG2_def [Job] : rG2  = ((Nd.m3) * ((1 : ℕ) * (Numerics.«Q» * (Nd.m1)))) := by krfl
lemma rG3_def [Job] : rG3  = (((Numerics.«Q» * (Nd.m3)) * (1 : ℕ)) * Numerics.«Q») := by krfl
lemma rG4_def [Job] : rG4  = ((Nd.m1) * ((Numerics.«Q» * (Nd.m3)) * (1 : ℕ))) := by krfl

-- Left out here: 23 repetitive declarations (G0_def, G1_def, dotG2_def, …, E3_def).
lemma k2_def [Job] : k2  = (∑ «j» ∈ Finset.range (Nd.X), (((Nd.cc «j») ^ (4 : ℕ)) * (Nd.GT «j» (0 : ℕ)))) := by krfl
lemma a0_def [Job] : a0  = (|((Nd.k2) - (Nd.k0))|) := by krfl

-- Left out here: 16 repetitive declarations (a1_def, err_def, s2_def, …, eps_def).
lemma g2_def [Job] : g2  = ((Real.exp ((Real.log ((1.002 : ℝ) * (Nd.eps))) / (Nat.cast ((2 : ℕ) * Numerics.«hl») : ℝ))) / (0.999 : ℝ)) := by krfl
lemma N_def [Job] : N  = ((2 : ℕ) * ((2 : ℕ) * Numerics.«hl»)) := by krfl
lemma b0_def [Job] : b0  = (((1.005 : ℝ) * ((Nat.cast (Nd.N) : ℝ) * ((Nd.a0) + (((Nd.r0) ^ (2 : ℕ)) / ((1 : ℝ) - (0.6 : ℝ)))))) + ((0.6 : ℝ) ^ (Nd.N))) := by krfl
lemma r2_def [Job] : r2  = ((Nd.cut) + ((Nd.op) * (((2 : ℝ) * (Nd.r1)) + ((Nd.op) * (Nd.r0))))) := by krfl
lemma b2_def [Job] : b2  = (((1.005 : ℝ) * ((Nat.cast (Nd.N) : ℝ) * (((Nd.a0) + ((Nd.r1) ^ (2 : ℕ))) + (((Nd.r2) ^ (2 : ℕ)) / ((1 : ℝ) - (Nd.g1)))))) + ((Nd.g1) ^ (Nd.N))) := by krfl
lemma extra_def [Job] : extra  = (max (((Nd.err) - (Nd.a1)) - (((Nd.g1) * ((Nd.r2) ^ (2 : ℕ))) / (2 : ℝ))) (0 : ℝ)) := by krfl
lemma gain_def [Job] : gain  = ((((Nat.cast (Nd.N) : ℝ) * ((1.04 : ℝ) * ((|(Nd.a1)|) + (Nd.err)))) + (Nd.b0)) + (if ((Nd.temple) = (1 : ℕ)) then ((((Nd.b0) + (Nd.b2)) + ((2.01 : ℝ) * ((Nat.cast (Nd.N) : ℝ) * (Nd.extra)))) / ((1 : ℝ) - (Nd.g2))) else (0 : ℝ))) := by krfl

-- Left out here: 25 repetitive declarations (bad_2_def, bad_3_0_0_0_def, bad_3_0_0_def, …, bad_9_def).
lemma bad_10_def [Job] («c0_» : ℕ) : bad_10 c0_ = (((if ((Nd.vv «c0_») ≤ (1.1 : ℝ)) then (0 : ℕ) else (1 : ℕ)) + (if ((0 : ℕ) < (Nd.VC «c0_»)) then (0 : ℕ) else (1 : ℕ)))) := by krfl

-- Left out here: 7 repetitive declarations (bad_11_0_def, bad_11_def, bad_13_1_def, …, bad_def).
lemma node_eq [Job] : Numerics.node Job.k = result := node_eq' _ rfl
attribute [irreducible] job nb temple y1 y3 m1 m3 dS dA ut pt hp nu fu ff ww kron WW lam3 lam wd nin nout FW FC mirror ia fp sl ns rep mu ai na ra mirrored rH1 rH2 rH3 rH4 d_o0 d_o1 sz lk kg mt md n1 … (more names)
lemma chk [Job] (h : 0 ≤ result) : Chk ∧ result = 1.006 * (Numerics.hl * gain) + 2 * eps := by
  unfold result at h ⊢; split_ifs at h ⊢ with c
  swap; norm_num at h
  exact ⟨⟨(holds (Nat.eq_zero_of_add_eq_zero (Nat.eq_zero_of_add_eq_zero (Nat.eq_zero_of_add_eq_zero (Nat.eq_zero_of_add_eq_zero (Nat.eq_zero_of_add_eq_zero (Nat.eq_zero_of_add_eq_zero (Nat.eq_zero_of_add_eq_zero (Nat.eq_zero_of_add_eq_zero (Nat.eq_zero_of_add_eq_zero (Nat.eq_zero_of_add_eq_zero (Nat.eq_zero_of_add_eq_zero (Nat.eq_zero_of_add_eq_zero (Nat.eq_zero_of_add_eq_zero (Nat.eq_zero_of_add_eq_zero (Nat.eq_zero_of_add_eq_zero (Nat.eq_zero_of_add_eq_zero (Nat.eq_zero_of_add_eq_zero (Nat.eq_zero_of_add_eq_zero ((bad_def ).symm.trans c)).1).1).1).1).1).1).1).1).1).1).1).1).1).1).1).1).1).1 … (24092 more characters)
end Nd
end
end BC

end

section -- BC.Basic

/-! Euclidean norms, eigenbases, Temple's inequality and sums around a ring. -/
quick
namespace BC
open Finset Matrix
noncomputable section

variable {ι κ : Type} [Fintype ι] [Fintype κ]

lemma nrm_nonneg (x : ι → ℝ) : 0 ≤ nrm x := norm_nonneg _
lemma nrm_sq (x : ι → ℝ) : nrm x ^ 2 = ∑ i, x i ^ 2 := by simp [nrm, EuclideanSpace.norm_sq_eq]
lemma dot_self (x : ι → ℝ) : x ⬝ᵥ x = nrm x ^ 2 := by rw [nrm_sq]; /-> ⊢ x ⬝ᵥ x = ∑ i, x i ^ 2 -/ simp [dotProduct, sq]
lemma nrm_add (x y : ι → ℝ) : nrm (x + y) ≤ nrm x + nrm y := by simpa [nrm] using norm_add_le _ _
lemma nrm_sub (x y : ι → ℝ) : nrm (x - y) ≤ nrm x + nrm y := by simpa [nrm] using norm_sub_le _ _
lemma nrm_smul (k : ℝ) (x : ι → ℝ) : nrm (k • x) = |k| * nrm x := by simp [nrm, norm_smul]
lemma nrm_le {x : ι → ℝ} {b : ℝ} (hb : 0 ≤ b) (h : ∑ i, x i ^ 2 ≤ b ^ 2) : nrm x ≤ b :=
  le_of_sq_le_sq (by rwa [nrm_sq]) hb
lemma nrm_eq (x : ι → ℝ) : nrm x = √(∑ i, x i ^ 2) := by rw [← nrm_sq, Real.sqrt_sq (nrm_nonneg x)]
lemma abs_dot_le (x y : ι → ℝ) : |x ⬝ᵥ y| ≤ nrm x * nrm y := by
  refine abs_le_of_sq_le_sq ?_ (mul_nonneg (nrm_nonneg _) (nrm_nonneg _))
  rw [mul_pow, nrm_sq, nrm_sq]; exact sum_mul_sq_le_sq_mul_sq _ _ _
lemma dot_le {x y : ι → ℝ} {a b : ℝ} (hx : nrm x ≤ a) (hy : nrm y ≤ b) : |x ⬝ᵥ y| ≤ a * b :=
  (abs_dot_le x y).trans (mul_le_mul hx hy (nrm_nonneg _) ((nrm_nonneg _).trans hx))
lemma nrm_le_mul {x y : ι → ℝ} {k : ℝ} (hk : 0 ≤ k) (h : ∀ i, |x i| ≤ k * |y i|) : nrm x ≤ k * nrm y := by
  refine nrm_le (mul_nonneg hk (nrm_nonneg _)) ?_
  --> ⊢ ∑ i, x i ^ 2 ≤ (k * nrm y) ^ 2
  rw [mul_pow, nrm_sq, mul_sum]
  --> ⊢ ∑ i, x i ^ 2 ≤ ∑ i, k ^ 2 * y i ^ 2
  exact sum_le_sum fun i _ => by simpa [mul_pow] using pow_le_pow_left₀ (abs_nonneg _) (h i) 2
lemma nrm_mono {x y : ι → ℝ} (h : ∀ i, |x i| ≤ |y i|) : nrm x ≤ nrm y := by
  simpa using nrm_le_mul (x := x) (y := y) zero_le_one (by simpa)
lemma le_sum {f : ι → ℝ} (h : ∀ i, 0 ≤ f i) (i : ι) : f i ≤ ∑ j, f j :=
  single_le_sum (fun j _ => h j) (mem_univ i)
lemma abs_le_nrm (x : ι → ℝ) (i : ι) : |x i| ≤ nrm x :=
  abs_le_of_sq_le_sq (by rw [nrm_sq]; exact le_sum (fun j => sq_nonneg (x j)) i) (nrm_nonneg _)
lemma abs_sum_le {α : Type} {s : Finset α} {f g : α → ℝ} (h : ∀ i ∈ s, |f i| ≤ g i) :
    |∑ i ∈ s, f i| ≤ ∑ i ∈ s, g i := (abs_sum_le_sum_abs _ _).trans (sum_le_sum h)
lemma abs_mul_le {x y a b : ℝ} (hx : |x| ≤ a) (hy : |y| ≤ b) : |x * y| ≤ a * b := by
  rw [abs_mul]; exact mul_le_mul hx hy (abs_nonneg _) ((abs_nonneg _).trans hx)
lemma mv_dot (A : Matrix κ ι ℝ) (x : ι → ℝ) (y : κ → ℝ) : (A *ᵥ x) ⬝ᵥ y = x ⬝ᵥ Aᵀ *ᵥ y := by
  rw [dotProduct_mulVec, vecMul_transpose]

variable [DecidableEq ι]

lemma cubic_nonneg {a b : ℝ} (h : ∀ t, 0 ≤ t ^ 2 * a + (t ^ 3 - t) * b) : b = 0 := by
  by_contra k
  --> k : ¬b = 0  ⊢ False
  refine (h (b / (a ^ 2 + b ^ 2 + 1))).not_gt ?_
  --> ⊢ (b / (a ^ 2 + b ^ 2 + 1)) ^ 2 * a + ((b / (a ^ 2 + b ^ 2 + 1)) ^ 3 - b / (a ^ 2 + b ^ 2 + 1)) * b < 0
  have : 0 < b ^ 2 * (((a - 1 / 2) ^ 2 + b ^ 2 + 3 / 4) * (a ^ 2 + b ^ 2) + (a - 1 / 2) ^ 2 + 3 / 4) := by positivity
  field_simp; /-> ⊢ b ^ 2 * (a * (a ^ 2 + b ^ 2 + 1) + (b ^ 2 - (a ^ 2 + b ^ 2 + 1) ^ 2)) < (a ^ 2 + b ^ 2 + 1) ^ 3 * 0 -/ linarith

/-- The spectral theorem, by maximising a weighted trace. Mathlib's proof is much slower to replay. -/
lemma eig_exists {T : Matrix ι ι ℝ} (h : Tᵀ = T) : Nonempty (Eig T) := by
  obtain ⟨d, hd⟩ := Countable.exists_injective_nat ι
  --> d : ι → ℕ;  hd : Function.Injective d
  have : IsCompact {O : Matrix ι ι ℝ | O * Oᵀ = 1 ∧ Oᵀ * O = 1} :=
    (isCompact_Icc (a := -1) (b := (1 : ℝ))).matrix.of_isClosed_subset (by apply IsClosed.and <;> apply isClosed_eq <;> fun_prop) fun O h i j =>
      abs_le.1 (abs_le_one_iff_mul_self_le_one.2 ((le_sum (fun j => mul_self_nonneg (O i j)) j).trans ((congr_fun₂ h.1 i i).trans (one_apply_eq i)).le))
  obtain ⟨O, o, mx⟩ := this.exists_isMaxOn ⟨1, by simp⟩ (f := fun O => ∑ i, d i * (O * T * Oᵀ) i i) (Continuous.continuousOn (by fun_prop))
  --> O : Matrix ι ι ℝ;  o : O ∈ {O | O * Oᵀ = 1 ∧ Oᵀ * O = 1}
  --> mx : IsMaxOn (fun O => ∑ i, ↑(d i) * (O * T * Oᵀ) i i) {O | O * Oᵀ = 1 ∧ Oᵀ * O = 1} O
  obtain ⟨A, e⟩ : ∃ A, O * T * Oᵀ = A := ⟨_, rfl⟩
  suffices diagonal A.diag = A from ⟨O, A.diag, o.1, o.2, by rw [this, ← e, mul_assoc, o.2, mul_one]⟩
  ext i j; by_cases n : i = j; /-> i j : ι;  n : i = j  ⊢ diagonal A.diag i j = A i j -/ simp [n]
  --> i j : ι;  n : ¬i = j  ⊢ diagonal A.diag i j = A i j
  have s : A j i = A i j := congr_fun₂ (show Aᵀ = A by simp [← e, h, mul_assoc]) i j
  suffices (d i - d j) * A i j = 0 by simpa [n, sub_eq_zero, hd.eq_iff, eq_comm (a := (0 : ℝ))] using this
  refine cubic_nonneg (a := (d i - d j) * (A i i - A j j)) fun t => ?_
  --> t : ℝ
  --> ⊢ 0 ≤ t ^ 2 * ((↑(d i) - ↑(d j)) * (A i i - A j j)) + (t ^ 3 - t) * ((↑(d i) - ↑(d j)) * A i j)
  obtain ⟨v, ev⟩ : ∃ v : ι → ℝ, v = Pi.single i 1 + Pi.single j t := ⟨_, rfl⟩
  have dv (x) : v ⬝ᵥ x = x i + t * x j := by simp [ev]
  have vi : v i = 1 ∧ v j = t := by simp [ev, n]
  obtain ⟨k, ek⟩ : ∃ k, k = 2 / (1 + t ^ 2) := ⟨_, rfl⟩
  obtain ⟨H, eH⟩ : ∃ H, H = 1 - k • vecMulVec v v := ⟨_, rfl⟩
  have h1 : Hᵀ = H := by simp [eH]
  have h2 : H * H = 1 := by ext; simp [eH, mul_sub, sub_mul, vecMulVec_mul_vecMulVec, dv, vi, ek]; /-> ⊢ 1 i✝ j✝ - 2 / (1 + t ^ 2) * vecMulVec v v i✝ j✝ - (2 / (1 + t ^ 2) * vecMulVec v v i✝ j✝ - 2 / (1 + t ^ 2) * (2 / (1 + t ^ 2) * ((1 + t * t) * vecMulVec v v i✝ j✝))) = 1 i✝ j✝ -/ field
  have h3 (X) : H * O * X * (H * O)ᵀ = H * (O * X * Oᵀ) * H := by simp [h1, mul_assoc]
  have := isMaxOn_iff.1 mx (H * O) ⟨by simpa [o.1, h2] using h3 1, by simp [mul_assoc, h1, ← mul_assoc H, h2, o.2]⟩
  --> this : ∑ i, ↑(d i) * (H * O * T * (H * O)ᵀ) i i ≤ ∑ i, ↑(d i) * (O * T * Oᵀ) i i
  rw [h3, e, ← sub_nonneg, ← sum_sub_distrib, sum_congr rfl fun l _ => show _ = v l * (d l * k * ((v ᵥ* A) l + (A *ᵥ v) l - k * (v ᵥ* A ⬝ᵥ v) * v l)) by
    simp [eH, mul_sub, sub_mul, vecMulVec_mul v v A, vecMulVec_mul_vecMulVec, mul_vecMulVec A, vecMulVec_apply]; ring, ← dotProduct, dv] at this
  --> this : 0 ≤ ↑(d i) * k * ((v ᵥ* A) i + (A *ᵥ v) i - k * v ᵥ* A ⬝ᵥ v * v i) + t * (↑(d j) * k * ((v ᵥ* A) j + (A *ᵥ v) j - k * v ᵥ* A ⬝ᵥ v * v j))
  refine (mul_nonneg this (sq_nonneg k⁻¹)).trans_eq ?_
  --> ⊢ (↑(d i) * k * ((v ᵥ* A) i + (A *ᵥ v) i - k * v ᵥ* A ⬝ᵥ v * v i) + t * (↑(d j) * k * ((v ᵥ* A) j + (A *ᵥ v) j - k * v ᵥ* A ⬝ᵥ v * v j))) * k⁻¹ ^ 2 = …
  simp [ev, n, s, ek, add_vecMul, mulVec_add]; /-> ⊢ (↑(d i) * (2 / (1 + t ^ 2)) * (A i i + t * A i j + (A i i + t * A i j) - 2 / (1 + t ^ 2) * (A i i + t * A i j + (A i j + t * A j j) * t)) + t * (↑(d j) * (2 / (1 + t ^ 2)) * (A i j + t * A j j + (A i j + t * A j j) - 2 / (1 + t ^ 2) * (A i i + t * A i j + (A i j + t * A j j) * t) * t))) * ((1 + t ^ 2) / 2) ^ 2 = … -/ field

namespace Eig
variable {T : Matrix ι ι ℝ} (e : Eig T)
lemma hpow (n : ℕ) : e.O * T ^ n = diagonal (e.l ^ n) * e.O := by
  rw [← diagonal_pow]; /-> ⊢ e.O * T ^ n = diagonal e.l ^ n * e.O -/ exact SemiconjBy.pow_right e.hT n
def pow (n : ℕ) : Eig (T ^ n) := ⟨e.O, e.l ^ n, e.h1, e.h2, e.hpow n⟩
@[simp] lemma pow_O (n) : (e.pow n).O = e.O := rfl
@[simp] lemma pow_l (n : ℕ) (i) : (e.pow n).l i = (e.l ^ n) i := rfl
def smul (k : ℝ) : Eig (k • T) := ⟨e.O, k • e.l, e.h1, e.h2, by simp [e.hT]⟩
@[simp] lemma smul_O (k) : (e.smul k).O = e.O := rfl
@[simp] lemma smul_l (k : ℝ) (i) : (e.smul k).l i = (k • e.l) i := rfl
def cj (M : Matrix ι ι ℝ) : Matrix ι ι ℝ := e.O * M * e.Oᵀ
lemma cj_O (M : Matrix ι ι ℝ) : e.cj M * e.O = e.O * M := by simp [cj, mul_assoc, e.h2]
lemma cj_mul (M N : Matrix ι ι ℝ) : e.cj (M * N) = e.cj M * e.cj N := by
  rw [cj, cj.eq_1 e N]; /-> ⊢ e.O * (M * N) * e.Oᵀ = e.cj M * (e.O * N * e.Oᵀ) -/ simp only [← mul_assoc, cj_O]
lemma cj_pow (n : ℕ) : e.cj (T ^ n) = diagonal (e.l ^ n) := by rw [cj, hpow, mul_assoc, e.h1, mul_one]
lemma cj_self : e.cj T = diagonal e.l := by simpa using e.cj_pow 1
lemma cj_tr (M : Matrix ι ι ℝ) : (e.cj M)ᵀ = e.cj Mᵀ := by simp [cj, mul_assoc]
lemma trace_cj (M : Matrix ι ι ℝ) : (e.cj M).trace = M.trace := by rw [cj, trace_mul_cycle, h2, one_mul]
lemma trace_pow (n : ℕ) : (T ^ n).trace = ∑ i, e.l i ^ n := by simp [← e.trace_cj (T ^ n), cj_pow]
lemma cj_apply (M : Matrix ι ι ℝ) (i j : ι) : e.cj M i j = e.O i ⬝ᵥ M *ᵥ e.O j := by rw [cj, mul_assoc]; /-> ⊢ (e.O * (M * e.Oᵀ)) i j = e.O i ⬝ᵥ M *ᵥ e.O j -/ rfl
lemma unit (i : ι) : e.O i ⬝ᵥ e.O i = 1 := (congr_fun₂ e.h1 i i).trans (by simp)
lemma l_eq (i : ι) : e.l i = e.O i ⬝ᵥ T *ᵥ e.O i := by simp [← cj_apply, cj_self]
lemma dot (x y : ι → ℝ) : (e.O *ᵥ x) ⬝ᵥ (e.O *ᵥ y) = x ⬝ᵥ y := by simp [mv_dot, h2]
lemma nrm_O (x : ι → ℝ) : nrm (e.O *ᵥ x) = nrm x := by
  rw [← sq_eq_sq₀ (nrm_nonneg _) (nrm_nonneg _), ← dot_self, dot, dot_self]
lemma mv (x : ι → ℝ) (i : ι) : (e.O *ᵥ T *ᵥ x) i = e.l i * (e.O *ᵥ x) i := by
  rw [mulVec_mulVec, e.hT, ← mulVec_mulVec, mulVec_diagonal]
lemma m0 (x : ι → ℝ) : x ⬝ᵥ x = ∑ i, (e.O *ᵥ x) i ^ 2 := by rw [← e.dot, dot_self, nrm_sq]
lemma m1 (x : ι → ℝ) : x ⬝ᵥ T *ᵥ x = ∑ i, e.l i * (e.O *ᵥ x) i ^ 2 := by
  rw [← e.dot]; /-> ⊢ e.O *ᵥ x ⬝ᵥ e.O *ᵥ T *ᵥ x = ∑ i, e.l i * (e.O *ᵥ x) i ^ 2 -/ exact sum_congr rfl fun i _ => by rw [mv]; /-> i : ι;  x✝ : i ∈ univ  ⊢ (e.O *ᵥ x) i * (e.l i * (e.O *ᵥ x) i) = e.l i * (e.O *ᵥ x) i ^ 2 -/ ring
lemma m2 (x : ι → ℝ) : nrm (T *ᵥ x - x) ^ 2 = ∑ i, (e.l i - 1) ^ 2 * (e.O *ᵥ x) i ^ 2 := by
  rw [← e.nrm_O, nrm_sq]; /-> ⊢ ∑ i, (e.O *ᵥ (T *ᵥ x - x)) i ^ 2 = ∑ i, (e.l i - 1) ^ 2 * (e.O *ᵥ x) i ^ 2 -/ exact sum_congr rfl fun i _ => by rw [mulVec_sub, Pi.sub_apply, mv]; /-> i : ι;  x✝ : i ∈ univ  ⊢ (e.l i * (e.O *ᵥ x) i - (e.O *ᵥ x) i) ^ 2 = (e.l i - 1) ^ 2 * (e.O *ᵥ x) i ^ 2 -/ ring
lemma nonneg {A : Matrix ι κ ℝ} (h : T = A * Aᵀ) (i : ι) : 0 ≤ e.l i := by
  subst h
  --> e : Eig (A * Aᵀ)
  rw [l_eq, ← mulVec_mulVec, dotProduct_comm, mv_dot, dot_self]; /-> ⊢ 0 ≤ nrm (Aᵀ *ᵥ e.O i) ^ 2 -/ positivity

/-- Temple's inequality, for an eigenvalue near 1. -/
lemma temple (x : ι → ℝ) (i₀ : ι) {γ b : ℝ} (hγ : γ ≤ 0.9) (hl : ∀ i ≠ i₀, e.l i ≤ γ)
    (h0 : 0.999 ≤ x ⬝ᵥ x) (hv : nrm (T *ᵥ x - x) ^ 2 ≤ 1e-5) (hb : 0 ≤ b)
    (h : x ⬝ᵥ T *ᵥ x - x ⬝ᵥ x + nrm (T *ᵥ x - x) ^ 2 / (1 - γ) ≤ b) : e.l i₀ ≤ 1 + 1.003 * b := by
  rw [e.m2] at hv h; rw [e.m0] at h0 h; rw [e.m1] at h
  --> h0 : 0.999 ≤ ∑ i, (e.O *ᵥ x) i ^ 2;  hv : ∑ i, (e.l i - 1) ^ 2 * (e.O *ᵥ x) i ^ 2 ≤ 1e-5
  --> h : ∑ i, e.l i * (e.O *ᵥ x) i ^ 2 - ∑ i, (e.O *ᵥ x) i ^ 2 + (∑ i, (e.l i - 1) ^ 2 * (e.O *ᵥ x) i ^ 2) / (1 - γ) ≤ b
  generalize e.O *ᵥ x = y at *
  --> y : ι → ℝ;  h0 : 0.999 ≤ ∑ i, y i ^ 2;  hv : ∑ i, (e.l i - 1) ^ 2 * y i ^ 2 ≤ 1e-5
  --> h : ∑ i, e.l i * y i ^ 2 - ∑ i, y i ^ 2 + (∑ i, (e.l i - 1) ^ 2 * y i ^ 2) / (1 - γ) ≤ b
  have hg : 0 < 1 - γ := by linarith
  have key (f : ι → ℝ) (hf : ∀ i ≠ i₀, 0 ≤ f i) : f i₀ * y i₀ ^ 2 ≤ ∑ i, f i * y i ^ 2 := by
    rw [← add_sum_erase _ _ (mem_univ i₀)]
    --> ⊢ f i₀ * y i₀ ^ 2 ≤ f i₀ * y i₀ ^ 2 + ∑ x ∈ univ.erase i₀, f x * y x ^ 2
    exact le_add_of_nonneg_right (sum_nonneg fun i hi => mul_nonneg (hf i (ne_of_mem_erase hi)) (sq_nonneg _))
  have k1 := key (fun i => e.l i - 1 + (e.l i - 1) ^ 2 / (1 - γ)) fun i hi => by
    --> i : ι;  hi : i ≠ i₀  ⊢ 0 ≤ e.l i - 1 + (e.l i - 1) ^ 2 / (1 - γ)
    have := hl i hi
    --> this : e.l i ≤ γ
    rw [add_div' _ _ _ hg.ne']; /-> ⊢ 0 ≤ ((e.l i - 1) * (1 - γ) + (e.l i - 1) ^ 2) / (1 - γ) -/ exact div_nonneg (by linarith only [mul_le_left this (by linarith only [this, hg] : 0 ≤ 1 - e.l i)]) hg.le
  --> k1 : (e.l i₀ - 1 + (e.l i₀ - 1) ^ 2 / (1 - γ)) * y i₀ ^ 2 ≤ ∑ i, (e.l i - 1 + (e.l i - 1) ^ 2 / (1 - γ)) * y i ^ 2
  have k2 := key (fun i => 100 * (e.l i - 1) ^ 2 - 1) fun i hi => by linarith only [hl i hi, hγ, sq_nonneg (10 * e.l i - 9)]
  --> k2 : (100 * (e.l i₀ - 1) ^ 2 - 1) * y i₀ ^ 2 ≤ ∑ i, (100 * (e.l i - 1) ^ 2 - 1) * y i ^ 2
  simp only [add_mul, sub_mul, one_mul, sum_add_distrib, sum_sub_distrib, div_mul_eq_mul_div, ← sum_div,
    mul_assoc, ← mul_sum] at k1 k2
  --> k1 : e.l i₀ * y i₀ ^ 2 - y i₀ ^ 2 + (e.l i₀ - 1) ^ 2 * y i₀ ^ 2 / (1 - γ) ≤ ∑ x, e.l x * y x ^ 2 - ∑ x, y x ^ 2 + (∑ i, (e.l i - 1) ^ 2 * y i ^ 2) / (1 - γ)
  --> k2 : 100 * ((e.l i₀ - 1) ^ 2 * y i₀ ^ 2) - y i₀ ^ 2 ≤ 100 * ∑ i, (e.l i - 1) ^ 2 * y i ^ 2 - ∑ x, y x ^ 2
  have p : 0 ≤ (e.l i₀ - 1) ^ 2 * y i₀ ^ 2 := by positivity
  have : 0.998 ≤ y i₀ ^ 2 := by linarith only [k2, p, hv, h0]
  by_contra! hc
  --> hc : 1 + 1.003 * b < e.l i₀  ⊢ False
  have k3 := ((le_add_of_nonneg_right (div_nonneg p hg.le)).trans k1).trans h
  --> k3 : e.l i₀ * y i₀ ^ 2 - y i₀ ^ 2 ≤ b
  linarith only [k3, hc, hb, mul_le_left this (by linarith only [hc, hb] : 0 ≤ e.l i₀ - 1)]
end Eig

lemma rayleigh {T : Matrix ι ι ℝ} (hT : Tᵀ = T) (x : ι → ℝ) {μ : ℝ} (hμ : 0 ≤ μ) (h0 : 0 < x ⬝ᵥ x)
    (h : μ * (x ⬝ᵥ x) ≤ x ⬝ᵥ T *ᵥ x) {n : ℕ} (hn : Even n) : μ ^ n ≤ (T ^ n).trace := by
  obtain ⟨e⟩ := eig_exists hT
  --> e : Eig T
  rcases isEmpty_or_nonempty ι with _ | _
  --> h✝ : IsEmpty ι
  · simp [dotProduct] at h0
  --> h✝ : Nonempty ι
  obtain ⟨i, hi⟩ := Finite.exists_max e.l
  --> i : ι;  hi : ∀ (x : ι), e.l x ≤ e.l i
  have : μ ≤ e.l i := le_of_mul_le_mul_right (h.trans (by rw [e.m1, e.m0, mul_sum]; gcongr; apply hi)) h0
  rw [e.trace_pow]
  --> ⊢ μ ^ n ≤ ∑ i, e.l i ^ n
  exact (pow_le_pow_left₀ hμ this n).trans (le_sum (fun j => hn.pow_nonneg (e.l j)) i)

lemma rayleigh_diag {T : Matrix ι ι ℝ} (hT : Tᵀ = T) (i : ι) {μ : ℝ} (hμ : 0 ≤ μ) (h : μ ≤ T i i)
    {n : ℕ} (hn : Even n) : μ ^ n ≤ (T ^ n).trace :=
  rayleigh hT (Pi.single i 1) hμ (by simp) (by simpa) hn

def nx {n : ℕ} : Fin n ≃ Fin n := finRotate n

lemma nx_const {n : ℕ} {f : Fin n → ℝ} (h : ∀ i, f (nx i) = f i) (i j : Fin n) : f i = f j := by
  cases n with
  --> f : Fin 0 → ℝ;  h : ∀ (i : Fin 0), f (nx i) = f i;  i j : Fin 0
  | zero => exact i.elim0
  | succ n =>
    --> f : Fin (n + 1) → ℝ;  h : ∀ (i : Fin (n + 1)), f (nx i) = f i;  i j : Fin (n + 1)
    have (k : Fin (n + 1)) : f k = f 0 := by
      induction k using Fin.induction with
      --> ⊢ f 0 = f 0
      | zero => rfl
      --> k : Fin n;  ih : f k.castSucc = f 0  ⊢ f k.succ = f 0
      | succ k ih => rw [← ih, ← h k.castSucc]; /-> ⊢ f k.succ = f (nx k.castSucc) -/ simp [nx]
    rw [this i, this j]

variable {R : Type} [CommRing R]

def cyc {n : ℕ} (M : Fin n → ι → ι → R) : R := ∑ x : Fin n → ι, ∏ i, M i (x i) (x (nx i))

lemma sum_vec {n : ℕ} (f : (Fin (n + 1) → κ) → R) : ∑ x, f x = ∑ a, ∑ x : Fin n → κ, f (vecCons a x) := by
  rw [← (Fin.consEquiv _).sum_comp, Fintype.sum_prod_type]; /-> ⊢ ∑ x, ∑ y, f ((Fin.consEquiv fun i => κ) (x, y)) = ∑ a, ∑ x, f (vecCons a x) -/ rfl

lemma chain_eq {n : ℕ} (M : Fin n → Matrix ι ι R) (B : Matrix ι ι R) :
    ∑ x : Fin (n + 1) → ι, (∏ i, M i (x i.castSucc) (x i.succ)) * B (x (Fin.last n)) (x 0)
      = ((List.ofFn M).prod * B).trace := by
  induction n generalizing B with
  --> M : Fin 0 → Matrix ι ι R
  --> ⊢ ∑ x, (∏ i, M i (x i.castSucc) (x i.succ)) * B (x (Fin.last 0)) (x 0) = ((List.ofFn M).prod * B).trace
  | zero => simp [sum_vec, trace]
  | succ n ih =>
    --> ih : ∀ (M : Fin n → Matrix ι ι R) (B : Matrix ι ι R), ∑ x, (∏ i, M i (x i.castSucc) (x i.succ)) * B (x (Fin.last n)) (x 0) = ((List.ofFn M).prod * B).trace
    --> M : Fin (n + 1) → Matrix ι ι R
    --> ⊢ ∑ x, (∏ i, M i (x i.castSucc) (x i.succ)) * B (x (Fin.last (n + 1))) (x 0) = ((List.ofFn M).prod * B).trace
    rw [List.ofFn_succ, List.prod_cons, mul_assoc, trace_mul_comm, mul_assoc, ← ih, sum_vec, sum_comm]
    --> ⊢ ∑ y, ∑ x, (∏ i, M i (vecCons x y i.castSucc) (vecCons x y i.succ)) * B (vecCons x y (Fin.last (n + 1))) (vecCons x y 0) = ∑ x, (∏ i, M i.succ (x i.castSucc) (x i.succ)) * (B * M 0) (x (Fin.last n)) (x 0)
    refine sum_congr rfl fun x _ => ?_
    --> x : Fin (n + 1) → ι;  x✝ : x ∈ univ
    --> ⊢ ∑ x_1, (∏ i, M i (vecCons x_1 x i.castSucc) (vecCons x_1 x i.succ)) * B (vecCons x_1 x (Fin.last (n + 1))) (vecCons x_1 x 0) = …
    rw [Matrix.mul_apply, mul_sum]
    --> ⊢ … = ∑ i, … * (B (x (Fin.last n)) i * M 0 i (x 0))
    refine sum_congr rfl fun a _ => ?_
    --> a : ι;  x✝ : a ∈ univ
    --> ⊢ (∏ i, M i (vecCons a x i.castSucc) (vecCons a x i.succ)) * B (vecCons a x (Fin.last (n + 1))) (vecCons a x 0) = … * (B (x (Fin.last n)) a * M 0 a (x 0))
    rw [Fin.prod_univ_succ, ← Fin.succ_last, cons_val_succ, cons_val_succ]
    --> ⊢ (M 0 (vecCons a x (Fin.castSucc 0)) (x 0) * ∏ i, M i.succ (vecCons a x i.succ.castSucc) (vecCons a x i.succ.succ)) * B (x (Fin.last n)) (vecCons a x 0) = …
    simp; /-> ⊢ (M 0 a (x 0) * ∏ x_1, M x_1.succ (x x_1.castSucc) (x x_1.succ)) * B (x (Fin.last n)) a = (∏ x_1, M x_1.succ (x x_1.castSucc) (x x_1.succ)) * … -/ ring

lemma cyc_eq {n : ℕ} (hn : 0 < n) (M : Fin n → Matrix ι ι R) : cyc M = (List.ofFn M).prod.trace := by
  obtain ⟨n, rfl⟩ := Nat.exists_eq_add_one_of_ne_zero hn.ne'
  --> hn : 0 < n + 1;  M : Fin (n + 1) → Matrix ι ι R
  rw [List.ofFn_succ', List.prod_concat, ← chain_eq]
  --> ⊢ cyc M = ∑ x, (∏ i, M i.castSucc (x i.castSucc) (x i.succ)) * M (Fin.last n) (x (Fin.last n)) (x 0)
  simp [cyc, Fin.prod_univ_castSucc, nx]

lemma cyc_const {n : ℕ} (hn : 0 < n) (M : Matrix ι ι R) : cyc (fun _ : Fin n => M) = (M ^ n).trace := by
  simpa using cyc_eq hn fun _ => M

omit [DecidableEq ι] in
lemma cyc_mul {n : ℕ} (M : Fin n → ι → ι → R) (N : Fin n → κ → κ → R) :
    cyc M * cyc N = cyc fun i (x y : ι × κ) => M i x.1 y.1 * N i x.2 y.2 := by
  simp only [cyc, sum_mul_sum, ← (Equiv.arrowProdEquivProdArrow _ _ _).symm.sum_comp, Fintype.sum_prod_type,
    prod_mul_distrib]; rfl

omit [DecidableEq ι] in
lemma cyc_sum {n : ℕ} (M : Fin n → κ → ι → ι → R) :
    ∑ a : Fin n → κ, cyc (fun i => M i (a i)) = cyc fun i x y => ∑ a, M i a x y := by
  simp only [cyc, Fintype.prod_sum]; /-> ⊢ ∑ a, ∑ x, ∏ x_1, M x_1 (a x_1) (x x_1) (x (nx x_1)) = ∑ x, ∑ x_1, ∏ i, M i (x_1 i) (x i) (x (nx i)) -/ exact sum_comm

end
end BC

end

section -- BC.Boot

/-! Power sums, and the bootstrap that turns the symmetry of a torus into a spectral gap. -/
quick
namespace BC
open Finset Real
noncomputable section

lemma le_of_pow_le {a b C : ℝ} (hb : 0 < b) (h : ∀ c, 0 < c → a ^ c ≤ C * b ^ c) : a ≤ b := by
  by_contra! hc
  --> hc : b < a  ⊢ False
  obtain ⟨n, h1, h2⟩ := (((tendsto_pow_atTop_atTop_of_one_lt ((one_lt_div hb).2 hc)).eventually_gt_atTop C).and
    (Filter.eventually_gt_atTop 0)).exists
  --> n : ℕ;  h1 : C < (a / b) ^ n;  h2 : 0 < n
  rw [div_pow, lt_div_iff₀ (by positivity)] at h1
  --> h1 : C * b ^ n < a ^ n
  linarith [h n h2]

/-- `f` is a sum of powers of nonnegative numbers, of which the largest is `Λ`. -/
def PS (f : ℕ → ℝ) (Λ : ℝ) : Prop := 0 < Λ ∧ ∃ (ι : Type) (s : Finset ι) (l : ι → ℝ),
  (∀ i, 0 ≤ l i) ∧ (∀ i, l i ≤ 1) ∧ ∀ c, 0 < c → f c = Λ ^ c * (1 + ∑ i ∈ s, l i ^ c)

lemma PS.of_sum {ι : Type} [Fintype ι] {f : ℕ → ℝ} (l : ι → ℝ) (h0 : ∀ i, 0 ≤ l i)
    (hf : ∀ c, 0 < c → f c = ∑ i, l i ^ c) {n : ℕ} (hn : 0 < n) (h1 : 0 < f n) : ∃ i, PS f (l i) := by
  classical
  obtain ⟨j, -, hj⟩ := exists_ne_zero_of_sum_ne_zero (hf n hn ▸ h1.ne')
  --> j : ι;  hj : l j ^ n ≠ 0
  have : Nonempty ι := ⟨j⟩
  obtain ⟨i, hi⟩ := Finite.exists_max l
  --> i : ι;  hi : ∀ (x : ι), l x ≤ l i
  have p : 0 < l i := ((h0 j).lt_of_ne' (ne_zero_pow hn.ne' hj)).trans_le (hi j)
  refine ⟨i, p, ι, univ.erase i, fun j => l j / l i, fun j => div_nonneg (h0 j) p.le,
    fun j => (div_le_one p).2 (hi j), fun c hc => ?_⟩
  --> c : ℕ;  hc : 0 < c  ⊢ f c = l i ^ c * (1 + ∑ i_1 ∈ univ.erase i, (fun j => l j / l i) i_1 ^ c)
  simp only [hf c hc, ← add_sum_erase _ _ (mem_univ i), div_pow, ← sum_div]; /-> ⊢ l i ^ c + ∑ i ∈ univ.erase i, l i ^ c = l i ^ c * (1 + (∑ i ∈ univ.erase i, l i ^ c) / l i ^ c) -/ field_simp

def ell (f : ℕ → ℝ) (Λ : ℝ) (c : ℕ) : ℝ := log (f c) - c * log Λ
def gp (x : ℝ) (c n : ℕ) : ℝ := exp (log (exp x - 1) * (n / c))
def extn (x : ℝ) (c n A : ℕ) : ℝ := (A * x + c * gp (A * x / (n - c)) c n) / n

lemma pow_le_gp {l x : ℝ} {c : ℕ} (hc : 0 < c) (hl : 0 ≤ l) (h : l ^ c ≤ exp x - 1) (n : ℕ) : l ^ n ≤ gp x c n := by
  refine le_trans ?_ ((le_abs_self _).trans (abs_rpow_le_exp_log_mul _ _))
  --> ⊢ l ^ n ≤ (rexp x - 1) ^ (↑n / ↑c)
  refine le_trans ?_ (rpow_le_rpow (by positivity) h (by positivity))
  --> ⊢ l ^ n ≤ (l ^ c) ^ (↑n / ↑c)
  rw [← rpow_natCast l c, ← rpow_mul hl, mul_div_cancel₀ _ (by positivity), rpow_natCast]

namespace PS
variable {f : ℕ → ℝ} {Λ x : ℝ} (h : PS f Λ) {c n : ℕ} (hc : 0 < c)
include h
lemma bound : ∃ C, ∀ c, 0 < c → f c ≤ C * Λ ^ c := by
  obtain ⟨p, ι, s, l, h0, h1, hf⟩ := h
  --> p : 0 < Λ;  ι : Type;  s : Finset ι;  l : ι → ℝ;  h0 : ∀ (i : ι), 0 ≤ l i;  h1 : ∀ (i : ι), l i ≤ 1
  --> hf : ∀ (c : ℕ), 0 < c → f c = Λ ^ c * (1 + ∑ i ∈ s, l i ^ c)
  refine ⟨1 + ∑ i ∈ s, 1, fun c hc => ?_⟩
  --> c : ℕ;  hc : 0 < c  ⊢ f c ≤ (1 + ∑ i ∈ s, 1) * Λ ^ c
  rw [hf c hc, mul_comm]; gcongr with i; /-> i : ι;  a✝ : i ∈ s  ⊢ l i ^ c ≤ 1 -/ exact pow_le_one₀ (h0 i) (h1 i)
include hc
lemma lower : Λ ^ c ≤ f c := by
  obtain ⟨p, ι, s, l, h0, h1, hf⟩ := h
  --> p : 0 < Λ;  ι : Type;  s : Finset ι;  l : ι → ℝ;  h0 : ∀ (i : ι), 0 ≤ l i;  h1 : ∀ (i : ι), l i ≤ 1
  --> hf : ∀ (c : ℕ), 0 < c → f c = Λ ^ c * (1 + ∑ i ∈ s, l i ^ c)
  rw [hf c hc]
  --> ⊢ Λ ^ c ≤ Λ ^ c * (1 + ∑ i ∈ s, l i ^ c)
  exact le_mul_of_one_le_right (by positivity) (le_add_of_nonneg_right (sum_nonneg fun i _ => pow_nonneg (h0 i) _))
lemma pos : 0 < f c := (pow_pos h.1 c).trans_le (h.lower hc)
lemma exp_ell : f c = Λ ^ c * exp (ell f Λ c) := by
  have := h.1
  --> this : 0 < Λ
  rw [ell, exp_sub, exp_nat_mul, exp_log h.1, exp_log (h.pos hc)]; /-> ⊢ f c = Λ ^ c * (f c / Λ ^ c) -/ field_simp
lemma upper (hx : ell f Λ c ≤ x) : f c ≤ Λ ^ c * exp x := by
  have := h.1
  --> this : 0 < Λ
  rw [h.exp_ell hc]; /-> ⊢ Λ ^ c * rexp (ell f Λ c) ≤ Λ ^ c * rexp x -/ gcongr
lemma ell_nonneg : 0 ≤ ell f Λ c := by
  simpa [ell] using log_le_log (pow_pos h.1 c) (h.lower hc)
lemma ell_le (hn : c ≤ n) (hx : ell f Λ c ≤ x) : ell f Λ n ≤ x ∧ ell f Λ n ≤ gp x c n := by
  obtain ⟨p, ι, s, l, h0, h1, hf⟩ := id h
  --> p : 0 < Λ;  ι : Type;  s : Finset ι;  l : ι → ℝ;  h0 : ∀ (i : ι), 0 ≤ l i;  h1 : ∀ (i : ι), l i ≤ 1
  --> hf : ∀ (c : ℕ), 0 < c → f c = Λ ^ c * (1 + ∑ i ∈ s, l i ^ c)
  have e (c) (hc : 0 < c) : exp (ell f Λ c) = 1 + ∑ i ∈ s, l i ^ c :=
    mul_left_cancel₀ (pow_pos p c).ne' ((h.exp_ell hc).symm.trans (hf c hc))
  have en := e n (by omega)
  --> en : rexp (ell f Λ n) = 1 + ∑ i ∈ s, l i ^ n
  rw [← exp_le_exp, e c hc] at hx
  --> hx : 1 + ∑ i ∈ s, l i ^ c ≤ rexp x
  have hs : ∑ i ∈ s, l i ^ c ≤ exp x - 1 := by linarith
  constructor
  --> ⊢ ell f Λ n ≤ x
  · rw [← exp_le_exp, en]
    --> ⊢ 1 + ∑ i ∈ s, l i ^ n ≤ rexp x
    linarith [sum_le_sum (s := s) fun i _ => pow_le_pow_of_le_one (h0 i) (h1 i) hn]
  --> ⊢ ell f Λ n ≤ gp x c n
  suffices ∑ i ∈ s, l i ^ n ≤ gp x c n by linarith [add_one_le_exp (ell f Λ n)]
  obtain ⟨k, rfl⟩ := Nat.exists_eq_add_of_le hn
  --> k : ℕ;  hn : c ≤ c + k;  en : rexp (ell f Λ (c + k)) = 1 + ∑ i ∈ s, l i ^ (c + k)
  --> ⊢ ∑ i ∈ s, l i ^ (c + k) ≤ gp x c (c + k)
  calc _ ≤ ∑ i ∈ s, l i ^ c * gp x c k := sum_le_sum fun i hi => by
        --> i : ι;  hi : i ∈ s  ⊢ l i ^ (c + k) ≤ l i ^ c * gp x c k
        rw [pow_add]
        --> ⊢ l i ^ c * l i ^ k ≤ l i ^ c * gp x c k
        exact mul_le_mul_of_nonneg_left (pow_le_gp hc (h0 i)
          ((single_le_sum (fun j _ => pow_nonneg (h0 j) c) hi).trans hs) k) (pow_nonneg (h0 i) _)
    _ ≤ exp (log (exp x - 1)) * gp x c k := by
        rw [← sum_mul]; /-> ⊢ (∑ i ∈ s, l i ^ c) * gp x c k ≤ rexp (log (rexp x - 1)) * gp x c k -/ exact mul_le_mul_of_nonneg_right (hs.trans (le_exp_log _)) (exp_pos _).le
    _ = _ := by rw [gp, gp, ← exp_add]; congr 1; push_cast; /-> ⊢ log (rexp x - 1) + log (rexp x - 1) * (↑k / ↑c) = log (rexp x - 1) * ((↑c + ↑k) / ↑c) -/ field_simp
lemma holder (hn : c ≤ n) : c * log (f n) ≤ n * log (f c) := by
  have := mul_le_mul (Nat.cast_le.2 hn) (h.ell_le hc hn le_rfl).1 (h.ell_nonneg (by omega)) (by positivity)
  --> this : ↑c * ell f Λ n ≤ ↑n * ell f Λ c
  unfold ell at this; /-> this : ↑c * (log (f n) - ↑n * log Λ) ≤ ↑n * (log (f c) - ↑c * log Λ) -/ linarith
omit hc in
lemma le_log (hx : ∀ c : ℕ, 0 < c → c * x ≤ log (f c)) : x ≤ log Λ := by
  obtain ⟨C, hC⟩ := h.bound
  --> C : ℝ;  hC : ∀ (c : ℕ), 0 < c → f c ≤ C * Λ ^ c
  refine (le_log_iff_exp_le h.1).2 (le_of_pow_le h.1 fun c hc => le_trans ?_ (hC c hc))
  --> c : ℕ;  hc : 0 < c  ⊢ rexp x ^ c ≤ f c
  rw [← exp_nat_mul]; /-> ⊢ rexp (↑c * x) ≤ f c -/ exact (le_log_iff_exp_le (h.pos hc)).1 (hx c hc)
end PS

def Modular (Z : ℕ → ℕ → ℝ) (Λ : ℕ → ℝ) : Prop :=
  (∀ a c, Z a c = Z c a) ∧ (∀ a, 0 < a → PS (Z a) (Λ a))
lemma Modular.symm {Z Λ} (h : Modular Z Λ) : ∀ a c, Z a c = Z c a := h.1
lemma Modular.ps {Z Λ} (h : Modular Z Λ) : ∀ a, 0 < a → PS (Z a) (Λ a) := h.2

lemma Modular.widen {Z Λ} (h : Modular Z Λ) {c n a A : ℕ} {x : ℝ} (hc : 0 < c) (hn : c < n) (ha : n ≤ a) (hA : a ≤ A)
    (hx : ell (Z n) (Λ n) c ≤ x) : ell (Z a) (Λ a) c ≤ A * x / (n - c) ∧ ell (Z a) (Λ a) c ≤ extn x c n A := by
  have n0 : 0 < n := by omega
  have pn := h.ps n n0
  --> pn : PS (Z n) (Λ n)
  have pa := h.ps a (by omega)
  --> pa : PS (Z a) (Λ a)
  have c0 : (0 : ℝ) < c := by positivity
  have cn : (c : ℝ) < n := by exact_mod_cast hn
  have key : n * ell (Z a) (Λ a) c - c * ell (Z a) (Λ a) n ≤ A * x := by
    refine le_trans ?_ (mul_le_mul (Nat.cast_le.2 hA) hx (pn.ell_nonneg hc) (by positivity))
    --> ⊢ ↑n * ell (Z a) (Λ a) c - ↑c * ell (Z a) (Λ a) n ≤ ↑a * ell (Z n) (Λ n) c
    have h1 := (h.ps c hc).holder n0 ha
    --> h1 : ↑n * log (Z c a) ≤ ↑a * log (Z c n)
    have h2 := mul_nonneg c0.le (pn.ell_nonneg (c := a) (by omega))
    --> h2 : 0 ≤ ↑c * ell (Z n) (Λ n) a
    unfold ell at h2 ⊢
    --> h2 : 0 ≤ ↑c * (log (Z n a) - ↑a * log (Λ n))
    --> ⊢ ↑n * (log (Z a c) - ↑c * log (Λ a)) - ↑c * (log (Z a n) - ↑n * log (Λ a)) ≤ ↑a * (log (Z n c) - ↑c * log (Λ n))
    rw [h.symm c, h.symm c] at h1; rw [h.symm] at h2
    --> h1 : ↑n * log (Z a c) ≤ ↑a * log (Z n c);  h2 : 0 ≤ ↑c * (log (Z a n) - ↑a * log (Λ n))
    linarith
  have k1 : ell (Z a) (Λ a) c ≤ A * x / (n - c) := by
    rw [le_div_iff₀ (by linarith)]; /-> ⊢ ell (Z a) (Λ a) c * (↑n - ↑c) ≤ ↑A * x -/ nlinarith [(pa.ell_le hc hn.le le_rfl).1]
  refine ⟨k1, ?_⟩
  --> ⊢ ell (Z a) (Λ a) c ≤ extn x c n A
  rw [extn, le_div_iff₀ (by linarith)]; /-> ⊢ ell (Z a) (Λ a) c * ↑n ≤ ↑A * x + ↑c * gp (↑A * x / (↑n - ↑c)) c n -/ nlinarith [(pa.ell_le hc hn.le k1).2]

lemma exp_le_lin {x : ℝ} (h0 : 0 ≤ x) (h1 : x ≤ 0.001) : exp x ≤ 1 + 1.001 * x := by
  have := (abs_le.1 (abs_exp_sub_one_sub_id_le (x := x) (by rw [abs_le]; constructor <;> linarith))).2
  --> this : rexp x - 1 - x ≤ x ^ 2
  nlinarith

lemma gp_double {x : ℝ} {n : ℕ} (hn : 0 < n) (h0 : 0 < x) (h1 : x ≤ 0.001) : gp x n (2 * n) ≤ 2 * x ^ 2 := by
  have : ((2 * n : ℕ) : ℝ) / n = (2 : ℕ) := by push_cast; /-> ⊢ 2 * ↑n / ↑n = 2 -/ field_simp
  have p : 0 < exp x - 1 := by simpa
  rw [gp, this, mul_comm, exp_nat_mul, exp_log p]
  --> ⊢ (rexp x - 1) ^ 2 ≤ 2 * x ^ 2
  nlinarith [exp_le_lin h0.le h1]

end
end BC

end

section -- BC.Torus

/-! Twisted partition functions of the three-dimensional torus. Their sum has a single dominant eigenvalue. -/
quick
namespace BC
open Finset Matrix Real
noncomputable section

abbrev Pl (a b : ℕ) := Fin a × Fin b
abbrev Cf (a b : ℕ) := Pl a b → Fin 3
variable {a b c n A : ℕ} {h t t0 t1 t2 ε : ℝ} {ι : Type} [Fintype ι]

lemma abs_sv (s : Fin 3) : |sv s| ≤ 1 := by fin_cases s <;> norm_num [sv]
@[simp] lemma sv_rev (s : Fin 3) : sv s.rev = -sv s := by fin_cases s <;> norm_num [sv]
def s1 : Pl a b ≃ Pl a b := nx.prodCongr (.refl _)
def s2 : Pl a b ≃ Pl a b := (Equiv.refl _).prodCongr nx
@[simp] lemma s1_mk (x : Fin a) (y : Fin b) : s1 (x, y) = (nx x, y) := rfl
@[simp] lemma s2_mk (x : Fin a) (y : Fin b) : s2 (x, y) = (x, nx y) := rfl
def fl {V : Type} : (V → Fin 3) ≃ (V → Fin 3) := Equiv.piCongrRight fun _ => Fin.revPerm
@[simp] lemma fl_apply {V : Type} (s : V → Fin 3) (x : V) : fl s x = (s x).rev := rfl
@[simp] lemma fl_fl {V : Type} (s : V → Fin 3) : fl (fl s) = s := by funext x; /-> x : V  ⊢ fl (fl s) x = s x -/ simp

def tw (t : ℝ) (x : ℕ) : ℝ := if x = 0 then t else 1
def en2 (h t1 t2 : ℝ) (s : Cf a b) : ℝ :=
  ∑ x, sv (s x) * (h - sv (s x) + 2 / 3 * (tw t1 x.1 * sv (s (s1 x)) + tw t2 x.2 * sv (s (s2 x))))
def en3 (h t0 t1 t2 : ℝ) (s : Fin c × Pl a b → Fin 3) : ℝ :=
  ∑ x, sv (s x) * (h - sv (s x) + 2 / 3 * (tw t0 x.1 * sv (s (nx x.1, x.2)) + tw t1 x.2.1 * sv (s (x.1, s1 x.2))
    + tw t2 x.2.2 * sv (s (x.1, s2 x.2))))
def Z3 (c a b : ℕ) (h t0 t1 t2 : ℝ) (o : ℕ → ℕ → ℕ → Bool) : ℝ :=
  ∑ s : Fin c × Pl a b → Fin 3, (∏ x : Fin c × Pl a b, if o x.1 x.2.1 x.2.2 then sv (s x) else 1) * exp (en3 h t0 t1 t2 s)
def Zt (c a b : ℕ) (h t0 t1 t2 : ℝ) : ℝ := Z3 c a b h t0 t1 t2 fun _ _ _ => false
def TM (a b : ℕ) (h t t1 t2 : ℝ) : Matrix (Cf a b) (Cf a b) ℝ :=
  of fun s s' => exp (en2 h t1 t2 s / 2 + en2 h t1 t2 s' / 2 + ∑ x, 2 / 3 * t * (sv (s x) * sv (s' x)))
def ob (o : ℕ → ℕ → Bool) (s : Cf a b) : ℝ := ∏ x : Pl a b, if o x.1 x.2 then sv (s x) else 1

lemma Z3_swap1 (o) : Z3 c a b h t0 t1 t2 o = Z3 a c b h t1 t0 t2 fun x y z => o y x z := by
  let e : Fin c × Pl a b ≃ Fin a × Pl c b :=
    ⟨fun x => (x.2.1, x.1, x.2.2), fun x => (x.2.1, x.1, x.2.2), fun _ => rfl, fun _ => rfl⟩
  refine Fintype.sum_equiv (e.arrowCongr (.refl _)) _ _ fun s => congr_arg₂ _
    (Fintype.prod_equiv e _ _ fun _ => rfl) (congr_arg _ (Fintype.sum_equiv e _ _ fun ⟨x, y, z⟩ => ?_))
  --> s : Fin c × Pl a b → Fin 3;  x✝ : Fin c × Pl a b;  x : Fin c;  y : Fin a;  z : Fin b  ⊢ (long)
  simp [e, -mul_eq_mul_left_iff]; /-> ⊢ sv (s (x, y, z)) * (h - sv (s (x, y, z)) + 2 / 3 * (tw t0 ↑x * sv (s (nx x, y, z)) + tw t1 ↑y * sv (s (x, nx y, z)) + tw t2 ↑z * sv (s (x, y, nx z)))) = sv (s (x, y, z)) * (h - sv (s (x, y, z)) + 2 / 3 * (tw t1 ↑y * sv (s (x, nx y, z)) + tw t0 ↑x * sv (s (nx x, y, z)) + tw t2 ↑z * sv (s (x, y, nx z)))) -/ ring

lemma Z3_swap2 (o) : Z3 c a b h t0 t1 t2 o = Z3 c b a h t0 t2 t1 fun x y z => o x z y := by
  let e : Fin c × Pl a b ≃ Fin c × Pl b a := (Equiv.refl _).prodCongr (.prodComm _ _)
  refine Fintype.sum_equiv (e.arrowCongr (.refl _)) _ _ fun s => congr_arg₂ _
    (Fintype.prod_equiv e _ _ fun _ => rfl) (congr_arg _ (Fintype.sum_equiv e _ _ fun ⟨x, y, z⟩ => ?_))
  --> s : Fin c × Pl a b → Fin 3;  x✝ : Fin c × Pl a b;  x : Fin c;  y : Fin a;  z : Fin b  ⊢ (long)
  simp [e, -mul_eq_mul_left_iff]; /-> ⊢ sv (s (x, y, z)) * (h - sv (s (x, y, z)) + 2 / 3 * (tw t0 ↑x * sv (s (nx x, y, z)) + tw t1 ↑y * sv (s (x, nx y, z)) + tw t2 ↑z * sv (s (x, y, nx z)))) = sv (s (x, y, z)) * (h - sv (s (x, y, z)) + 2 / 3 * (tw t0 ↑x * sv (s (nx x, y, z)) + tw t2 ↑z * sv (s (x, y, nx z)) + tw t1 ↑y * sv (s (x, nx y, z)))) -/ ring

lemma Zt_swap1 (c a b) : Zt c a b h t0 t1 t2 = Zt a c b h t1 t0 t2 := Z3_swap1 _
lemma Zt_swap2 (c a b) : Zt c a b h t0 t1 t2 = Zt c b a h t0 t2 t1 := Z3_swap2 _
lemma Zt_eq : Zt c a b h t0 t1 t2 = ∑ s : Fin c × Pl a b → Fin 3, exp (en3 h t0 t1 t2 s) := by simp [Zt, Z3]
lemma Zt_pos (c a b h t0 t1 t2) : 0 < Zt c a b h t0 t1 t2 := by rw [Zt_eq]; /-> ⊢ 0 < ∑ s, rexp (en3 h t0 t1 t2 s) -/ positivity

lemma abs_ob (o : ι → Bool) (s : ι → Fin 3) : |∏ x, if o x then sv (s x) else 1| ≤ 1 := by
  rw [abs_prod]; /-> ⊢ ∏ x, |if o x = true then sv (s x) else 1| ≤ 1 -/ exact prod_le_one (by simp) fun x _ => by split_ifs <;> simp [abs_sv]
lemma abs_Z3 (o) : |Z3 c a b h t0 t1 t2 o| ≤ Zt c a b h t0 t1 t2 := by
  rw [Zt_eq]; /-> ⊢ |Z3 c a b h t0 t1 t2 o| ≤ ∑ s, rexp (en3 h t0 t1 t2 s) -/ exact abs_sum_le fun s _ => (abs_mul_le (abs_ob _ s) le_rfl).trans (by simp)

lemma Z3_eq (hc : 0 < c) (o) : Z3 c a b h t0 t1 t2 o
    = (List.ofFn fun x : Fin c => diagonal (ob (o x)) * TM a b h (tw t0 x) t1 t2).prod.trace := by
  rw [← cyc_eq hc]
  --> ⊢ Z3 c a b h t0 t1 t2 o = cyc fun x => diagonal (ob (o ↑x)) * TM a b h (tw t0 ↑x) t1 t2
  refine Fintype.sum_equiv (.curry _ _ _) _ _ fun s => ?_
  --> s : Fin c × Pl a b → Fin 3
  --> ⊢ (∏ x, if o ↑x.1 ↑x.2.1 ↑x.2.2 = true then sv (s x) else 1) * rexp (en3 h t0 t1 t2 s) = ∏ i, (fun x => …) i ((Equiv.curry (Fin c) (Pl a b) (Fin 3)) s i) ((Equiv.curry (Fin c) (Pl a b) (Fin 3)) s (nx i))
  simp only [diagonal_mul, prod_mul_distrib, TM, of_apply, ← exp_sum]
  --> ⊢ … = (∏ x, ob (o ↑x) (… s x)) * rexp (∑ x, (en2 h t1 t2 (… s x) / 2 + en2 h t1 t2 ((Equiv.curry (Fin c) (Pl a b) (Fin 3)) s (nx x)) / 2 + ∑ x_1, 2 / 3 * tw t0 ↑x * (sv ((Equiv.curry (Fin c) (Pl a b) (Fin 3)) s x x_1) * sv ((Equiv.curry (Fin c) (Pl a b) (Fin 3)) s (nx x) x_1))))
  refine congr_arg₂ _ (Fintype.prod_prod_type _) (congr_arg _ ?_)
  --> ⊢ en3 h t0 t1 t2 s = ∑ x, …
  rw [sum_add_distrib, sum_add_distrib, nx.sum_comp fun x => en2 h t1 t2 (Equiv.curry _ _ _ s x) / 2, en3,
    Fintype.sum_prod_type]
  --> ⊢ ∑ x, ∑ y, sv (s (x, y)) * (h - sv (s (x, y)) + 2 / 3 * (tw t0 ↑(x, y).1 * sv (s (nx (x, y).1, (x, y).2)) + tw t1 ↑(x, y).2.1 * sv (s ((x, y).1, s1 (x, y).2)) + tw t2 ↑(x, y).2.2 * sv (s ((x, y).1, s2 (x, y).2)))) = ∑ x, … + ∑ i, en2 h t1 t2 (… s i) / 2 + ∑ x, …
  simp only [← sum_add_distrib, add_halves, en2]
  refine sum_congr rfl fun x _ => sum_congr rfl fun y _ => ?_
  --> x : Fin c;  x✝¹ : x ∈ univ;  y : Pl a b;  x✝ : y ∈ univ
  --> ⊢ sv (s (x, y)) * (h - sv (s (x, y)) + 2 / 3 * (tw t0 ↑x * sv (s (nx x, y)) + tw t1 ↑y.1 * sv (s (x, s1 y)) + tw t2 ↑y.2 * sv (s (x, s2 y)))) = sv (… s x y) * (h - sv (… s x y) + 2 / 3 * (tw t1 ↑y.1 * sv (… s x (s1 y)) + tw t2 ↑y.2 * sv (… s x (s2 y)))) + 2 / 3 * tw t0 ↑x * (sv ((Equiv.curry (Fin c) (Pl a b) (Fin 3)) s x y) * sv ((Equiv.curry (Fin c) (Pl a b) (Fin 3)) s (nx x) y))
  simp; /-> ⊢ … = sv (s (x, y)) * (h - sv (s (x, y)) + 2 / 3 * (tw t1 ↑y.1 * sv (s (x, s1 y)) + tw t2 ↑y.2 * sv (s (x, s2 y)))) + 2 / 3 * tw t0 ↑x * (sv (s (x, y)) * sv (s (nx x, y))) -/ ring

lemma ofFn_prod {M : Type} [Monoid M] (hn : 0 < n) {f : Fin n → M} (D T : M)
    (h0 : ∀ i : Fin n, f i = if i.val = 0 then D * T else T) : (List.ofFn f).prod = D * T ^ n := by
  obtain ⟨n, rfl⟩ := Nat.exists_eq_add_one_of_ne_zero hn.ne'
  --> hn : 0 < n + 1;  f : Fin (n + 1) → M;  h0 : ∀ (i : Fin (n + 1)), f i = if ↑i = 0 then D * T else T
  --> ⊢ (List.ofFn f).prod = D * T ^ (n + 1)
  simp [h0, pow_succ', mul_assoc]

lemma ob_false : ob (fun _ _ => false) = fun _ : Cf a b => 1 := by funext s; /-> s : Cf a b  ⊢ ob (fun x x_1 => false) s = 1 -/ simp [ob]

lemma Z3_one (hc : 0 < c) (o : ℕ → ℕ → Bool) :
    Z3 c a b h 1 t1 t2 (fun x y z => x = 0 && o y z) = (diagonal (ob o) * TM a b h 1 t1 t2 ^ c).trace := by
  rw [Z3_eq hc, ofFn_prod hc]
  --> ⊢ ∀ (i : Fin c), diagonal (ob fun y z => decide (↑i = 0) && o y z) * TM a b h (tw 1 ↑i) t1 t2 = if ↑i = 0 then diagonal (ob o) * TM a b h 1 t1 t2 else TM a b h 1 t1 t2
  intro i; /-> i : Fin c -/ split_ifs with hi <;> simp [hi, tw, ob_false]

lemma Zt_trace (hc : 0 < c) : Zt c a b h 1 t1 t2 = (TM a b h 1 t1 t2 ^ c).trace := by
  simp [Zt, Z3_eq hc, ob_false, tw]

lemma Z3_two (hn : 0 < n) (o : ℕ → ℕ → Bool) : Z3 (2 * n) a b h 1 t1 t2 (fun x y z => (x = 0 || x = n) && o y z)
    = (diagonal (ob o) * TM a b h 1 t1 t2 ^ n * (diagonal (ob o) * TM a b h 1 t1 t2 ^ n)).trace := by
  rw [two_mul, Z3_eq (by omega), List.ofFn_add, List.prod_append, ofFn_prod hn, ofFn_prod hn] <;>
  · intro i; split_ifs with hi <;> simp [hi, tw, ob_false, i.2.ne]

def Jm (a b : ℕ) : Matrix (Cf a b) (Cf a b) ℝ := of fun s s' => if fl s = s' then 1 else 0
lemma Jm_mul {κ : Type} (M : Matrix (Cf a b) κ ℝ) (s s') : (Jm a b * M) s s' = M (fl s) s' := by
  simp [Jm, Matrix.mul_apply]
lemma Jm_mv (x : Cf a b → ℝ) (s) : (Jm a b *ᵥ x) s = x (fl s) := by simp [Jm, mulVec, dotProduct]
@[simp] lemma Jm_tr : (Jm a b)ᵀ = Jm a b := by
  ext s s'; /-> s s' : Cf a b  ⊢ (Jm a b)ᵀ s s' = Jm a b s s' -/ exact if_congr ⟨by rintro rfl; simp, by rintro rfl; simp⟩ rfl rfl
lemma mul_Jm (M : Matrix (Cf a b) (Cf a b) ℝ) (s s') : (M * Jm a b) s s' = M s (fl s') := by
  rw [← transpose_apply (M * _), transpose_mul, Jm_tr, Jm_mul]; /-> ⊢ Mᵀ (fl s') s = M s (fl s') -/ rfl
@[simp] lemma Jm_Jm : Jm a b * Jm a b = 1 := by ext s s'; rw [Jm_mul]; /-> s s' : Cf a b  ⊢ Jm a b (fl s) s' = 1 s s' -/ simp [Jm, one_apply]
@[simp] lemma en2_fl (s : Cf a b) : en2 0 t1 t2 (fl s) = en2 0 t1 t2 s :=
  sum_congr rfl fun x _ => by simp only [fl_apply, sv_rev]; /-> ⊢ -sv (s x) * (0 - -sv (s x) + 2 / 3 * (tw t1 ↑x.1 * -sv (s (s1 x)) + tw t2 ↑x.2 * -sv (s (s2 x)))) = sv (s x) * (0 - sv (s x) + 2 / 3 * (tw t1 ↑x.1 * sv (s (s1 x)) + tw t2 ↑x.2 * sv (s (s2 x)))) -/ ring
lemma Jm_comm : Commute (Jm a b) (TM a b 0 1 t1 t2) := by ext s s'; /-> s s' : Cf a b  ⊢ (Jm a b * TM a b 0 1 t1 t2) s s' = (TM a b 0 1 t1 t2 * Jm a b) s s' -/ simp [Jm_mul, mul_Jm, TM]

lemma Zt_twist (hc : 0 < c) : Zt c a b 0 (-1) t1 t2 = (Jm a b * TM a b 0 1 t1 t2 ^ c).trace := by
  rw [Zt, Z3_eq hc, ofFn_prod hc]
  --> ⊢ ∀ (i : Fin c), diagonal (ob fun x x_1 => false) * TM a b 0 (tw (-1) ↑i) t1 t2 = if ↑i = 0 then Jm a b * TM a b 0 1 t1 t2 else TM a b 0 1 t1 t2
  intro i; split_ifs with hi <;> ext s s' <;> simp [hi, tw, ob_false, Jm_mul, TM]

def B0 (s : Fin 3) : Fin 3 → ℝ := ![1, √(sinh (2 / 3)) * sv s, √(cosh (2 / 3) - 1) * sv s ^ 2]
lemma isB0 : IsB B0 := by
  have h1 := mul_self_sqrt (x := sinh (2 / 3)) (by rw [sinh_eq]; /-> ⊢ 0 ≤ (rexp (2 / 3) - rexp (-(2 / 3))) / 2 -/ norm_num [le_div_iff₀])
  --> h1 : √(sinh (2 / 3)) * √(sinh (2 / 3)) = sinh (2 / 3)
  have h2 := mul_self_sqrt (x := cosh (2 / 3) - 1) (by nlinarith only [cosh_sq (2 / 3), cosh_pos (2 / 3)])
  --> h2 : √(cosh (2 / 3) - 1) * √(cosh (2 / 3) - 1) = cosh (2 / 3) - 1
  intro s s'
  --> s s' : Fin 3  ⊢ ∑ p, B0 s p * B0 s' p = rexp (2 / 3 * (sv s * sv s'))
  simp only [Fin.sum_univ_three, B0, Matrix.cons_val]
  --> ⊢ 1 * 1 + √(sinh (2 / 3)) * sv s * (√(sinh (2 / 3)) * sv s') + √(cosh (2 / 3) - 1) * sv s ^ 2 * (√(cosh (2 / 3) - 1) * sv s' ^ 2) = rexp (2 / 3 * (sv s * sv s'))
  fin_cases s <;> fin_cases s' <;> norm_num [sv] <;> linarith [cosh_add_sinh (2 / 3), cosh_sub_sinh (2 / 3)]

def AM (a b : ℕ) (h t1 t2 : ℝ) (B : Fin 3 → Fin 3 → ℝ) : Matrix (Cf a b) (Cf a b) ℝ :=
  of fun s p => exp (en2 h t1 t2 s / 2) * ∏ x, B (s x) (p x)
lemma TM_eq {B} (hB : IsB B) : TM a b h 1 t1 t2 = AM a b h t1 t2 B * (AM a b h t1 t2 B)ᵀ := by
  ext s s'
  --> s s' : Cf a b  ⊢ TM a b h 1 t1 t2 s s' = (AM a b h t1 t2 B * (AM a b h t1 t2 B)ᵀ) s s'
  simp only [TM, AM, of_apply, Matrix.mul_apply, transpose_apply, exp_add, exp_sum, mul_one, ← hB _ _, Fintype.prod_sum,
    mul_sum, prod_mul_distrib]
  --> ⊢ ∑ i, rexp (en2 h t1 t2 s / 2) * rexp (en2 h t1 t2 s' / 2) * ((∏ x, B (s x) (i x)) * ∏ x, B (s' x) (i x)) = ∑ j, (rexp (en2 h t1 t2 s / 2) * ∏ x, B (s x) (j x)) * (rexp (en2 h t1 t2 s' / 2) * ∏ x, B (s' x) (j x))
  exact sum_congr rfl fun _ _ => by ring
lemma TM_tr : (TM a b h 1 t1 t2)ᵀ = TM a b h 1 t1 t2 := by simp [TM_eq isB0]
def eT (a b : ℕ) (h : ℝ) : Eig (TM a b h 1 1 1) := (eig_exists TM_tr).some
lemma Zt_sum (hc : 0 < c) : Zt c a b h 1 1 1 = ∑ i, (eT a b h).l i ^ c := by rw [Zt_trace hc, Eig.trace_pow]
lemma Zt_ps (a b h) : ∃ i, PS (Zt · a b h 1 1 1) ((eT a b h).l i) :=
  PS.of_sum _ ((eT a b h).nonneg (TM_eq isB0)) (fun _ => Zt_sum) one_pos (Zt_pos ..)

lemma sector (a b t1 t2) (ht : t ^ 2 = 1) : ∃ l : Cf a b → ℝ, (∀ i, 0 ≤ l i) ∧
    ∀ c, 0 < c → (Zt c a b 0 1 t1 t2 + t * Zt c a b 0 (-1) t1 t2) / 2 = ∑ i, l i ^ c := by
  let P := (1 / 2 : ℝ) • (1 + t • Jm a b)
  have h1 : IsIdempotentElem P := by
    simp only [IsIdempotentElem, P, smul_mul_assoc, mul_smul_comm, mul_add, add_mul, Jm_Jm, one_mul, mul_one]
    --> ⊢ (1 / 2) • ((1 / 2) • (1 + t • Jm a b) + t • (1 / 2) • (Jm a b + t • 1)) = (1 / 2) • (1 + t • Jm a b)
    match_scalars <;> linarith
  have h2 : Commute P (TM a b 0 1 t1 t2) := ((Commute.one_left _).add_left (Jm_comm.smul_left _)).smul_left _
  have h3 : P * TM a b 0 1 t1 t2 = P * AM a b 0 t1 t2 B0 * (P * AM a b 0 t1 t2 B0)ᵀ := by
    rw [transpose_mul, show Pᵀ = P by simp [P], mul_assoc, ← mul_assoc (AM a b 0 t1 t2 B0), ← TM_eq isB0, ← h2.eq, ← mul_assoc, h1]
  obtain ⟨e⟩ := eig_exists (T := P * TM a b 0 1 t1 t2) (by rw [h3]; /-> ⊢ (P * AM a b 0 t1 t2 B0 * (P * AM a b 0 t1 t2 B0)ᵀ)ᵀ = P * AM a b 0 t1 t2 B0 * (P * AM a b 0 t1 t2 B0)ᵀ -/ simp)
  --> e : Eig (P * TM a b 0 1 t1 t2)
  refine ⟨e.l, e.nonneg h3, fun c hc => ?_⟩
  --> c : ℕ;  hc : 0 < c  ⊢ (Zt c a b 0 1 t1 t2 + t * Zt c a b 0 (-1) t1 t2) / 2 = ∑ i, e.l i ^ c
  rw [← e.trace_pow, h2.mul_pow, h1.pow_eq hc.ne', Zt_trace hc, Zt_twist hc]
  --> ⊢ ((TM a b 0 1 t1 t2 ^ c).trace + t * (Jm a b * TM a b 0 1 t1 t2 ^ c).trace) / 2 = (P * TM a b 0 1 t1 t2 ^ c).trace
  simp [P, add_mul]; /-> ⊢ … = 2⁻¹ * (TM a b 0 1 t1 t2 ^ c).trace + 2⁻¹ * (t * (Jm a b * TM a b 0 1 t1 t2 ^ c).trace) -/ ring

lemma Zt_le0 (hc : 0 < c) (k : ℕ) : Zt c a b 0 ((-1) ^ k) t1 t2 ≤ Zt c a b 0 1 t1 t2 := by
  obtain ⟨l, h0, h1⟩ := sector a b t1 t2 neg_one_sq
  --> l : Cf a b → ℝ;  h0 : ∀ (i : Cf a b), 0 ≤ l i
  --> h1 : ∀ (c : ℕ), 0 < c → (Zt c a b 0 1 t1 t2 + -1 * Zt c a b 0 (-1) t1 t2) / 2 = ∑ i, l i ^ c
  rcases neg_one_pow_eq_or ℝ k with h | h <;> rw [h]
  --> h : (-1) ^ k = -1  ⊢ Zt c a b 0 (-1) t1 t2 ≤ Zt c a b 0 1 t1 t2
  linarith [h1 c hc, sum_nonneg (s := univ) fun i _ => pow_nonneg (h0 i) c]

lemma Zt_le12 (ha : 0 < a) (hb : 0 < b) (j k : ℕ) : Zt c a b 0 t0 ((-1) ^ j) ((-1) ^ k) ≤ Zt c a b 0 t0 1 1 := by
  rw [Zt_swap1]; refine (Zt_le0 ha j).trans ?_
  --> ⊢ Zt a c b 0 1 t0 ((-1) ^ k) ≤ Zt c a b 0 t0 1 1
  rw [Zt_swap2, Zt_swap1]; refine (Zt_le0 hb k).trans ?_
  --> ⊢ Zt b a c 0 1 1 t0 ≤ Zt c a b 0 t0 1 1
  rw [Zt_swap1, Zt_swap2, Zt_swap1]

def Zg (a b c : ℕ) : ℝ := ∑ j : Fin 2, ∑ k : Fin 2,
  (Zt c a b 0 1 ((-1) ^ j.1) ((-1) ^ k.1) + Zt c a b 0 (-1) ((-1) ^ j.1) ((-1) ^ k.1)) / 2

lemma Zg_swap1 (a b c) : Zg a b c = Zg c b a := by simp [Zg, Zt_swap1 c a b]; ring
lemma Zg_swap2 (a b c) : Zg a b c = Zg b a c := by simp [Zg, Zt_swap2 c a b]; ring
lemma Zg_swap3 (a b c) : Zg a b c = Zg a c b := by rw [Zg_swap2, Zg_swap1, Zg_swap2]
lemma Zt_le_Zg (a b c) : Zt c a b 0 1 1 1 ≤ 2 * Zg a b c := by
  have := Zt_pos c a b 0
  --> this : ∀ (t0 t1 t2 : ℝ), 0 < Zt c a b 0 t0 t1 t2
  simp [Zg]
  --> ⊢ Zt c a b 0 1 1 1 ≤ 2 * ((Zt c a b 0 1 1 1 + Zt c a b 0 (-1) 1 1) / 2 + (Zt c a b 0 1 1 (-1) + Zt c a b 0 (-1) 1 (-1)) / 2 + ((Zt c a b 0 1 (-1) 1 + Zt c a b 0 (-1) (-1) 1) / 2 + (Zt c a b 0 1 (-1) (-1) + Zt c a b 0 (-1) (-1) (-1)) / 2))
  linarith [this 1 1 (-1), this 1 (-1) 1, this 1 (-1) (-1), this (-1) 1 1, this (-1) 1 (-1), this (-1) (-1) 1,
    this (-1) (-1) (-1)]

lemma Zg_ps' (a b) : ∃ Λ, PS (Zg a b) Λ ∧
    ∀ c, 0 < a → 0 < b → 0 < c → 2 * Λ ^ c ≤ Zt c a b 0 1 1 1 + Zt c a b 0 (-1) 1 1 := by
  choose l h0 h1 using fun j k : Fin 2 => sector a b ((-1) ^ j.1) ((-1) ^ k.1) (one_pow 2)
  --> l : Fin 2 → Fin 2 → Cf a b → ℝ;  h0 : ∀ (j k : Fin 2) (i : Cf a b), 0 ≤ l j k i
  --> h1 : ∀ (j k : Fin 2) (c : ℕ), 0 < c → (Zt c a b 0 1 ((-1) ^ ↑j) ((-1) ^ ↑k) + 1 * Zt c a b 0 (-1) ((-1) ^ ↑j) ((-1) ^ ↑k)) / 2 = ∑ i, l j k i ^ c
  simp only [one_mul] at h1
  --> h1 : ∀ (j k : Fin 2) (c : ℕ), 0 < c → (… + …) / 2 = ∑ i, l j k i ^ c
  obtain ⟨⟨j, k, i⟩, hi⟩ := PS.of_sum (f := Zg a b) (fun i : _ × _ × _ => l i.1 i.2.1 i.2.2) (fun _ => h0 _ _ _)
    (fun c hc => by simp only [Zg, h1 _ _ c hc, Fintype.sum_prod_type]) one_pos
    (by linarith [Zt_le_Zg a b 1, Zt_pos 1 a b 0 1 1 1])
  --> j k : Fin 2;  i : Cf a b;  hi : PS (Zg a b) (l (j, k, i).1 (j, k, i).2.1 (j, k, i).2.2)
  refine ⟨_, hi, fun c ha hb hc => ?_⟩
  --> c : ℕ;  ha : 0 < a;  hb : 0 < b;  hc : 0 < c
  --> ⊢ 2 * l (j, k, i).1 (j, k, i).2.1 (j, k, i).2.2 ^ c ≤ Zt c a b 0 1 1 1 + Zt c a b 0 (-1) 1 1
  linarith [h1 j k c hc, le_sum (fun i => pow_nonneg (h0 j k i) c) i, Zt_le12 (c := c) (t0 := 1) ha hb j k,
    Zt_le12 (c := c) (t0 := -1) ha hb j k]

def Lam (a b : ℕ) : ℝ := (Zg_ps' a b).choose
lemma Zg_ps (a b) : PS (Zg a b) (Lam a b) := (Zg_ps' a b).choose_spec.1
lemma Lam_pos (a b) : 0 < Lam a b := (Zg_ps a b).1
lemma Lam_le2 (ha : 0 < a) (hb : 0 < b) (hc : 0 < c) : 2 * Lam a b ^ c ≤ Zt c a b 0 1 1 1 + Zt c a b 0 (-1) 1 1 :=
  (Zg_ps' a b).choose_spec.2 c ha hb hc
lemma Lam_le (ha : 0 < a) (hb : 0 < b) (hc : 0 < c) : Lam a b ^ c ≤ Zt c a b 0 1 1 1 := by
  have := Zt_le0 (a := a) (b := b) (t1 := 1) (t2 := 1) hc 1
  --> this : Zt c a b 0 ((-1) ^ 1) 1 1 ≤ Zt c a b 0 1 1 1
  rw [pow_one] at this; /-> this : Zt c a b 0 (-1) 1 1 ≤ Zt c a b 0 1 1 1 -/ linarith [Lam_le2 ha hb hc]

def Inv3 (n A c : ℕ) (x : ℝ) : Prop := ∀ a b, n ≤ a ∧ a ≤ A ∧ n ≤ b ∧ b ≤ A → ell (Zg a b) (Lam a b) c ≤ x

lemma inv3_step {x : ℝ} (hc : 0 < c) (hn : c < n) (hx : ell (Zg n n) (Lam n n) c ≤ x) :
    Inv3 n A c (A * (A * x / (n - c)) / (n - c)) ∧ Inv3 n A c (extn (extn x c n A) c n A) := by
  have m1 : Modular (Zg · n) (Lam · n) := ⟨fun _ _ => Zg_swap1 .., fun _ _ => Zg_ps _ _⟩
  have m2 (a) : Modular (Zg a) (Lam a) := ⟨Zg_swap3 a, fun _ _ => Zg_ps _ _⟩
  exact ⟨fun a b ⟨h1, h2, h3, h4⟩ => ((m2 a).widen hc hn h3 h4 (m1.widen hc hn h1 h2 hx).1).1,
    fun a b ⟨h1, h2, h3, h4⟩ => ((m2 a).widen hc hn h3 h4 (m1.widen hc hn h1 h2 hx).2).2⟩

def Good (n : ℕ) (ε : ℝ) : Prop :=
  0 < n ∧ 0 < ε ∧ ε ≤ 1e-10 ∧ Inv3 n (2 * n) n ε
lemma Good.n0 {n ε} (h : Good n ε) : 0 < n := h.1
lemma Good.e0 {n ε} (h : Good n ε) : 0 < ε := h.2.1
lemma Good.e1 {n ε} (h : Good n ε) : ε ≤ 1e-10 := h.2.2.1
lemma Good.inv {n ε} (h : Good n ε) : Inv3 n (2 * n) n ε := h.2.2.2

lemma Good.double (g : Good n ε) : Good (2 * n) (ε / 100) := by
  obtain ⟨n0, e0, e1, inv⟩ := g
  --> n0 : 0 < n;  e0 : 0 < ε;  e1 : ε ≤ 1e-10;  inv : Inv3 n (2 * n) n ε
  refine ⟨by omega, by positivity, by linarith, fun a b hab => ?_⟩
  --> a b : ℕ;  hab : 2 * n ≤ a ∧ a ≤ 2 * (2 * n) ∧ 2 * n ≤ b ∧ b ≤ 2 * (2 * n)
  --> ⊢ ell (Zg a b) (Lam a b) (2 * n) ≤ ε / 100
  have : ell (Zg a b) (Lam a b) n ≤ 16 * ε :=
    ((inv3_step n0 (by omega) (inv (2 * n) (2 * n) (by omega))).1 a b hab).trans_eq (by push_cast; field_simp; /-> ⊢ 2 ^ 4 = (2 - 1) ^ 2 * 16 -/ ring)
  exact ((Zg_ps a b).ell_le n0 (by omega) this).2.trans ((gp_double n0 (by linarith) (by linarith)).trans (by nlinarith))

lemma Good.lower (g : Good n ε) (hab : n ≤ a ∧ a ≤ 2 * n ∧ n ≤ b ∧ b ≤ 2 * n) :
    (2 - 5 * ε) * Lam a b ^ (2 * n) ≤ Zt (2 * n) a b 0 1 1 1 := by
  obtain ⟨n0, e0, e1, inv⟩ := g
  --> n0 : 0 < n;  e0 : 0 < ε;  e1 : ε ≤ 1e-10;  inv : Inv3 n (2 * n) n ε
  have key (a c) (h : n ≤ a ∧ a ≤ 2 * n ∧ n ≤ c) : Zg a b c ≤ Lam a b ^ c * (1 + 1.001 * ε) :=
    ((Zg_ps a b).upper (by omega) ((Zg_ps a b).ell_le n0 h.2.2 (inv a b (by omega))).1).trans
      (mul_le_mul_of_nonneg_left (exp_le_lin e0.le (by linarith)) (pow_pos (Lam_pos a b) c).le)
  generalize hc : 2 * n = c at *
  --> c : ℕ;  hc : 2 * n = c;  hab : n ≤ a ∧ a ≤ c ∧ n ≤ b ∧ b ≤ c;  inv : Inv3 n c n ε
  --> key : ∀ (a c_1 : ℕ), n ≤ a ∧ a ≤ c ∧ n ≤ c_1 → Zg a b c_1 ≤ Lam a b ^ c_1 * (1 + 1.001 * ε)
  --> ⊢ (2 - 5 * ε) * Lam a b ^ c ≤ Zt c a b 0 1 1 1
  have k1 := key c a (by omega)
  --> k1 : Zg c b a ≤ Lam c b ^ a * (1 + 1.001 * ε)
  have k2 := ((Zg_ps c b).lower (c := a) (by omega)).trans ((Zg_swap1 ..).trans_le (key a c (by omega)))
  --> k2 : Lam c b ^ a ≤ Lam a b ^ c * (1 + 1.001 * ε)
  have k3 := Lam_le2 (a := a) (b := b) (c := c) (by omega) (by omega) (by omega)
  --> k3 : 2 * Lam a b ^ c ≤ Zt c a b 0 1 1 1 + Zt c a b 0 (-1) 1 1
  have k4 := Lam_le2 (a := c) (b := b) (c := a) (by omega) (by omega) (by omega)
  --> k4 : 2 * Lam c b ^ a ≤ Zt a c b 0 1 1 1 + Zt a c b 0 (-1) 1 1
  have := Zt_pos a c b 0
  --> this : ∀ (t0 t1 t2 : ℝ), 0 < Zt a c b 0 t0 t1 t2
  simp [Zg] at k1
  --> k1 : (Zt a c b 0 1 1 1 + Zt a c b 0 (-1) 1 1) / 2 + (Zt a c b 0 1 1 (-1) + Zt a c b 0 (-1) 1 (-1)) / 2 + ((Zt a c b 0 1 (-1) 1 + Zt a c b 0 (-1) (-1) 1) / 2 + (Zt a c b 0 1 (-1) (-1) + Zt a c b 0 (-1) (-1) (-1)) / 2) ≤ Lam c b ^ a * (1 + 1.001 * ε)
  rw [Zt_swap1 (t0 := -1)] at k3
  --> k3 : 2 * Lam a b ^ c ≤ Zt c a b 0 1 1 1 + Zt a c b 0 1 (-1) 1
  linarith [this 1 1 (-1), this 1 (-1) (-1), this (-1) 1 (-1), this (-1) (-1) 1, this (-1) (-1) (-1),
    mul_le_mul_of_nonneg_left k2 e0.le, mul_pos e0 (pow_pos (Lam_pos a b) c),
    mul_le_mul_of_nonneg_left e1 (mul_pos e0 (pow_pos (Lam_pos a b) c)).le]

def IsSpec (a b : ℕ) (l : ι → ℝ) : Prop := (∀ i, 0 ≤ l i) ∧ ∀ c, 0 < c → Zt c a b 0 1 1 1 = Lam a b ^ c * ∑ i, l i ^ c

lemma IsSpec.le_one {l : ι → ℝ} (h : IsSpec a b l) (i : ι) : l i ≤ 1 := by
  obtain ⟨C, hC⟩ := (Zg_ps a b).bound
  --> C : ℝ;  hC : ∀ (c : ℕ), 0 < c → Zg a b c ≤ C * Lam a b ^ c
  refine le_of_pow_le (C := 2 * C) one_pos fun c hc => (le_sum (fun i => pow_nonneg (h.1 i) c) i).trans
    (le_of_mul_le_mul_left ?_ (pow_pos (Lam_pos a b) c))
  --> c : ℕ;  hc : 0 < c  ⊢ Lam a b ^ c * ∑ j, l j ^ c ≤ Lam a b ^ c * (2 * C * 1 ^ c)
  rw [one_pow]; /-> ⊢ Lam a b ^ c * ∑ j, l j ^ c ≤ Lam a b ^ c * (2 * C * 1) -/ linarith [hC c hc, h.2 c hc, Zt_le_Zg a b c]

lemma IsSpec.sum_le {l : ι → ℝ} (h : IsSpec a b l) (hc : 0 < c) (hx : ell (Zg a b) (Lam a b) c ≤ ε) (e1 : ε ≤ 0.001) :
    ∑ i, l i ^ c ≤ 2 + 3 * ε := by
  have e0 := ((Zg_ps a b).ell_nonneg hc).trans hx
  --> e0 : 0 ≤ ε
  refine le_trans (b := 2 * exp ε) (le_of_mul_le_mul_left ?_ (pow_pos (Lam_pos a b) c)) (by linarith [exp_le_lin e0 e1])
  --> ⊢ Lam a b ^ c * ∑ i, l i ^ c ≤ Lam a b ^ c * (2 * rexp ε)
  linarith [(Zg_ps a b).upper hc hx, h.2 c hc, Zt_le_Zg a b c]

lemma Good.p2 (g : Good n ε) (hab : n ≤ a ∧ a ≤ 2 * n ∧ n ≤ b ∧ b ≤ 2 * n) {l : ι → ℝ} (h : IsSpec a b l) :
    P2 (l ^ n) ε := by
  refine ⟨fun i => pow_nonneg (h.1 i) n, fun i => pow_le_one₀ (h.1 i) (h.le_one i),
    h.sum_le g.n0 (g.inv a b hab) (by linarith [g.e1]), le_of_mul_le_mul_left ?_ (pow_pos (Lam_pos a b) (2 * n))⟩
  --> ⊢ Lam a b ^ (2 * n) * (2 - 5 * ε) ≤ Lam a b ^ (2 * n) * ∑ i, (l ^ n) i ^ 2
  simp only [Pi.pow_apply, ← pow_mul']
  --> ⊢ Lam a b ^ (2 * n) * (2 - 5 * ε) ≤ Lam a b ^ (2 * n) * ∑ x, l x ^ (2 * n)
  linarith [g.lower hab, h.2 (2 * n) (by linarith [g.n0])]

def pres (n : ℕ) : ℝ := log (Lam n n) / n ^ 2

lemma Good.pres_le (g : Good n ε) (k : ℕ) : pres n - 3 * (ε / n ^ 3) ≤ pres (2 ^ k * n) ∧ Good (2 ^ k * n) (ε / 100 ^ k) := by
  induction k generalizing n ε with
  --> ⊢ pres n - 3 * (ε / ↑n ^ 3) ≤ pres (2 ^ 0 * n) ∧ Good (2 ^ 0 * n) (ε / 100 ^ 0)
  | zero => have := g.e0; simp [g]; /-> this : 0 < ε  ⊢ 0 ≤ ε / ↑n ^ 3 -/ positivity
  | succ k ih =>
    --> ih : ∀ {n : ℕ} {ε : ℝ}, Good n ε → pres n - 3 * (ε / ↑n ^ 3) ≤ pres (2 ^ k * n) ∧ Good (2 ^ k * n) (ε / 100 ^ k)
    --> ⊢ pres n - 3 * (ε / ↑n ^ 3) ≤ pres (2 ^ (k + 1) * n) ∧ Good (2 ^ (k + 1) * n) (ε / 100 ^ (k + 1))
    obtain ⟨h1, h2⟩ := ih g.double
    --> h1 : pres (2 * n) - 3 * (ε / 100 / ↑(2 * n) ^ 3) ≤ pres (2 ^ k * (2 * n))
    --> h2 : Good (2 ^ k * (2 * n)) (ε / 100 / 100 ^ k)
    rw [pow_succ 2, mul_assoc, pow_succ' 100, ← div_div]
    --> ⊢ pres n - 3 * (ε / ↑n ^ 3) ≤ pres (2 ^ k * (2 * n)) ∧ Good (2 ^ k * (2 * n)) (ε / 100 / 100 ^ k)
    refine ⟨le_trans ?_ h1, h2⟩
    --> ⊢ pres n - 3 * (ε / ↑n ^ 3) ≤ pres (2 * n) - 3 * (ε / 100 / ↑(2 * n) ^ 3)
    obtain ⟨n0, e0, -, inv⟩ := g
    --> n0 : 0 < n;  e0 : 0 < ε;  inv : Inv3 n (2 * n) n ε
    have k1 := inv n n (by omega)
    --> k1 : ell (Zg n n) (Lam n n) n ≤ ε
    have k2 := inv n (2 * n) (by omega)
    --> k2 : ell (Zg n (2 * n)) (Lam n (2 * n)) n ≤ ε
    have k3 := inv (2 * n) (2 * n) (by omega)
    --> k3 : ell (Zg (2 * n) (2 * n)) (Lam (2 * n) (2 * n)) n ≤ ε
    have k4 := (Zg_ps n n).ell_nonneg (c := 2 * n) (by omega)
    --> k4 : 0 ≤ ell (Zg n n) (Lam n n) (2 * n)
    have k5 := (Zg_ps n (2 * n)).ell_nonneg (c := 2 * n) (by omega)
    --> k5 : 0 ≤ ell (Zg n (2 * n)) (Lam n (2 * n)) (2 * n)
    unfold ell at *
    --> k1 : log (Zg n n n) - ↑n * log (Lam n n) ≤ ε
    --> k2 : log (Zg n (2 * n) n) - ↑n * log (Lam n (2 * n)) ≤ ε
    --> k3 : log (Zg (2 * n) (2 * n) n) - ↑n * log (Lam (2 * n) (2 * n)) ≤ ε
    --> k4 : 0 ≤ log (Zg n n (2 * n)) - ↑(2 * n) * log (Lam n n)
    --> k5 : 0 ≤ log (Zg n (2 * n) (2 * n)) - ↑(2 * n) * log (Lam n (2 * n))
    rw [Zg_swap1] at k3; rw [Zg_swap3] at k2
    --> k2 : log (Zg n n (2 * n)) - ↑n * log (Lam n (2 * n)) ≤ ε
    --> k3 : log (Zg n (2 * n) (2 * n)) - ↑n * log (Lam (2 * n) (2 * n)) ≤ ε
    unfold pres; push_cast at *; field_simp; /-> h1 : pres (2 * n) - 3 * (ε / 100 / (2 * ↑n) ^ 3) ≤ pres (2 ^ k * (2 * n));  k4 : 0 ≤ log (Zg n n (2 * n)) - 2 * ↑n * log (Lam n n);  k5 : 0 ≤ log (Zg n (2 * n) (2 * n)) - 2 * ↑n * log (Lam n (2 * n))  ⊢ (log (Lam n n) * ↑n - 3 * ε) * 2 ^ 3 * 100 ≤ ↑n * log (Lam (2 * n) (2 * n)) * 2 * 100 - 3 * ε -/ linarith

lemma holder2 {Z : ℕ → ℕ → ℝ} (hs : ∀ a b, Z a b = Z b a) (hp : ∀ a, ∃ Λ, PS (Z a) Λ) (ha : 0 < a) (hA : a ≤ A) :
    a ^ 2 * log (Z A A) ≤ A ^ 2 * log (Z a a) := by
  have h1 := mul_le_mul_of_nonneg_left ((hp A).choose_spec.holder ha hA) a.cast_nonneg
  --> h1 : ↑a * (↑a * log (Z A A)) ≤ ↑a * (↑A * log (Z A a))
  have h2 := mul_le_mul_of_nonneg_left ((hp a).choose_spec.holder ha hA) A.cast_nonneg
  --> h2 : ↑A * (↑a * log (Z a A)) ≤ ↑A * (↑A * log (Z a a))
  rw [hs] at h2; /-> h2 : ↑A * (↑a * log (Z A a)) ≤ ↑A * (↑A * log (Z a a)) -/ linarith

lemma pres_le_log {p : ℝ} (hp : p ≤ pres A) (a b : ℕ) (h : 0 < a ∧ a ≤ A ∧ 0 < b ∧ b ≤ A) : a * b * p ≤ log (Lam a b) := by
  have A0 : (0 : ℝ) < A := by exact_mod_cast (by omega : 0 < A)
  refine (Zg_ps a b).le_log fun c hc => le_of_mul_le_mul_left ?_ (pow_pos A0 2)
  --> c : ℕ;  hc : 0 < c  ⊢ ↑A ^ 2 * (↑c * (↑a * ↑b * p)) ≤ ↑A ^ 2 * log (Zg a b c)
  have h1 := mul_le_mul_of_nonneg_left ((Zg_ps A c).holder h.2.2.1 h.2.2.2) a.cast_nonneg
  --> h1 : ↑a * (↑b * log (Zg A c A)) ≤ ↑a * (↑A * log (Zg A c b))
  have h2 := mul_le_mul_of_nonneg_left ((Zg_ps c b).holder h.1 h.2.1) A0.le
  --> h2 : ↑A * (↑a * log (Zg c b A)) ≤ ↑A * (↑A * log (Zg c b a))
  have h3 := mul_nonneg (a * b).cast_nonneg ((Zg_ps A A).ell_nonneg hc)
  --> h3 : 0 ≤ ↑(a * b) * ell (Zg A A) (Lam A A) c
  have h4 := mul_le_mul_of_nonneg_left ((le_div_iff₀ (pow_pos A0 2)).1 hp) (a * b * c).cast_nonneg
  --> h4 : ↑(a * b * c) * (p * ↑A ^ 2) ≤ ↑(a * b * c) * log (Lam A A)
  simp only [Zg_swap3 A c] at h1; simp only [Zg_swap1 c b] at h2
  --> h1 : ↑a * (↑b * log (Zg A A c)) ≤ ↑a * (↑A * log (Zg A b c))
  --> h2 : ↑A * (↑a * log (Zg A b c)) ≤ ↑A * (↑A * log (Zg a b c))
  push_cast [ell] at h3 h4; /-> h3 : 0 ≤ ↑a * ↑b * (log (Zg A A c) - ↑c * log (Lam A A));  h4 : ↑a * ↑b * ↑c * (p * ↑A ^ 2) ≤ ↑a * ↑b * ↑c * log (Lam A A) -/ linarith

/-- The start of the bootstrap, from the cross-section 4 × 3 and a lower bound `p` on the pressure. -/
lemma base3 {p P F : ℝ} (hn : 4 ≤ n) (hA : n ≤ A) (hp : p ≤ pres A) (hP : log (Lam 4 3) ≤ P) (hF : log (Zg 4 3 2) ≤ F) :
    ell (Zg n n) (Lam n n) 3 ≤ n / 4 * (n * (P - 12 * p) + gp (F - 24 * p) 2 n) := by
  have key := pres_le_log hp
  --> key : ∀ (a b : ℕ), 0 < a ∧ a ≤ A ∧ 0 < b ∧ b ≤ A → ↑a * ↑b * p ≤ log (Lam a b)
  have k1 := key 4 3 (by omega)
  --> k1 : ↑4 * ↑3 * p ≤ log (Lam 4 3)
  have k2 := key n n (by omega)
  --> k2 : ↑n * ↑n * p ≤ log (Lam n n)
  have k3 := ((Zg_ps 4 3).ell_le two_pos (n := n) (x := F - 24 * p) (by omega) (by push_cast [ell] at *; linarith)).2
  --> k3 : ell (Zg 4 3) (Lam 4 3) n ≤ gp (F - 24 * p) 2 n
  have k4 := (Zg_ps n 3).holder four_pos hn
  --> k4 : ↑4 * log (Zg n 3 n) ≤ ↑n * log (Zg n 3 4)
  rw [Zg_swap3, Zg_swap1 n 3] at k4
  --> k4 : ↑4 * log (Zg n n 3) ≤ ↑n * log (Zg 4 3 n)
  push_cast [ell] at *
  --> k1 : 4 * 3 * p ≤ log (Lam 4 3);  k3 : log (Zg 4 3 n) - ↑n * log (Lam 4 3) ≤ gp (F - 24 * p) 2 n
  --> k4 : 4 * log (Zg n n 3) ≤ ↑n * log (Zg 4 3 n)
  --> ⊢ log (Zg n n 3) - 3 * log (Lam n n) ≤ ↑n / 4 * (↑n * (P - 12 * p) + gp (F - 24 * p) 2 n)
  linarith [mul_le_mul_of_nonneg_left k3 n.cast_nonneg, mul_le_mul_of_nonneg_left hP (sq_nonneg (n : ℝ))]

/-- The Collatz–Wielandt bound. -/
lemma Lam_le_of_vec (ha : 0 < a) (hb : 0 < b) {μ : ℝ} (hμ : 0 < μ) (v : Cf a b → ℝ) (h0 : ∀ s, 0 < v s)
    (h1 : ∀ s, (TM a b 0 1 1 1 *ᵥ v) s ≤ μ * v s) : Lam a b ≤ μ := by
  have key (c s s') : (TM a b 0 1 1 1 ^ c) s s' ≤ v s * (μ ^ c / v s') := by
    have := h0 s; have := h0 s'
    --> this✝ : 0 < v s;  this : 0 < v s'
    induction c generalizing s with
    --> this : 0 < v s  ⊢ (TM a b 0 1 1 1 ^ 0) s s' ≤ v s * (μ ^ 0 / v s')
    | zero => simp only [pow_zero, one_apply]; split_ifs with h; (· simp [h, (h0 s').ne']); /-> h : ¬s = s'  ⊢ 0 ≤ v s * (1 / v s') -/ positivity
    | succ c ih =>
      --> ih : ∀ (s : Cf a b), 0 < v s → (TM a b 0 1 1 1 ^ c) s s' ≤ v s * (μ ^ c / v s');  this : 0 < v s
      --> ⊢ (TM a b 0 1 1 1 ^ (c + 1)) s s' ≤ v s * (μ ^ (c + 1) / v s')
      rw [pow_succ', Matrix.mul_apply]
      --> ⊢ ∑ j, TM a b 0 1 1 1 s j * (TM a b 0 1 1 1 ^ c) j s' ≤ v s * (μ ^ (c + 1) / v s')
      refine (sum_le_sum fun j _ => mul_le_mul_of_nonneg_left (ih j (h0 j)) (a := TM a b 0 1 1 1 s j) (exp_pos _).le).trans ?_
      --> ⊢ ∑ i, TM a b 0 1 1 1 s i * (v i * (μ ^ c / v s')) ≤ v s * (μ ^ (c + 1) / v s')
      simp only [← mul_assoc, ← sum_mul]
      --> ⊢ (∑ i, TM a b 0 1 1 1 s i * v i) * (μ ^ c / v s') ≤ v s * (μ ^ (c + 1) / v s')
      exact (mul_le_mul_of_nonneg_right (h1 s) (by positivity)).trans_eq (by ring)
  refine le_of_pow_le (C := ∑ _ : Cf a b, 1) hμ fun c hc => (Lam_le ha hb hc).trans ?_
  --> c : ℕ;  hc : 0 < c  ⊢ Zt c a b 0 1 1 1 ≤ (∑ x, 1) * μ ^ c
  rw [Zt_trace hc, sum_mul]
  --> ⊢ (TM a b 0 1 1 1 ^ c).trace ≤ ∑ i, 1 * μ ^ c
  exact sum_le_sum fun s _ => (key c s s).trans_eq (by have := h0 s; /-> s : Cf a b;  x✝ : s ∈ univ;  this : 0 < v s  ⊢ v s * (μ ^ c / v s) = 1 * μ ^ c -/ field_simp)

end
end BC

end

section -- BC.Net

/-! Two-dimensional tensor networks: majorants, and the partition function of a torus from a row certificate. -/
quick
namespace BC
open Finset Matrix Real
open scoped Matrix.Norms.Frobenius
noncomputable section

variable {R α β ι κ S : Type} [CommRing R] [Fintype α] [Fintype β] [Fintype ι] [Fintype κ] [Fintype S] {a b n : ℕ}

def netI (W : Pl a b → Ten α R) : R :=
  ∑ p : (Pl a b → α) × (Pl a b → α), ∏ x, W x (p.1 x) (p.1 (s1 x)) (p.2 x) (p.2 (s2 x))
def net (W : Ten α R) (a b : ℕ) : R := netI fun _ : Pl a b => W
def rowI (W : Fin b → Ten α R) : Matrix (Fin b → α) (Fin b → α) R := of fun h h' => cyc fun j => W j (h j) (h' j)
def rowM (W : Ten α R) (b : ℕ) := rowI fun _ : Fin b => W
def spins (w : Pl a b → S → R) (K : S → S → R) : R :=
  ∑ s : Pl a b → S, ∏ x, w x (s x) * (K (s x) (s (s1 x)) * K (s x) (s (s2 x)))
def cpt (w : S → R) (u : S → α → R) : Ten α R := fun l r d t => ∑ s, w s * (u s l * u s r * (u s d * u s t))

lemma netI_eq (W : Pl a b → Ten α R) : netI W = cyc fun i => rowI fun j => W (i, j) := by
  rw [netI, Fintype.sum_prod_type]
  --> ⊢ ∑ x, ∑ y, ∏ x_1, W x_1 ((x, y).1 x_1) ((x, y).1 (s1 x_1)) ((x, y).2 x_1) ((x, y).2 (s2 x_1)) = cyc fun i => rowI fun j => W (i, j)
  refine Fintype.sum_equiv (.curry _ _ _) _ _ fun h => ?_
  --> h : Fin a × Fin b → α
  --> ⊢ ∑ y, ∏ x, W x ((h, y).1 x) ((h, y).1 (s1 x)) ((h, y).2 x) ((h, y).2 (s2 x)) = ∏ i, (fun i => rowI fun j => W (i, j)) i ((Equiv.curry (Fin a) (Fin b) α) h i) ((Equiv.curry (Fin a) (Fin b) α) h (nx i))
  simp only [rowI, of_apply, cyc, Fintype.prod_sum]
  --> ⊢ ∑ x, ∏ x_1, W x_1 (h x_1) (h (s1 x_1)) (x x_1) (x (s2 x_1)) = ∑ x, ∏ i, ∏ x_1, W (i, x_1) ((Equiv.curry (Fin a) (Fin b) α) h i x_1) ((Equiv.curry (Fin a) (Fin b) α) h (nx i) x_1) (x i x_1) (x i (nx x_1))
  exact Fintype.sum_equiv (.curry _ _ _) _ _ fun v => Fintype.prod_prod_type _

lemma spins_eq (w : Pl a b → S → R) (u : S → α → R) :
    spins w (fun s t => ∑ l, u s l * u t l) = netI fun x => cpt (w x) u := by
  have key (e : Pl a b ≃ Pl a b) (s : Pl a b → S) :
      ∏ x, ∑ l, u (s x) l * u (s (e x)) l = ∑ h : Pl a b → α, (∏ x, u (s x) (h x)) * ∏ x, u (s x) (h (e x)) := by
    rw [Fintype.prod_sum]
    --> ⊢ ∑ x, ∏ i, u (s i) (x i) * u (s (e i)) (x i) = ∑ h, (∏ x, u (s x) (h x)) * ∏ x, u (s x) (h (e x))
    refine (Fintype.sum_equiv (e.symm.arrowCongr (.refl _)) _ _ fun h => ?_).symm
    --> h : Pl a b → α
    --> ⊢ … = ∏ i, u (s i) ((e.symm.arrowCongr (Equiv.refl α)) h i) * u (s (e i)) ((e.symm.arrowCongr (Equiv.refl α)) h i)
    rw [prod_mul_distrib, mul_comm, ← Equiv.prod_comp e fun x => u (s x) (h x)]; /-> ⊢ (∏ x, u (s x) (h (e x))) * ∏ i, u (s (e i)) (h (e i)) = (∏ x, u (s x) ((e.symm.arrowCongr (Equiv.refl α)) h x)) * ∏ x, u (s (e x)) ((e.symm.arrowCongr (Equiv.refl α)) h x) -/ rfl
  simp only [netI, cpt, Fintype.prod_sum]
  --> ⊢ … = ∑ p, ∑ x, ∏ i, w i (x i) * (u (x i) (p.1 i) * u (x i) (p.1 (s1 i)) * (u (x i) (p.2 i) * u (x i) (p.2 (s2 i))))
  rw [sum_comm]; refine sum_congr rfl fun s _ => ?_
  --> s : Pl a b → S;  x✝ : s ∈ univ
  --> ⊢ ∏ x, w x (s x) * ((fun s t => ∑ l, u s l * u t l) (s x) (s (s1 x)) * (fun s t => ∑ l, u s l * u t l) (s x) (s (s2 x))) = ∑ x, ∏ i, w i (s i) * (u (s i) (x.1 i) * u (s i) (x.1 (s1 i)) * (u (s i) (x.2 i) * u (s i) (x.2 (s2 i))))
  simp only [prod_mul_distrib, key]
  --> ⊢ (∏ x, w x (s x)) * ((∑ h, (∏ x, u (s x) (h x)) * ∏ x, u (s x) (h (s1 x))) * ∑ h, (∏ x, u (s x) (h x)) * ∏ x, u (s x) (h (s2 x))) = ∑ x, (∏ x, w x (s x)) * (((∏ x_1, u (s x_1) (x.1 x_1)) * ∏ x_1, u (s x_1) (x.1 (s1 x_1))) * ((∏ x_1, u (s x_1) (x.2 x_1)) * ∏ x_1, u (s x_1) (x.2 (s2 x_1))))
  rw [← mul_sum, sum_mul_sum, Fintype.sum_prod_type]

def vc (X : Matrix ι κ ℝ) (x : ι × κ) : ℝ := X x.1 x.2
lemma nrm_vc (X : Matrix ι κ ℝ) : nrm (vc X) = ‖X‖ := by
  simp [nrm_eq, frobenius_norm_def, sqrt_eq_rpow, Fintype.sum_prod_type, vc]
lemma fro_sq (X : Matrix ι κ ℝ) : ‖X‖ ^ 2 = ∑ i, ∑ j, X i j ^ 2 := by rw [← nrm_vc, nrm_sq, Fintype.sum_prod_type]; rfl
lemma vc_dot (X Y : Matrix ι κ ℝ) : vc X ⬝ᵥ vc Y = (Xᵀ * Y).trace := by rw [dotProduct, Fintype.sum_prod_type_right]; rfl
lemma fro_tr (X : Matrix ι κ ℝ) : ‖X‖ ^ 2 = (Xᵀ * X).trace := by rw [← vc_dot, dot_self, nrm_vc]
lemma abs_tr (X : Matrix ι κ ℝ) (Y : Matrix κ ι ℝ) : |(X * Y).trace| ≤ ‖X‖ * ‖Y‖ := by
  simpa [vc_dot, nrm_vc] using abs_dot_le (vc Xᵀ) (vc Y)

lemma cyc_sq (hn : 2 ≤ n) (M : Fin n → Matrix ι ι ℝ) : cyc M ^ 2 ≤ ∏ i, ∑ x, ∑ y, M i x y ^ 2 := by
  classical
  obtain ⟨n, rfl⟩ := Nat.exists_eq_add_of_le' hn
  --> hn : 2 ≤ n + 2;  M : Fin (n + 2) → Matrix ι ι ℝ
  simp only [← fro_sq]
  --> ⊢ cyc M ^ 2 ≤ ∏ x, ‖M x‖ ^ 2
  rw [prod_pow, ← sq_abs, cyc_eq (by omega), List.ofFn_succ, List.prod_cons, Fin.prod_univ_succ]
  --> ⊢ |(M 0 * (List.ofFn fun i => M i.succ).prod).trace| ^ 2 ≤ (‖M 0‖ * ∏ i, ‖M i.succ‖) ^ 2
  gcongr; refine (abs_tr _ _).trans ?_; gcongr
  --> ⊢ ‖(List.ofFn fun i => M i.succ).prod‖ ≤ ∏ i, ‖M i.succ‖
  exact (List.norm_prod_le' (by simp)).trans (by rw [List.map_ofFn, List.prod_ofFn]; /-> ⊢ ∏ i, (Norm.norm ∘ fun i => M i.succ) i ≤ ∏ i, ‖M i.succ‖ -/ rfl)

def unc {R : Type} (W : Ten α R) (p : (α × α × α) × α) : R := W p.1.1 p.2 p.1.2.1 p.1.2.2

lemma netI_le (ha : 2 ≤ a) (hb : 2 ≤ b) (W : Pl a b → Ten α ℝ) : netI W ≤ ∏ x, nrm (unc (W x)) := by
  refine le_of_sq_le_sq ?_ (prod_nonneg fun _ _ => nrm_nonneg _)
  --> ⊢ netI W ^ 2 ≤ (∏ x, nrm (unc (W x))) ^ 2
  rw [netI_eq, ← prod_pow, Fintype.prod_prod_type]
  --> ⊢ (cyc fun i => rowI fun j => W (i, j)) ^ 2 ≤ ∏ x, ∏ y, nrm (unc (W (x, y))) ^ 2
  refine (cyc_sq ha _).trans (prod_le_prod (fun _ _ => by positivity) fun i _ => ?_)
  --> i : Fin a;  x✝ : i ∈ univ
  --> ⊢ ∑ x, ∑ y, rowI (fun j => W (i, j)) x y ^ 2 ≤ ∏ y, nrm (unc (W (i, y))) ^ 2
  refine (sum_le_sum fun h _ => sum_le_sum fun h' _ => cyc_sq hb fun j => W (i, j) (h j) (h' j)).trans ?_
  --> ⊢ ∑ i_1, ∑ i_2, ∏ i_3, ∑ x, ∑ y, W (i, i_3) (i_1 i_3) (i_2 i_3) x y ^ 2 ≤ ∏ y, nrm (unc (W (i, y))) ^ 2
  have this (x) : nrm (unc (W x)) ^ 2 = ∑ l, ∑ r, ∑ d, ∑ u, W x l r d u ^ 2 := by
    rw [nrm_sq, Fintype.sum_prod_type_right]; simp only [Fintype.sum_prod_type]; /-> ⊢ ∑ x_1, ∑ x_2, ∑ x_3, ∑ y, unc (W x) ((x_2, x_3, y), x_1) ^ 2 = ∑ l, ∑ r, ∑ d, ∑ u, W x l r d u ^ 2 -/ exact sum_comm
  simp only [this, Fintype.prod_sum, le_rfl]

/-- `m` bounds the norms of the parts into which `cl` divides `x`. -/
def Blk [DecidableEq κ] (cl : ι → κ) (x : ι → ℝ) (m : κ → ℝ) : Prop := ∀ c, nrm (fun i => if cl i = c then x i else 0) ≤ m c

section
variable {κ' κ'' : Type} [DecidableEq κ] [DecidableEq κ'] [DecidableEq κ''] {cl : ι → κ} {x : ι → ℝ} {m : κ → ℝ}
lemma Blk.sq (h : Blk cl x m) : ∑ i, x i ^ 2 ≤ ∑ c, m c ^ 2 := by
  refine le_trans ?_ (sum_le_sum fun c _ => pow_le_pow_left₀ (nrm_nonneg _) (h c) 2)
  --> ⊢ ∑ i, x i ^ 2 ≤ ∑ i, (nrm fun i_1 => if cl i_1 = i then x i_1 else 0) ^ 2
  simp only [nrm_sq]; rw [sum_comm]; /-> ⊢ ∑ i, x i ^ 2 ≤ ∑ y, ∑ x_1, (if cl y = x_1 then x y else 0) ^ 2 -/ simp

omit [Fintype κ] in
lemma Blk.re (h : Blk cl x m) (e : α ≃ ι) (f : κ' → κ) (cl' : α → κ') (he : ∀ i, cl (e i) = f (cl' i)) :
    Blk cl' (x ∘ e) (m ∘ f) := fun c => by
  --> ⊢ (nrm fun i => if cl' i = c then (x ∘ ⇑e) i else 0) ≤ (m ∘ f) c
  refine le_trans (nrm_le (nrm_nonneg _) ?_) (h (f c))
  --> ⊢ ∑ i, (if cl' i = c then (x ∘ ⇑e) i else 0) ^ 2 ≤ (nrm fun i => if cl i = f c then x i else 0) ^ 2
  rw [nrm_sq, ← e.sum_comp]; refine sum_le_sum fun i _ => ?_
  --> i : α;  x✝ : i ∈ univ
  --> ⊢ (if cl' i = c then (x ∘ ⇑e) i else 0) ^ 2 ≤ (if cl (e i) = f c then x (e i) else 0) ^ 2
  by_cases hi : cl' i = c
  --> hi : cl' i = c
  · simp [he, hi]
  --> hi : ¬cl' i = c
  · rw [if_neg hi, zero_pow two_ne_zero]; /-> ⊢ 0 ≤ (if cl (e i) = f c then x (e i) else 0) ^ 2 -/ positivity

lemma Blk.contract {c1 : α → κ'} {c2 : β → κ''} {x y m m'} (h : Blk (Prod.map c1 cl) x m) (h' : Blk (Prod.map c2 cl) y m') :
    Blk (Prod.map c1 c2) (fun p => ∑ k, x (p.1, k) * y (p.2, k)) fun p => ∑ k, m (p.1, k) * m' (p.2, k) := fun ⟨c, d⟩ => by
  --> ⊢ (nrm fun i => if Prod.map c1 c2 i = (c, d) then (fun p => ∑ k, x (p.1, k) * y (p.2, k)) i else 0) ≤ (fun p => ∑ k, m (p.1, k) * m' (p.2, k)) (c, d)
  let X (k) : Matrix α ι ℝ := of fun i j => if Prod.map c1 cl (i, j) = (c, k) then x (i, j) else 0
  let Y (k) : Matrix β ι ℝ := of fun i j => if Prod.map c2 cl (i, j) = (d, k) then y (i, j) else 0
  refine le_trans (le_of_eq ?_) (norm_sum_le_of_le univ (f := fun k => X k * (Y k)ᵀ) fun k _ => (frobenius_norm_mul _ _).trans ?_)
  --> ⊢ … = ‖∑ b, X b * (Y b)ᵀ‖
  · rw [← nrm_vc]; congr 1; funext ⟨i, j⟩
    --> i : α;  j : β
    --> ⊢ (if Prod.map c1 c2 (i, j) = (c, d) then … (i, j) else 0) = vc (∑ b, X b * (Y b)ᵀ) (i, j)
    simp only [vc, Matrix.sum_apply, Matrix.mul_apply]; rw [sum_comm]
    --> ⊢ (if Prod.map c1 c2 (i, j) = (c, d) then ∑ x_1, x (i, x_1) * y (j, x_1) else 0) = ∑ y, ∑ x, X x i y * (Y x)ᵀ y j
    by_cases h1 : c1 i = c <;> by_cases h2 : c2 j = d <;> simp [X, Y, h1, h2]
  --> k : κ;  x✝ : k ∈ univ  ⊢ ‖X k‖ * ‖(Y k)ᵀ‖ ≤ m ((c, d).1, k) * m' ((c, d).2, k)
  · rw [frobenius_norm_transpose, ← nrm_vc, ← nrm_vc]
    --> ⊢ nrm (vc (X k)) * nrm (vc (Y k)) ≤ m ((c, d).1, k) * m' ((c, d).2, k)
    exact mul_le_mul (h _) (h' _) (nrm_nonneg _) ((nrm_nonneg _).trans (h _))

def map4 (cl : α → κ) := Prod.map (Prod.map cl (Prod.map cl cl)) cl
def Maj {K : Type} [Norm K] (cl : α → κ) (W : Ten α K) (m : Ten κ ℝ) : Prop := Blk (map4 cl) (‖unc W ·‖) (unc m)

lemma Maj.net_le {K : Type} [NormedField K] {cl : α → κ} {W : Ten α K} {m} (h : Maj cl W m) (ha : 2 ≤ a) (hb : 2 ≤ b) :
    ‖net W a b‖ ≤ net m a b := by
  refine le_trans ?_ (sum_le_sum fun p _ => (netI_le ha hb fun x l r d u =>
    if map4 cl ((l, d, u), r) = ((p.1 x, p.2 x, p.2 (s2 x)), p.1 (s1 x)) then ‖W l r d u‖ else 0).trans
    (prod_le_prod (fun _ _ => nrm_nonneg _) fun x _ => h _))
  --> ⊢ ‖net W a b‖ ≤ ∑ i, netI fun x l r d u => if map4 cl ((l, d, u), r) = ((i.1 x, i.2 x, i.2 (s2 x)), i.1 (s1 x)) then ‖W l r d u‖ else 0
  simp only [net, netI]; rw [sum_comm]
  --> ⊢ ‖∑ x, ∏ x_1, W (x.1 x_1) (x.1 (s1 x_1)) (x.2 x_1) (x.2 (s2 x_1))‖ ≤ ∑ y, ∑ x, ∏ x_1, if map4 cl ((y.1 x_1, y.2 x_1, y.2 (s2 x_1)), y.1 (s1 x_1)) = ((x.1 x_1, x.2 x_1, x.2 (s2 x_1)), x.1 (s1 x_1)) then ‖W (y.1 x_1) (y.1 (s1 x_1)) (y.2 x_1) (y.2 (s2 x_1))‖ else 0
  refine norm_sum_le_of_le _ fun p _ => le_trans ?_ (le_sum (fun _ => by positivity) (cl ∘ p.1, cl ∘ p.2))
  --> p : (Pl a b → α) × (Pl a b → α);  x✝ : p ∈ univ
  --> ⊢ ‖∏ x, W (p.1 x) (p.1 (s1 x)) (p.2 x) (p.2 (s2 x))‖ ≤ ∏ x, if map4 cl ((p.1 x, p.2 x, p.2 (s2 x)), p.1 (s1 x)) = (((cl ∘ p.1, cl ∘ p.2).1 x, (cl ∘ p.1, cl ∘ p.2).2 x, (cl ∘ p.1, cl ∘ p.2).2 (s2 x)), (cl ∘ p.1, cl ∘ p.2).1 (s1 x)) then ‖W (p.1 x) (p.1 (s1 x)) (p.2 x) (p.2 (s2 x))‖ else 0
  simp [map4]
end

variable [DecidableEq α]

lemma net_trace (ha : 0 < a) (W : Ten α R) : net W a b = (rowM W b ^ a).trace := (netI_eq _).trans (cyc_const ha _)

def Z2 (W : Ten α ℝ) (a c : ℕ) : ℝ := net W (2 * c) (2 * a)

/-- What the corner transfer matrices say about a row of width `N`. The upper bounds are only claimed if `P` holds. -/
def RowCert (P : Prop) (W : Ten α ℝ) (N : ℕ) (b0 b1 b2 : ℝ) : Prop :=
  ∃ x, x ⬝ᵥ x ≤ 1 + b0 ∧ 1 + b1 ≤ x ⬝ᵥ rowM W N *ᵥ x ∧ (P → rowM W N *ᵥ x ⬝ᵥ rowM W N *ᵥ x ≤ 1 + b2)
def Near (P : Prop) (x e : ℝ) : Prop := -e ≤ x - 1 ∧ (P → x - 1 ≤ e)

namespace Nice
variable {W : Ten α ℝ} {o : α} (h : Nice W o)
include h
omit [DecidableEq α] in
lemma row_tr (b) : (rowM W b)ᵀ = rowM W b := by ext x y; /-> x y : Fin b → α  ⊢ (rowM W b)ᵀ x y = rowM W b x y -/ simp only [rowM, rowI, transpose_apply, of_apply, h.s12]
def eig (b) : Eig (rowM W b) := (eig_exists (h.row_tr b)).some
lemma lower (ha : 0 < a) (hb : 0 < b) : (W o o o o ^ (2 * a)) ^ (2 * b) ≤ Z2 W a b := by
  rw [Z2, net_trace (by omega)]
  --> ⊢ (W o o o o ^ (2 * a)) ^ (2 * b) ≤ (rowM W (2 * a) ^ (2 * b)).trace
  refine rayleigh_diag (h.row_tr _) (fun _ => o) (pow_pos h.pos _).le
    ((rayleigh_diag (T := of (W o o)) ?_ o h.pos.le le_rfl (even_two_mul a)).trans (cyc_const (by omega) _).ge) (even_two_mul b)
  --> ⊢ (of (W o o))ᵀ = of (W o o)
  ext x y; /-> x y : α  ⊢ (of (W o o))ᵀ x y = of (W o o) x y -/ simp [h.swap o o, h.s12 x y]
lemma pos2 (ha : 0 < a) (hb : 0 < b) : 0 < Z2 W a b := (pow_pos (pow_pos h.pos _) _).trans_le (h.lower ha hb)
lemma sum (hb : 0 < b) : Z2 W a b = ∑ i, ((h.eig (2 * a)).l i ^ 2) ^ b := by
  simp only [← pow_mul, ← Eig.trace_pow]; /-> ⊢ Z2 W a b = (rowM W (2 * a) ^ (2 * b)).trace -/ exact net_trace (by omega) _
lemma ps (a) : ∃ i, 0 < a → PS (Z2 W a) ((h.eig (2 * a)).l i ^ 2) := by
  by_cases ha : 0 < a
  --> ha : 0 < a
  · simpa [ha] using PS.of_sum _ (fun _ => sq_nonneg _) (fun _ => h.sum) one_pos (h.pos2 ha one_pos)
  --> ha : ¬0 < a
  · exact ⟨fun _ => o, by simp [ha]⟩
def lam (a : ℕ) : ℝ := (h.eig (2 * a)).l (h.ps a).choose ^ 2
omit [DecidableEq α] in
lemma symm (a b) : net W a b = net W b a := by
  let e : (Pl a b → α) ≃ (Pl b a → α) := (Equiv.prodComm _ _).arrowCongr (.refl _)
  exact Fintype.sum_equiv ((e.prodCongr e).trans (.prodComm _ _)) _ _ fun p =>
    Fintype.prod_equiv (.prodComm _ _) _ _ fun x => h.swap ..
lemma mod : Modular (Z2 W) h.lam := ⟨fun _ _ => h.symm .., fun a => (h.ps a).choose_spec⟩

lemma holder (hn : 2 ≤ n) : 2 * log (Z2 W n 2) ≤ n * log (Z2 W 2 2) := by
  simpa [h.mod.symm n] using (h.mod.ps 2 two_pos).holder two_pos hn
lemma upper (hn : 2 ≤ n) : Z2 W n n ≤ exp (n ^ 2 / 4 * log (Z2 W 2 2)) := by
  have n0 : 0 < n := by omega
  have := (h.mod.ps n n0).holder two_pos hn
  --> this : ↑2 * log (Z2 W n n) ≤ ↑n * log (Z2 W n 2)
  rw [← log_le_iff_le_exp (h.pos2 n0 n0)]
  --> ⊢ log (Z2 W n n) ≤ ↑n ^ 2 / 4 * log (Z2 W 2 2)
  push_cast at this; /-> this : 2 * log (Z2 W n n) ≤ ↑n * log (Z2 W n 2) -/ linarith [mul_le_mul_of_nonneg_left (h.holder hn) n.cast_nonneg]
lemma base (hn : 2 ≤ n) {F w : ℝ} (hF : log (Z2 W 2 2) ≤ F) (hw : -w ≤ log (W o o o o)) :
    ell (Z2 W n) (h.lam n) 2 ≤ n * (F / 2 + 8 * w) := by
  have n0 : 0 < n := by omega
  have := (h.mod.ps n n0).le_log (x := 4 * n * log (W o o o o)) fun c hc =>
    le_trans (by simp; linarith) (log_le_log (pow_pos (pow_pos h.pos _) _) (h.lower n0 hc))
  --> this : 4 * ↑n * log (W o o o o) ≤ log (h.lam n)
  push_cast [ell]
  --> ⊢ log (Z2 W n 2) - 2 * log (h.lam n) ≤ ↑n * (F / 2 + 8 * w)
  linarith [h.holder hn, mul_le_mul_of_nonneg_left hF n.cast_nonneg, mul_le_mul_of_nonneg_left hw n.cast_nonneg]

theorem torus {P} {b0 b1 b2 ε γ F B : ℝ} (cert : RowCert P W (2 * (2 * n)) b0 b1 b2) (hF : log (Z2 W 2 2) ≤ F)
    (inv : ∀ a, n ≤ a ∧ a ≤ 2 * n → ell (Z2 W a) (h.lam a) n ≤ ε)
    (p0 : 0 ≤ b0) (hB : |b1 - b0| ≤ B) (B1 : n * B ≤ 0.0005)
    (num : 0 < n ∧ exp (n * F / 2) ≤ 2.25 ∧ ε ≤ 0.0001 ∧ 1.001 * ε ≤ ((0.999 * γ) ^ 2) ^ n ∧ 0 ≤ γ ∧ γ ≤ 0.6)
    (hP : P → |b1 - b0| + |b2 - 2 * b1 + b0| / (1 - γ) ≤ B ∧ |b0| + |b1| + |b2| ≤ 0.000005) :
    Near P (Z2 W n n) (1.006 * (n * B) + 2 * ε) := by
  obtain ⟨n0, F1, e1, hγ, g0, g1⟩ := num
  --> n0 : 0 < n;  F1 : rexp (↑n * F / 2) ≤ 2.25;  e1 : ε ≤ 1e-4;  hγ : 1.001 * ε ≤ ((0.999 * γ) ^ 2) ^ n
  --> g0 : 0 ≤ γ;  g1 : γ ≤ 0.6
  obtain ⟨x, z0, z1, z2⟩ := cert
  --> x : (Fin (2 * (2 * n)) → α) → ℝ;  z0 : x ⬝ᵥ x ≤ 1 + b0;  z1 : 1 + b1 ≤ x ⬝ᵥ rowM W (2 * (2 * n)) *ᵥ x
  --> z2 : P → rowM W (2 * (2 * n)) *ᵥ x ⬝ᵥ rowM W (2 * (2 * n)) *ᵥ x ≤ 1 + b2
  have n2 : 0 < 2 * n := by omega
  have p1 := h.mod.ps n n0
  --> p1 : PS (Z2 W n) (h.lam n)
  have p2 := h.mod.ps _ n2
  --> p2 : PS (Z2 W (2 * n)) (h.lam (2 * n))
  have i1 := inv n (by omega)
  --> i1 : ell (Z2 W n) (h.lam n) n ≤ ε
  have i2 := inv (2 * n) (by omega)
  --> i2 : ell (Z2 W (2 * n)) (h.lam (2 * n)) n ≤ ε
  have e0 := (p1.ell_nonneg n0).trans i1
  --> e0 : 0 ≤ ε
  have L1 : h.lam (2 * n) ≤ 2.25 := le_trans ((log_le_iff_le_exp p2.1).1 (by
    --> ⊢ log (h.lam (2 * n)) ≤ ↑n * F / 2
    have a := p2.ell_nonneg two_pos
    --> a : 0 ≤ ell (Z2 W (2 * n)) (h.lam (2 * n)) 2
    have b := h.holder (n := 2 * n) (by omega)
    --> b : 2 * log (Z2 W (2 * n) 2) ≤ ↑(2 * n) * log (Z2 W 2 2)
    push_cast [ell] at a b; linarith only [a, b, mul_le_mul_of_nonneg_left hF n.cast_nonneg])) F1
  have s := (h.sum n0).ge.trans ((p2.upper n0 i2).trans (mul_le_mul_of_nonneg_left
    ((exp_le_lin e0 (by linarith only [e1])).trans (add_le_add le_rfl hγ)) (pow_pos p2.1 n).le))
  --> s : ∑ i, ((h.eig (2 * (2 * n))).l i ^ 2) ^ n ≤ h.lam (2 * n) ^ n * (1 + ((0.999 * γ) ^ 2) ^ n)
  obtain ⟨i, hi⟩ : ∃ i, h.lam (2 * n) = (h.eig (2 * (2 * n))).l i ^ 2 := ⟨_, rfl⟩
  generalize h.eig (2 * (2 * n)) = e at *
  --> e : Eig (rowM W (2 * (2 * n)))
  --> s : ∑ i, (e.l i ^ 2) ^ n ≤ h.lam (2 * n) ^ n * (1 + ((0.999 * γ) ^ 2) ^ n)
  --> hi : h.lam (2 * n) = e.l i ^ 2
  rw [hi] at s L1
  --> L1 : e.l i ^ 2 ≤ 2.25;  s : ∑ i, (e.l i ^ 2) ^ n ≤ (e.l i ^ 2) ^ n * (1 + ((0.999 * γ) ^ 2) ^ n)
  clear F1 hγ hF
  have g3 : 0 ≤ 0.999 * γ := mul_nonneg (by norm_num) g0
  have rest {y} (hy : |e.l i| ≤ y) (j) (hj : j ≠ i) : e.l j ≤ y * (0.999 * γ) := by
    refine le_trans (b := |e.l i| * (0.999 * γ)) (le_of_sq_le_sq (le_of_pow_le_pow_left₀ n0.ne' (sq_nonneg _) ?_) (mul_nonneg (abs_nonneg _) g3)) (mul_le_right hy g3)
    --> ⊢ (e.l j ^ 2) ^ n ≤ ((|e.l i| * (0.999 * γ)) ^ 2) ^ n
    rw [mul_pow, mul_pow, sq_abs]
    --> ⊢ (e.l j ^ 2) ^ n ≤ (e.l i ^ 2) ^ n * ((0.999 * γ) ^ 2) ^ n
    linarith only [s, add_le_sum (fun k _ => pow_nonneg (sq_nonneg (e.l k)) n) (mem_univ j) (mem_univ i) hj]
  have r1 (j) (hj : j ≠ i) : e.l j ≤ 0.9 := by linarith only [g1, rest (y := 1.5) (abs_le_of_sq_le_sq (by linarith only [L1]) (by norm_num)) j hj]
  clear s L1 g3
  generalize rowM W (2 * (2 * n)) = T at *
  --> T : Matrix (Fin (2 * (2 * n)) → α) (Fin (2 * (2 * n)) → α) ℝ;  z1 : 1 + b1 ≤ x ⬝ᵥ T *ᵥ x
  --> z2 : P → T *ᵥ x ⬝ᵥ T *ᵥ x ≤ 1 + b2;  e : Eig T
  have v : nrm (T *ᵥ x - x) ^ 2 = T *ᵥ x ⬝ᵥ T *ᵥ x - 2 * (x ⬝ᵥ T *ᵥ x) + x ⬝ᵥ x := by
    simp only [← dot_self, dotProduct_sub, sub_dotProduct, dotProduct_comm _ x]; /-> ⊢ T *ᵥ x ⬝ᵥ T *ᵥ x - x ⬝ᵥ T *ᵥ x - (x ⬝ᵥ T *ᵥ x - x ⬝ᵥ x) = T *ᵥ x ⬝ᵥ T *ᵥ x - 2 * x ⬝ᵥ T *ᵥ x + x ⬝ᵥ x -/ ring
  have v0 := sq_nonneg (nrm (T *ᵥ x - x))
  --> v0 : 0 ≤ nrm (T *ᵥ x - x) ^ 2
  have g2 : 0 < 1 - γ := by linarith only [g1]
  have B0 := (abs_nonneg _).trans hB
  --> B0 : 0 ≤ B
  have B2 : B ≤ 0.0005 := (le_mul_of_one_le_left B0 (by exact_mod_cast n0)).trans B1
  have lo : 1 - 1.003 * B ≤ e.l i := by
    have : x ⬝ᵥ T *ᵥ x ≤ max (e.l i) 0.9 * (x ⬝ᵥ x) := by
      rw [e.m1, e.m0, mul_sum]
      --> ⊢ ∑ i, e.l i * (e.O *ᵥ x) i ^ 2 ≤ ∑ i_1, max (e.l i) 0.9 * (e.O *ᵥ x) i_1 ^ 2
      exact sum_le_sum fun j _ => mul_le_right (le_max_iff.2 ((eq_or_ne j i).imp (by rintro rfl; rfl) (r1 j))) (sq_nonneg _)
    replace := (z1.trans this).trans (mul_le_left z0 (le_max_of_le_right (by norm_num)))
    --> this : 1 + b1 ≤ max (e.l i) 0.9 * (1 + b0)
    refine (le_max_iff.1 (le_of_mul_le_mul_right (le_trans ?_ this) (by linarith only [p0]))).resolve_right (by linarith only [B2])
    --> ⊢ (1 - 1.003 * B) * (1 + b0) ≤ 1 + b1
    linarith only [mul_nonneg p0 B0, neg_abs_le (b1 - b0), hB, B0]
  have l0 : 0 < e.l i := by linarith only [lo, B2]
  have k1 (p : P) : log (e.l i) ≤ 1.003 * B := by
    obtain ⟨hB, sm⟩ := hP p
    --> hB : |b1 - b0| + |b2 - 2 * b1 + b0| / (1 - γ) ≤ B;  sm : |b0| + |b1| + |b2| ≤ 5e-6
    have z3 : 0.999 ≤ x ⬝ᵥ x ∧ nrm (T *ᵥ x - x) ^ 2 ≤ 1e-5 ∧ x ⬝ᵥ T *ᵥ x - x ⬝ᵥ x ≤ 1e-5 := by
      refine ⟨?_, ?_, ?_⟩ <;> linarith only [z0, z1, z2 p, v, v0, sm, abs_le.1 (le_refl |b0|), abs_le.1 (le_refl |b1|), abs_le.1 (le_refl |b2|)]
    have t1 := e.temple x i (b := 0.0002) le_rfl r1 z3.1 z3.2.1 (by norm_num) (by norm_num; /-> ⊢ x ⬝ᵥ T *ᵥ x - x ⬝ᵥ x + nrm (T *ᵥ x - x) ^ 2 / (1 / 10) ≤ 1 / 5000 -/ linarith only [z3.2])
    --> t1 : e.l i ≤ 1 + 1.003 * 2e-4
    have up := e.temple x i (γ := γ) (g1.trans (by norm_num)) (fun j hj => by
      --> j : Fin (2 * (2 * n)) → α;  hj : j ≠ i  ⊢ e.l j ≤ γ
      linarith only [g0, rest (y := 1.001) ((abs_of_pos l0).trans_le (t1.trans (by norm_num))) j hj]) z3.1 z3.2.1 B0 (by
      --> ⊢ x ⬝ᵥ T *ᵥ x - x ⬝ᵥ x + nrm (T *ᵥ x - x) ^ 2 / (1 - γ) ≤ B
      refine le_trans ?_ ((add_le_add (le_abs_self _) (div_le_div_of_nonneg_right (le_abs_self _) g2.le)).trans hB)
      --> ⊢ x ⬝ᵥ T *ᵥ x - x ⬝ᵥ x + nrm (T *ᵥ x - x) ^ 2 / (1 - γ) ≤ b1 - b0 + (b2 - 2 * b1 + b0) / (1 - γ)
      rw [add_div' _ _ _ g2.ne', add_div' _ _ _ g2.ne']
      --> ⊢ ((x ⬝ᵥ T *ᵥ x - x ⬝ᵥ x) * (1 - γ) + nrm (T *ᵥ x - x) ^ 2) / (1 - γ) ≤ ((b1 - b0) * (1 - γ) + (b2 - 2 * b1 + b0)) / (1 - γ)
      exact div_le_div_of_nonneg_right (by linarith only [mul_le_left z0 g0, mul_le_left z1 g0, v, z1, z2 p]) g2.le)
    --> up : e.l i ≤ 1 + 1.003 * B
    linarith only [up, log_le_sub_one_of_pos l0]
  have k2 : -(1.004 * B) ≤ log (e.l i) := by
    have : (e.l i)⁻¹ ≤ 1 + 1.004 * B := by
      rw [inv_le_iff_one_le_mul₀ l0]; /-> ⊢ 1 ≤ (1 + 1.004 * B) * e.l i -/ linarith only [B0, lo, mul_le_mul_of_nonneg_left lo B0, mul_le_mul_of_nonneg_left B2 B0]
    exact le_trans (by simp) ((sub_le_sub_left this 1).trans (one_sub_inv_le_log_of_pos l0))
  have nB := mul_nonneg n.cast_nonneg B0
  --> nB : 0 ≤ ↑n * B
  have k3 : -(1.004 * (n * B) + 1.5 * ε) ≤ log (Z2 W n n) ∧ (P → log (Z2 W n n) ≤ 1.004 * (n * B) + 1.5 * ε) := by
    have a := p1.ell_nonneg n2
    --> a : 0 ≤ ell (Z2 W n) (h.lam n) (2 * n)
    have b := p2.ell_nonneg n0
    --> b : 0 ≤ ell (Z2 W (2 * n)) (h.lam (2 * n)) n
    have c := p1.ell_nonneg n0
    --> c : 0 ≤ ell (Z2 W n) (h.lam n) n
    have d := (p1.ell_le n0 (n := 2 * n) (by omega) i1).1
    --> d : ell (Z2 W n) (h.lam n) (2 * n) ≤ ε
    simp only [ell, hi, log_pow, h.mod.symm (2 * n)] at a b c d i1 i2; push_cast at a b d i2
    --> i1 : log (Z2 W n n) - ↑n * log (h.lam n) ≤ ε;  c : 0 ≤ log (Z2 W n n) - ↑n * log (h.lam n)
    --> b : 0 ≤ log (Z2 W n (2 * n)) - ↑n * (2 * log (e.l i))
    --> i2 : log (Z2 W n (2 * n)) - ↑n * (2 * log (e.l i)) ≤ ε
    --> a : 0 ≤ log (Z2 W n (2 * n)) - 2 * ↑n * log (h.lam n)
    --> d : log (Z2 W n (2 * n)) - 2 * ↑n * log (h.lam n) ≤ ε
    exact ⟨by linarith only [a, b, c, d, i1, i2, nB, mul_le_left k2 n.cast_nonneg],
      fun p => by linarith only [a, b, c, d, i1, i2, nB, mul_le_left (k1 p) n.cast_nonneg]⟩
  refine ⟨by linarith only [log_le_sub_one_of_pos (p1.pos n0), k3.1, nB, e0], fun p => ?_⟩
  --> p : P  ⊢ Z2 W n n - 1 ≤ 1.006 * (↑n * B) + 2 * ε
  linarith only [nB, e0, ((log_le_iff_le_exp (p1.pos n0)).1 (k3.2 p)).trans (exp_le_lin (by linarith only [nB, e0]) (by linarith only [B1, e1]))]
end Nice

end
end BC

end

section -- BC.Cap

/-! Caps: vectors on a plane given by a hidden spin model. Their Gram matrices give the norms of blocks. -/
quick
namespace BC
open Finset Matrix ComplexConjugate
noncomputable section

variable {R : Type} [CommRing R] {q D q' D' a b : ℕ}

lemma sum_divmod (m n : ℕ) (f : ℕ → ℕ → R) : ∑ s ∈ range (m * n), f (s / n) (s % n) = ∑ i ∈ range m, ∑ j ∈ range n, f i j := by
  simp only [sum_range]; rw [← Fintype.sum_prod_type']
  --> ⊢ ∑ i, f (↑i / n) (↑i % n) = ∑ x, f ↑x.1 ↑x.2
  exact Fintype.sum_equiv finProdFinEquiv.symm _ _ fun _ => rfl

namespace Cap
section
variable (C : Cap R q D) (C' : Cap R q' D')
def K (s t : Fin q) : R := ∑ l : Fin D, C.u s l * C.u t l
def amp (a b : ℕ) (p : Cf a b) : R := spins (fun x (s : Fin q) => C.P s (p x)) C.K
def join (Q : ℕ → ℕ → ℕ → R) : Cap R (q * q') (D * D') :=
  ⟨fun s l => C.u (s / q') (l / D') * C'.u (s % q') (l % D'), fun s p => ∑ k ∈ range 3, C.P (s / q') k * Q (s % q') k p⟩
def pair := C.join C' fun s k _ => C'.P s k
def ten : Ten (Fin D) R := cpt (fun s : Fin q => C.P s 0) fun s l => C.u s l
def op (a b : ℕ) (Q : ℕ → ℕ → ℕ → R) : Matrix (Cf a b) (Cf a b) R := of fun p k => spins (fun x (s : Fin q) => Q s (k x) (p x)) C.K

lemma amp_join (Q) : (C.join C' Q).amp a b = C'.op a b Q *ᵥ C.amp a b := funext fun p => by
  --> ⊢ (C.join C' Q).amp a b p = (C'.op a b Q *ᵥ C.amp a b) p
  have hK (s t) : (C.join C' Q).K s t = C.K s.divNat t.divNat * C'.K s.modNat t.modNat := by
    rw [K, K, K, sum_mul_sum, ← Fintype.sum_prod_type']
    --> ⊢ ∑ l, (C.join C' Q).u ↑s ↑l * (C.join C' Q).u ↑t ↑l = ∑ x, C.u ↑s.divNat ↑x.1 * C.u ↑t.divNat ↑x.1 * (C'.u ↑s.modNat ↑x.2 * C'.u ↑t.modNat ↑x.2)
    exact Fintype.sum_equiv finProdFinEquiv.symm _ _ fun _ => mul_mul_mul_comm ..
  simp only [mulVec, dotProduct, op, of_apply, amp, spins, sum_mul_sum, hK]
  --> ⊢ ∑ x, ∏ x_1, (C.join C' Q).P ↑(x x_1) ↑(p x_1) * (C.K (x x_1).divNat (x (s1 x_1)).divNat * C'.K (x x_1).modNat (x (s1 x_1)).modNat * (C.K (x x_1).divNat (x (s2 x_1)).divNat * C'.K (x x_1).modNat (x (s2 x_1)).modNat)) = ∑ x, ∑ i, ∑ j, (∏ x_1, Q ↑(i x_1) ↑(x x_1) ↑(p x_1) * (C'.K (i x_1) (i (s1 x_1)) * C'.K (i x_1) (i (s2 x_1)))) * ∏ x_1, C.P ↑(j x_1) ↑(x x_1) * (C.K (j x_1) (j (s1 x_1)) * C.K (j x_1) (j (s2 x_1)))
  rw [sum_comm]; conv_rhs => enter [2, s]; rw [sum_comm]
  --> ⊢ … = ∑ s, ∑ y, ∑ x, (∏ x_1, Q ↑(s x_1) ↑(x x_1) ↑(p x_1) * (C'.K (s x_1) (s (s1 x_1)) * C'.K (s x_1) (s (s2 x_1)))) * ∏ x_1, C.P ↑(y x_1) ↑(x x_1) * (C.K (y x_1) (y (s1 x_1)) * C.K (y x_1) (y (s2 x_1)))
  rw [← Fintype.sum_prod_type_right']
  --> ⊢ … = ∑ x, ∑ x_1, (∏ x_2, Q ↑(x.2 x_2) ↑(x_1 x_2) ↑(p x_2) * (C'.K (x.2 x_2) (x.2 (s1 x_2)) * C'.K (x.2 x_2) (x.2 (s2 x_2)))) * ∏ x_2, C.P ↑(x.1 x_2) ↑(x_1 x_2) * (C.K (x.1 x_2) (x.1 (s1 x_2)) * C.K (x.1 x_2) (x.1 (s2 x_2)))
  refine Fintype.sum_equiv ((Equiv.piCongrRight fun _ => finProdFinEquiv.symm).trans (.arrowProdEquivProdArrow ..)) _ _ fun s => ?_
  --> s : Pl a b → Fin (q * q')  ⊢ (long)
  simp only [join, sum_range, prod_mul_distrib, Fintype.prod_sum, sum_mul]
  exact sum_congr rfl fun k _ => by simp; /-> k : Pl a b → Fin 3;  x✝ : k ∈ univ  ⊢ (long) -/ ring

lemma dot_amp : C.amp a b ⬝ᵥ C'.amp a b = net (C.pair C').ten a b :=
  (dotProduct_comm ..).trans ((congr_fun (C.amp_join C' fun s k _ => C'.P s k) 0).symm.trans (spins_eq ..))

lemma nice {X : Cap ℝ q D} (o : Fin D) (h : 0 < X.ten o o o o) : Nice X.ten o := by
  refine ⟨fun l r => funext₂ fun _ _ => ?_, fun _ _ _ _ => ?_, h⟩ <;> unfold ten cpt <;> exact sum_congr rfl fun _ _ => by ring
end

variable (C : Cap ℂ q D) (C' : Cap ℂ q' D')
def bar : Cap ℂ q D := ⟨fun s l => conj (C.u s l), fun s p => conj (C.P s p)⟩
lemma amp_bar (p) : C.bar.amp a b p = conj (C.amp a b p) := by simp only [amp, spins, K, bar, starRingEnd_apply, star_sum, star_prod, star_mul']

def kk (f : ℕ → ℝ) (s t : ℕ) : ℂ := ∑ l ∈ range D, f l * (C.u s l * conj (C.u t l))
def gram (k : ℕ → ℕ → ℂ) (p r : ℕ) : ℂ := ∑ s ∈ range q, ∑ t ∈ range q, C.P s p * conj (C.P t r) * k s t

lemma kk_join (Q) {f g h : ℕ → ℝ} (hf : ∀ l < D * D', h l = f (l / D') * g (l % D')) (s t) :
    (C.join C' Q).kk h s t = C.kk f (s / q') (t / q') * C'.kk g (s % q') (t % q') := by
  rw [kk, kk, kk, sum_mul_sum, ← sum_divmod]
  --> ⊢ ∑ l ∈ range (D * D'), ↑(h l) * ((C.join C' Q).u s l * (starRingEnd ℂ) ((C.join C' Q).u t l)) = ∑ s_1 ∈ range (D * D'), ↑(f (s_1 / D')) * (C.u (s / q') (s_1 / D') * (starRingEnd ℂ) (C.u (t / q') (s_1 / D'))) * (↑(g (s_1 % D')) * (C'.u (s % q') (s_1 % D') * (starRingEnd ℂ) (C'.u (t % q') (s_1 % D'))))
  exact sum_congr rfl fun l hl => by simp [hf l (mem_range.1 hl), join]; /-> l : ℕ;  hl : l ∈ range (D * D')  ⊢ ↑(f (l / D')) * ↑(g (l % D')) * (C.u (s / q') (l / D') * C'.u (s % q') (l % D') * ((starRingEnd ℂ) (C.u (t / q') (l / D')) * (starRingEnd ℂ) (C'.u (t % q') (l % D')))) = ↑(f (l / D')) * (C.u (s / q') (l / D') * (starRingEnd ℂ) (C.u (t / q') (l / D'))) * (↑(g (l % D')) * (C'.u (s % q') (l % D') * (starRingEnd ℂ) (C'.u (t % q') (l % D')))) -/ ring

lemma gram_join (Q) {k k1 k2 : ℕ → ℕ → ℂ} (hk : ∀ s t, k s t = k1 (s / q') (t / q') * k2 (s % q') (t % q')) (p r) :
    (C.join C' Q).gram k p r = ∑ a ∈ range 3, ∑ b ∈ range 3,
      C.gram k1 a b * ∑ s ∈ range q', ∑ t ∈ range q', Q s a p * conj (Q t b r) * k2 s t := by
  simp only [gram, hk, join, map_sum, map_mul]
  --> ⊢ ∑ x ∈ range (q * q'), ∑ x_1 ∈ range (q * q'), ((∑ k ∈ range 3, C.P (x / q') k * Q (x % q') k p) * ∑ x ∈ range 3, (starRingEnd ℂ) (C.P (x_1 / q') x) * (starRingEnd ℂ) (Q (x_1 % q') x r)) * (k1 (x / q') (x_1 / q') * k2 (x % q') (x_1 % q')) = ∑ a ∈ range 3, ∑ b ∈ range 3, (∑ s ∈ range q, ∑ t ∈ range q, C.P s a * (starRingEnd ℂ) (C.P t b) * k1 s t) * …
  simp only [sum_mul]; simp only [mul_sum, sum_mul, sum_range, ← Fintype.sum_prod_type']
  refine Fintype.sum_equiv ((finProdFinEquiv.symm.prodCongr (finProdFinEquiv.symm.prodCongr (.refl _))).trans
    ⟨fun x => (x.2.2.1, x.2.2.2, x.1.1, x.2.1.1, x.1.2, x.2.1.2),
      fun x => ((x.2.2.1, x.2.2.2.2.1), (x.2.2.2.1, x.2.2.2.2.2), x.1, x.2.1), fun _ => rfl, fun _ => rfl⟩) _ _ fun x => ?_
  --> x : Fin (q * q') × Fin (q * q') × Fin 3 × Fin 3  ⊢ (long)
  simp; ring

/-- The vacuum component if `e = 0`, and otherwise all of them. -/
def sel (e l : ℕ) : ℝ := if e = 0 ∧ 0 < l then 0 else 1
def G (j : ℕ) := C.gram fun s t => ∏ m ∈ range 4, C.kk (sel (j - m)) s t
def GE (k p r : ℕ) : ℂ := ∑ j ∈ range 5, ((-1) ^ (k + j) * k.choose j : ℝ) * C.G j p r

lemma G_join (I : ℕ → ℕ → ℝ) (j p r) : (C.join C' fun s k p => I s k * C'.P s p).G j p r = ∑ a ∈ range 3, ∑ b ∈ range 3, C.G j a b *
    ∑ s ∈ range q', ∑ t ∈ range q', (I s a * I t b : ℝ) * (C'.P s p * conj (C'.P t r) * ∏ m ∈ range 4, C'.kk (sel (j - m)) s t) := by
  refine (C.gram_join C' _ (fun s t => (prod_congr rfl fun m _ => C.kk_join C' _ (f := sel (j - m)) (g := sel (j - m))
    (fun l _ => ?_) s t).trans prod_mul_distrib) (k1 := fun s t => ∏ m ∈ range 4, C.kk (sel (j - m)) s t)
    (k2 := fun s t => ∏ m ∈ range 4, C'.kk (sel (j - m)) s t) p r).trans ?_
  --> s t m : ℕ;  x✝¹ : m ∈ range 4;  l : ℕ;  x✝ : l < D * D'
  --> ⊢ sel (j - m) l = sel (j - m) (l / D') * sel (j - m) (l % D')
  · have : 0 < l ↔ 0 < l / D' ∨ 0 < l % D' := by
      refine ⟨fun h => ?_, by have := l.div_le_self D'; have := l.mod_le D'; /-> this✝ : l / D' ≤ l;  this : l % D' ≤ l  ⊢ 0 < l / D' ∨ 0 < l % D' → 0 < l -/ omega⟩
      --> h : 0 < l  ⊢ 0 < l / D' ∨ 0 < l % D'
      contrapose! h; rw [← l.div_add_mod D', Nat.le_zero.1 h.1, Nat.le_zero.1 h.2]; /-> h : l / D' ≤ 0 ∧ l % D' ≤ 0  ⊢ D' * 0 + 0 ≤ 0 -/ rfl
    simp only [sel, this, and_or_left, ite_or]; /-> ⊢ (if j - m = 0 ∧ 0 < l / D' then 0 else if j - m = 0 ∧ 0 < l % D' then 0 else 1) = (if j - m = 0 ∧ 0 < l / D' then 0 else 1) * if j - m = 0 ∧ 0 < l % D' then 0 else 1 -/ split_ifs <;> simp
  --> ⊢ ∑ a ∈ range 3, ∑ b ∈ range 3, C.gram (fun s t => ∏ m ∈ range 4, C.kk (sel (j - m)) s t) a b * ∑ s ∈ range q', ∑ t ∈ range q', ↑(I s a) * C'.P s p * (starRingEnd ℂ) (↑(I t b) * C'.P t r) * … = ∑ a ∈ range 3, ∑ b ∈ range 3, C.G j a b * ∑ s ∈ range q', ∑ t ∈ range q', ↑(I s a * I t b) * (C'.P s p * (starRingEnd ℂ) (C'.P t r) * ∏ m ∈ range 4, C'.kk (sel (j - m)) s t)
  · congr! 5; simp; /-> a✝³ : x✝³ ∈ range 3;  a✝² : x✝² ∈ range 3;  a✝¹ : x✝¹ ∈ range q';  a✝ : x✝ ∈ range q'  ⊢ ↑(I x✝¹ x✝³) * C'.P x✝¹ p * (↑(I x✝ x✝²) * (starRingEnd ℂ) (C'.P x✝ r)) * ∏ m ∈ range 4, C'.kk (sel (j - m)) x✝¹ x✝ = ↑(I x✝¹ x✝³) * ↑(I x✝ x✝²) * (C'.P x✝¹ p * (starRingEnd ℂ) (C'.P x✝ r) * ∏ m ∈ range 4, C'.kk (sel (j - m)) x✝¹ x✝) -/ ring

lemma GE_bar (k p r) : C.bar.GE k p r = C.GE k r p := by
  refine sum_congr rfl fun j _ => congr_arg _ ?_
  --> j : ℕ;  x✝ : j ∈ range 5  ⊢ C.bar.G j p r = C.G j r p
  rw [G, gram, sum_comm]; /-> ⊢ ∑ y ∈ range q, ∑ x ∈ range q, C.bar.P x p * (starRingEnd ℂ) (C.bar.P y r) * ∏ m ∈ range 4, C.bar.kk (sel (j - m)) x y = C.G j r p -/ simp only [G, gram, kk, bar, Complex.conj_conj, mul_comm (conj (_ : ℂ))]

def ind (c l : ℕ) : ℝ := if min l 1 = c then 1 else 0
lemma gram_ind {c1 c2 c3 c4 : ℕ} (h : c1 < 2 ∧ c2 < 2 ∧ c3 < 2 ∧ c4 < 2) (p r) :
    C.gram (fun s t => C.kk (ind c1) s t * (C.kk (ind c3) s t * C.kk (ind c4) s t) * C.kk (ind c2) s t) p r
      = C.GE (c1 + c2 + c3 + c4) p r := by
  have e0 : ind 0 = sel 0 := by funext l; /-> l : ℕ  ⊢ ind 0 l = sel 0 l -/ cases l <;> simp [ind, sel]
  have e1 (s t) : C.kk (ind 1) s t = C.kk 1 s t - C.kk (sel 0) s t := by
    simp only [kk, ← sum_sub_distrib]; /-> ⊢ ∑ l ∈ range D, ↑(ind 1 l) * (C.u s l * (starRingEnd ℂ) (C.u t l)) = ∑ x ∈ range D, (↑(1 x) * (C.u s x * (starRingEnd ℂ) (C.u t x)) - ↑(sel 0 x) * (C.u s x * (starRingEnd ℂ) (C.u t x))) -/ exact sum_congr rfl fun l _ => by cases l <;> simp [ind, sel]
  have e2 (e) : sel (e + 1) = 1 := by funext l; /-> l : ℕ  ⊢ sel (e + 1) l = 1 l -/ simp [sel]
  simp only [GE, G, gram, mul_sum]
  --> ⊢ ∑ x ∈ range q, ∑ x_1 ∈ range q, C.P x p * (starRingEnd ℂ) (C.P x_1 r) * (C.kk (ind c1) x x_1 * (C.kk (ind c3) x x_1 * C.kk (ind c4) x x_1) * C.kk (ind c2) x x_1) = ∑ x ∈ range 5, ∑ x_1 ∈ range q, ∑ i ∈ range q, ↑((-1) ^ (c1 + c2 + c3 + c4 + x) * ↑((c1 + c2 + c3 + c4).choose x)) * (C.P x_1 p * (starRingEnd ℂ) (C.P i r) * ∏ m ∈ range 4, C.kk (sel (x - m)) x_1 i)
  rw [sum_comm (s := range 5)]; refine sum_congr rfl fun s _ => ?_
  --> s : ℕ;  x✝ : s ∈ range q
  --> ⊢ ∑ x ∈ range q, C.P s p * (starRingEnd ℂ) (C.P x r) * (C.kk (ind c1) s x * (C.kk (ind c3) s x * C.kk (ind c4) s x) * C.kk (ind c2) s x) = ∑ x ∈ range 5, ∑ i ∈ range q, … * (C.P s p * (starRingEnd ℂ) (C.P i r) * ∏ m ∈ range 4, C.kk (sel (x - m)) s i)
  rw [sum_comm]; refine sum_congr rfl fun t _ => ?_
  --> t : ℕ;  x✝ : t ∈ range q
  --> ⊢ C.P s p * (starRingEnd ℂ) (C.P t r) * (C.kk (ind c1) s t * (C.kk (ind c3) s t * C.kk (ind c4) s t) * C.kk (ind c2) s t) = ∑ x ∈ range 5, … * (C.P s p * (starRingEnd ℂ) (C.P t r) * ∏ m ∈ range 4, C.kk (sel (x - m)) s t)
  simp only [sum_range_succ, prod_range_succ, sum_range_zero, prod_range_zero, Nat.reduceSub, e2]
  obtain ⟨h1, h2, h3, h4⟩ := h
  --> h1 : c1 < 2;  h2 : c2 < 2;  h3 : c3 < 2;  h4 : c4 < 2  ⊢ (long)
  interval_cases c1 <;> interval_cases c2 <;> interval_cases c3 <;> interval_cases c4 <;>
    (simp only [e0, e1, Nat.choose]; push_cast; ring)

def cls (D' : ℕ) (l : Fin D) : Fin 4 := ⟨2 * min (l / D') 1 + min (l % D') 1, by omega⟩
def m44 (m : ℕ → ℕ → ℝ) : Ten (Fin 4) ℝ := fun a b c d =>
  m (a.1 / 2 + b.1 / 2 + c.1 / 2 + d.1 / 2) (a.1 % 2 + b.1 % 2 + c.1 % 2 + d.1 % 2)

lemma block_sq (f1 f2 f3 f4 : ℕ → ℝ) :
    ∑ p : (Fin D × Fin D × Fin D) × Fin D, (f1 p.1.1 * (f3 p.1.2.1 * f4 p.1.2.2) * f2 p.2 : ℝ) * (unc C.ten p * conj (unc C.ten p))
      = C.gram (fun s t => C.kk f1 s t * (C.kk f3 s t * C.kk f4 s t) * C.kk f2 s t) 0 0 := by
  simp only [gram, kk, unc, ten, cpt, map_sum, map_mul, sum_range, sum_mul_sum, ← Fintype.sum_prod_type']
  simp only [mul_sum]; rw [sum_comm]
  exact sum_congr rfl fun _ _ => sum_congr rfl fun _ _ => by push_cast; /-> x✝³ : Fin q × Fin q;  x✝² : x✝³ ∈ univ;  x✝¹ : (Fin D × Fin D × Fin D) × Fin D;  x✝ : x✝¹ ∈ univ  ⊢ (long) -/ ring

lemma maj {m : ℕ → ℕ → ℝ} (h : ∀ k k', √‖∑ a ∈ range 3, ∑ b ∈ range 3, C.GE k a b * C'.GE k' a b‖ ≤ m k k') :
    Maj (cls D') (C.pair C').ten (m44 m) := fun ⟨⟨c1, c3, c4⟩, c2⟩ => by
  --> ⊢ (nrm fun i => if map4 (cls D') i = ((c1, c3, c4), c2) then (fun x => ‖unc (C.pair C').ten x‖) i else 0) ≤ unc (m44 m) ((c1, c3, c4), c2)
  refine le_trans (le_of_eq ?_) (h _ _)
  --> ⊢ … = √‖∑ a ∈ range 3, ∑ b ∈ range 3, C.GE (↑((c1, c3, c4), c2).1.1 / 2 + ↑((c1, c3, c4), c2).2 / 2 + ↑((c1, c3, c4), c2).1.2.1 / 2 + ↑((c1, c3, c4), c2).1.2.2 / 2) a b * C'.GE (↑((c1, c3, c4), c2).1.1 % 2 + ↑((c1, c3, c4), c2).2 % 2 + ↑((c1, c3, c4), c2).1.2.1 % 2 + ↑((c1, c3, c4), c2).1.2.2 % 2) a b‖
  let f (c : Fin 4) (l) := ind (c.1 / 2) (l / D') * ind (c.1 % 2) (l % D')
  have hf (c) (l : Fin (D * D')) : f c l = if cls D' l = c then 1 else 0 := by
    simp only [f, ind, ite_zero_mul_ite_zero, cls, Fin.ext_iff]; /-> ⊢ (if min (↑l / D') 1 = ↑c / 2 ∧ min (↑l % D') 1 = ↑c % 2 then 1 * 1 else 0) = if 2 * min (↑l / D') 1 + min (↑l % D') 1 = ↑c then 1 else 0 -/ exact if_congr (by omega) (one_mul 1) rfl
  have e1 := C.gram_ind (c1 := c1.1 / 2) (c2 := c2.1 / 2) (c3 := c3.1 / 2) (c4 := c4.1 / 2) (by omega)
  --> e1 : ∀ (p r : ℕ), C.gram (fun s t => C.kk (ind (↑c1 / 2)) s t * (C.kk (ind (↑c3 / 2)) s t * C.kk (ind (↑c4 / 2)) s t) * C.kk (ind (↑c2 / 2)) s t) p r = C.GE (↑c1 / 2 + ↑c2 / 2 + ↑c3 / 2 + ↑c4 / 2) p r
  have e2 := C'.gram_ind (c1 := c1.1 % 2) (c2 := c2.1 % 2) (c3 := c3.1 % 2) (c4 := c4.1 % 2) (by omega)
  --> e2 : ∀ (p r : ℕ), C'.gram (fun s t => C'.kk (ind (↑c1 % 2)) s t * (C'.kk (ind (↑c3 % 2)) s t * C'.kk (ind (↑c4 % 2)) s t) * C'.kk (ind (↑c2 % 2)) s t) p r = C'.GE (↑c1 % 2 + ↑c2 % 2 + ↑c3 % 2 + ↑c4 % 2) p r
  have e3 {k k1 k2} (hk) : (C.pair C').gram k 0 0 = ∑ a ∈ range 3, ∑ b ∈ range 3, C.gram k1 a b * C'.gram k2 a b :=
    C.gram_join C' _ hk 0 0
  simp only [← e1, ← e2]
  --> ⊢ (nrm fun i => if … then ‖unc (C.pair C').ten i‖ else 0) = √‖∑ x ∈ range 3, ∑ x_1 ∈ range 3, C.gram (fun s t => C.kk (ind (↑c1 / 2)) s t * (C.kk (ind (↑c3 / 2)) s t * C.kk (ind (↑c4 / 2)) s t) * C.kk (ind (↑c2 / 2)) s t) x x_1 * C'.gram (fun s t => C'.kk (ind (↑c1 % 2)) s t * (C'.kk (ind (↑c3 % 2)) s t * C'.kk (ind (↑c4 % 2)) s t) * C'.kk (ind (↑c2 % 2)) s t) x x_1‖
  rw [← ((C.pair C').block_sq (f c1) (f c2) (f c3) (f c4)).trans (e3 fun s t => by
    --> s t : ℕ  ⊢ (long)
    simp only [pair, fun c => C.kk_join C' (fun s k _ => C'.P s k) (h := f c) (f := ind _) (g := ind _) fun _ _ => rfl]; ring), nrm_eq]
  --> ⊢ √(∑ i, (if … then ‖unc (C.pair C').ten i‖ else 0) ^ 2) = √‖∑ p, ↑(f c1 ↑p.1.1 * (f c3 ↑p.1.2.1 * f c4 ↑p.1.2.2) * f c2 ↑p.2) * (unc (C.pair C').ten p * (starRingEnd ℂ) (unc (C.pair C').ten p))‖
  simp only [Complex.mul_conj', hf, ite_zero_mul_ite_zero]; norm_cast
  --> ⊢ √(∑ x, (if map4 (cls D') x = ((c1, c3, c4), c2) then ‖unc (C.pair C').ten x‖ else 0) ^ 2) = √‖∑ i, ↑(if (cls D' i.1.1 = c1 ∧ cls D' i.1.2.1 = c3 ∧ cls D' i.1.2.2 = c4) ∧ cls D' i.2 = c2 then 1 * (1 * 1) * 1 else 0) * ‖unc (C.pair C').ten i‖ ^ 2‖
  rw [Real.norm_of_nonneg (by positivity)]; /-> ⊢ √(∑ x, (if map4 (cls D') x = ((c1, c3, c4), c2) then ‖unc (C.pair C').ten x‖ else 0) ^ 2) = √(∑ i, ↑(if (cls D' i.1.1 = c1 ∧ cls D' i.1.2.1 = c3 ∧ cls D' i.1.2.2 = c4) ∧ cls D' i.2 = c2 then 1 * (1 * 1) * 1 else 0) * ‖unc (C.pair C').ten i‖ ^ 2) -/ simp [map4, Prod.ext_iff]
end Cap

/-- `f` is a Laurent polynomial in `ζ`, with coefficients `c 0, …, c n` starting at the power `-s`. -/
def Lau (ζ : ℂ) (n s : ℕ) (c : ℕ → ℝ) (f : ℂ) : Prop := ζ ^ s * f = ∑ k ∈ range (n + 1), c k * ζ ^ k
def conv (n n' : ℕ) (c c' : ℕ → ℝ) (k : ℕ) : ℝ := ∑ e ∈ range (min n k + 1 - (k - n')), c (k - n' + e) * c' (k - (k - n' + e))

namespace Lau
variable {ζ f f' : ℂ} {n n' s s' : ℕ} {c c' : ℕ → ℝ}
lemma sum {S : Finset ℕ} {c : ℕ → ℕ → ℝ} {f : ℕ → ℂ} (h : ∀ i, Lau ζ n s (c i) (f i)) :
    Lau ζ n s (fun k => ∑ i ∈ S, c i k) (∑ i ∈ S, f i) := by
  unfold Lau at *; push_cast; simp only [mul_sum, h, sum_mul]; /-> h : ∀ (i : ℕ), ζ ^ s * f i = ∑ k ∈ range (n + 1), ↑(c i k) * ζ ^ k  ⊢ ∑ x ∈ S, ∑ k ∈ range (n + 1), ↑(c x k) * ζ ^ k = ∑ x ∈ range (n + 1), ∑ i ∈ S, ↑(c i x) * ζ ^ x -/ exact sum_comm
lemma smul (x : ℝ) (h : Lau ζ n s c f) : Lau ζ n s (fun k => x * c k) (x * f) := by
  rw [Lau, mul_left_comm, h]; /-> ⊢ ↑x * ∑ k ∈ range (n + 1), ↑(c k) * ζ ^ k = ∑ k ∈ range (n + 1), ↑(x * c k) * ζ ^ k -/ simp [mul_sum, mul_assoc]
lemma mul (h : Lau ζ n s c f) (h' : Lau ζ n' s' c' f') : Lau ζ (n + n') (s + s') (conv n n' c c') (f * f') := by
  rw [Lau, pow_add, mul_mul_mul_comm, h, h', sum_mul_sum]
  --> ⊢ ∑ i ∈ range (n + 1), ∑ j ∈ range (n' + 1), ↑(c i) * ζ ^ i * (↑(c' j) * ζ ^ j) = ∑ k ∈ range (n + n' + 1), ↑(conv n n' c c' k) * ζ ^ k
  simp only [conv]; push_cast; simp only [sum_mul, sum_sigma']
  --> ⊢ ∑ x ∈ (range (n + 1)).sigma fun a => range (n' + 1), ↑(c x.fst) * ζ ^ x.fst * (↑(c' x.snd) * ζ ^ x.snd) = ∑ x ∈ (range (n + n' + 1)).sigma fun a => range (min n a + 1 - (a - n')), ↑(c (x.fst - n' + x.snd)) * ↑(c' (x.fst - (x.fst - n' + x.snd))) * ζ ^ x.fst
  refine sum_bij' (fun x _ => ⟨x.1 + x.2, x.1 - (x.1 + x.2 - n')⟩) (fun x _ => ⟨x.1 - n' + x.2, x.1 - (x.1 - n' + x.2)⟩) ?_ ?_ ?_ ?_ ?_ <;>
    simp only [Sigma.forall, mem_sigma, mem_range, Sigma.mk.injEq, heq_eq_eq] <;> intro a b hab <;> try omega
  --> a b : ℕ;  hab : a < n + 1 ∧ b < n' + 1
  --> ⊢ ↑(c a) * ζ ^ a * (↑(c' b) * ζ ^ b) = ↑(c (a + b - n' + (a - (a + b - n')))) * ↑(c' (a + b - (a + b - n' + (a - (a + b - n'))))) * ζ ^ (a + b)
  rw [show a + b - n' + (a - (a + b - n')) = a by omega, Nat.add_sub_cancel_left]; /-> ⊢ ↑(c a) * ζ ^ a * (↑(c' b) * ζ ^ b) = ↑(c a) * ↑(c' b) * ζ ^ (a + b) -/ ring
lemma bar (hζ : ‖ζ‖ = 1) (h : Lau ζ n 0 c f) : Lau ζ n n (fun k => c (n - k)) (conj f) := by
  rw [Lau, pow_zero, one_mul] at h
  --> h : f = ∑ k ∈ range (n + 1), ↑(c k) * ζ ^ k
  rw [Lau, h, map_sum, mul_sum, ← sum_range_reflect]
  --> ⊢ ∑ j ∈ range (n + 1), ζ ^ n * (starRingEnd ℂ) (↑(c (n + 1 - 1 - j)) * ζ ^ (n + 1 - 1 - j)) = ∑ k ∈ range (n + 1), ↑(c (n - k)) * ζ ^ k
  refine sum_congr rfl fun k hk => ?_
  --> k : ℕ;  hk : k ∈ range (n + 1)
  --> ⊢ ζ ^ n * (starRingEnd ℂ) (↑(c (n + 1 - 1 - k)) * ζ ^ (n + 1 - 1 - k)) = ↑(c (n - k)) * ζ ^ k
  have : ζ ≠ 0 := by rintro rfl; /-> hζ : ‖0‖ = 1;  h : f = ∑ k ∈ range (n + 1), ↑(c k) * 0 ^ k  ⊢ False -/ simp at hζ
  obtain ⟨m, rfl⟩ := Nat.exists_eq_add_of_le (mem_range_succ_iff.1 hk)
  --> m : ℕ;  h : f = ∑ k ∈ range (k + m + 1), ↑(c k) * ζ ^ k;  hk : k ∈ range (k + m + 1)
  --> ⊢ ζ ^ (k + m) * (starRingEnd ℂ) (↑(c (k + m + 1 - 1 - k)) * ζ ^ (k + m + 1 - 1 - k)) = ↑(c (k + m - k)) * ζ ^ k
  simp [← Complex.inv_eq_conj hζ, pow_add]; /-> ⊢ ζ ^ k * ζ ^ m * (↑(c m) * (ζ ^ m)⁻¹) = ↑(c m) * ζ ^ k -/ field_simp
lemma norm (hζ : ‖ζ‖ = 1) (h : Lau ζ n s c f) : ‖f‖ ≤ ∑ k ∈ range (n + 1), |c k| := by
  simpa [hζ] using (congr_arg (‖·‖) h).trans_le (norm_sum_le _ _)
lemma shift (c : ℕ → ℝ) {z ρ : ℝ} (h : n = n' ∨ ρ = 0) : Lau ζ n 0
    (fun k => ∑ m ∈ range (n' + 1), c m * (ρ ^ k * z ^ (m - k) * m.choose k)) (∑ m ∈ range (n' + 1), c m * (ρ * ζ + z) ^ m) := by
  rw [Lau, pow_zero, one_mul]; push_cast; simp only [sum_mul]; rw [sum_comm]
  --> ⊢ ∑ m ∈ range (n' + 1), ↑(c m) * (↑ρ * ζ + ↑z) ^ m = ∑ y ∈ range (n' + 1), ∑ x ∈ range (n + 1), ↑(c y) * (↑ρ ^ x * ↑z ^ (y - x) * ↑(y.choose x)) * ζ ^ x
  refine sum_congr rfl fun m hm => ?_
  --> m : ℕ;  hm : m ∈ range (n' + 1)
  --> ⊢ ↑(c m) * (↑ρ * ζ + ↑z) ^ m = ∑ x ∈ range (n + 1), ↑(c m) * (↑ρ ^ x * ↑z ^ (m - x) * ↑(m.choose x)) * ζ ^ x
  rcases h with rfl | rfl
  --> hm : m ∈ range (n + 1)
  · rw [add_pow, mul_sum]
    --> ⊢ ∑ i ∈ range (m + 1), ↑(c m) * ((↑ρ * ζ) ^ i * ↑z ^ (m - i) * ↑(m.choose i)) = …
    exact sum_subset_zero_on_sdiff (by simpa using hm) (by simp +contextual [Nat.choose_eq_zero_iff]) fun _ _ => by ring
  --> ⊢ ↑(c m) * (↑0 * ζ + ↑z) ^ m = ∑ x ∈ range (n + 1), ↑(c m) * (↑0 ^ x * ↑z ^ (m - x) * ↑(m.choose x)) * ζ ^ x
  · simp [sum_range_succ']
end Lau

end
end BC

end

section -- BC.Word


/-! Fixed-point dot products, and Kronecker products applied in stages. -/
quick
namespace BC
open Finset
open Numerics (ulp wval sval mulhi term mul1 mag pack sq1 wneg)
noncomputable section

def Wd (y : ℕ) (b e : ℝ) : Prop := y < 2 ^ 64 ∧ |wval y - b| ≤ e * ulp
def Co (x : ℕ) (a : ℝ) : Prop := |a| ≤ 1.001 ∧ |sval x - a| ≤ 6 * ulp
def Ok (y : ℕ) : Prop := 0 < y ∧ y < 2 ^ 64
def dotW (n : ℕ) (x y : ℕ → ℕ) : ℕ := 4 * (∑ l ∈ range n, term (x l) (y l) + (2305843009213693952 + n) - ∑ l ∈ range n, x l / 2)

lemma ulp_eq : ulp = 1 / 2 ^ 62 := by norm_num [ulp]
lemma ulp_pos : 0 < ulp := by norm_num [ulp]
lemma ok_iff (y : ℕ) : 1 - y + (y - 18446744073709551615) = 0 ↔ Ok y := by unfold Ok; /-> ⊢ 1 - y + (y - 18446744073709551615) = 0 ↔ 0 < y ∧ y < 2 ^ 64 -/ omega

lemma mulhi_le (x z : ℕ) : (2 ^ 64 * mulhi x z : ℝ) ≤ x * z ∧ (x * z : ℝ) ≤ 2 ^ 64 * (mulhi x z + 3) := by
  norm_cast
  --> ⊢ 2 ^ 64 * mulhi x z ≤ x * z ∧ x * z ≤ 2 ^ 64 * (mulhi x z + 3)
  have e (B) : x * z = B * B * (x / B * (z / B)) + B * (x / B * (z % B) + x % B * (z / B)) + x % B * (z % B) := by
    conv_lhs => rw [← x.div_add_mod B, ← z.div_add_mod B]
    --> ⊢ (B * (x / B) + x % B) * (B * (z / B) + z % B) = …
    ring
  have := Nat.mul_lt_mul'' (x.mod_lt (y := 4294967296) (by omega)) (z.mod_lt (y := 4294967296) (by omega))
  --> this : x % 4294967296 * (z % 4294967296) < 4294967296 * 4294967296
  rw [mulhi, e 4294967296]; omega

variable {x y n : ℕ} {a b e e' : ℝ}

lemma abs_sval (x) : |sval x| = x * ulp := by rw [sval, abs_mul, abs_of_pos ulp_pos]; /-> ⊢ |if x % 2 = 0 then ↑x else -↑x| * ulp = ↑x * ulp -/ split_ifs <;> simp
lemma val_flip (h : y < 2 ^ 64) (n) : wval (wneg n y) = (-1) ^ n * wval y - (n % 2 : ℕ) * ulp := by
  rw [wneg, neg_one_pow_eq_pow_mod_two]
  --> ⊢ wval (if n % 2 = 0 then y else 18446744073709551615 - y) = (-1) ^ (n % 2) * wval y - ↑(n % 2) * ulp
  rcases n.mod_two_eq_zero_or_one with e | e <;> rw [e]
  --> e : n % 2 = 0  ⊢ wval (if 0 = 0 then y else 18446744073709551615 - y) = (-1) ^ 0 * wval y - ↑0 * ulp
  · simp
  --> e : n % 2 = 1  ⊢ wval (if 1 = 0 then y else 18446744073709551615 - y) = (-1) ^ 1 * wval y - ↑1 * ulp
  rw [if_neg one_ne_zero, wval, wval, Nat.cast_sub (by omega)]; push_cast; /-> ⊢ (18446744073709551615 - ↑y - 9223372036854775808) * ulp = (-1) ^ 1 * ((↑y - 9223372036854775808) * ulp) - 1 * ulp -/ ring

lemma term_err (hx : |sval x| ≤ 2) (hy : y < 2 ^ 64) : |4 * ulp * (term x y + 1 - (x / 2 : ℕ)) - sval x * wval y| ≤ 8 * ulp := by
  obtain ⟨h1, h2⟩ := mulhi_le x (wneg x y)
  --> h1 : 2 ^ 64 * ↑(mulhi x (wneg x y)) ≤ ↑x * ↑(wneg x y)
  --> h2 : ↑x * ↑(wneg x y) ≤ 2 ^ 64 * (↑(mulhi x (wneg x y)) + 3)
  have h3 := congr_arg ((x : ℝ) * ·) (val_flip hy x)
  --> h3 : ↑x * wval (wneg x y) = ↑x * ((-1) ^ x * wval y - ↑(x % 2) * ulp)
  have h4 : (2 * (x / 2 : ℕ) + (x % 2 : ℕ) : ℝ) = x := by exact_mod_cast x.div_add_mod 2
  have h5 : (0 : ℝ) ≤ x := x.cast_nonneg
  rw [abs_sval] at hx
  --> hx : ↑x * ulp ≤ 2
  rw [show term x y = mulhi x (wneg x y) by simp only [mulhi_out, wneg_out, term_out], sval, abs_le]
  --> ⊢ -(8 * ulp) ≤ 4 * ulp * (↑(mulhi x (wneg x y)) + 1 - ↑(x / 2)) - (if x % 2 = 0 then ↑x else -↑x) * ulp * wval y ∧ 4 * ulp * (↑(mulhi x (wneg x y)) + 1 - ↑(x / 2)) - (if x % 2 = 0 then ↑x else -↑x) * ulp * wval y ≤ 8 * ulp
  rw [neg_one_pow_eq_pow_mod_two] at h3
  --> h3 : ↑x * wval (wneg x y) = ↑x * ((-1) ^ (x % 2) * wval y - ↑(x % 2) * ulp)
  rcases x.mod_two_eq_zero_or_one with e | e <;>
    simp only [e, wval, ulp, if_true, one_ne_zero, if_false, Nat.cast_zero, Nat.cast_one] at hx h3 h4 ⊢ <;>
    constructor <;> linarith

lemma mag_eq (y) : y = mag y + 2 ^ 63 ∨ mag y + 1 + y = 2 ^ 63 := by
  have (O M : ℕ) (h : M + 1 = 2 * O) : y = max y (M - y) - O + O ∨ max y (M - y) - O + 1 + y = O := by omega
  rw [show mag y = max y (18446744073709551615 - y) - 9223372036854775808 by krfl, show 2 ^ 63 = 9223372036854775808 by norm_num]
  --> ⊢ y = max y (18446744073709551615 - y) - 9223372036854775808 + 9223372036854775808 ∨ max y (18446744073709551615 - y) - 9223372036854775808 + 1 + y = 9223372036854775808
  exact this _ _ (by norm_num)
lemma abs_val (y) : |wval y| ≤ (mag y + 1) * ulp := by
  have : y ≤ mag y + 2 ^ 63 ∧ 2 ^ 63 ≤ mag y + 1 + y := by have := mag_eq y; generalize mag y = m at *; /-> m : ℕ;  this : y = m + 2 ^ 63 ∨ m + 1 + y = 2 ^ 63  ⊢ y ≤ m + 2 ^ 63 ∧ 2 ^ 63 ≤ m + 1 + y -/ omega
  rify at this
  --> this : ↑y ≤ ↑(mag y) + 2 ^ 63 ∧ 2 ^ 63 ≤ ↑(mag y) + 1 + ↑y
  rw [abs_le, wval, ulp]; /-> ⊢ -((↑(mag y) + 1) * (1 / 4611686018427387904)) ≤ (↑y - 9223372036854775808) * (1 / 4611686018427387904) ∧ (↑y - 9223372036854775808) * (1 / 4611686018427387904) ≤ (↑(mag y) + 1) * (1 / 4611686018427387904) -/ constructor <;> linarith [this.1, this.2]

namespace Wd
lemma refl (h : y < 2 ^ 64) : Wd y (wval y) 0 := ⟨h, by simp⟩
lemma of_lt (h : wval y < 2) : Wd y (wval y) 0 := refl (by rw [wval, ulp] at h; rify; /-> h : (↑y - 9223372036854775808) * (1 / 4611686018427387904) < 2  ⊢ ↑y < 2 ^ 64 -/ linarith)
lemma mono (h : Wd y b e) (he : e ≤ e') : Wd y b e' := ⟨h.1, h.2.trans (mul_le_mul_of_nonneg_right he ulp_pos.le)⟩
lemma two (h : Wd y b e) : |wval y| ≤ 2 := by
  have := h.1; rify at this
  --> this : ↑y < 2 ^ 64
  rw [abs_le, wval, ulp]; /-> ⊢ -2 ≤ (↑y - 9223372036854775808) * (1 / 4611686018427387904) ∧ (↑y - 9223372036854775808) * (1 / 4611686018427387904) ≤ 2 -/ constructor <;> linarith [y.cast_nonneg (α := ℝ)]
lemma le (h : Wd y b e) : |wval y| ≤ |b| + e * ulp := by linarith [h.2, abs_sub_abs_le_abs_sub (wval y) b]

lemma dot {x y : ℕ → ℕ} {a b : ℕ → ℝ} {ea eb : ℝ} (hx : ∀ l < n, |a l| + ea * ulp ≤ 2 ∧ |sval (x l) - a l| ≤ ea * ulp)
    (hy : ∀ l < n, Wd (y l) (b l) eb) (he : ∑ l ∈ range n, (|a l| * eb + |wval (y l)| * ea + 8) ≤ e)
    (ok : Ok (dotW n x y) ∨ |∑ l ∈ range n, a l * b l| + e * ulp < 2) : Wd (dotW n x y) (∑ l ∈ range n, a l * b l) e := by
  have k : |∑ l ∈ range n, (4 * ulp * (term (x l) (y l) + 1 - (x l / 2 : ℕ)) - a l * b l)| ≤ e * ulp := by
    refine le_trans ?_ (mul_le_mul_of_nonneg_right he ulp_pos.le)
    --> ⊢ … ≤ (∑ l ∈ range n, (|a l| * eb + |wval (y l)| * ea + 8)) * ulp
    rw [sum_mul]; refine abs_sum_le fun l hl => ?_
    --> l : ℕ;  hl : l ∈ range n
    --> ⊢ |4 * ulp * (↑(term (x l) (y l)) + 1 - ↑(x l / 2)) - a l * b l| ≤ (|a l| * eb + |wval (y l)| * ea + 8) * ulp
    obtain ⟨⟨x1, x2⟩, y1, y2⟩ := And.intro (hx l (mem_range.1 hl)) (hy l (mem_range.1 hl))
    --> x1 : |a l| + ea * ulp ≤ 2;  x2 : |sval (x l) - a l| ≤ ea * ulp;  y1 : y l < 2 ^ 64
    --> y2 : |wval (y l) - b l| ≤ eb * ulp
    have := (abs_add_three ..).trans (add_le_add_three (term_err (x := x l) (by linarith [abs_sub_abs_le_abs_sub (sval (x l)) (a l)]) y1)
      (abs_mul_le x2 (le_refl |wval (y l)|)) (abs_mul_le (le_refl |a l|) y2))
    --> this : |4 * ulp * (↑(term (x l) (y l)) + 1 - ↑(x l / 2)) - sval (x l) * wval (y l) + (sval (x l) - a l) * wval (y l) + a l * (wval (y l) - b l)| ≤ 8 * ulp + ea * ulp * |wval (y l)| + |a l| * (eb * ulp)
    exact le_trans (by ring_nf; rfl) (this.trans_eq (by ring))
  rw [sum_sub_distrib, ← mul_sum, sum_sub_distrib, sum_add_distrib, ← Nat.cast_sum, ← Nat.cast_sum, sum_const, card_range, nsmul_one] at k
  --> k : |4 * ulp * (↑(∑ x_1 ∈ range n, term (x x_1) (y x_1)) + ↑n - ↑(∑ x_1 ∈ range n, x x_1 / 2)) - ∑ x ∈ range n, a x * b x| ≤ e * ulp
  rw [dotW] at ok ⊢
  --> ok : Ok (4 * (∑ l ∈ range n, term (x l) (y l) + (2305843009213693952 + n) - ∑ l ∈ range n, x l / 2)) ∨ …
  --> ⊢ Wd (4 * (∑ l ∈ range n, term (x l) (y l) + (2305843009213693952 + n) - ∑ l ∈ range n, x l / 2)) (∑ l ∈ range n, a l * b l) e
  generalize ∑ l ∈ range n, term (x l) (y l) = S, ∑ l ∈ range n, x l / 2 = C, ∑ l ∈ range n, a l * b l = v at *
  --> S C : ℕ;  v : ℝ;  ok : Ok (4 * (S + (2305843009213693952 + n) - C)) ∨ |v| + e * ulp < 2
  --> k : |4 * ulp * (↑S + ↑n - ↑C) - v| ≤ e * ulp  ⊢ Wd (4 * (S + (2305843009213693952 + n) - C)) v e
  have : C ≤ S + (2305843009213693952 + n) ∧ S + n < C + 2 ^ 61 := by
    rcases ok with ok | ok
    --> ok : Ok (4 * (S + (2305843009213693952 + n) - C))
    · rw [Ok] at ok; /-> ok : 0 < 4 * (S + (2305843009213693952 + n) - C) ∧ 4 * (S + (2305843009213693952 + n) - C) < 2 ^ 64 -/ omega
    --> ok : |v| + e * ulp < 2
    rw [ulp] at k ok; rify; /-> k : |4 * (1 / 4611686018427387904) * (↑S + ↑n - ↑C) - v| ≤ e * (1 / 4611686018427387904);  ok : |v| + e * (1 / 4611686018427387904) < 2  ⊢ ↑C ≤ ↑S + (2305843009213693952 + ↑n) ∧ ↑S + ↑n < ↑C + 2 ^ 61 -/ constructor <;> linarith [(abs_le.1 k).1, (abs_le.1 k).2, le_abs_self v, neg_abs_le v]
  refine ⟨by omega, le_trans ?_ k⟩
  --> ⊢ |wval (4 * (S + (2305843009213693952 + n) - C)) - v| ≤ |4 * ulp * (↑S + ↑n - ↑C) - v|
  rw [wval]; push_cast [this.1]; ring_nf; /-> ⊢ |↑S * ulp * 4 + ↑n * ulp * 4 - ↑C * ulp * 4 - v| ≤ |↑S * ulp * 4 + ↑n * ulp * 4 - ↑C * ulp * 4 - v| -/ rfl

lemma mul (hy : Wd y b e) (hx : Co x a) (hb : |b| ≤ 1.9) (he : e ≤ 1e5) : Wd (mul1 x y) (a * b) (|a| * e + 20) := by
  simpa only [mul1, dotW, sum_range_one] using dot (n := 1) (e := |a| * e + 20) (fun _ _ => ⟨by linarith [hx.1, ulp_eq], hx.2⟩)
    (fun _ _ => hy) (by rw [sum_range_one]; linarith [hy.two]) (.inr (by grw [sum_range_one, abs_mul, he, hb, hx.1] <;> norm_num [ulp]))

lemma flip (h : Wd y b e) (n) : Wd (wneg n y) ((-1) ^ n * b) (e + 1) := by
  refine ⟨by have := h.1; rw [wneg]; split_ifs <;> omega, ?_⟩
  --> ⊢ |wval (wneg n y) - (-1) ^ n * b| ≤ (e + 1) * ulp
  grw [val_flip h.1, sub_right_comm, ← mul_sub, abs_sub, abs_mul, h.2]
  --> ⊢ |(-1) ^ n| * (e * ulp) + |↑(n % 2) * ulp| ≤ (e + 1) * ulp
  rcases n.mod_two_eq_zero_or_one with e | e <;> norm_num [e, ulp, add_mul]

lemma pack (h : Wd y b e) : |sval (pack y) - b| ≤ (e + 1) * ulp := by
  suffices |sval (Numerics.pack y) - wval y| ≤ ulp by linarith [abs_sub_le (sval (Numerics.pack y)) (wval y) b, h.2]
  have h1 := h.1
  --> h1 : y < 2 ^ 64
  have h2 := Numerics.pack.eq_1 y
  --> h2 : Numerics.pack y = mag y / 2 * 2 + (1 - y / 9223372036854775808)
  have := mag_eq y; generalize Numerics.pack y = x, mag y = m at *
  --> x m : ℕ;  h2 : x = m / 2 * 2 + (1 - y / 9223372036854775808)
  --> this : y = m + 2 ^ 63 ∨ m + 1 + y = 2 ^ 63  ⊢ |sval x - wval y| ≤ ulp
  rw [sval, wval, ← sub_mul, abs_mul, abs_of_pos ulp_pos, mul_le_iff_le_one_left ulp_pos, abs_le]
  --> ⊢ -1 ≤ (if x % 2 = 0 then ↑x else -↑x) - (↑y - 9223372036854775808) ∧ (if x % 2 = 0 then ↑x else -↑x) - (↑y - 9223372036854775808) ≤ 1
  split_ifs <;> norm_cast <;> simp only [Int.subNatNat_eq_coe] <;> omega
end Wd

lemma le_sq1 (h : |a| ≤ x * ulp) (u : ℕ) : a ^ 2 ≤ ((u + 1 : ℕ) * ulp) ^ 2 * sq1 (x / (u + 1)) := by
  have := ulp_pos
  --> this : 0 < ulp
  grw [← sq_abs, h, show (x : ℝ) ≤ _ from Nat.cast_le.2 (Nat.lt_mul_div_succ x u.add_one_pos).le]
  --> ⊢ (↑((u + 1) * (x / (u + 1) + 1)) * ulp) ^ 2 ≤ (↑(u + 1) * ulp) ^ 2 * ↑(sq1 (x / (u + 1)))
  rw [sq1]; push_cast; /-> ⊢ ((↑u + 1) * (↑(x / (u + 1)) + 1) * ulp) ^ 2 ≤ ((↑u + 1) * ulp) ^ 2 * ((↑(x / (u + 1)) + 1) * (↑(x / (u + 1)) + 1)) -/ linarith

lemma signed_eq (y) : Numerics.signed y * ulp = wval y := by
  rw [Numerics.signed, wval]; /-> ⊢ (if y < 9223372036854775808 then -↑(9223372036854775808 - y) else ↑(y - 9223372036854775808)) * ulp = (↑y - 9223372036854775808) * ulp -/ split_ifs <;> rw [Nat.cast_sub (by omega)] <;> push_cast <;> ring

lemma Wd.sq (h : y < 2 ^ 64) : Wd (9223372036854775808 + mulhi (mag y) (mag y)) (wval y ^ 2 / 4) 4 := by
  obtain ⟨h1, h2⟩ := mulhi_le (mag y) (mag y)
  --> h1 : 2 ^ 64 * ↑(mulhi (mag y) (mag y)) ≤ ↑(mag y) * ↑(mag y)
  --> h2 : ↑(mag y) * ↑(mag y) ≤ 2 ^ 64 * (↑(mulhi (mag y) (mag y)) + 3)
  have k := mag_eq y; generalize mag y = m at *; generalize mulhi m m = s at *
  --> m : ℕ;  k : y = m + 2 ^ 63 ∨ m + 1 + y = 2 ^ 63;  s : ℕ;  h1 : 2 ^ 64 * ↑s ≤ ↑m * ↑m
  --> h2 : ↑m * ↑m ≤ 2 ^ 64 * (↑s + 3)  ⊢ Wd (9223372036854775808 + s) (wval y ^ 2 / 4) 4
  have h3 : m + 1 ≤ 2 ^ 63 := by omega
  have h4 := m.cast_nonneg (α := ℝ)
  --> h4 : 0 ≤ ↑m
  rify at h3 k
  --> h3 : ↑m + 1 ≤ 2 ^ 63;  k : ↑y = ↑m + 2 ^ 63 ∨ ↑m + 1 + ↑y = 2 ^ 63
  refine ⟨by rify; linarith [mul_le_mul_of_nonneg_left h3 h4], ?_⟩
  --> ⊢ |wval (9223372036854775808 + s) - wval y ^ 2 / 4| ≤ 4 * ulp
  rw [wval, wval, ulp, abs_le]; push_cast
  --> ⊢ -(4 * (1 / 4611686018427387904)) ≤ (9223372036854775808 + ↑s - 9223372036854775808) * (1 / 4611686018427387904) - ((↑y - 9223372036854775808) * (1 / 4611686018427387904)) ^ 2 / 4 ∧ (9223372036854775808 + ↑s - 9223372036854775808) * (1 / 4611686018427387904) - ((↑y - 9223372036854775808) * (1 / 4611686018427387904)) ^ 2 / 4 ≤ 4 * (1 / 4611686018427387904)
  rcases k with k | k <;> [rw [k]; rw [eq_sub_of_add_eq' k]] <;> constructor <;> linarith

lemma mean_err {y : ℕ → ℕ} {b e : ℕ → ℝ} (h : ∀ l < n, Wd (y l) (b l) (e l)) :
    |∑ l ∈ range n, b l - n * wval (∑ l ∈ range n, y l / n)| ≤ (∑ l ∈ range n, e l + n * n) * ulp := by
  refine le_of_eq_of_le (congr_arg _ ?_) ((abs_sum_le (s := range n) (f := fun l => b l - wval (y l) + (y l % n : ℕ) * ulp)
    (g := fun l => e l * ulp + n * ulp) fun l hl => ?_).trans_eq (by simp [sum_add_distrib, sum_mul, add_mul, mul_assoc]))
  --> ⊢ ∑ l ∈ range n, b l - ↑n * wval (∑ l ∈ range n, y l / n) = ∑ i ∈ range n, (b i - wval (y i) + ↑(y i % n) * ulp)
  · simp only [Nat.mod_def, Nat.cast_sub (Nat.mul_div_le ..), wval, sum_add_distrib, sum_sub_distrib, ← sum_mul, Nat.cast_mul, ← mul_sum,
      Nat.cast_sum, sum_const, card_range, nsmul_eq_mul]; /-> ⊢ ∑ l ∈ range n, b l - ↑n * ((∑ x ∈ range n, ↑(y x / n) - 9223372036854775808) * ulp) = ∑ l ∈ range n, b l - (∑ x ∈ range n, ↑(y x) - ↑n * 9223372036854775808) * ulp + (∑ x ∈ range n, ↑(y x) - ↑n * ∑ x ∈ range n, ↑(y x / n)) * ulp -/ ring
  --> l : ℕ;  hl : l ∈ range n  ⊢ |b l - wval (y l) + ↑(y l % n) * ulp| ≤ e l * ulp + ↑n * ulp
  rw [mem_range] at hl
  --> hl : l < n
  exact (abs_add_le ..).trans (add_le_add ((abs_sub_comm ..).trans_le (h l hl).2)
    (abs_mul_le (by simpa using (Nat.mod_lt _ hl.pos).le) (abs_of_pos ulp_pos).le))

def chunk (x y : ℕ → ℕ) (p q : ℕ) : ℕ := let f (i : ℕ) := term (x ((if p < 3 then 3 else p) - i)) (y ((if q < 3 then 3 else q) - i))
  f 0 + f 1 + f 2 + f 3
def kern (x y : ℕ → ℕ) (p q n : ℕ) : ℕ := ∑ l ∈ range n, chunk x y (p + 3 + 4 * (l % 4294967296)) (q + 3 + 4 * (l % 4294967296))
lemma kern_eq {x y p q} (h : n ≤ 1200) : kern x y p q n = ∑ l ∈ range (4 * n), term (x (p + l)) (y (q + l)) := by
  induction n with | zero => simp [kern] | succ n ih =>
  --> ih : n ≤ 1200 → kern x y p q n = ∑ l ∈ range (4 * n), term (x (p + l)) (y (q + l));  h : n + 1 ≤ 1200
  --> ⊢ kern x y p q (n + 1) = ∑ l ∈ range (4 * (n + 1)), term (x (p + l)) (y (q + l))
  rw [kern, sum_range_succ, ← kern, ih (by omega), Nat.mod_eq_of_lt (by omega), mul_add, sum_range_add, chunk,
    if_neg (by omega), if_neg (by omega), add_right_inj]
  --> ⊢ (fun i => term (x (p + 3 + 4 * n - i)) (y (q + 3 + 4 * n - i))) 0 + (fun i => term (x (p + 3 + 4 * n - i)) (y (q + 3 + 4 * n - i))) 1 + (fun i => term (x (p + 3 + 4 * n - i)) (y (q + 3 + 4 * n - i))) 2 + (fun i => term (x (p + 3 + 4 * n - i)) (y (q + 3 + 4 * n - i))) 3 = ∑ x_1 ∈ range (4 * 1), term (x (p + (4 * n + x_1))) (y (q + (4 * n + x_1)))
  simp only [add_right_comm _ 3, mul_one, sum_range_succ, sum_range_zero, ← add_assoc, Nat.reduceSubDiff, Nat.add_sub_cancel, add_zero, Nat.sub_zero]; /-> ⊢ term (x (p + 4 * n + 3)) (y (q + 4 * n + 3)) + term (x (p + 4 * n + 2)) (y (q + 4 * n + 2)) + term (x (p + 4 * n + 1)) (y (q + 4 * n + 1)) + term (x (p + 4 * n)) (y (q + 4 * n)) = 0 + term (x (p + 4 * n)) (y (q + 4 * n)) + term (x (p + 4 * n + 1)) (y (q + 4 * n + 1)) + term (x (p + 4 * n + 2)) (y (q + 4 * n + 2)) + term (x (p + 4 * n + 3)) (y (q + 4 * n + 3)) -/ omega
lemma sum_grid (m n : ℕ) (f : ℕ → ℝ) : ∑ s ∈ range (m * n), f s = ∑ i ∈ range m, ∑ j ∈ range n, f (i * n + j) := by
  simp only [← sum_divmod, Nat.div_add_mod']
lemma sum_four (n : ℕ) (f : ℕ → ℝ) : ∑ s ∈ range (4 * n), f s = ∑ l ∈ range n, (f (4 * l + 3) + f (4 * l + 2) + f (4 * l + 1) + f (4 * l + 0)) := by
  simp only [mul_comm 4, sum_grid, sum_range_succ, sum_range_zero]; congr! 1; /-> a✝ : x✝ ∈ range n  ⊢ 0 + f (x✝ * 4 + 0) + f (x✝ * 4 + 1) + f (x✝ * 4 + 2) + f (x✝ * 4 + 3) = f (x✝ * 4 + 3) + f (x✝ * 4 + 2) + f (x✝ * 4 + 1) + f (x✝ * 4 + 0) -/ ring
lemma down {l} (h : l < 1200) (p) (i) (hi : i ≤ 3) :
    (if p + 3 + 4 * (l % 4294967296) < 3 then 3 else p + 3 + 4 * (l % 4294967296)) - i = p + (4 * l + (3 - i)) := by
  rw [Nat.mod_eq_of_lt (by omega), if_neg (by omega)]; /-> ⊢ p + 3 + 4 * l - i = p + (4 * l + (3 - i)) -/ omega

set_option allowUnsafeReducibility true in
attribute [irreducible] mag pack mul1 term mulhi wneg

def stg (F : ℕ → ℕ → ℝ) (n R : ℕ) (x : ℕ → ℝ) (o : ℕ) : ℝ := ∑ l ∈ range n, F (o / R) l * x (o % R * n + l)
def Stg (F : ℕ → ℕ → ℝ) (n r R : ℕ) (x y : ℕ → ℝ) : Prop :=
  ∀ o < r, ∀ c < R, y (o * R + c) = ∑ l ∈ range n, F o l * x (c * n + l)

lemma dm_div {c R : ℕ} (h : c < R) (o) : (o * R + c) / R = o := by rw [add_comm, Nat.add_mul_div_right _ _ (by omega)]; simp [h]
lemma dm_mod {c R : ℕ} (h : c < R) (o) : (o * R + c) % R = c := Nat.mul_add_mod_of_lt h
lemma dm_lt {o r c R : ℕ} (ho : o < r) (h : c < R) : o * R + c < r * R := by nlinarith

lemma Stg.of (F n r R x) : Stg F n r R x (stg F n R x) := fun o _ c h => by rw [stg, dm_div h, dm_mod h]
lemma Stg.comp {F F' n' r r' R x y z} (h : Stg F n r (R * n') x y) (h' : Stg F' n' r' (r * R) y z) :
    Stg (fun o l => F' (o / r) (l / n) * F (o % r) (l % n)) (n' * n) (r' * r) R x z := fun o ho c hc => by
  --> ⊢ z (o * R + c) = ∑ l ∈ range (n' * n), (fun o l => F' (o / r) (l / n) * F (o % r) (l % n)) o l * x (c * (n' * n) + l)
  have r0 := o.mod_lt (Nat.pos_of_lt_mul_left ho)
  --> r0 : o % r < r
  conv_lhs => rw [← o.div_add_mod' r, add_mul, mul_assoc, add_assoc, h' _ (Nat.div_lt_of_lt_mul (by linarith)) _ (dm_lt r0 hc)]
  --> ⊢ ∑ l ∈ range n', F' (o / r) l * y ((o % r * R + c) * n' + l) = …
  refine Eq.trans (sum_congr rfl fun l hl => ?_) ((sum_divmod n' n fun i j => F' (o / r) i * (F (o % r) j * x ((c * n' + i) * n + j))).symm.trans ?_)
  --> l : ℕ;  hl : l ∈ range n'
  --> ⊢ … = ∑ j ∈ range n, F' (o / r) l * (F (o % r) j * x ((c * n' + l) * n + j))
  · rw [add_mul, mul_assoc, add_assoc, h _ r0 _ (dm_lt hc (mem_range.1 hl)), mul_sum]
  --> ⊢ ∑ s ∈ range (n' * n), F' (o / r) (s / n) * (F (o % r) (s % n) * x ((c * n' + s / n) * n + s % n)) = …
  · simp only [add_mul, mul_assoc, add_assoc, Nat.div_add_mod']

namespace Nd
open Numerics (Q DD nq nd)
attribute [class] Chk
variable [Job] {g r R : ℕ}

def K4 (g r n o l : ℕ) : ℝ := ff g 0 (o / (r * m3) / m1) (l / (n * m3) / m1) * ff g y1 (o / (r * m3) % m1) (l / (n * m3) % m1) *
  (ff g 0 (o % (r * m3) / m3) (l % (n * m3) / m3) * ff g y3 (o % (r * m3) % m3) (l % (n * m3) % m3))

lemma stg4 (g n r R x) : Stg (K4 g r n) (n * m1 * (n * m3)) (r * m1 * (r * m3)) R x (stg (ff g 0) n (m1 * (r * m3 * R))
    (stg (ff g y1) m1 (r * m3 * R * n) (stg (ff g 0) n (m3 * (R * (n * m1))) (stg (ff g y3) m3 (R * (n * m1) * n) x)))) :=
  have h {F n r R x} := Stg.of F n r R x
  Stg.comp (.comp h h) (.comp h h)

def stgW (g y n R : ℕ) (x : ℕ → ℕ) (o : ℕ) : ℕ := let p := (g * 3 + y) * 16 + o / R
  4 * (∑ l ∈ range n, term (FW (p * 16 + l)) (x (o % R * n + l)) + (2305843009213693952 + n) - FC p)
def stg0 (g n R : ℕ) (x : ℕ → ℕ) (o : ℕ) : ℕ := let p := (g * 3 + 0) * 16 + o / R
  let f (i : ℕ) := chunk FW x (p * 16 + i) (o % R * n + i)
  let t (i : ℕ) := term (FW (p * 16 + i)) (x (o % R * n + i))
  4 * ((if g = 0 then f 6 + t 2 + t 1 + t 0 + 0 else f 3 + f 7 + f 11) + (2305843009213693952 + n) - FC p)
def stg3 (g y n R : ℕ) (x : ℕ → ℕ) (o : ℕ) : ℕ := let p := (g * 3 + y) * 16 + o / R
  4 * (term (FW (p * 16)) (x (o % R * n)) + (if n = 1 then 0 else term (FW (p * 16 + 1)) (x (o % R * n + n / 2))
    + term (FW (p * 16 + 2)) (x (o % R * n + n / 2 * 2))) + (2305843009213693952 + n) - FC p)

attribute [class] Top
variable [T : Top] [H : Chk]
lemma Q_eq : Q = 12 := T.sizes.2.2.2.2.1
lemma DD_eq : DD = 7 := T.sizes.2.2.2.2.2.2
def Ym (y m : ℕ) : Prop := y = 1 ∧ m = 3 ∨ y = 2 ∧ m = 1
lemma ym (h : n < 2) : Ym (2 - n) (3 ^ n) := by interval_cases n <;> simp [Ym]
lemma ym1 : Ym y1 m1 := by rw [y1_def, m1_def]; /-> ⊢ Ym (2 - Numerics.jb job 1) (3 ^ Numerics.jb job 1) -/ exact ym H.size.2.2.1
lemma ym3 : Ym y3 m3 := by rw [y3_def, m3_def]; /-> ⊢ Ym (2 - Numerics.jb job 2) (3 ^ Numerics.jb job 2) -/ exact ym H.size.2.2.2.1
lemma Ym.facts {m} (h : Ym y m) : y < 3 ∧ y ≠ 0 ∧ nq y = m ∧ nd y = m ∧ 0 < m := by rcases h with h | h <;> simp [h, nq, nd]

lemma stage {x z : ℕ → ℕ} {v : ℕ → ℝ} (d : ∀ o, z o = stgW g y n R x o) (hg : g < 3) (hy : y < 3) (hn : nin g y = n)
    (hr : nout g y = r) (e0 : 0 ≤ e) (hx : ∀ o < R * n, Wd (x o) (v o) e)
    (he : (if g = 0 then if y = 0 then 2.85 else 1.75 else if y = 0 then 5.8 else 2.1) * e + n * 11.02 ≤ e')
    (o) (ho : o < r * R) (ok : Ok (z o)) : Wd (z o) (stg (ff g y) n R v o) e' := by
  have h1 : o / R < nout g y := Nat.div_lt_of_lt_mul (by rw [hr]; /-> ⊢ o < R * r -/ linarith)
  have h2 : nout g y ≤ 16 := by have := T.sizes; interval_cases y <;> simp [nout_def, nq, nd]; /-> this : 0 < Numerics.du ∧ 0 < Numerics.dp ∧ 2 ≤ Numerics.hl ∧ 0 < Q ∧ Q = 12 ∧ 0 < DD ∧ DD = 7;  d : ∀ (o : ℕ), z o = stgW g 0 n R x o;  hy : 0 < 3;  hn : nin g 0 = n;  hr : nout g 0 = r;  he : (if g = 0 then if 0 = 0 then 2.85 else 1.75 else if 0 = 0 then 5.8 else 2.1) * e + ↑n * 11.02 ≤ e';  h1 : o / R < nout g 0  ⊢ (if g = 1 then DD else Q) ≤ 16 -/ split_ifs <;> omega
  have h3 (l hl) := hx (o % R * n + l) (dm_lt (o.mod_lt (Nat.pos_of_lt_mul_left ho)) hl)
  --> h3 : ∀ l < n, Wd (x (o % R * n + l)) (v (o % R * n + l)) e
  have h4 := H.l1 g hg y hy _ h1
  --> h4 : ∑ l ∈ range (nin g y), |ff g y (o / R) l| ≤ if g = 0 then if y = 0 then 2.85 else 1.75 else if y = 0 then 5.8 else 2.1
  have : z o = dotW n (fun l => FW (((g * 3 + y) * 16 + o / R) * 16 + l)) fun l => x (o % R * n + l) := by
    rw [d, stgW, FC_def, dotW]; generalize o / R = c at *
    --> c : ℕ;  h1 : c < nout g y;  h4 : ∑ l ∈ range (nin g y), |ff g y c l| ≤ …
    --> ⊢ 4 * (∑ l ∈ range n, term (FW (((g * 3 + y) * 16 + c) * 16 + l)) (x (o % R * n + l)) + (2305843009213693952 + n) - ∑ l ∈ range (nin (((g * 3 + y) * 16 + c) / 48) (((g * 3 + y) * 16 + c) / 16 % 3)), FW (((g * 3 + y) * 16 + c) * 16 + l) / 2) = 4 * (∑ l ∈ range n, term (FW (((g * 3 + y) * 16 + c) * 16 + l)) (x (o % R * n + l)) + (2305843009213693952 + n) - ∑ l ∈ range n, FW (((g * 3 + y) * 16 + c) * 16 + l) / 2)
    rw [show ((g * 3 + y) * 16 + c) / 48 = g by omega, show ((g * 3 + y) * 16 + c) / 16 % 3 = y by omega, hn]
  rw [this] at ok ⊢; subst hn
  --> d : ∀ (o : ℕ), z o = stgW g y (nin g y) R x o;  hx : ∀ o < R * nin g y, Wd (x o) (v o) e
  --> he : (if g = 0 then if y = 0 then 2.85 else 1.75 else if y = 0 then 5.8 else 2.1) * e + ↑(nin g y) * 11.02 ≤ e'
  --> ok : Ok (dotW (nin g y) (fun l => FW (((g * 3 + y) * 16 + o / R) * 16 + l)) fun l => x (o % R * nin g y + l))
  --> h3 : ∀ l < nin g y, Wd (x (o % R * nin g y + l)) (v (o % R * nin g y + l)) e
  --> this : z o = dotW (nin g y) (fun l => FW (((g * 3 + y) * 16 + o / R) * 16 + l)) fun l => x (o % R * nin g y + l)
  --> ⊢ Wd (dotW (nin g y) (fun l => FW (((g * 3 + y) * 16 + o / R) * 16 + l)) fun l => x (o % R * nin g y + l)) (stg (ff g y) (nin g y) R v o) e'
  refine .dot (ea := 1.51) (fun l hl => ?_) h3 (le_trans (sum_le_sum (g := fun l => |ff g y (o / R) l| * e + 11.02) fun l hl => ?_) ?_) (.inl ok)
  --> l : ℕ;  hl : l < nin g y
  --> ⊢ |ff g y (o / R) l| + 1.51 * ulp ≤ 2 ∧ |sval (FW …) - ff g y (o / R) l| ≤ 1.51 * ulp
  · have := H.fw g hg y hy _ h1 l hl; /-> this : |ff g y (o / R) l| ≤ 1 ∧ |sval (FW (((g * 3 + y) * 16 + o / R) * 16 + l)) - ff g y (o / R) l| ≤ 1.51 * ulp -/ exact ⟨by linarith [this.1, ulp_eq], this.2⟩
  --> l : ℕ;  hl : l ∈ range (nin g y)
  --> ⊢ |ff g y (o / R) l| * e + |wval (x (o % R * nin g y + l))| * 1.51 + 8 ≤ |ff g y (o / R) l| * e + 11.02
  · linarith [(h3 l (mem_range.1 hl)).two]
  --> ⊢ ∑ i ∈ range (nin g y), (|ff g y (o / R) i| * e + 11.02) ≤ e'
  · grw [sum_add_distrib, ← sum_mul, h4, sum_const, card_range, nsmul_eq_mul, he]

lemma Ym.stage {m} (h : Ym y m) {x z : ℕ → ℕ} {v : ℕ → ℝ} (d : ∀ o, z o = stg3 g y m R x o) (hg : g < 3)
    (ok : ∀ o < m * R, Ok (z o)) (e0 : 0 ≤ e) (hx : ∀ o < R * m, Wd (x o) (v o) e) (o) (ho : o < m * R) :
    Wd (z o) (stg (ff g y) m R v o) ((if g = 0 then 1.75 else 2.1) * e + 33.06) := by
  refine Nd.stage (fun o => (d o).trans ?_) hg h.facts.1 ?_ ?_ e0 hx ?_ o ho (ok o ho)
  --> ho : o✝ < m * R  ⊢ stg3 g y m R x o = stgW g y m R x o
  · rw [stg3, stgW]; refine congr_arg (fun x => 4 * (x + _ - _)) ?_
    --> ⊢ (term (FW (((g * 3 + y) * 16 + o / R) * 16)) (x (o % R * m)) + if m = 1 then 0 else term (FW (((g * 3 + y) * 16 + o / R) * 16 + 1)) (x (o % R * m + m / 2)) + term (FW (((g * 3 + y) * 16 + o / R) * 16 + 2)) (x (o % R * m + m / 2 * 2))) = ∑ l ∈ range m, term (FW (((g * 3 + y) * 16 + o / R) * 16 + l)) (x (o % R * m + l))
    rcases h with h | h <;> simp [h, sum_range_succ, add_assoc]
  --> ⊢ nin g y = m
  all_goals rcases h with h | h <;> norm_num [h, nin_def, nout_def, nq, nd]

lemma stg0_eq {x} {z : ℕ → ℕ} (d : ∀ o, z o = stg0 g n R x o) (h : n = if g = 0 then 7 else 12) (o) : z o = stgW g 0 n R x o := by
  simp only [d, stg0, stgW]; refine congr_arg (fun x => 4 * (x + _ - _)) ?_
  generalize o % R * n = q, ((g * 3 + 0) * 16 + o / R) * 16 = p
  --> q p : ℕ
  --> ⊢ (if g = 0 then chunk FW x (p + 6) (q + 6) + term (FW (p + 2)) (x (q + 2)) + term (FW (p + 1)) (x (q + 1)) + term (FW (p + 0)) (x (q + 0)) + 0 else chunk FW x (p + 3) (q + 3) + chunk FW x (p + 7) (q + 7) + chunk FW x (p + 11) (q + 11)) = ∑ l ∈ range n, term (FW (p + l)) (x (q + l))
  have k (p i : ℕ) (h : 3 ≤ i) : ¬p + i < 3 := by omega
  split_ifs at h ⊢ <;> simp only [h, chunk, k, Nat.reduceLeDiff, le_rfl, if_false, sum_range_succ, sum_range_zero, Nat.add_sub_assoc, Nat.reduceSub, Nat.zero_le] <;> omega

def Four (g n r R : ℕ) (x0 x1 x2 x3 x4 : ℕ → ℕ) : Prop :=
  (∀ o, x1 o = stg3 g y3 m3 (R * (n * m1) * n) x0 o) ∧ (∀ o, x2 o = stg0 g n (m3 * (R * (n * m1))) x1 o) ∧ (∀ o, x3 o = stg3 g y1 m1 (r * m3 * R * n) x2 o) ∧ (∀ o, x4 o = stg0 g n (m1 * (r * m3 * R)) x3 o)
lemma Four.d1 {g n r R x0 x1 x2 x3 x4} (h : Four g n r R x0 x1 x2 x3 x4) : ∀ o, x1 o = stg3 g y3 m3 (R * (n * m1) * n) x0 o := h.1
lemma Four.d2 {g n r R x0 x1 x2 x3 x4} (h : Four g n r R x0 x1 x2 x3 x4) : ∀ o, x2 o = stg0 g n (m3 * (R * (n * m1))) x1 o := h.2.1
lemma Four.d3 {g n r R x0 x1 x2 x3 x4} (h : Four g n r R x0 x1 x2 x3 x4) : ∀ o, x3 o = stg3 g y1 m1 (r * m3 * R * n) x2 o := h.2.2.1
lemma Four.d4 {g n r R x0 x1 x2 x3 x4} (h : Four g n r R x0 x1 x2 x3 x4) : ∀ o, x4 o = stg0 g n (m1 * (r * m3 * R)) x3 o := h.2.2.2

lemma Four.wd {x0 x1 x2 x3 x4} (F : Four g n r R x0 x1 x2 x3 x4) {v : ℕ → ℝ} (hg : g < 3 ∧ nin g 0 = n ∧ nout g 0 = r)
    (ok : ((∀ o < m3 * (R * (n * m1) * n), Ok (x1 o)) ∧ ∀ o < r * (m3 * (R * (n * m1))), Ok (x2 o)) ∧
      ∀ o < m1 * (r * m3 * R * n), Ok (x3 o))
    (h0 : ∀ o < R * (n * m1 * (n * m3)), Wd (x0 o) (v o) (if g = 0 then 0 else 22))
    {o c} (ho : o < r * m1 * (r * m3)) (hc : c < R) (k : Ok (x4 (o * R + c))) :
    Wd (x4 (o * R + c)) (∑ l ∈ range (n * m1 * (n * m3)), K4 g r n o l * v (c * (n * m1 * (n * m3)) + l))
      (if g = 0 then 1100 else 7540) := by
  have : n = if g = 0 then 7 else 12 := by have := T.sizes; simp only [← hg.2.1, nin_def, nq, nd]; /-> this : 0 < Numerics.du ∧ 0 < Numerics.dp ∧ 2 ≤ Numerics.hl ∧ 0 < Q ∧ Q = 12 ∧ 0 < DD ∧ DD = 7  ⊢ (if g = 0 then if True then DD else 3 ^ (2 - 0) else if True then Q else 3 ^ (2 - 0)) = if g = 0 then 7 else 12 -/ split_ifs <;> omega
  rw [← stg4 g n r R v o ho c hc]
  --> ⊢ Wd (x4 (o * R + c)) (stg (ff g 0) n (m1 * (r * m3 * R)) (stg (ff g y1) m1 (r * m3 * R * n) (stg (ff g 0) n (m3 * (R * (n * m1))) (stg (ff g y3) m3 (R * (n * m1) * n) v))) (o * R + c)) (if g = 0 then 1100 else 7540)
  have h1 := ym3.stage F.d1 hg.1 ok.1.1 (by positivity) fun o h => h0 o (by linarith only [h])
  --> h1 : ∀ o < m3 * (R * (n * m1) * n), Wd (x1 o) (stg (ff g y3) m3 (R * (n * m1) * n) v o) (((if g = 0 then 1.75 else 2.1) * if g = 0 then 0 else 22) + 33.06)
  have h2 (o h) := stage (stg0_eq F.d2 this) hg.1 three_pos hg.2.1 hg.2.2 (by positivity) (fun o h => h1 o (by linarith only [h])) le_rfl o h (ok.1.2 o h)
  --> h2 : ∀ o < r * (m3 * (R * (n * m1))), Wd (x2 o) (stg (ff g 0) n (m3 * (R * (n * m1))) (stg (ff g y3) m3 (R * (n * m1) * n) v) o) ((if g = 0 then if 0 = 0 then 2.85 else 1.75 else if 0 = 0 then 5.8 else 2.1) * (((if g = 0 then 1.75 else 2.1) * if g = 0 then 0 else 22) + 33.06) + ↑n * 11.02)
  have h3 := ym1.stage F.d3 hg.1 ok.2 (by positivity) fun o h => h2 o (by linarith only [h])
  --> h3 : ∀ o < m1 * (r * m3 * R * n), Wd (x3 o) (stg (ff g y1) m1 (r * m3 * R * n) (stg (ff g 0) n (m3 * (R * (n * m1))) (stg (ff g y3) m3 (R * (n * m1) * n) v)) o) ((if g = 0 then 1.75 else 2.1) * ((if g = 0 then if 0 = 0 then 2.85 else 1.75 else if 0 = 0 then 5.8 else 2.1) * (((if g = 0 then 1.75 else 2.1) * if g = 0 then 0 else 22) + 33.06) + ↑n * 11.02) + 33.06)
  refine stage (stg0_eq F.d4 this) hg.1 three_pos hg.2.1 hg.2.2 (by positivity) (fun o h => h3 o (by linarith only [h])) ?_ _
    (by linarith only [dm_lt ho hc]) k
  --> ⊢ (if g = 0 then if 0 = 0 then 2.85 else 1.75 else if 0 = 0 then 5.8 else 2.1) * ((if g = 0 then 1.75 else 2.1) * ((if g = 0 then if 0 = 0 then 2.85 else 1.75 else if 0 = 0 then 5.8 else 2.1) * (((if g = 0 then 1.75 else 2.1) * if g = 0 then 0 else 22) + 33.06) + ↑n * 11.02) + 33.06) + ↑n * 11.02 ≤ if g = 0 then 1100 else 7540
  rw [this]; /-> ⊢ … * ((if g = 0 then 1.75 else 2.1) * (… + ↑(if g = 0 then 7 else 12) * 11.02) + 33.06) + ↑(if g = 0 then 7 else 12) * 11.02 ≤ if g = 0 then 1100 else 7540 -/ by_cases h : g = 0 <;> norm_num [h]

lemma fourV : Four 0 DD Q np V0 V1 V2 V3 V4 := by
  have d2 : dotV2 = chunk FW (V1) := funext₂ (dotV2_def)
  have d4 : dotV4 = chunk FW (V3) := funext₂ (dotV4_def)
  refine ⟨?_, ?_, ?_, ?_⟩ <;> intro o <;> simp only [V1_def, V2_def, V3_def, V4_def, d2, d4, rV1_def, rV2_def, rV3_def, rV4_def, stg3, stg0, if_true, if_pos DD_eq]
lemma fourH (I J i j) : Four 1 Q DD 1 (H0 I J i j) (H1 I J i j) (H2 I J i j) (H3 I J i j) (H4 I J i j) := by
  have d2 : dotH2 I J i j = chunk FW (H1 I J i j) := funext₂ (dotH2_def I J i j)
  have d4 : dotH4 I J i j = chunk FW (H3 I J i j) := funext₂ (dotH4_def I J i j)
  refine ⟨?_, ?_, ?_, ?_⟩ <;> intro o <;> simp only [H1_def, H2_def, H3_def, H4_def, d2, d4, rH1_def, rH2_def, rH3_def, rH4_def, stg3, stg0, one_ne_zero, if_false]
lemma fourG (z e) : Four 2 Q Q 1 (G0 z e) (G1 z e) (G2 z e) (G3 z e) (G4 z e) := by
  have d2 : dotG2 z e = chunk FW (G1 z e) := funext₂ (dotG2_def z e)
  have d4 : dotG4 z e = chunk FW (G3 z e) := funext₂ (dotG4_def z e)
  refine ⟨?_, ?_, ?_, ?_⟩ <;> intro o <;> simp only [G1_def, G2_def, G3_def, G4_def, d2, d4, rG1_def, rG2_def, rG3_def, rG4_def, stg3, stg0, two_ne_zero, if_false]
end Nd

end
end BC

end

section -- BC.Prod

/-! The truncated fixed-point products of a task, and their errors block by block. -/
quick
namespace BC.Nd
open Finset Real
open Numerics (ulp wval sval term mul1 mag pack sq1 wneg mult Q DD nq nd)
open scoped Matrix.Norms.Frobenius
noncomputable section
variable [Job] [T : Top] [H : Chk] {s t i j l r p a I J K : ℕ}

lemma sum_lt_congr {M : Type} [AddCommMonoid M] {n} {f g : ℕ → M} (h : ∀ i < n, f i = g i) : ∑ i ∈ range n, f i = ∑ i ∈ range n, g i :=
  sum_congr rfl fun i hi => h i (mem_range.1 hi)
lemma sum_lt_le {n} {f g : ℕ → ℝ} (h : ∀ i < n, f i ≤ g i) : ∑ i ∈ range n, f i ≤ ∑ i ∈ range n, g i :=
  sum_le_sum fun i hi => h i (mem_range.1 hi)
lemma sum_cut {n m} {f : ℕ → ℝ} (h : n ≤ m) (hf : ∀ i < m, n ≤ i → f i = 0) : ∑ i ∈ range n, f i = ∑ i ∈ range m, f i :=
  sum_subset (range_mono h) (by simpa)

lemma bd_succ (K) : bd (K + 1) = bd K + sz K := by simp only [bd_def, sum_range_succ]
lemma bd_zero : bd 0 = 0 := by simp [bd_def]
lemma bd_mono : Monotone bd := monotone_nat_of_le_succ (by simp [bd_succ])
lemma bd_lt (h : I < K) (hi : i < sz I) : bd I + i < bd K := lt_of_lt_of_le (by simpa [bd_succ]) (bd_mono h)
lemma bd_le (h : K ≤ nb) : bd K ≤ X := X_def ▸ bd_mono h
lemma in_X (h : I < nb) (hi : i < sz I) : bd I + i < X := X_def ▸ bd_lt h hi
lemma sum_bd {M : Type} [AddCommMonoid M] (K) (f : ℕ → M) : ∑ l ∈ range (bd K), f l = ∑ I ∈ range K, ∑ i ∈ range (sz I), f (bd I + i) := by
  induction K <;> simp [bd_zero, bd_succ, sum_range_add, *]
lemma bl_cases (h : i < X) : ∃ I < nb, ∃ a < sz I, bd I + a = i := by
  have := sum_bd nb fun l => if l = i then 1 else 0
  --> this : (∑ l ∈ range (bd nb), if l = i then 1 else 0) = ∑ I ∈ range nb, ∑ i_1 ∈ range (sz I), if bd I + i_1 = i then 1 else 0
  rw [← X_def] at this; contrapose! this
  --> this : ∀ I < nb, ∀ a < sz I, bd I + a ≠ i
  --> ⊢ (∑ l ∈ range X, if l = i then 1 else 0) ≠ ∑ I ∈ range nb, ∑ i_1 ∈ range (sz I), if bd I + i_1 = i then 1 else 0
  rw [sum_eq_zero (s := range nb)]; /-> ⊢ (∑ l ∈ range X, if l = i then 1 else 0) ≠ 0 -/ simp [h]
  --> ⊢ ∀ x ∈ range nb, (∑ i_1 ∈ range (sz x), if bd x + i_1 = i then 1 else 0) = 0
  simp only [sum_eq_zero_iff, mem_range]; /-> ⊢ ∀ x < nb, ∀ i_1 < sz x, (if bd x + i_1 = i then 1 else 0) = 0 -/ exact fun I hI a ha => if_neg (this I hI a ha)
lemma bl_spec (h : i < X) : bl i < nb ∧ i < bd (bl i + 1) := by
  obtain ⟨I, hI, a, ha, rfl⟩ := bl_cases h
  --> I : ℕ;  hI : I < nb;  a : ℕ;  ha : a < sz I;  h : bd I + a < X
  --> ⊢ bl (bd I + a) < nb ∧ bd I + a < bd (bl (bd I + a) + 1)
  rw [H.bl I hI a ha, bd_succ]; /-> ⊢ I < nb ∧ bd I + a < bd I + sz I -/ omega
lemma mod_X (r) : r % X < X := Nat.mod_lt _ H.dims.2.1.pos
lemma lk_le (h : I < nb) : lk I ≤ nb := (H.lk I h I h).1
lemma ln_le (r) : ln r ≤ X := ln_def r ▸ bd_le (lk_le (bl_spec (mod_X r)).1)
lemma ln_eq (h : i < X) : ln i = bd (lk (bl i)) := by rw [ln_def, Nat.mod_eq_of_lt h]
lemma ln_blk (h : I < nb) (hi : i < sz I) : ln (bd I + i) = bd (lk I) := by rw [ln_eq (in_X h hi), H.bl I h i hi]
lemma pos_lt (hi : i < X) (hj : j < X) : pos i j < np := (H.pos i hi j hj).1
lemma pos_comm (hi : i < X) (hj : j < X) : pos i j = pos j i := (H.pos i hi j hj).2.1
lemma pos_zero (hi : i < X) (hj : j < X) (h : ln i ≤ j) : pos i j = 0 := (H.pos i hi j hj).2.2.resolve_left h.not_gt
lemma cc_pos (hi : i < X) : 0 < cc i := (H.cc i hi).1
lemma cc_nonneg (i) : 0 ≤ cc i := by rw [cc_def]; /-> ⊢ 0 ≤ ↑(cn i) / 140737488355328 -/ positivity
lemma th_comm (i j) : th i j = th j i := by rw [th_def, th_def, add_comm, min_comm, max_comm]
lemma px_eq (hi : i < X) (l) : cc i * px i l = cc l * th i l := by
  have := cc_pos hi; simp only [px_def, py_def, hi, if_true]; /-> this : 0 < cc i  ⊢ cc i * (th i l * cc l / cc i) = cc l * th i l -/ field_simp

def V (p a : ℕ) : ℝ := wval (V0 (p * dA + a))
def uu (s a : ℕ) : ℝ := kron 0 DD s a
def Vs (t p : ℕ) : ℝ := ∑ a ∈ range dA, uu (rep t) a * V p a
def Es (t i j : ℕ) : ℝ := th i j * Vs t (pos i j)
def Ys (t j l : ℕ) : ℝ := cc l * Es t j l
def As (t i j : ℕ) : ℝ := ∑ l ∈ range X, Es t i l * Ys t j l
def Hs (t i j : ℕ) : ℝ := ∑ l ∈ range X, As t i l * Ys t j l

lemma kron_eq (g n s a) : kron g n s a = K4 g Q n s a := kron_def ..
lemma V_zero (h : a < dA) : V 0 a = 0 := by simp [V, H.zero a h, wval]
lemma Vs_zero (t) : Vs t 0 = 0 := sum_eq_zero (by simp +contextual [V_zero])
lemma vv_eq (p) : vv p = ∑ a ∈ range dA, V p a ^ 2 := by
  simp only [vv_def, limbs_def, Nat.cast_sum, mul_sum, V]; rw [sum_comm, sum_mul]
  refine sum_congr rfl fun a _ => ?_; generalize V0 _ = y
  --> a : ℕ;  x✝ : a ∈ range dA;  y : ℕ  ⊢ (long)
  have k (O : ℕ) : ((y - O) * ulp) ^ 2 = ((max y O - min y O) ^ 2 : ℕ) * ulp ^ 2 := by
    rw [Nat.cast_pow, Nat.cast_sub min_le_max, Nat.cast_max, Nat.cast_min, max_sub_min_eq_abs', sq_abs, mul_pow]
  rw [wval, ← Nat.cast_ofNat (R := ℝ) (n := 9223372036854775808), k]; generalize max y _ - min y _ = x
  --> x : ℕ
  --> ⊢ (∑ x_1 ∈ range 5, 65536 ^ x_1 * ↑(if x_1 = 4 then x / 4294967296 * (x / 4294967296) else (if x_1 < 2 then x % 4294967296 else x / 4294967296 * 2) * if x_1 % 2 = 0 then x % 4294967296 % 65536 else x % 4294967296 / 65536)) * ulp ^ 2 = ↑(x ^ 2) * ulp ^ 2
  conv_rhs => rw [← x.div_add_mod 4294967296, ← (x % 4294967296).div_add_mod 65536]
  --> ⊢ … = ↑((4294967296 * (x / 4294967296) + (65536 * (x % 4294967296 / 65536) + x % 4294967296 % 65536)) ^ 2) * ulp ^ 2
  have e := (x % 4294967296).div_add_mod 65536
  --> e : 65536 * (x % 4294967296 / 65536) + x % 4294967296 % 65536 = x % 4294967296
  generalize x % 4294967296 % 65536 = a, x % 4294967296 / 65536 = b, x / 4294967296 = c at *
  --> x✝ : a✝ ∈ range dA;  b c : ℕ;  e : 65536 * b + a = x % 4294967296
  --> ⊢ (∑ x_1 ∈ range 5, 65536 ^ x_1 * ↑(if x_1 = 4 then c * c else (if x_1 < 2 then x % 4294967296 else c * 2) * if x_1 % 2 = 0 then a else b)) * ulp ^ 2 = ↑((4294967296 * c + (65536 * b + a)) ^ 2) * ulp ^ 2
  simp [← e, sum_range_succ, -mul_eq_mul_right_iff]; /-> ⊢ ((65536 * ↑b + ↑a) * ↑a + 65536 * ((65536 * ↑b + ↑a) * ↑b) + 65536 ^ 2 * (↑c * 2 * ↑a) + 65536 ^ 3 * (↑c * 2 * ↑b) + 65536 ^ 4 * (↑c * ↑c)) * ulp ^ 2 = (4294967296 * ↑c + (65536 * ↑b + ↑a)) ^ 2 * ulp ^ 2 -/ ring
lemma vv_zero : vv 0 = 0 := (vv_eq 0).trans (sum_eq_zero (by simp +contextual [V_zero]))
lemma vn_le (h : p < np) : √(vv p) ≤ 1.05 := sqrt_le_iff.2 ⟨by norm_num, by linarith [H.vv p h]⟩

def kd (y s t : ℕ) : ℝ := ∑ a ∈ range (nd y), fu y s a * fu y t a
lemma uu_dot (s t) : ∑ a ∈ range dA, uu s a * uu t a = kd 0 (s / (Q * m3) / m1) (t / (Q * m3) / m1) *
    kd y1 (s / (Q * m3) % m1) (t / (Q * m3) % m1) * (kd 0 (s % (Q * m3) / m3) (t % (Q * m3) / m3) * kd y3 (s % (Q * m3) % m3) (t % (Q * m3) % m3)) := by
  simp only [kd, ym1.facts, ym3.facts, show nd 0 = DD from if_pos rfl, sum_mul_sum, ← sum_divmod, dA_def, uu, kron_def, ff_def, if_true]
  exact sum_congr rfl fun _ _ => by ring
lemma kron_two (s t) : kron 2 Q s t = (∑ a ∈ range dA, uu s a * uu t a) ^ 2 := by simp [uu_dot, kron_def, ff_def, kd, mul_pow]
lemma uu_le (h : s < dS) : ∑ a ∈ range dA, uu s a ^ 2 ≤ 1 := by
  have k0 (y s) : 0 ≤ kd y s s := sum_nonneg fun _ _ => mul_self_nonneg _
  have k {y m s} (h : Ym y m) (hs : s < Q * m) : kd 0 (s / m) (s / m) * kd y (s % m) (s % m) ≤ 1 :=
    mul_le_one₀ (H.l2 0 three_pos _ (Nat.div_lt_of_lt_mul (by simpa [nq, mul_comm m]))) (k0 ..) (H.l2 y h.facts.1 _ (by simp [h.facts, Nat.mod_lt]))
  have := dS_def ▸ h
  --> this : s < Q * m1 * (Q * m3)
  simp only [sq, uu_dot]
  --> ⊢ kd 0 (s / (Q * m3) / m1) (s / (Q * m3) / m1) * kd y1 (s / (Q * m3) % m1) (s / (Q * m3) % m1) * (kd 0 (s % (Q * m3) / m3) (s % (Q * m3) / m3) * kd y3 (s % (Q * m3) % m3) (s % (Q * m3) % m3)) ≤ 1
  exact mul_le_one₀ (k ym1 (Nat.div_lt_of_lt_mul (by linarith))) (mul_nonneg (k0 ..) (k0 ..)) (k ym3 (Nat.mod_lt _ (Nat.pos_of_lt_mul_left this)))

lemma abs_Vs (h : t < ns) (p) : |Vs t p| ≤ √(vv p) :=
  abs_le_sqrt ((sum_mul_sq_le_sq_mul_sq ..).trans (by grw [vv_eq, uu_le (H.rep t h), one_mul]))
lemma abs_V (hp : p < np) (ha : a < dA) : |V p a| ≤ 1.05 :=
  (abs_le_sqrt (vv_eq p ▸ single_le_sum (fun a _ => sq_nonneg (V p a)) (mem_range.2 ha))).trans (vn_le hp)
lemma wd_V (hp : p < np) (ha : a < dA) : Wd (V0 (p * dA + a)) (V p a) 0 := .of_lt ((abs_le.1 (abs_V hp ha)).2.trans_lt (by norm_num))
lemma all_ok (n) (f : ℕ → ℕ) : ∑ l ∈ range n, (1 - f l + (f l - 18446744073709551615)) = 0 ↔ ∀ l < n, Ok (f l) := by
  simp only [sum_eq_zero_iff, ok_iff, mem_range]
lemma wd_VS (ht : t < ns) (hp : p < np) : Wd (VS (t * np + p)) (Vs t p) 1100 := by
  have h := H.stages
  --> h : V1ok + V2ok + V3ok + VSok = 0
  simp only [Nat.add_eq_zero_iff, V1ok_def, V2ok_def, V3ok_def, VSok_def, V1bad_def, V2bad_def, V3bad_def, VSbad_def, all_ok,
    zero_add, rV1_def, rV2_def, rV3_def] at h
  --> h : (((∀ l < m3 * (np * (DD * m1) * DD), Ok (V1 l)) ∧ ∀ l < Q * (m3 * (np * (DD * m1))), Ok (V2 l)) ∧ ∀ l < m1 * (Q * m3 * np * DD), Ok (V3 l)) ∧ ∀ l < ns * np, Ok (VS l)
  have k := h.2 _ (dm_lt ht hp)
  --> k : Ok (VS (t * np + p))
  rw [VS_def, dm_div hp, dm_mod hp] at k ⊢
  --> k : Ok (V4 (rep t * np + p))  ⊢ Wd (V4 (rep t * np + p)) (Vs t p) 1100
  simpa only [← dA_def, if_true, ← kron_eq, Vs, uu, V] using fourV.wd (v := fun o => wval (V0 o)) (by simp [nin_def, nout_def, nq, nd]) h.1 (fun o ho => by
    --> o : ℕ;  ho : o < np * (DD * m1 * (DD * m3))  ⊢ Wd (V0 o) (wval (V0 o)) (if 0 = 0 then 0 else 22)
    rw [← dA_def, mul_comm] at ho
    --> ho : o < dA * np
    simpa [V, Nat.div_add_mod'] using wd_V (Nat.div_lt_of_lt_mul ho) (o.mod_lt (Nat.pos_of_lt_mul_right ho))) (dS_def ▸ H.rep t ht) hp k

lemma zp_eq (hr : r < X + n0) (hl : l < ln r) : zp (st r + l) = pos (r % X) l := by rw [zp_def, (H.zw r hr l hl).2.1, Nat.add_sub_cancel_left]
lemma wd_row {x a} (ht : t < ns) (hr : r < X + n0) (hl : l < ln r) (c : Co x a) :
    Wd (mul1 x (VS (t * np + zp (st r + l)))) (a * Vs t (pos (r % X) l)) 1199 ∧ |a * Vs t (pos (r % X) l)| ≤ 1.052 := by
  have hp := pos_lt (mod_X r) (hl.trans_le (ln_le r))
  --> hp : pos (r % X) l < np
  have b := (abs_Vs ht _).trans (vn_le hp)
  --> b : |Vs t (pos (r % X) l)| ≤ 1.05
  rw [zp_eq hr hl]
  --> ⊢ Wd (mul1 x (VS (t * np + pos (r % X) l))) (a * Vs t (pos (r % X) l)) 1199 ∧ |a * Vs t (pos (r % X) l)| ≤ 1.052
  exact ⟨((wd_VS ht hp).mul c (by linarith) (by norm_num)).mono (by linarith [c.1]), (abs_mul_le c.1 b).trans (by norm_num)⟩

def EF (t z : ℕ) : ℕ := mul1 (zy z) (VS (t * np + zp z))
def AF (t z : ℕ) : ℕ := mul1 (zc z) (AU (t * nv + zu z))
lemma wd_E (ht : t < ns) (hr : r < X + n0) (hl : l < ln r) : Wd (EF t (st r + l)) (py r l * Vs t (pos (r % X) l)) 1199 :=
  (wd_row ht hr hl (H.zw r hr l hl).2.2.1).1
lemma wd_X (ht : t < ns) (hr : r < nr) (hl : l < ln r) :
    |px r l * Vs t (pos (r % X) l)| ≤ 1.052 ∧ |sval (XS (t * nx + st r + l)) - px r l * Vs t (pos (r % X) l)| ≤ (1199 + 1) * ulp := by
  have h : r < X + n0 := by rw [nr_def] at hr; /-> hr : r < X + min n0 n1 -/ omega
  obtain ⟨z, -, -, c⟩ := H.zw r h l hl
  --> z : nr ≤ r ∨ st r + l < nx;  c : |px r l| ≤ 1.001 ∧ |sval (zx (st r + l)) - px r l| ≤ 6 * ulp
  have z := z.resolve_left hr.not_ge
  --> z : st r + l < nx
  simp only [XS_def, add_assoc, dm_div z, dm_mod z]
  --> ⊢ … ∧ |sval (pack (mul1 (zx (st r + l)) (VS (t * np + zp (st r + l))))) - px r l * Vs t (pos (r % X) l)| ≤ (1199 + 1) * ulp
  exact (wd_row ht h hl c).symm.imp_right Wd.pack

def sg (g : ℕ) (F : ℕ → ℕ → ℕ) (o : ℕ) : ℕ := let s := ys (o / 64 * 2 + g); let d := o - ya s * 64
  F (s / 128) (st (min (yr (s % 128) + d / yn s) (ye (s % 128))) + d % yn s)
lemma AS_eq : AS = sg (1 % 2) AF := funext fun o => by simp only [AS_def, sg, AF]
lemma sg_eq {g} (ht : t < ns) (hI : I < nb) (hi : i < sz I) (hg : g < 3) (hl : l < yn (t * 128 + (I * 4 + g))) (F) :
    sg (g % 2) F (ya (t * 128 + (I * 4 + g)) * 64 + i * yn (t * 128 + (I * 4 + g)) + l) = F t (st (g / 2 * X + (bd I + i)) + l) := by
  have n := H.dims.2.2.2
  --> n : nb < 32
  have k := H.ys t ht (I * 4 + g) (by omega)
  --> k : stored (t * 128 + (I * 4 + g)) (sz ((I * 4 + g) / 4)) = 1
  generalize e : t * 128 + (I * 4 + g) = s at *
  --> s : ℕ;  e : t * 128 + (I * 4 + g) = s;  hl : l < yn s;  k : stored s (sz ((I * 4 + g) / 4)) = 1
  --> ⊢ sg (g % 2) F (ya s * 64 + i * yn s + l) = F t (st (g / 2 * X + (bd I + i)) + l)
  replace e : s / 128 = t ∧ s % 128 = I * 4 + g ∧ g % 2 = s % 2 ∧ (I * 4 + g) / 4 = I ∧ (I * 4 + g) % 4 = g := by omega
  simp only [stored_def, ite_eq_left_iff, zero_ne_one, imp_false, not_not, e] at k
  --> k : sz I * yn s ≤ yc s * 64 ∧ ∀ c < yc s, ys ((ya s + c) * 2 + s % 2) = s
  have d := (dm_lt hi hl).trans_le k.1
  --> d : i * yn s + l < yc s * 64
  simp only [sg, add_assoc, show ∀ d, (ya s * 64 + d) / 64 = ya s + d / 64 by omega, k.2 _ (Nat.div_lt_of_lt_mul (mul_comm 64 _ ▸ d)), e,
    Nat.add_sub_cancel_left, dm_div hl, dm_mod hl, ye_def, yr_def]
  --> ⊢ F t (st (min (g / 2 * X + (bd I + i)) (g / 2 * X + (bd I + sz I) - 1)) + l) = …
  rw [min_eq_left (by clear * - hi; /-> ⊢ g / 2 * X + (bd I + i) ≤ g / 2 * X + (bd I + sz I) - 1 -/ omega)]

lemma sum_row (ht : t < ns) (f : ℕ → ℝ) (g : ℕ → ℕ) {n m} (h : n ≤ m) :
    ∑ l ∈ range n, |f l * Vs t (g l)| ≤ ∑ l ∈ range m, |f l| * √(vv (g l)) :=
  (sum_le_sum fun _ _ => abs_mul_le le_rfl (abs_Vs ht _)).trans (by gcongr)

def prodW (t r K : ℕ) : (ℕ → ℕ) → ℕ := dotW (bd K) fun l => XS (t * nx + st r + l)

lemma prodW_eq {q} {y z : ℕ → ℕ} (hr : r < nr) (hK : K ≤ lk (bl (r % X))) (h : bd K % 4 = 0) (e : ∀ l < bd K, y (q + l) = z l) :
    (if K = 0 then 9223372036854775808 else
    4 * (kern XS y (t * nx + st r) q (bd K / 4) + (2305843009213693952 + bd K) - XC ((t * 32 + K) * nr + r))) = prodW t r K z := by
  split_ifs with k; /-> k : K = 0  ⊢ 9223372036854775808 = prodW t r K z -/ simp [k, prodW, dotW, bd_zero]
  --> k : ¬K = 0  ⊢ … = prodW t r K z
  have n1 : bd K ≤ ln r := ln_def r ▸ bd_mono hK
  have n2 : bd K / 4 ≤ 1200 := by have := (ln_le r).trans H.dims.1; /-> this : ln r ≤ 1200 -/ omega
  have n3 := hK.trans (lk_le (bl_spec (mod_X r)).1)
  --> n3 : K ≤ nb
  have n4 := n3.trans_lt H.dims.2.2.2
  --> n4 : K < 32
  have n5 : 4 * (bd K / 4) = bd K := by omega
  rw [kern_eq n2, n5, prodW, dotW]
  --> ⊢ 4 * (∑ l ∈ range (bd K), term (XS (t * nx + st r + l)) (y (q + l)) + (2305843009213693952 + bd K) - XC ((t * 32 + K) * nr + r)) = 4 * (∑ l ∈ range (bd K), term (XS (t * nx + st r + l)) (z l) + (2305843009213693952 + bd K) - ∑ l ∈ range (bd K), XS (t * nx + st r + l) / 2)
  refine congr_arg₂ (fun a b => 4 * (a + _ - b)) (sum_lt_congr fun l h => by rw [e l h]) (Nat.cast_injective (R := ℝ) ?_)
  --> ⊢ ↑(XC ((t * 32 + K) * nr + r)) = ↑(∑ l ∈ range (bd K), XS (t * nx + st r + l) / 2)
  simp only [XC_def, dm_div n4, dm_mod n4, dm_div hr, dm_mod hr, min_eq_left n3, n1.not_gt, n3.not_gt, or_self, if_false, half__def, Nat.cast_sum]
  conv_rhs => rw [← n5, sum_four]
  exact sum_lt_congr fun l h => by simp +decide only [down (h.trans_le n2), Nat.cast_add]
lemma prodA_eq {g} (ht : t < ns) (hi : i < X) (hg : g < 3 ∧ g % 2 = 0) (hr : r < nr) (hK : K ≤ lk (bl (r % X))) (h : bd K % 4 = 0)
    (n : bd K ≤ yn (t * 128 + (bl i * 4 + g))) : prodA t (bl i * 4 + g) (i - bd (bl i)) r K = prodW t r K fun l => EF t (st (g / 2 * X + i) + l) := by
  obtain ⟨I, hI, a, ha, rfl⟩ := bl_cases hi
  --> I : ℕ;  hI : I < nb;  a : ℕ;  ha : a < sz I;  hi : bd I + a < X
  --> n : bd K ≤ yn (t * 128 + (bl (bd I + a) * 4 + g))
  --> ⊢ prodA t (bl (bd I + a) * 4 + g) (bd I + a - bd (bl (bd I + a))) r K = prodW t r K fun l => EF t (st (g / 2 * X + (bd I + a)) + l)
  rw [H.bl I hI a ha] at n ⊢
  --> n : bd K ≤ yn (t * 128 + (I * 4 + g))
  --> ⊢ prodA t (I * 4 + g) (bd I + a - bd I) r K = prodW t r K fun l => EF t (st (g / 2 * X + (bd I + a)) + l)
  rw [← prodW_eq hr hK h fun l h => sg_eq ht hI ha hg.1 (h.trans_le n) EF, hg.2, Nat.add_sub_cancel_left,
    show sg 0 EF = ED from funext fun o => by simp only [ED_def, sg, EF]]
  --> ⊢ prodA t (I * 4 + g) a r K = if K = 0 then 9223372036854775808 else 4 * (kern XS ED (t * nx + st r) (ya (t * 128 + (I * 4 + g)) * 64 + a * yn (t * 128 + (I * 4 + g))) (bd K / 4) + (2305843009213693952 + bd K) - XC ((t * 32 + K) * nr + r))
  simp only [prodA_def, dotA_def, dotA__def, kern, chunk]
lemma lt_nr (h : j < X) : j < nr := by rw [nr_def]; /-> ⊢ j < X + min n0 n1 -/ omega

lemma wd_prod {y : ℕ → ℕ} {b : ℕ → ℝ} {B v : ℝ} (ht : t < ns) (hr : r < nr) (hK : K ≤ lk (bl (r % X)))
    (hy : ∀ l < bd K, Wd (y l) (b l) 1199) (hB : ∑ l ∈ range (bd K), |b l| ≤ B) (ok : Ok (prodW t r K y) ∨ B = 1.8 ∧ lx r ≤ 8)
    (hv : ∑ l ∈ range (bd K), px r l * Vs t (pos (r % X) l) * b l = v) :
    Wd (prodW t r K y) v (1200 * (lx r + B) + 9800) ∧ |v| ≤ 1.052 * B := by
  have n1 : bd K ≤ ln r := ln_def r ▸ bd_mono hK
  have n2 : (bd K : ℝ) ≤ 1200 := by exact_mod_cast n1.trans ((ln_le r).trans H.dims.1)
  have k (l) (h : l < bd K) := wd_X ht hr (h.trans_le n1)
  --> k : ∀ l < bd K, |px r l * Vs t (pos (r % X) l)| ≤ 1.052 ∧ |sval (XS (t * nx + st r + l)) - px r l * Vs t (pos (r % X) l)| ≤ (1199 + 1) * ulp
  have v1 : |v| ≤ 1.052 * B := by
    grw [← hB, ← hv, mul_sum]; /-> ⊢ |∑ l ∈ range (bd K), px r l * Vs t (pos (r % X) l) * b l| ≤ ∑ i ∈ range (bd K), 1.052 * |b i| -/ exact abs_sum_le fun l h => abs_mul_le (k l (mem_range.1 h)).1 le_rfl
  subst hv; rw [prodW] at ok ⊢
  --> ok : Ok (dotW (bd K) (fun l => XS (t * nx + st r + l)) y) ∨ B = 1.8 ∧ lx r ≤ 8
  --> v1 : |∑ l ∈ range (bd K), px r l * Vs t (pos (r % X) l) * b l| ≤ 1.052 * B
  --> ⊢ Wd (dotW (bd K) (fun l => XS (t * nx + st r + l)) y) (∑ l ∈ range (bd K), px r l * Vs t (pos (r % X) l) * b l) (1200 * (lx r + B) + 9800) ∧ |∑ l ∈ range (bd K), px r l * Vs t (pos (r % X) l) * b l| ≤ 1.052 * B
  refine ⟨.dot (fun l h => ⟨by linarith [(k l h).1, ulp_eq], (k l h).2⟩) hy ?_ (ok.imp_right fun h => by rw [ulp]; linarith [h.1, h.2]), v1⟩
  --> ⊢ ∑ l ∈ range (bd K), (|px r l * Vs t (pos (r % X) l)| * 1199 + |wval (y l)| * (1199 + 1) + 8) ≤ 1200 * (lx r + B) + 9800
  refine (sum_lt_le fun l h => show _ ≤ |px r l * Vs t (pos (r % X) l)| * 1200 + |b l| * 1200 + 8.1 by
    linarith [(hy l h).le, ulp_eq, abs_nonneg (px r l * Vs t (pos (r % X) l))]).trans ?_
  --> ⊢ ∑ i ∈ range (bd K), (|px r i * Vs t (pos (r % X) i)| * 1200 + |b i| * 1200 + 8.1) ≤ 1200 * (lx r + B) + 9800
  simp only [sum_add_distrib, ← sum_mul]; grw [sum_row ht _ _ n1, ← lx_def, sum_const, card_range, nsmul_eq_mul]; /-> ⊢ lx r * 1200 + (∑ i ∈ range (bd K), |b i|) * 1200 + ↑(bd K) * 8.1 ≤ 1200 * (lx r + B) + 9800 -/ linarith

lemma wd_main {y : ℕ → ℕ} {b : ℕ → ℝ} (ht : t < ns) (hj : j < X) (hK : K ≤ lk (bl j)) (hy : ∀ l < bd K, Wd (y l) (b l) 1199)
    (hB : ∑ l ∈ range (bd K), |b l| ≤ 1.8) : ∃ v, Wd (prodW t j K y) v 22000 ∧ |v| ≤ 1.895 ∧ cc j * v = ∑ l ∈ range (bd K), b l * Ys t j l := by
  have := (H.lx j hj).2
  --> this : lx j ≤ 8
  obtain ⟨h1, h2⟩ := wd_prod ht (lt_nr hj) (by rwa [Nat.mod_eq_of_lt hj]) hy hB (.inr ⟨rfl, this⟩) rfl
  --> h1 : Wd (prodW t j K y) (∑ l ∈ range (bd K), px j l * Vs t (pos (j % X) l) * b l) (1200 * (lx j + 1.8) + 9800)
  --> h2 : |∑ l ∈ range (bd K), px j l * Vs t (pos (j % X) l) * b l| ≤ 1.052 * 1.8
  refine ⟨_, h1.mono (by linarith), by linarith, ?_⟩
  --> ⊢ cc j * ∑ l ∈ range (bd K), px j l * Vs t (pos (j % X) l) * b l = ∑ l ∈ range (bd K), b l * Ys t j l
  simp only [mul_sum, ← mul_assoc, px_eq hj, Nat.mod_eq_of_lt hj, Ys, Es]; /-> ⊢ ∑ x ∈ range (bd K), cc x * th j x * Vs t (pos j x) * b x = ∑ x ∈ range (bd K), b x * cc x * th j x * Vs t (pos j x) -/ exact sum_congr rfl fun _ _ => by ring

def dl (g i j : ℕ) : ℝ := (cc (max i j) * 22000 + (22 * g : ℕ)) * ulp
lemma dl_nonneg (g i j) : 0 ≤ dl g i j := by rw [dl, ulp, cc_def]; /-> ⊢ 0 ≤ (↑(cn (max i j)) / 140737488355328 * 22000 + ↑(22 * g)) * (1 / 4611686018427387904) -/ positivity
def Au (t i j : ℕ) : ℝ := if j < ln i then cc (max i j) * wval (AU (t * nv + zu (st i + j))) else 0
def Ah (t i j : ℕ) : ℝ := if j < ln i then wval (AF t (st i + j)) else 0
def Ak (t i j : ℕ) : ℝ := ∑ l ∈ range (bd (ka t (bl i) (bl j))), Es t i l * Ys t j l

lemma wd_AU (ht : t < ns) (hi : i < X) (h : j < ln i) : ∃ v, Wd (AU (t * nv + zu (st i + j))) v 22000 ∧ |v| ≤ 1.895 ∧ cc (max i j) * v = Ak t i j := by
  have L {i j} (hi : i < X) (hj : j < X) := H.ka t ht _ (bl_spec hi).1 _ (bl_spec hj).1
  --> L : ∀ {i j : ℕ}, i < X → j < X → ka t (bl i) (bl j) = ka t (bl j) (bl i) ∧ ka t (bl i) (bl j) ≤ lk (bl i) ∧ (bl j < lk (bl i) ∨ ka t (bl i) (bl j) = 0) ∧ bd (ka t (bl i) (bl j)) % 4 = 0 ∧ bd (kh t (bl i) (bl j)) % 4 = 0 ∧ kh t (bl i) (bl j) ≤ min (lk (bl i)) (lk (bl j))
  have hj := h.trans_le (ln_le i)
  --> hj : j < X
  obtain ⟨-, z1, z2, z3⟩ := H.zu i hi j h
  --> z1 : zu (st i + j) < nv;  z2 : uj (zu (st i + j)) = max i j
  --> z3 : zu (st i + j) - su (max i j) = min i j
  simp only [dm_div z1, dm_mod z1, AU_def, z2, z3, ← ka_def, Ak]; clear z1 z2 z3 h
  --> ⊢ ∃ v, Wd (if ka t (bl (min i j)) (bl (max i j)) = 0 then 9223372036854775808 else prodA t (bl (min i j) * 4 + 0) (min i j - bd (bl (min i j))) (max i j) (ka t (bl (min i j)) (bl (max i j)))) v 22000 ∧ |v| ≤ 1.895 ∧ cc (max i j) * v = ∑ l ∈ range (bd (ka t (bl i) (bl j))), Es t i l * Ys t j l
  wlog h : i ≤ j generalizing i j
  --> this : ∀ {i j : ℕ}, i < X → j < X → i ≤ j → ∃ v, Wd (if ka t (bl (min i j)) (bl (max i j)) = 0 then 9223372036854775808 else prodA t (bl (min i j) * 4 + 0) (min i j - bd (bl (min i j))) (max i j) (ka t (bl (min i j)) (bl (max i j)))) v 22000 ∧ |v| ≤ 1.895 ∧ cc (max i j) * v = ∑ l ∈ range (bd (ka t (bl i) (bl j))), Es t i l * Ys t j l
  --> h : ¬i ≤ j
  · rw [max_comm, min_comm, (L hi hj).1]; convert this hj hi (by omega) using 6; rw [Ys, Ys]; /-> x✝¹ : ℝ;  a✝ : x✝ ∈ range (bd (ka t (bl j) (bl i)))  ⊢ Es t i x✝ * (cc x✝ * Es t j x✝) = Es t j x✝ * (cc x✝ * Es t i x✝) -/ ring
  --> h : i ≤ j
  have n1 := ln_eq hi ▸ bd_mono (L hi hj).2.1
  --> n1 : bd (ka t (bl i) (bl j)) ≤ ln i
  have n2 := (L hj hi).1 ▸ (L hj hi).2.1
  --> n2 : ka t (bl i) (bl j) ≤ lk (bl j)
  have n3 := (H.yn t ht _ (bl_spec hi).1 _ (bl_spec hj).1).1.resolve_left (by
    --> ⊢ ¬bd (bl j + 1) ≤ bd (bl i)
    have := bl_spec hj; obtain ⟨I, hI, a, ha, rfl⟩ := bl_cases hi; rw [H.bl I hI a ha]; /-> this : bl j < nb ∧ j < bd (bl j + 1);  I : ℕ;  hI : I < nb;  a : ℕ;  ha : a < sz I;  hi : bd I + a < X;  h : bd I + a ≤ j;  n1 : bd (ka t (bl (bd I + a)) (bl j)) ≤ ln (bd I + a);  n2 : ka t (bl (bd I + a)) (bl j) ≤ lk (bl j)  ⊢ ¬bd (bl j + 1) ≤ bd I -/ omega)
  --> n3 : bd (ka t (bl i) (bl j)) ≤ yn (t * 128 + (bl i * 4 + 0)) ∧ bd (kh t (bl i) (bl j)) ≤ yn (t * 128 + (bl i * 4 + 1))
  rw [max_eq_right h, min_eq_left h, ite_eq_right_iff.2 fun h => by simp only [h, prodA_def, if_true],
    prodA_eq ht hi (by decide) (lt_nr hj) (by rwa [Nat.mod_eq_of_lt hj]) (L hi hj).2.2.2.1 n3.1, Nat.zero_div, zero_mul, zero_add]
  --> ⊢ ∃ v, Wd (prodW t j (ka t (bl i) (bl j)) fun l => EF t (st i + l)) v 22000 ∧ |v| ≤ 1.895 ∧ cc j * v = …
  simpa only [py_def, hi, if_true, Nat.mod_eq_of_lt hi, ← Es.eq_1] using wd_main ht hj n2 (fun l h => wd_E ht (by omega) (h.trans_le n1))
    ((sum_row ht _ _ n1).trans (ly_def i ▸ (H.lx i hi).1))

lemma wd_U (ht : t < ns) (hi : i < X) (h : j < ln i) : let y := AU (t * nv + zu (st i + j)); Wd y (wval y) 0 ∧ |wval y| ≤ 1.9 := by
  obtain ⟨v, h1, h2, -⟩ := wd_AU ht hi h
  --> v : ℝ;  h1 : Wd (AU (t * nv + zu (st i + j))) v 22000;  h2 : |v| ≤ 1.895
  exact ⟨.refl h1.1, by linarith [h1.le, ulp_eq]⟩
lemma wd_A (ht : t < ns) (hi : i < X) (hj : j < ln i) : Wd (AF t (st i + j)) (Ak t i j) (cc (max i j) * 22000 + (22 * 1 : ℕ)) := by
  obtain ⟨v, h1, h2, h3⟩ := wd_AU ht hi hj
  --> v : ℝ;  h1 : Wd (AU (t * nv + zu (st i + j))) v 22000;  h2 : |v| ≤ 1.895
  --> h3 : cc (max i j) * v = Ak t i j
  obtain ⟨c0, c1⟩ := H.cc _ (max_lt hi (hj.trans_le (ln_le i)))
  --> c0 : 0 < cc (max i j);  c1 : cc (max i j) ≤ 1
  have c := abs_of_pos c0
  --> c : |cc (max i j)| = cc (max i j)
  rw [AF, zc_def, (H.zu i hi j hj).2.2.1, ← h3]
  --> ⊢ Wd (mul1 (cn (max i j) * 32768) (AU (t * nv + zu (st i + j)))) (cc (max i j) * v) (cc (max i j) * 22000 + ↑(22 * 1))
  exact (h1.mul (a := cc (max i j)) ⟨by linarith, by
    --> ⊢ |sval (cn (max i j) * 32768) - cc (max i j)| ≤ 6 * ulp
    rw [sval, if_pos (by omega), cc_def, ulp]; push_cast; ring_nf; norm_num⟩ (by linarith) (by norm_num)).mono (by push_cast; /-> ⊢ |cc (max i j)| * 22000 + 20 ≤ cc (max i j) * 22000 + 22 -/ linarith)

lemma one_le {n} (h : oneA p n ≤ 2000000000000000) : ∑ l ∈ range n, |wval (AS (p + l))| ≤ 1.8 := by
  simp only [oneA_def] at h
  --> h : ∑ x ∈ range n, (mag (AS (p + x)) / 4096 + 1) ≤ 2000000000000000
  have k (y) : |wval y| ≤ (mag y / 4096 + 1 : ℕ) * 4096 * ulp := (abs_val y).trans (mul_le_mul_of_nonneg_right (by norm_cast; omega) ulp_pos.le)
  refine (sum_le_sum fun _ _ => k _).trans ?_
  --> ⊢ ∑ i ∈ range n, ↑(mag (AS (p + i)) / 4096 + 1) * 4096 * ulp ≤ 1.8
  grw [← sum_mul, ← sum_mul, ← Nat.cast_sum, ulp_eq, h]; /-> ⊢ ↑2000000000000000 * 4096 * (1 / 2 ^ 62) ≤ 1.8 -/ norm_num

lemma wd_H (ht : t < ns) (hI : I < nb) (hJ : J < nb) (hi : i < sz I) (hj : j < sz J) (h : ¬bd J + j < bd I + i) :
    ∃ v, Wd (HS I J (t * (sz I * sz J) + (i * sz J + j))) v 22000 ∧ |v| ≤ 1.895 ∧ cc (bd J + j) * v = ∑ l ∈ range (bd (kh t I J)), Ah t (bd I + i) l * Ys t (bd J + j) l := by
  obtain ⟨n4, L⟩ := (H.ka t ht I hI J hJ).2.2.2.2
  --> n4 : bd (kh t I J) % 4 = 0;  L : kh t I J ≤ min (lk I) (lk J)
  have n1 := ln_blk hI hi ▸ bd_mono (le_min_iff.1 L).1
  --> n1 : bd (kh t I J) ≤ ln (bd I + i)
  have n2 : kh t I J ≤ lk (bl (bd J + j)) := by rw [H.bl J hJ j hj]; /-> ⊢ kh t I J ≤ lk J -/ omega
  have x := in_X hJ hj
  --> x : bd J + j < X
  have n3 := ((H.yn t ht I hI J hJ).1.resolve_left (by rw [bd_succ]; omega)).2
  --> n3 : bd (kh t I J) ≤ yn (t * 128 + (I * 4 + 1))
  have e (l) (h : l < _) := sg_eq ht hI hi (by decide) (h.trans_le n3) AF
  --> e : ∀ l < bd (kh t I J), sg (1 % 2) AF (ya (t * 128 + (I * 4 + 1)) * 64 + i * yn (t * 128 + (I * 4 + 1)) + l) = AF t (st (1 / 2 * X + (bd I + i)) + l)
  simp only [← AS_eq] at e; simp only [Nat.reduceDiv, zero_mul, zero_add] at e
  --> e : ∀ l < bd (kh t I J), AS … = AF t (st (bd I + i) + l)
  have : HS I J (t * (sz I * sz J) + (i * sz J + j)) = prodW t (bd J + j) (kh t I J) fun l => AF t (st (bd I + i) + l) := by
    rw [← prodW_eq (lt_nr x) (by rwa [Nat.mod_eq_of_lt x]) n4 e]
    --> ⊢ … = if kh t I J = 0 then 9223372036854775808 else 4 * (kern XS AS (t * nx + st (bd J + j)) (ya (t * 128 + (I * 4 + 1)) * 64 + i * yn (t * 128 + (I * 4 + 1))) (bd (kh t I J) / 4) + (2305843009213693952 + bd (kh t I J)) - XC ((t * 32 + kh t I J) * nr + (bd J + j)))
    simp only [HS_def, i0_def, j0_def, sb_def, si_def, sj_def, kb_def, dm_div (dm_lt hi hj), dm_mod (dm_lt hi hj), dm_div hj, dm_mod hj,
      kh_def, h, if_false, prodH_def, dotH_def, dotH__def, kern, chunk, seg_def]
  rw [this]
  --> ⊢ ∃ v, Wd (prodW t (bd J + j) (kh t I J) fun l => AF t (st (bd I + i) + l)) v 22000 ∧ …
  have a (l) (h : l < _) : Ah t (bd I + i) l = _ := if_pos (h.trans_le n1)
  --> a : ∀ l < bd (kh t I J), Ah t (bd I + i) l = wval (AF t (st (bd I + i) + l))
  refine wd_main ht x n2 (fun l h => a l h ▸ (Wd.refl (wd_A ht (in_X hI hi) (h.trans_le n1)).1).mono (by norm_num)) ?_
  --> ⊢ ∑ l ∈ range (bd (kh t I J)), |Ah t (bd I + i) l| ≤ 1.8
  grw [← one_le (H.la t ht _ (in_X hI hi)), H.bl I hI i hi, Nat.add_sub_cancel_left,
    ← sum_le_sum_of_subset_of_nonneg (range_mono n3) fun _ _ _ => abs_nonneg _]
  --> ⊢ … ≤ ∑ i_1 ∈ range (bd (kh t I J)), |wval (AS (ya (t * 128 + (I * 4 + 1)) * 64 + i * yn (t * 128 + (I * 4 + 1)) + i_1))|
  exact sum_lt_le fun l h => by rw [a l h, e l h]

def bm (I J : ℕ) (D : ℕ → ℕ → ℝ) : Matrix (Fin (sz I)) (Fin (sz J)) ℝ := .of fun i j => D i j
def blk (I J : ℕ) (M : ℕ → ℕ → ℝ) := bm I J fun i j => M (bd I + i) (bd J + j)
lemma bm_sub (I J D E) : bm I J D - bm I J E = bm I J fun i j => D i j - E i j := rfl
lemma bm_sq (I J D) : ‖bm I J D‖ ^ 2 = ∑ i ∈ range (sz I), ∑ j ∈ range (sz J), D i j ^ 2 := by simp only [fro_sq, sum_range]; /-> ⊢ ∑ i, ∑ j, bm I J D i j ^ 2 = ∑ i, ∑ i_1, D ↑i ↑i_1 ^ 2 -/ rfl
lemma bm_le {D E : ℕ → ℕ → ℝ} (h : ∀ i < sz I, ∀ j < sz J, |D i j| ≤ E i j) :
    ‖bm I J D‖ ≤ √(∑ i ∈ range (sz I), ∑ j ∈ range (sz J), E i j ^ 2) :=
  le_sqrt_of_sq_le (bm_sq I J D ▸ sum_lt_le fun i hi => sum_lt_le fun j hj => by grw [← h i hi j hj, sq_abs])

lemma blk_le {M : ℕ → ℕ → ℝ} (g) (x : ℕ → ℕ) (hg : g < 3) (hI : I < nb) (hK : K < nb) (h0 : ∀ i < X, ∀ l < X, ln i ≤ l → M i l = 0)
    (h1 : ∀ i < X, ∀ l < ln i, ∃ v, Wd (x (p + if g = 2 then zu (st i + l) else pos i l)) v 1100 ∧
      M i l = (if g = 2 then cc (max i l) else if g = 0 then th i l else cc l * th i l) * v) :
    ‖blk I K M‖ ≤ if K < lk I then wb g I K * √(∑ o ∈ range (sz I * sz K),
      sq1 ((mag (x (p + WM (wo g I K + o) / 512)) / 256 + 6) * (WM (wo g I K + o) % 512) / 4294967296) : ℕ) else 0 := by
  have w : 0 ≤ wb g I K := by rw [wb_def, ulp]; /-> ⊢ 0 ≤ ↑(wu g I K) * (1 / 4611686018427387904) / 2097152 -/ positivity
  refine le_of_sq_le_sq ?_ (by positivity)
  --> ⊢ ‖blk I K M‖ ^ 2 ≤ (if K < lk I then … else 0) ^ 2
  rw [blk, bm_sq]; split_ifs with h; swap
  --> h : ¬K < lk I  ⊢ ∑ i ∈ range (sz I), ∑ j ∈ range (sz K), M (bd I + i) (bd K + j) ^ 2 ≤ 0 ^ 2
  · refine (sum_lt_le fun i hi => sum_lt_le (g := 0) fun l hl => ?_).trans (by simp)
    --> i : ℕ;  hi : i < sz I;  l : ℕ;  hl : l < sz K  ⊢ M (bd I + i) (bd K + l) ^ 2 ≤ 0 l
    simp [h0 _ (in_X hI hi) _ (in_X hK hl) (ln_blk hI hi ▸ le_add_right (bd_mono (not_lt.1 h)))]
  --> h : K < lk I
  --> ⊢ ∑ i ∈ range (sz I), ∑ j ∈ range (sz K), M (bd I + i) (bd K + j) ^ 2 ≤ (wb g I K * …) ^ 2
  rw [mul_pow, sq_sqrt (by positivity), ← sum_divmod, Nat.cast_sum, mul_sum]
  --> ⊢ ∑ s ∈ range (sz I * sz K), M (bd I + s / sz K) (bd K + s % sz K) ^ 2 ≤ ∑ i ∈ range (sz I * sz K), wb g I K ^ 2 * ↑(sq1 ((mag (x (p + WM (wo g I K + i) / 512)) / 256 + 6) * (WM (wo g I K + i) % 512) / 4294967296))
  refine sum_lt_le fun o ho => ?_
  --> o : ℕ;  ho : o < sz I * sz K
  --> ⊢ M (bd I + o / sz K) (bd K + o % sz K) ^ 2 ≤ wb g I K ^ 2 * ↑(sq1 ((mag (x (p + WM (wo g I K + o) / 512)) / 256 + 6) * (WM (wo g I K + o) % 512) / 4294967296))
  have hi : o / sz K < sz I := Nat.div_lt_of_lt_mul (by linarith)
  obtain ⟨v, v1, v2⟩ := h1 _ (in_X hI hi) _ (ln_blk hI hi ▸ bd_lt h (o.mod_lt (Nat.pos_of_lt_mul_left ho)))
  --> v : ℝ
  --> v1 : Wd (x (p + if g = 2 then zu (st (bd I + o / sz K) + (bd K + o % sz K)) else pos (bd I + o / sz K) (bd K + o % sz K))) v 1100
  --> v2 : M (bd I + o / sz K) (bd K + o % sz K) = (if g = 2 then cc (max (bd I + o / sz K) (bd K + o % sz K)) else if g = 0 then th (bd I + o / sz K) (bd K + o % sz K) else cc (bd K + o % sz K) * th (bd I + o / sz K) (bd K + o % sz K)) * v
  have k := H.wm I hI K h g hg o ho
  --> k : weighed g (bd I + o / sz K) (bd K + o % sz K) (WM (wo g I K + o)) (wb g I K) = 1
  simp only [weighed_def, ite_eq_left_iff, zero_ne_one, imp_false, not_not] at k
  --> k : (WM (wo g I K + o) / 512 = if g = 2 then zu (st (bd I + o / sz K) + (bd K + o % sz K)) else pos (bd I + o / sz K) (bd K + o % sz K)) ∧ |if g = 2 then cc (max (bd I + o / sz K) (bd K + o % sz K)) else if g = 0 then th (bd I + o / sz K) (bd K + o % sz K) else cc (bd K + o % sz K) * th (bd I + o / sz K) (bd K + o % sz K)| ≤ ↑(WM (wo g I K + o) % 512 * 4194304) * wb g I K
  rw [← k.1] at v1; generalize x _ = y at v1 ⊢
  --> y : ℕ;  v1 : Wd y v 1100
  --> ⊢ … ≤ wb g I K ^ 2 * ↑(sq1 ((mag y / 256 + 6) * (WM (wo g I K + o) % 512) / 4294967296))
  have r (m : ℕ) : (m + 1201 : ℝ) ≤ (m / 256 + 6 : ℕ) * 256 ∧ (m / 4294967296 : ℝ) ≤ (m / 4294967296 + 1 : ℕ) := by
    rw [div_le_iff₀ (by norm_num)]; norm_cast; /-> ⊢ m + 1201 ≤ (m / 256 + 6) * 256 ∧ m ≤ (m / 4294967296 + 1) * 4294967296 -/ omega
  have v3 : |v| ≤ (mag y / 256 + 6 : ℕ) / 2 ^ 54 := by
    have := abs_sub_le v (wval y) 0
    --> this : |v - 0| ≤ |v - wval y| + |wval y - 0|
    grw [sub_zero, sub_zero, abs_sub_comm, v1.2, abs_val, ulp] at this; /-> this : |v| ≤ 1100 * (1 / 4611686018427387904) + (↑(mag y) + 1) * (1 / 4611686018427387904) -/ linarith only [this, (r (mag y)).1]
  grw [← sq_abs, v2, abs_mul_le k.2 v3, sq1, ← sq, Nat.cast_pow, ← (r _).2]; simp only [Nat.cast_mul, Nat.cast_ofNat]; /-> ⊢ (↑(WM (wo g I K + o) % 512) * 4194304 * wb g I K * (↑(mag y / 256 + 6) / 2 ^ 54)) ^ 2 ≤ wb g I K ^ 2 * (↑(mag y / 256 + 6) * ↑(WM (wo g I K + o) % 512) / 4294967296) ^ 2 -/ linarith only

lemma blk_sym {M : ℕ → ℕ → ℝ} (hI : I < nb) (hJ : J < nb) (h : ∀ i < X, ∀ j < X, M i j = M j i) : ‖blk I J M‖ ≤ ‖blk (max I J) (min I J) M‖ := by
  rcases le_total J I with k | k; /-> k : J ≤ I -/ rw [max_eq_left k, min_eq_right k]
  --> k : I ≤ J
  refine le_of_sq_le_sq ?_ (norm_nonneg _)
  --> ⊢ ‖blk I J M‖ ^ 2 ≤ ‖blk (max I J) (min I J) M‖ ^ 2
  rw [max_eq_right k, min_eq_left k, blk, blk, bm_sq, bm_sq, sum_comm]
  --> ⊢ ∑ y ∈ range (sz J), ∑ x ∈ range (sz I), M (bd I + x) (bd J + y) ^ 2 ≤ ∑ i ∈ range (sz J), ∑ j ∈ range (sz I), M (bd J + i) (bd I + j) ^ 2
  exact sum_lt_le fun j hj => sum_lt_le fun i hi => by rw [h _ (in_X hI hi) _ (in_X hJ hj)]
lemma As_comm (t i j) : As t i j = As t j i := sum_congr rfl fun _ _ => by rw [Ys, Ys]; /-> ⊢ Es t i x✝¹ * (cc x✝¹ * Es t j x✝¹) = Es t j x✝¹ * (cc x✝¹ * Es t i x✝¹) -/ ring

section
variable (ht : t < ns) (hI : I < nb) (hJ : J < nb)
include ht hI hJ
lemma Es_le : ‖blk I J (Es t)‖ ≤ if J < lk I then wb 0 I J * √(twoVS (wo 0 I J) (sz I * sz J) (t * np)) else 0 := by
  simp only [twoVS_def]
  --> ⊢ ‖blk I J (Es t)‖ ≤ if J < lk I then wb 0 I J * √↑(∑ x ∈ range (sz I * sz J), sq1 ((mag (VS (t * np + WM (wo 0 I J + x) / 512)) / 256 + 6) * (WM (wo 0 I J + x) % 512) / 4294967296)) else 0
  exact blk_le 0 VS (by decide) hI hJ (by simp +contextual [Es, pos_zero, Vs_zero]) fun i hi l hl => ⟨_, wd_VS ht (pos_lt hi (hl.trans_le (ln_le i))), rfl⟩
lemma NE_le : ‖blk I J (Es t)‖ ≤ NE t (max I J) (min I J) := by
  grw [blk_sym hI hJ fun i hi j hj => by rw [Es, Es, th_comm, pos_comm hi hj], Es_le ht (by omega) (by omega), NE_def, if_neg min_le_max.not_gt]
lemma NY_le : ‖blk I J (Ys t)‖ ≤ NY t I J := by
  simp only [NY_def, twoVS_def]
  --> ⊢ ‖blk I J (Ys t)‖ ≤ if J < lk I then wb 1 I J * √↑(∑ x ∈ range (sz I * sz J), sq1 ((mag (VS (t * np + WM (wo 1 I J + x) / 512)) / 256 + 6) * (WM (wo 1 I J + x) % 512) / 4294967296)) else 0
  exact blk_le 1 VS (by decide) hI hJ (by simp +contextual [Ys, Es, pos_zero, Vs_zero]) fun i hi l hl =>
    ⟨_, wd_VS ht (pos_lt hi (hl.trans_le (ln_le i))), (mul_assoc ..).symm⟩

lemma trunc {P P' D : ℕ → ℕ → ℝ} {p d : ℕ → ℝ} {n m g} (hn : n ≤ m ∧ m ≤ nb) (hp : ∀ K < nb, ‖blk I K P‖ ≤ p K)
    (hd : ∀ K < nb, ‖blk I K P - blk I K P'‖ ≤ d K) (h0 : ∀ K < nb, m ≤ K → ‖blk I K P‖ * NY t J K = 0)
    (hD : ∀ i < sz I, ∀ j < sz J, |D i j - ∑ l ∈ range (bd n), P' (bd I + i) l * Ys t (bd J + j) l| ≤ dl g (bd I + i) (bd J + j)) :
    ‖blk I J (fun i j => ∑ l ∈ range X, P i l * Ys t j l) - bm I J D‖
      ≤ ∑ K ∈ range n, d K * NY t J K + ∑ K ∈ range (m - n), p (n + K) * NY t J (n + K) + rnd g I J := by
  have e (P n) : blk I J (fun i j => ∑ l ∈ range (bd n), P i l * Ys t j l) = ∑ K ∈ range n, blk I K P * (blk J K (Ys t)).transpose := by
    ext i j; /-> i : Fin (sz I);  j : Fin (sz J)  ⊢ blk I J (fun i j => …) i j = (∑ K ∈ range n, …) i j -/ simp only [blk, bm, Matrix.of_apply, sum_bd, Matrix.sum_apply, Matrix.mul_apply, Matrix.transpose_apply, sum_range (n := sz _)]
  have k {K M x} (hK : K < nb) (h : ‖(M : Matrix (Fin (sz I)) (Fin (sz K)) ℝ)‖ ≤ x) : ‖M * (blk J K (Ys t)).transpose‖ ≤ x * NY t J K := by
    have := (norm_nonneg _).trans h
    --> this : 0 ≤ x
    grw [Matrix.frobenius_norm_mul, h, Matrix.frobenius_norm_transpose, NY_le ht hJ hK]
  refine (norm_sub_le_norm_sub_add_norm_sub _ (blk I J fun i j => ∑ l ∈ range (bd n), P' i l * Ys t j l) _).trans
    (add_le_add ?_ (by grw [norm_sub_rev, blk, bm_sub, bm_le hD]; /-> ⊢ √(∑ i ∈ range (sz I), ∑ j ∈ range (sz J), dl g (bd I + i) (bd J + j) ^ 2) ≤ rnd g I J -/ simp only [rnd_def, dl, le_rfl]))
  --> ⊢ ‖… - blk I J fun i j => ∑ l ∈ range (bd n), P' i l * Ys t j l‖ ≤ …
  grw [← sum_lt_le (n := m - n) fun K h => mul_le_mul_of_nonneg_right (hp (n + K) (by omega)) ((norm_nonneg _).trans (NY_le (J := n + K) ht hJ (by omega)))]
  --> ⊢ … ≤ ∑ K ∈ range n, d K * NY t J K + ∑ i ∈ range (m - n), ‖blk I (n + i) P‖ * NY t J (n + i)
  rw [X_def, e, e, sum_cut (n := m - n) (m := nb - n) (by omega) fun K _ h => h0 _ (by omega) (by omega)]
  --> ⊢ ‖∑ K ∈ range nb, blk I K P * (blk J K (Ys t)).transpose - ∑ K ∈ range n, blk I K P' * (blk J K (Ys t)).transpose‖ ≤ ∑ K ∈ range n, d K * NY t J K + ∑ i ∈ range (nb - n), ‖blk I (n + i) P‖ * NY t J (n + i)
  conv_lhs => rw [← Nat.add_sub_of_le (hn.1.trans hn.2), sum_range_add, add_sub_right_comm, ← sum_sub_distrib]
  --> ⊢ ‖∑ x ∈ range n, (blk I x P * (blk J x (Ys t)).transpose - blk I x P' * (blk J x (Ys t)).transpose) + ∑ x ∈ range (nb - n), blk I (n + x) P * (blk J (n + x) (Ys t)).transpose‖ ≤ …
  refine norm_add_le_of_le (norm_sum_le_of_le _ fun K h => ?_) (norm_sum_le_of_le _ fun K h => ?_) <;> rw [mem_range] at h
  --> K : ℕ;  h : K < n
  --> ⊢ ‖blk I K P * (blk J K (Ys t)).transpose - blk I K P' * (blk J K (Ys t)).transpose‖ ≤ d K * NY t J K
  · rw [← Matrix.sub_mul]; /-> ⊢ ‖(blk I K P - blk I K P') * (blk J K (Ys t)).transpose‖ ≤ d K * NY t J K -/ exact k (by omega) (hd K (by omega))
  --> K : ℕ;  h : K < nb - n
  --> ⊢ ‖blk I (n + K) P * (blk J (n + K) (Ys t)).transpose‖ ≤ ‖blk I (n + K) P‖ * NY t J (n + K)
  · exact k (by omega) le_rfl

lemma ND_gen {g} {A : ℕ → ℕ → ℝ} (e : ∀ i < X, ∀ j < ln i, |A i j - Ak t i j| ≤ dl g i j) :
    ‖blk I J (As t) - blk I J fun i j => if j < ln i then A i j else 0‖ ≤ ND g t I J := by
  have L := H.ka t ht I hI J hJ
  --> L : ka t I J = ka t J I ∧ ka t I J ≤ lk I ∧ (J < lk I ∨ ka t I J = 0) ∧ bd (ka t I J) % 4 = 0 ∧ bd (kh t I J) % 4 = 0 ∧ kh t I J ≤ min (lk I) (lk J)
  refine (trunc ht hI hJ (g := g) (P' := Es t) (d := 0) (n := ka t I J) (m := min (lk I) (lk J))
    (by have := H.ka t ht J hJ I hI; have := lk_le hI; omega) (fun _ => NE_le ht hI) (by simp) (fun K hK h => ?_) fun i hi j hj => ?_).trans (by simp [ND_def, NT_def])
  --> K : ℕ;  hK : K < nb;  h : min (lk I) (lk J) ≤ K  ⊢ ‖blk I K (Es t)‖ * NY t J K = 0
  · rcases min_le_iff.1 h with h | h
    --> h : lk I ≤ K
    · exact mul_eq_zero_of_left (((Es_le ht hI hK).trans_eq (if_neg h.not_gt)).antisymm (norm_nonneg _)) _
    --> h : lk J ≤ K
    · rw [NY_def, if_neg h.not_gt, mul_zero]
  --> i : ℕ;  hi : i < sz I;  j : ℕ;  hj : j < sz J
  --> ⊢ |(fun i j => if j < ln i then A i j else 0) (bd I + i) (bd J + j) - ∑ l ∈ range (bd (ka t I J)), Es t (bd I + i) l * Ys t (bd J + j) l| ≤ dl g (bd I + i) (bd J + j)
  dsimp only; split_ifs with h
  --> h : bd J + j < ln (bd I + i)  ⊢ |A (bd I + i) (bd J + j) - …| ≤ dl g (bd I + i) (bd J + j)
  · simpa only [Ak, H.bl I hI i hi, H.bl J hJ j hj] using e _ (in_X hI hi) _ h
  --> h : ¬bd J + j < ln (bd I + i)
  --> ⊢ |0 - ∑ l ∈ range (bd (ka t I J)), Es t (bd I + i) l * Ys t (bd J + j) l| ≤ dl g (bd I + i) (bd J + j)
  · simp [L.2.2.1.resolve_left fun k => h (ln_blk hI hi ▸ bd_lt k hj), bd_zero, dl_nonneg]
lemma Au_le : ‖blk I J (As t) - blk I J (Au t)‖ ≤ ND 0 t I J := ND_gen ht hI hJ fun i hi j hj => by
  --> ⊢ |cc (max i j) * wval (AU (t * nv + zu (st i + j))) - Ak t i j| ≤ dl 0 i j
  obtain ⟨v, h1, -, h2⟩ := wd_AU ht hi hj
  --> v : ℝ;  h1 : Wd (AU (t * nv + zu (st i + j))) v 22000;  h2 : cc (max i j) * v = Ak t i j
  rw [← h2, ← mul_sub]; /-> ⊢ |cc (max i j) * (wval (AU (t * nv + zu (st i + j))) - v)| ≤ dl 0 i j -/ exact (abs_mul_le (abs_of_nonneg (cc_nonneg _)).le h1.2).trans (by simp [dl, mul_assoc])
lemma ND_le : ‖blk I J (As t) - blk I J (Ah t)‖ ≤ ND 1 t I J := ND_gen ht hI hJ fun i hi j hj => (wd_A ht hi hj).2
lemma As_le : ‖blk I J (As t)‖ ≤ NA t (max I J) (min I J) := by
  simp only [NA_def, if_neg min_le_max.not_gt, twoAU_def]
  --> ⊢ ‖blk I J (As t)‖ ≤ (if min I J < lk (max I J) then wb 2 (max I J) (min I J) * √↑(∑ x ∈ range (sz (max I J) * sz (min I J)), sq1 ((mag (AU (t * nv + WM (wo 2 (max I J) (min I J) + x) / 512)) / 256 + 6) * (WM (wo 2 (max I J) (min I J) + x) % 512) / 4294967296)) else 0) + ND 0 t (max I J) (min I J)
  exact (blk_sym hI hJ fun _ _ _ _ => As_comm ..).trans <| (norm_le_insert' _ _).trans <| add_le_add (blk_le 2 AU (by decide) (by omega) (by omega)
    (fun _ _ _ _ h => if_neg h.not_gt) fun i hi l hl => ⟨_, (wd_U ht hi hl).1.mono (by norm_num), if_pos hl⟩ : ‖blk _ _ (Au t)‖ ≤ _) (Au_le ht (by omega) (by omega))

def Hh (I J t i j : ℕ) : ℝ := if bd J + j < bd I + i then ∑ l ∈ range (bd (kh t I J)), Ah t (bd I + i) l * Ys t (bd J + j) l
  else cc (bd J + j) * wval (HS I J (t * (sz I * sz J) + (i * sz J + j)))

lemma NH_le : ‖blk I J (Hs t) - bm I J (Hh I J t)‖ ≤ NH t I J := by
  rw [NH_def]
  --> ⊢ … ≤ have n := kh t I J; ∑ K ∈ range n, ND 1 t I K * NY t J K + ∑ K ∈ range (lk J - n), NA t (max I (n + K)) (min I (n + K)) * NY t J (n + K) + rnd 0 I J
  refine trunc ht hI hJ (by have := H.ka t ht I hI J hJ; have := lk_le hJ; omega) (fun _ => As_le ht hI) (fun _ => ND_le ht hI)
    (fun K _ h => by simp [NY_def, h.not_gt]) fun i hi j hj => ?_
  --> i : ℕ;  hi : i < sz I;  j : ℕ;  hj : j < sz J
  --> ⊢ |Hh I J t i j - ∑ l ∈ range (bd (kh t I J)), Ah t (bd I + i) l * Ys t (bd J + j) l| ≤ dl 0 (bd I + i) (bd J + j)
  rw [Hh]; split_ifs with h; /-> h : bd J + j < bd I + i  ⊢ |… - ∑ l ∈ range (bd (kh t I J)), Ah t (bd I + i) l * Ys t (bd J + j) l| ≤ dl 0 (bd I + i) (bd J + j) -/ simp [dl_nonneg]
  --> h : ¬bd J + j < bd I + i
  --> ⊢ |cc (bd J + j) * wval (HS I J (t * (sz I * sz J) + (i * sz J + j))) - …| ≤ dl 0 (bd I + i) (bd J + j)
  obtain ⟨v, h1, -, h2⟩ := wd_H ht hI hJ hi hj h
  --> v : ℝ;  h1 : Wd (HS I J (t * (sz I * sz J) + (i * sz J + j))) v 22000
  --> h2 : cc (bd J + j) * v = ∑ l ∈ range (bd (kh t I J)), Ah t (bd I + i) l * Ys t (bd J + j) l
  rw [← h2, ← mul_sub, dl, max_eq_right (not_lt.1 h)]
  --> ⊢ |cc (bd J + j) * (… - v)| ≤ (cc (bd J + j) * 22000 + ↑(22 * 0)) * ulp
  exact (abs_mul_le (abs_of_nonneg (cc_nonneg _)).le h1.2).trans (by simp [mul_assoc])
end

end
end BC.Nd

end

section -- BC.Slot

/-! Quadratic forms in the values at the slots. -/
quick
namespace BC.Nd
open Finset Real
open Numerics (ulp wval sval term mul1 mag pack sq1 wneg mult Q DD nq nd)
open scoped Matrix.Norms.Frobenius
noncomputable section

/-- The cone of positive semidefinite 2 × 2 matrices. -/
def Psd (r f g : ℝ) : Prop := 0 ≤ f ∧ 0 ≤ g ∧ r ^ 2 ≤ f * g
lemma Psd.sum {n} {r f g : ℕ → ℝ} (h : ∀ i < n, Psd (r i) (f i) (g i)) :
    Psd (∑ i ∈ range n, r i) (∑ i ∈ range n, f i) (∑ i ∈ range n, g i) := by
  simp only [← mem_range, Psd, forall_and] at h
  --> h : (∀ x ∈ range n, 0 ≤ f x) ∧ (∀ x ∈ range n, 0 ≤ g x) ∧ ∀ x ∈ range n, r x ^ 2 ≤ f x * g x
  exact ⟨sum_nonneg h.1, sum_nonneg h.2.1, sum_sq_le_sum_mul_sum_of_sq_le_mul _ h.1 h.2.1 h.2.2⟩
lemma Psd.mul (x y : ℝ) : Psd (x * y) (x ^ 2) (y ^ 2) := ⟨sq_nonneg _, sq_nonneg _, (mul_pow ..).le⟩
lemma Psd.sqrt {f g} (hf : 0 ≤ f) (hg : 0 ≤ g) : Psd (√f * √g) f g := by simpa only [sq_sqrt, hf, hg] using Psd.mul √f √g
lemma Psd.le {r f g} (h : Psd r f g) : |r| ≤ √f * √g := sqrt_mul h.1 g ▸ abs_le_sqrt h.2.2

lemma norm_words {n u} {f g : ℕ → ℝ} {x : ℕ → ℕ} (h : ∀ l < n, f l ≤ g l ^ 2 ∧ |g l| ≤ x l * ulp) :
    √(∑ l ∈ range n, f l) ≤ (u + 1 : ℕ) * ulp * √(∑ l ∈ range n, sq1 (x l / (u + 1)) : ℕ) := by
  have := ulp_pos
  --> this : 0 < ulp
  refine sqrt_le_iff.2 ⟨by positivity, ?_⟩
  --> ⊢ ∑ l ∈ range n, f l ≤ (↑(u + 1) * ulp * √↑(∑ l ∈ range n, sq1 (x l / (u + 1)))) ^ 2
  rw [mul_pow, sq_sqrt (by positivity), Nat.cast_sum, mul_sum]
  --> ⊢ ∑ l ∈ range n, f l ≤ ∑ i ∈ range n, (↑(u + 1) * ulp) ^ 2 * ↑(sq1 (x i / (u + 1)))
  exact sum_le_sum fun l hl => have h := h l (mem_range.1 hl); h.1.trans (le_sq1 h.2 u)
lemma div_err (m : ℕ) {u : ℕ} (h : 0 < u) : (m / u : ℕ) ≤ (m / u : ℝ) ∧ (m / u : ℝ) ≤ (m / u : ℕ) + 1 :=
  ⟨Nat.cast_div_le, by rw [div_le_iff₀' (by positivity)]; exact_mod_cast (Nat.lt_mul_div_succ m h).le⟩
lemma if_mul (n : ℕ) (x : ℝ) : (if n = 0 then 0 else n * x) = n * x := by simp +contextual

variable [Job] [T : Top] [H : Chk] {s t i j l r p a I J K : ℕ}

def lf (e : ℕ) (x : ℕ → ℝ) (s : ℕ) : ℝ := ww s * ((-1) ^ (fp s * e) * x (sl s))
def qa (x : ℕ → ℝ) : ℝ := ∑ t ∈ range ns, ws t * x t ^ 2
def q2 (x : ℕ → ℝ) : ℝ := ∑ t ∈ range ns, wv t * x t ^ 2
def qk (K : ℕ → ℕ → ℝ) (e : ℕ) (x y : ℕ → ℝ) : ℝ := ∑ s ∈ range dS, lf e x s * ∑ t ∈ range dS, K s t * lf e y t
def q3 (e : ℕ) (x : ℕ → ℝ) : ℝ := qk (kron 2 Q) e x x
def dn (e : ℕ) (x : ℕ → ℝ) (a : ℕ) : ℝ := ∑ s ∈ range dS, uu s a * lf e x s
def nn (x : ℕ → ℝ) : ℝ := √(∑ a ∈ range dA, x a ^ 2)
def gap (x y : ℕ → ℝ) : ℝ := 2 * (√(qa (x - y)) * √(qa x)) + qa (x - y)

lemma nn_eq (x) : nn x = nrm fun a : Fin dA => x a := by rw [nrm_eq, nn, sum_range]
lemma nn_smul (k : ℝ) (x) : nn (k • x) = |k| * nn x := by simp only [nn_eq, ← nrm_smul]; /-> ⊢ (nrm fun a => (k • x) ↑a) = nrm (k • fun a => x ↑a) -/ rfl
lemma nn_sub (x y) : nn (x - y) ≤ nn x + nn y := by simp only [nn_eq]; /-> ⊢ (nrm fun a => (x - y) ↑a) ≤ (nrm fun a => x ↑a) + nrm fun a => y ↑a -/ exact nrm_sub (fun a : Fin dA => x a) _
lemma nn_add (x y) : nn (x + y) ≤ nn x + nn y := by simpa [nn] using nn_sub x (-y)

lemma sum_slot (w f : ℕ → ℝ) : ∑ t ∈ range ns, (∑ s ∈ range dS, if sl s = t then w s else 0) * f t = ∑ s ∈ range dS, w s * f (sl s) := by
  simp only [sum_mul]; rw [sum_comm]; /-> ⊢ ∑ y ∈ range dS, ∑ x ∈ range ns, (if sl y = x then w y else 0) * f x = ∑ s ∈ range dS, w s * f (sl s) -/ exact sum_lt_congr fun s h => by simp [(H.sl s h).1]
lemma ws_nonneg (t) : 0 ≤ ws t := by rw [ws_def]; /-> ⊢ 0 ≤ ∑ s ∈ range dS, if sl s = t then |ww s| else 0 -/ positivity
lemma qa_nonneg (x) : 0 ≤ qa x := by simp only [qa, ws_def]; /-> ⊢ 0 ≤ ∑ x_1 ∈ range ns, (∑ s ∈ range dS, if sl s = x_1 then |ww s| else 0) * x x_1 ^ 2 -/ positivity
lemma lam_nonneg : 0 ≤ lam := lam_def ▸ sqrt_nonneg _
lemma lam_eq : lam = √(∑ s ∈ range dS, |ww s| * ∑ t ∈ range dS, |ww t| * kron 2 Q s t) := by
  rw [lam_def]; congr! 3
  --> x✝ : ℕ;  a✝ : x✝ ∈ range dS
  --> ⊢ ∑ a ∈ range (Q * m1), ff 2 0 (x✝ / (Q * m3) / m1) (a / m1) * ff 2 y1 (x✝ / (Q * m3) % m1) (a % m1) * lam3 a (x✝ % (Q * m3)) = ∑ t ∈ range dS, |ww t| * kron 2 Q x✝ t
  simp only [lam3_def, mul_sum, ← sum_divmod, Nat.div_add_mod', dS_def, kron_def]; congr! 1; /-> a✝¹ : x✝¹ ∈ range dS;  a✝ : x✝ ∈ range (Q * m1 * (Q * m3))  ⊢ (long) -/ ring
lemma sign_sq (n : ℕ) : ((-1 : ℝ) ^ n) ^ 2 = 1 := by rw [pow_right_comm]; /-> ⊢ ((-1) ^ 2) ^ n = 1 -/ simp
lemma lf_sub (e x y s) : lf e (x - y) s = lf e x s - lf e y s := by simp only [lf, Pi.sub_apply, mul_sub]
lemma lf_one (e x) : ∑ s ∈ range dS, |lf e x s| ≤ √WW * √(qa x) := by
  simp only [qa, ws_def, sum_slot, WW_def]
  --> ⊢ ∑ s ∈ range dS, |lf e x s| ≤ √(∑ s ∈ range dS, |ww s|) * √(∑ s ∈ range dS, |ww s| * x (sl s) ^ 2)
  exact (le_abs_self _).trans (Psd.le (.sum fun s _ => ⟨abs_nonneg _, by positivity, by simp only [sq_abs, lf, mul_pow, sign_sq]; rw [← sq_abs]; /-> s : ℕ;  x✝ : s < dS  ⊢ |ww s| ^ 2 * (1 * x (sl s) ^ 2) ≤ |ww s| * (|ww s| * x (sl s) ^ 2) -/ linarith⟩))

lemma qk_le {K : ℕ → ℕ → ℝ} (h : ∀ s < dS, ∀ t < dS, K s t ^ 2 ≤ kron 2 Q s t) (e x y) : |qk K e x y| ≤ lam * (√(qa x) * √(qa y)) := by
  rw [lam_eq, ← sqrt_mul (qa_nonneg x)]; refine Psd.le ?_
  --> ⊢ Psd (qk K e x y) (∑ s ∈ range dS, |ww s| * ∑ t ∈ range dS, |ww t| * kron 2 Q s t) (qa x * qa y)
  simp only [qa, ws_def, sum_slot]; rw [sum_mul_sum]; simp only [qk, mul_sum]
  --> ⊢ Psd (∑ x_1 ∈ range dS, ∑ i ∈ range dS, lf e x x_1 * (K x_1 i * lf e y i)) (∑ x ∈ range dS, ∑ i ∈ range dS, |ww x| * (|ww i| * kron 2 Q x i)) (∑ i ∈ range dS, ∑ j ∈ range dS, |ww i| * x (sl i) ^ 2 * (|ww j| * y (sl j) ^ 2))
  refine .sum fun s hs => .sum fun t ht => ⟨by rw [kron_two]; positivity, by positivity, ?_⟩
  --> s : ℕ;  hs : s < dS;  t : ℕ;  ht : t < dS
  --> ⊢ (lf e x s * (K s t * lf e y t)) ^ 2 ≤ |ww s| * (|ww t| * kron 2 Q s t) * (|ww s| * x (sl s) ^ 2 * (|ww t| * y (sl t) ^ 2))
  grw [← h s hs t ht]; simp only [mul_pow, lf, sign_sq, ← sq_abs (ww _)]; /-> ⊢ |ww s| ^ 2 * (1 * x (sl s) ^ 2) * (K s t ^ 2 * (|ww t| ^ 2 * (1 * y (sl t) ^ 2))) ≤ |ww s| * (|ww t| * K s t ^ 2) * … -/ linarith

lemma dn_le (e x) : nn (dn e x) ≤ √(lam * qa x) := by
  have := (le_abs_self _).trans (qk_le (fun s _ t _ => (kron_two s t).ge) e x x)
  --> this : qk (fun s t => ∑ a ∈ range dA, uu s a * uu t a) e x x ≤ lam * (√(qa x) * √(qa x))
  rw [mul_self_sqrt (qa_nonneg x)] at this
  --> this : qk (fun s t => ∑ a ∈ range dA, uu s a * uu t a) e x x ≤ lam * qa x
  refine sqrt_le_sqrt (le_of_eq_of_le ?_ this)
  --> ⊢ ∑ a ∈ range dA, dn e x a ^ 2 = qk (fun s t => ∑ a ∈ range dA, uu s a * uu t a) e x x
  simp only [dn, sq, sum_mul_sum]; simp only [qk, sum_mul, mul_sum, sum_comm (s := range dA)]
  --> ⊢ ∑ x_1 ∈ range dS, ∑ y ∈ range dS, ∑ x_2 ∈ range dA, uu x_1 x_2 * lf e x x_1 * (uu y x_2 * lf e x y) = ∑ x_1 ∈ range dS, ∑ x_2 ∈ range dS, ∑ i ∈ range dA, lf e x x_1 * (uu x_1 i * uu x_2 i * lf e x x_2)
  congr! 3; /-> a✝² : x✝² ∈ range dS;  a✝¹ : x✝¹ ∈ range dS;  a✝ : x✝ ∈ range dA  ⊢ uu x✝² x✝ * lf e x x✝² * (uu x✝¹ x✝ * lf e x x✝¹) = lf e x x✝² * (uu x✝² x✝ * uu x✝¹ x✝ * lf e x x✝¹) -/ ring

lemma q3_err (e x y) : |q3 e x| ≤ lam * qa x ∧ |q3 e x - q3 e y| ≤ lam * gap x y := by
  have k := qk_le (K := kron 2 Q) (fun s hs t ht => by
    --> s : ℕ;  hs : s < dS;  t : ℕ;  ht : t < dS  ⊢ kron 2 Q s t ^ 2 ≤ kron 2 Q s t
    rw [kron_two]; refine pow_le_of_le_one (sq_nonneg _) ?_ two_ne_zero
    --> ⊢ (∑ a ∈ range dA, uu s a * uu t a) ^ 2 ≤ 1
    grw [sum_mul_sq_le_sq_mul_sq, uu_le hs, uu_le ht, one_mul]) e
  --> k : ∀ (x y : ℕ → ℝ), |qk (kron 2 Q) e x y| ≤ lam * (√(qa x) * √(qa y))
  have k' (x) : |q3 e x| ≤ lam * qa x := mul_self_sqrt (qa_nonneg x) ▸ k x x
  have : q3 e x - q3 e y = qk (kron 2 Q) e (x - y) x + qk (kron 2 Q) e x (x - y) - q3 e (x - y) := by
    simp only [q3, qk, lf_sub, mul_sub, sub_mul, sum_sub_distrib]; ring
  refine ⟨k' x, ?_⟩
  --> ⊢ |q3 e x - q3 e y| ≤ lam * gap x y
  grw [this, abs_sub, abs_add_le, k', k, k, gap]; /-> ⊢ lam * (√(qa (x - y)) * √(qa x)) + lam * (√(qa x) * √(qa (x - y))) + lam * qa (x - y) ≤ lam * (2 * (√(qa (x - y)) * √(qa x)) + qa (x - y)) -/ linarith

lemma q2_err (x y) : |q2 x| ≤ qa x ∧ |q2 x - q2 y| ≤ gap x y := by
  have k (x y : ℕ → ℝ) : |∑ t ∈ range ns, wv t * (x t * y t)| ≤ √(qa x) * √(qa y) := by
    simp only [qa, ws_def, wv_def, sum_slot]
    --> ⊢ |∑ s ∈ range dS, ww s * (x (sl s) * y (sl s))| ≤ √(∑ s ∈ range dS, |ww s| * x (sl s) ^ 2) * √(∑ s ∈ range dS, |ww s| * y (sl s) ^ 2)
    exact Psd.le (.sum fun s _ => ⟨by positivity, by positivity, by rw [mul_pow, ← sq_abs]; /-> s : ℕ;  x✝ : s < dS  ⊢ |ww s| ^ 2 * (x (sl s) * y (sl s)) ^ 2 ≤ |ww s| * x (sl s) ^ 2 * (|ww s| * y (sl s) ^ 2) -/ linarith⟩)
  have k' (x) : |q2 x| ≤ qa x := by simpa only [← sq, sq_sqrt (qa_nonneg x), q2] using k x x
  have : q2 x - q2 y = 2 * ∑ t ∈ range ns, wv t * ((x - y) t * x t) - q2 (x - y) := by
    simp only [q2, mul_sum, ← sum_sub_distrib, Pi.sub_apply]; congr! 1; /-> x✝ : ℕ;  a✝ : x✝ ∈ range ns  ⊢ wv x✝ * x x✝ ^ 2 - wv x✝ * y x✝ ^ 2 = 2 * (wv x✝ * ((x x✝ - y x✝) * x x✝)) - wv x✝ * (x x✝ - y x✝) ^ 2 -/ ring
  refine ⟨k' x, ?_⟩
  --> ⊢ |q2 x - q2 y| ≤ gap x y
  grw [this, abs_sub, abs_mul, k', k, abs_two, gap]

def bs (I J : ℕ) (f : ℕ → ℕ → ℝ) : ℝ := ∑ i ∈ range (sz I), ∑ j ∈ range (sz J), f i j
def xs (f : ℕ → ℕ → ℝ) : ℝ := ∑ i ∈ range X, ∑ j ∈ range X, f i j
variable {f g : ℕ → ℕ → ℝ}
lemma bs_le (h : ∀ i < sz I, ∀ j < sz J, f i j ≤ g i j) : bs I J f ≤ bs I J g := sum_lt_le fun i hi => sum_lt_le (h i hi)
lemma bs_mul (k : ℝ) : bs I J (fun i j => k * f i j) = k * bs I J f := by simp only [bs, mul_sum]
lemma bs_add : bs I J (fun i j => f i j + g i j) = bs I J f + bs I J g := by simp only [bs, sum_add_distrib]
lemma bs_psd (hf : ∀ i j, 0 ≤ f i j) (hg : ∀ i j, 0 ≤ g i j) (I J) : Psd (bs I J fun i j => √(f i j) * √(g i j)) (bs I J f) (bs I J g) :=
  .sum fun i _ => .sum fun j _ => .sqrt (hf i j) (hg i j)
lemma xs_bs (f) : xs f = ∑ I ∈ range nb, ∑ J ∈ range nb, bs I J fun i j => f (bd I + i) (bd J + j) := by
  simp only [xs, X_def, sum_bd, bs]; /-> ⊢ ∑ I ∈ range nb, ∑ i ∈ range (sz I), ∑ I_1 ∈ range nb, ∑ i_1 ∈ range (sz I_1), f (bd I + i) (bd I_1 + i_1) = ∑ x ∈ range nb, ∑ J ∈ range nb, ∑ x_1 ∈ range (sz x), ∑ x_2 ∈ range (sz J), f (bd x + x_1) (bd J + x_2) -/ exact sum_congr rfl fun _ _ => sum_comm
lemma xs_sym (h : ∀ i < X, ∀ j < X, f i j = f j i) : xs f = xs fun i j => mult i j * f i j := by
  have : (xs fun i j => mult i j * f i j) + (xs fun i j => mult j i * f j i) = 2 * xs f := by
    simp only [xs, ← sum_add_distrib, mul_sum]; refine sum_lt_congr fun i hi => sum_lt_congr fun j hj => ?_
    --> i : ℕ;  hi : i < X;  j : ℕ;  hj : j < X  ⊢ ↑(mult i j) * f i j + ↑(mult j i) * f j i = 2 * f i j
    rw [h j hj i hi, ← add_mul, ← Nat.cast_add, show mult i j + mult j i = 2 by simp only [mult]; omega]; /-> ⊢ ↑2 * f i j = 2 * f i j -/ rfl
  linarith [show (xs fun i j => mult i j * f i j) = xs fun i j => mult j i * f j i from sum_comm]
lemma mult_le (hj : j < sz J) : mult (bd I + i) (bd J + j) ≤ mb I J := by simp only [mb_def, mult]; /-> ⊢ min (bd J + j + 1 - (bd I + i)) 2 ≤ min (bd J + sz J - 1 + 1 - bd I) 2 -/ omega
lemma mult_mul {x y : ℝ} (h : i ≤ j → x ≤ y) : mult i j * x ≤ mult i j * y := by
  by_cases e : i ≤ j
  --> e : i ≤ j
  · grw [h e]
  --> e : ¬i ≤ j
  · simp [show mult i j = 0 by simp only [mult]; /-> ⊢ min (j + 1 - i) 2 = 0 -/ omega]

lemma qa_blk {M : ℕ → ℕ → ℕ → ℝ} {N : ℕ → ℝ} (h : ∀ t < ns, ‖bm I J (M · · t)‖ ≤ N t) :
    (bs I J fun i j => qa (M i j)) ≤ ∑ t ∈ range ns, ws t * N t ^ 2 := by
  simp only [bs, qa, sum_comm (t := range ns), ← mul_sum, ← bm_sq]
  --> ⊢ ∑ x ∈ range ns, ws x * ‖bm I J fun i j => M i j x‖ ^ 2 ≤ ∑ t ∈ range ns, ws t * N t ^ 2
  exact sum_lt_le fun t ht => by have := ws_nonneg t; /-> t : ℕ;  ht : t < ns;  this : 0 ≤ ws t  ⊢ ws t * ‖bm I J fun i j => M i j t‖ ^ 2 ≤ ws t * N t ^ 2 -/ grw [h t ht]

lemma wd_mul {x y a b} (h : Wd y b 0 ∧ |b| ≤ 1.9) (c : Co x a) : Wd (mul1 x y) (a * b) 20 := (h.1.mul c h.2 (by norm_num)).mono (by simp)
lemma wd_lf {y : ℕ → ℕ} {x : ℕ → ℝ} (h : ∀ t < ns, Wd (y t) (x t) 0 ∧ |x t| ≤ 1.9) (e) (hs : s < 1 * (Q * m1 * (Q * m3))) :
    Wd (mul1 (wd s) (wneg (fp s * e) (y (sl s)))) (lf e x s) 22 := by
  rw [one_mul, ← dS_def] at hs
  --> hs : s < dS
  have h := h _ (H.sl s hs).1
  --> h : Wd (y (sl s)) (x (sl s)) 0 ∧ |x (sl s)| ≤ 1.9
  exact ((h.1.flip _).mul (H.wd s hs) (by simpa using h.2) (by norm_num)).mono (by linarith [(H.wd s hs).1])

end
end BC.Nd

end

section -- BC.Resid

/-! The residual of Baxter's second equation, entry by entry in one of three precisions. -/
quick
namespace BC.Nd
open Finset Real
open Numerics (ulp wval sval term mul1 mag pack sq1 wneg mult Q DD nq nd)
open scoped Matrix.Norms.Frobenius
noncomputable section

/-- `y` stands for `z` up to `e`, unless the bound `M` on `z` is too large. -/
def Lo (y : ℕ) (z M e : ℝ) : Prop := |z| ≤ M ∧ (M ≤ 1000000000 → |y - 1073741824 - z| ≤ e)
def fld (w l : ℕ) : ℕ := if l % 2 = 0 then w % 4294967296 else w / 4294967296

lemma Lo.le {y z M e} (h : Lo y z M e) (hM : M ≤ 1000000000) (he : e ≤ 1000) : |(y - 1073741824 : ℝ)| ≤ 1073741824 := by
  linarith [h.1, h.2 hM, abs_sub_abs_le_abs_sub (y - 1073741824 : ℝ) z]
lemma Lo.of {y u z} (h : Wd y z 20) (hu : 8 ≤ u ∧ u ≤ 4294967296) :
    Lo ((y - (9223372036854775808 - 1073741824 * u)) / u) (z / (u * ulp)) (|z| / (u * ulp)) 3.5 := by
  have u8 : (8 : ℝ) ≤ u := by exact_mod_cast hu.1
  have u0 : 0 < u * ulp := by rw [ulp]; /-> ⊢ 0 < ↑u * (1 / 4611686018427387904) -/ positivity
  have s : (9223372036854775808 - 1073741824 * u : ℕ) = (9223372036854775808 - 1073741824 * u : ℝ) := by
    rw [Nat.cast_sub (by linarith only [hu.2])]; push_cast; /-> ⊢ 9223372036854775808 - 1073741824 * ↑u = 9223372036854775808 - 1073741824 * ↑u -/ rfl
  generalize 9223372036854775808 - 1073741824 * u = S at *
  --> S : ℕ;  s : ↑S = 9223372036854775808 - 1073741824 * ↑u
  --> ⊢ Lo ((y - S) / u) (z / (↑u * ulp)) (|z| / (↑u * ulp)) 3.5
  refine ⟨by rw [abs_div, abs_of_pos u0], fun k => ?_⟩
  --> k : |z| / (↑u * ulp) ≤ 1000000000  ⊢ |↑((y - S) / u) - 1073741824 - z / (↑u * ulp)| ≤ 3.5
  obtain ⟨d1, d2⟩ := div_err (y - S) (u := u) (by omega)
  --> d1 : ↑((y - S) / u) ≤ ↑(y - S) / ↑u;  d2 : ↑(y - S) / ↑u ≤ ↑((y - S) / u) + 1
  have e := div_mul_cancel₀ z u0.ne'; generalize z / (u * ulp) = w at *
  --> w : ℝ;  e : w * (↑u * ulp) = z  ⊢ |↑((y - S) / u) - 1073741824 - w| ≤ 3.5
  obtain ⟨h1, h2⟩ := abs_le.1 h.2
  --> h1 : -(20 * ulp) ≤ wval y - z;  h2 : wval y - z ≤ 20 * ulp
  rw [div_le_iff₀ u0, abs_le] at k; simp only [wval, ulp] at k h1 h2 e
  --> k : -(1000000000 * (↑u * (1 / 4611686018427387904))) ≤ z ∧ z ≤ 1000000000 * (↑u * (1 / 4611686018427387904))
  --> e : w * (↑u * (1 / 4611686018427387904)) = z
  --> h1 : -(20 * (1 / 4611686018427387904)) ≤ (↑y - 9223372036854775808) * (1 / 4611686018427387904) - z
  --> h2 : (↑y - 9223372036854775808) * (1 / 4611686018427387904) - z ≤ 20 * (1 / 4611686018427387904)
  rw [Nat.cast_sub (by rify; linarith only [k.1, h1, s, u8])] at d1 d2
  --> d1 : ↑((y - S) / u) ≤ (↑y - ↑S) / ↑u;  d2 : (↑y - ↑S) / ↑u ≤ ↑((y - S) / u) + 1
  rw [le_div_iff₀ (by positivity)] at d1; rw [div_le_iff₀ (by positivity)] at d2
  --> d1 : ↑((y - S) / u) * ↑u ≤ ↑y - ↑S;  d2 : ↑y - ↑S ≤ (↑((y - S) / u) + 1) * ↑u
  rw [abs_le]; /-> ⊢ -3.5 ≤ ↑((y - S) / u) - 1073741824 - w ∧ ↑((y - S) / u) - 1073741824 - w ≤ 3.5 -/ constructor <;> refine le_of_mul_le_mul_right (a := (u : ℝ)) ?_ (by positivity) <;> linarith only [d1, d2, h1, h2, e, s, u8]
lemma wval_dist (x y) : |wval x - wval y| = (max x y - min x y : ℕ) * ulp := by
  rw [Nat.cast_sub min_le_max, Nat.cast_max, Nat.cast_min, max_sub_min_eq_abs', wval, wval, ← sub_mul, abs_mul, abs_of_pos ulp_pos, sub_sub_sub_cancel_right]
lemma wval_gap {x y n : ℕ} {a b e} (h : |wval x - a| ≤ e * ulp) (k : Wd y b 20) (hn : e + 20 ≤ n) : |a - b| ≤ (max x y - min x y + n : ℕ) * ulp := by
  refine (dist_triangle4 (α := ℝ) ..).trans ((add_le_add_three ((abs_sub_comm ..).trans_le h) (wval_dist ..).le k.2).trans ?_)
  --> ⊢ e * ulp + ↑(max x y - min x y) * ulp + 20 * ulp ≤ ↑(max x y - min x y + n) * ulp
  rw [Nat.cast_add, ulp]; /-> ⊢ e * (1 / 4611686018427387904) + ↑(max x y - min x y) * (1 / 4611686018427387904) + 20 * (1 / 4611686018427387904) ≤ (↑(max x y - min x y) + ↑n) * (1 / 4611686018427387904) -/ linarith only [hn]

variable [Job] [T : Top] [H : Chk] {s t i j l r p a I J K : ℕ}

def pk (Y : ℕ → ℕ) (p q : ℕ) : ℕ :=
  let f (g : ℕ → ℕ → ℕ) := let f (i : ℕ) := g (LF ((if p < 5 then 5 else p) - i)) (Y ((if q < 5 then 5 else q) - i)); f 0 + f 1 + f 2 + f 3 + f 4 + f 5
  (f fun x y => x % 4294967296 * (y % 4294967296) + x / 4294967296 * (y / 4294967296)) / 536870912 + 13958643712 - f fun _ y => y % 4294967296 + y / 4294967296
def pdot (Y : ℕ → ℕ) (r q : ℕ) : ℕ := pk Y (r * 6 + 5) (q + 5) - LC r
lemma pk_eq (Y r q) : pk Y (r * 6 + 5) (q + 5) =
    (∑ l ∈ range 12, lv r l * fld (Y (q + l / 2)) l) / 536870912 + 13958643712 - ∑ l ∈ range 12, fld (Y (q + l / 2)) l := by
  have k (f : ℕ → ℕ) : ∑ l ∈ range 12, f l = f 10 + f 11 + (f 8 + f 9) + (f 6 + f 7) + (f 4 + f 5) + (f 2 + f 3) + (f 0 + f 1) := by
    simp only [sum_range_succ, sum_range_zero]; /-> ⊢ 0 + f 0 + f 1 + f 2 + f 3 + f 4 + f 5 + f 6 + f 7 + f 8 + f 9 + f 10 + f 11 = … -/ omega
  have d (p i : ℕ) (h : i < 6) : (if p + 5 < 5 then 5 else p + 5) - i = p + (5 - i) := by split_ifs <;> omega
  simp only [pk, k, d, lv_def, fld, Nat.reduceLT, Nat.reduceSub, Nat.reduceDiv, Nat.reduceMod, if_true, one_ne_zero, if_false]

lemma Lo.dot {Y y : ℕ → ℕ} {z M : ℕ → ℝ} {n q e} (hr : r < ms + 8) (hn : n ≤ 12) (he : 0 ≤ e ∧ e ≤ 1000) (h0 : ∀ l < 12, n ≤ l → lc r l = 0)
    (hY : ∀ k < (n + 1) / 2, Y (q + k) = y (k * 2) + y (k * 2 + 1) * 4294967296) (hy : ∀ l < n, Lo (y l) (z l) (M l) e) :
    Lo (pdot Y r q) (∑ l ∈ range n, lc r l * z l) (∑ l ∈ range n, M l) (5.8 * e + 13.1) := by
  obtain ⟨c1, c2⟩ := H.lf r hr
  --> c1 : ∑ l ∈ range 12, |lc r l| ≤ 5.8
  --> c2 : ∀ l < 12, |lc r l| ≤ 1 ∧ |↑(lv r l) - (lc r l + 1) * 536870912| ≤ 0.502
  have b : |∑ l ∈ range n, lc r l * z l| ≤ ∑ l ∈ range n, M l := abs_sum_le fun l h =>
    have h := mem_range.1 h; one_mul (M l) ▸ abs_mul_le (c2 l (by omega)).1 (hy l h).1
  refine ⟨b, fun hM => ?_⟩
  --> hM : ∑ l ∈ range n, M l ≤ 1000000000
  --> ⊢ |↑(pdot Y r q) - 1073741824 - ∑ l ∈ range n, lc r l * z l| ≤ 5.8 * e + 13.1
  have m (l) (h : l < n) := (single_le_sum (fun l h => (abs_nonneg _).trans (hy l (mem_range.1 h)).1) (mem_range.2 h)).trans hM
  --> m : ∀ l < n, M l ≤ 1000000000
  have f (l) (h : l < n) : fld (Y (q + l / 2)) l = y l := by
    have h' : l / 2 * 2 < n := by omega
    have : y (l / 2 * 2) < 4294967296 := by rify; /-> ⊢ ↑(y (l / 2 * 2)) < 4294967296 -/ linarith only [(abs_le.1 ((hy _ h').le (m _ h') he.2)).2]
    rw [hY _ (by omega), add_comm, fld, dm_div this, dm_mod this]; clear * -; /-> ⊢ (if l % 2 = 0 then y (l / 2 * 2) else y (l / 2 * 2 + 1)) = y l -/ split_ifs <;> congr 1 <;> omega
  rw [pdot, pk_eq, LC_def, Nat.sub_sub]
  --> ⊢ |↑((∑ l ∈ range 12, lv r l * fld (Y (q + l / 2)) l) / 536870912 + 13958643712 - (∑ l ∈ range 12, fld (Y (q + l / 2)) l + 2 * ∑ l ∈ range 12, lv r l)) - 1073741824 - ∑ l ∈ range n, lc r l * z l| ≤ 5.8 * e + 13.1
  have k : |∑ l ∈ range 12, (lv r l / 536870912 - 1 : ℝ) * (fld (Y (q + l / 2)) l - 1073741824) - ∑ l ∈ range n, lc r l * z l| ≤ 5.8 * e + 12.1 := by
    rw [← sum_cut hn fun l h k => mul_eq_zero_of_left ?_ _, ← sum_sub_distrib]
    --> ⊢ |∑ x ∈ range n, ((↑(lv r x) / 536870912 - 1) * (↑(fld (Y (q + x / 2)) x) - 1073741824) - lc r x * z x)| ≤ 5.8 * e + 12.1
    · refine (abs_sum_le (g := fun l => |lc r l| * e + 1.004) fun l h => ?_).trans ?_
      --> l : ℕ;  h : l ∈ range n
      --> ⊢ |(↑(lv r l) / 536870912 - 1) * (↑(fld (Y (q + l / 2)) l) - 1073741824) - lc r l * z l| ≤ |lc r l| * e + 1.004
      · rw [mem_range] at h
        --> h : l < n
        have h1 := abs_le.1 (abs_mul_le (c2 l (by omega)).2 ((hy l h).le (m l h) he.2))
        --> h1 : -(0.502 * 1073741824) ≤ (↑(lv r l) - (lc r l + 1) * 536870912) * (↑(y l) - 1073741824) ∧ (↑(lv r l) - (lc r l + 1) * 536870912) * (↑(y l) - 1073741824) ≤ 0.502 * 1073741824
        have h2 := abs_le.1 (abs_mul_le (le_refl |lc r l|) ((hy l h).2 (m l h)))
        --> h2 : -(|lc r l| * e) ≤ lc r l * (↑(y l) - 1073741824 - z l) ∧ lc r l * (↑(y l) - 1073741824 - z l) ≤ |lc r l| * e
        rw [f l h, abs_le]; /-> ⊢ -(|lc r l| * e + 1.004) ≤ (↑(lv r l) / 536870912 - 1) * (↑(y l) - 1073741824) - lc r l * z l ∧ (↑(lv r l) / 536870912 - 1) * (↑(y l) - 1073741824) - lc r l * z l ≤ |lc r l| * e + 1.004 -/ constructor <;> linarith only [h1.1, h1.2, h2.1, h2.2]
      --> ⊢ ∑ i ∈ range n, (|lc r i| * e + 1.004) ≤ 5.8 * e + 12.1
      have := he.1
      --> this : 0 ≤ e
      grw [hn, sum_add_distrib, ← sum_mul, c1]; /-> ⊢ 5.8 * e + ∑ x ∈ range 12, 1.004 ≤ 5.8 * e + 12.1 -/ norm_num
    --> l : ℕ;  h : l < 12;  k : n ≤ l  ⊢ ↑(lv r l) / 536870912 - 1 = 0
    have := abs_le.1 (h0 l h k ▸ (c2 l h).2)
    --> this : -0.502 ≤ ↑(lv r l) - (0 + 1) * 536870912 ∧ ↑(lv r l) - (0 + 1) * 536870912 ≤ 0.502
    rw [show lv r l = 536870912 by refine le_antisymm ?_ ?_ <;> rw [← Nat.lt_add_one_iff] <;> rify <;> linarith only [this.1, this.2]]; /-> ⊢ ↑536870912 / 536870912 - 1 = 0 -/ norm_num
  simp only [show ∀ x y : ℝ, (x / 536870912 - 1) * (y - 1073741824) = x * y / 536870912 + 1073741824 - (y + 2 * x) by intros; ring] at k
  --> k : |∑ x ∈ range 12, (↑(lv r x) * ↑(fld (Y (q + x / 2)) x) / 536870912 + 1073741824 - (↑(fld (Y (q + x / 2)) x) + 2 * ↑(lv r x))) - ∑ l ∈ range n, lc r l * z l| ≤ 5.8 * e + 12.1
  have d := div_err (∑ l ∈ range 12, lv r l * fld (Y (q + l / 2)) l) (u := 536870912) (by decide)
  --> d : ↑((∑ l ∈ range 12, lv r l * fld (Y (q + l / 2)) l) / 536870912) ≤ ↑(∑ l ∈ range 12, lv r l * fld (Y (q + l / 2)) l) / ↑536870912 ∧ ↑(∑ l ∈ range 12, lv r l * fld (Y (q + l / 2)) l) / ↑536870912 ≤ ↑((∑ l ∈ range 12, lv r l * fld (Y (q + l / 2)) l) / 536870912) + 1
  simp only [sum_sub_distrib, sum_add_distrib, ← sum_div, ← mul_sum, sum_const, card_range, nsmul_eq_mul, abs_le] at k
  generalize (_ / 536870912 : ℕ) = S at d ⊢
  --> S : ℕ;  d : ↑S ≤ … ∧ … ≤ ↑S + 1
  --> ⊢ |↑(S + 13958643712 - …) - 1073741824 - ∑ l ∈ range n, lc r l * z l| ≤ 5.8 * e + 13.1
  push_cast at d k
  --> d : ↑S ≤ (∑ x ∈ range 12, ↑(lv r x) * ↑(fld (Y (q + x / 2)) x)) / 536870912 ∧ (∑ x ∈ range 12, ↑(lv r x) * ↑(fld (Y (q + x / 2)) x)) / 536870912 ≤ ↑S + 1
  rw [Nat.cast_sub (by rify; linarith only [d.2, k.1, (abs_le.1 b).1, hM, he.2]), abs_le]; push_cast
  --> ⊢ -(5.8 * e + 13.1) ≤ ↑S + 13958643712 - (∑ x ∈ range 12, ↑(fld (Y (q + x / 2)) x) + 2 * ∑ x ∈ range 12, ↑(lv r x)) - 1073741824 - ∑ l ∈ range n, lc r l * z l ∧ ↑S + 13958643712 - (∑ x ∈ range 12, ↑(fld (Y (q + x / 2)) x) + 2 * ∑ x ∈ range 12, ↑(lv r x)) - 1073741824 - ∑ l ∈ range n, lc r l * z l ≤ 5.8 * e + 13.1
  constructor <;> linarith only [d.1, d.2, k.1, k.2]

lemma sum_state (f : ℕ → ℝ) : ∑ s ∈ range dS, f s = ∑ c ∈ range ms, ∑ s ∈ range 12, ∑ t ∈ range 12, f (state c s t) := by
  simp only [state_def, ms_def]
  --> ⊢ ∑ s ∈ range dS, f s = ∑ x ∈ range (m1 * m3), ∑ x_1 ∈ range 12, ∑ x_2 ∈ range 12, f ((x_1 * m1 + x / m3) * (Q * m3) + (x_2 * m3 + x % m3))
  rw [sum_divmod m1 m3 fun a b => ∑ s ∈ range 12, ∑ t ∈ range 12, f ((s * m1 + a) * (Q * m3) + (t * m3 + b))]
  --> ⊢ ∑ s ∈ range dS, f s = ∑ i ∈ range m1, ∑ j ∈ range m3, ∑ s ∈ range 12, ∑ t ∈ range 12, f ((s * m1 + i) * (Q * m3) + (t * m3 + j))
  simp only [dS_def, sum_grid, Q_eq, sum_comm (s := range 12) (t := range m1), sum_comm (s := range 12) (t := range m3)]
lemma uu_state (ha : a < dA) : ∃ α < 7, ∃ β < 7, LR a < ms + 8 ∧ LA a = (α * DD + β) * mh ∧
    ∀ c < ms, ∀ s, ∀ t < 12, uu (state c s t) a = lc (LR a) c * (lc α s * lc β t) := by
  have p1 := ym1.facts.2.2.2.2; have p3 := ym3.facts.2.2.2.2
  --> p1 : 0 < m1;  p3 : 0 < m3
  have a1 : a / (DD * m3) / m1 < 7 := DD_eq ▸ Nat.div_lt_of_lt_mul (Nat.div_lt_of_lt_mul (by linarith only [dA_def ▸ ha]))
  have a2 : a % (DD * m3) / m3 < 7 := Nat.div_lt_of_lt_mul (by rw [DD_eq, mul_comm]; /-> ⊢ a % (m3 * 7) < m3 * 7 -/ exact a.mod_lt (by omega))
  have a3 := (a % (DD * m3)).mod_lt p3
  --> a3 : a % (DD * m3) % m3 < m3
  refine ⟨_, a1, _, a2, by simpa only [LR_def, ms_def, add_lt_add_iff_right] using dm_lt (Nat.mod_lt _ p1) a3, LA_def a, fun c hc s t ht => ?_⟩
  --> c : ℕ;  hc : c < ms;  s t : ℕ;  ht : t < 12
  --> ⊢ uu (state c s t) a = lc (LR a) c * (lc (a / (DD * m3) / m1) s * lc (a % (DD * m3) / m3) t)
  have c1 : c / m3 < m1 := Nat.div_lt_of_lt_mul (by linarith only [ms_def ▸ hc])
  have c3 := c.mod_lt p3
  --> c3 : c % m3 < m3
  have c2 := dm_lt (Q_eq ▸ ht) c3
  --> c2 : t * m3 + c % m3 < Q * m3
  simp only [uu, kron_def, ff_def, if_true, state_def, dm_div, dm_mod, c1, c2, c3, a3, lc_def, LR_def, hc, a1.trans (c := 8) (by decide), a2.trans (c := 8) (by decide),
    add_lt_iff_neg_right, Nat.not_lt_zero, if_false, Nat.add_sub_cancel]; /-> ⊢ fu 0 s (a / (DD * m3) / m1) * fu y1 (c / m3) (a / (DD * m3) % m1) * (fu 0 t (a % (DD * m3) / m3) * fu y3 (c % m3) (a % (DD * m3) % m3)) = fu y1 (c / m3) (a / (DD * m3) % m1) * fu y3 (c % m3) (a % (DD * m3) % m3) * (fu 0 s (a / (DD * m3) / m1) * fu 0 t (a % (DD * m3) / m3)) -/ ring

lemma Lo.stages {u} {y : ℕ → ℕ} {z M : ℕ → ℝ} (ha : a < dA) (h0 : ∀ o, L0 I J i j u o = y (o * 2) + y (o * 2 + 1) * 4294967296)
    (hy : ∀ o < ms * 144, Lo (y o) (z (state (o / 12 / 12) (o / 12 % 12) (o % 12))) (M (state (o / 12 / 12) (o / 12 % 12) (o % 12))) 3.5) :
    Lo (dotL3 I J i j u (LR a * 6 + 5) (LA a + 5) - LC (LR a)) (∑ s ∈ range dS, uu s a * z s) (∑ s ∈ range dS, M s)
      (5.8 * (5.8 * (5.8 * 3.5 + 13.1) + 13.1) + 13.1) := by
  obtain ⟨α, a1, β, a2, a3, a4, a5⟩ := uu_state ha
  --> α : ℕ;  a1 : α < 7;  β : ℕ;  a2 : β < 7;  a3 : LR a < ms + 8;  a4 : LA a = (α * DD + β) * mh
  --> a5 : ∀ c < ms, ∀ (s t : ℕ), t < 12 → uu (state c s t) a = lc (LR a) c * (lc α s * lc β t)
  have d1 : dotL1 I J i j u = pk (L0 I J i j u) := by ext; /-> ⊢ dotL1 I J i j u x✝¹ x✝ = pk (L0 I J i j u) x✝¹ x✝ -/ simp only [dotL1_def, pk]
  have d2 : dotL2 I J i j u = pk (L1 I J i j u) := by ext; /-> ⊢ dotL2 I J i j u x✝¹ x✝ = pk (L1 I J i j u) x✝¹ x✝ -/ simp only [dotL2_def, pk]
  have d3 : dotL3 I J i j u = pk (L2 I J i j u) := by ext; /-> ⊢ dotL3 I J i j u x✝¹ x✝ = pk (L2 I J i j u) x✝¹ x✝ -/ simp only [dotL3_def, pk]
  have e (x y : ℕ) : (x + y) * 6 + 11 = (x + (y + 1)) * 6 + 5 := by ring
  have : ∑ s ∈ range dS, uu s a * z s = ∑ c ∈ range ms, lc (LR a) c * ∑ s ∈ range 12, lc α s * ∑ t ∈ range 12, lc β t * z (state c s t) := by
    simp only [sum_state, mul_sum]
    --> ⊢ ∑ c ∈ range ms, ∑ s ∈ range 12, ∑ t ∈ range 12, uu (state c s t) a * z (state c s t) = ∑ x ∈ range ms, ∑ x_1 ∈ range 12, ∑ i ∈ range 12, lc (LR a) x * (lc α x_1 * (lc β i * z (state x x_1 i)))
    exact sum_lt_congr fun c hc => sum_lt_congr fun s _ => sum_lt_congr fun t ht => by rw [a5 c hc s t ht]; /-> c : ℕ;  hc : c < ms;  s : ℕ;  x✝ : s < 12;  t : ℕ;  ht : t < 12  ⊢ lc (LR a) c * (lc α s * lc β t) * z (state c s t) = lc (LR a) c * (lc α s * (lc β t * z (state c s t))) -/ ring
  rw [this, sum_state, d3, ← pdot, a4]; clear this a4 a5
  --> ⊢ Lo (pdot (L2 I J i j u) (LR a) ((α * DD + β) * mh)) (∑ c ∈ range ms, lc (LR a) c * ∑ s ∈ range 12, lc α s * ∑ t ∈ range 12, lc β t * z (state c s t)) (∑ c ∈ range ms, ∑ s ∈ range 12, ∑ t ∈ range 12, M (state c s t)) …
  refine .dot (y := fun c => pdot (L1 I J i j u) α ((β * ms + c) * 6)) a3 ?_ (by norm_num) (fun l _ h => by simp [lc_def, LR_def, h.not_gt]) (fun k h => ?_) fun c hc =>
    .dot (y := fun s => pdot (L0 I J i j u) β ((c * 12 + s) * 6)) (by omega) le_rfl (by norm_num) (by omega) (fun k (h : k < 6) => ?_) fun s hs =>
    .dot (y := fun t => y ((c * 12 + s) * 12 + t)) (by omega) le_rfl (by norm_num) (by omega) (fun k _ => by rw [h0]; ring_nf) fun t ht => ?_
  --> ⊢ ms ≤ 12
  · rcases ym1 with h | h <;> rcases ym3 with k | k <;> simp [ms_def, h, k]
  --> k : ℕ;  h : k < (ms + 1) / 2
  --> ⊢ L2 I J i j u ((α * DD + β) * mh + k) = pdot (L1 I J i j u) α ((β * ms + k * 2) * 6) + pdot (L1 I J i j u) α ((β * ms + (k * 2 + 1)) * 6) * 4294967296
  · rw [← mh_def] at h; rw [← DD_eq] at a2; /-> a2 : β < DD;  h : k < mh -/ simp only [L2_def, dm_div, dm_mod, h, a2, d2, pdot, e]
  --> c : ℕ;  hc : c < ms;  k : ℕ;  h : k < 6
  --> ⊢ L1 I J i j u ((β * ms + c) * 6 + k) = pdot (L0 I J i j u) β ((c * 12 + k * 2) * 6) + pdot (L0 I J i j u) β ((c * 12 + (k * 2 + 1)) * 6) * 4294967296
  · simp only [L1_def, dm_div, dm_mod, h, hc, d1, pdot, e]
  --> c : ℕ;  hc : c < ms;  s : ℕ;  hs : s < 12;  t : ℕ;  ht : t < 12
  --> ⊢ Lo (y ((c * 12 + s) * 12 + t)) (z (state c s t)) (M (state c s t)) 3.5
  · simpa only [dm_div, dm_mod, hs, ht] using hy ((c * 12 + s) * 12 + t) (by omega)

section
variable (hI : I < nb) (hJ : J < nb) (hi : i < sz I) (hj : j < sz J) (h : ¬bd J + j < bd I + i)
def hv (I J i j t : ℕ) : ℝ := wval (HS I J (t * (sz I * sz J) + (i * sz J + j)))
def rv (I J i j : ℕ) : ℕ → ℝ :=
  dn (par (bd I + i) + par (bd J + j)) (hv I J i j) - (cc (bd I + i) * th (bd I + i) (bd J + j)) • V (pos (bd I + i) (bd J + j))

include hi hj h
lemma cheap_le : √(qa (hv I J i j)) ≤ if used I J = 0 then 0 else cheap I J i j := by
  split_ifs with k
  --> k : used I J = 0  ⊢ √(qa (hv I J i j)) ≤ 0
  · rw [used_def, sum_eq_zero_iff] at k
    --> k : ∀ i ∈ range ns, kh i I J = 0
    rw [qa, sum_eq_zero fun t ht => ?_, sqrt_zero]
    --> t : ℕ;  ht : t ∈ range ns  ⊢ ws t * hv I J i j t ^ 2 = 0
    simp only [hv, HS_def, i0_def, j0_def, sb_def, si_def, sj_def, kb_def, dm_div (dm_lt hi hj), dm_mod (dm_lt hi hj), dm_div hj, dm_mod hj,
      ← kh_def, h, k t ht, prodH_def, if_true, if_false]; /-> ⊢ ws t * wval 9223372036854775808 ^ 2 = 0 -/ simp [wval]
  --> k : ¬used I J = 0  ⊢ √(qa (hv I J i j)) ≤ cheap I J i j
  simp only [cheap_def, HMtwo_def]
  --> ⊢ √(qa (hv I J i j)) ≤ ↑(HMone I J (i * sj I J + j) ns / 262144 + 1) * ulp * √↑(∑ x ∈ range ns, sq1 ((mag (HS I J (x * sb I J + (i * sj I J + j))) / 32768 + 1) * wr x / (HMone I J (i * sj I J + j) ns / 262144 + 1)))
  refine norm_words (g := fun t => wr t / 32768 * hv I J i j t) fun t ht => ⟨by grw [H.wr t ht, mul_pow], ?_⟩
  --> t : ℕ;  ht : t < ns
  --> ⊢ |↑(wr t) / 32768 * hv I J i j t| ≤ ↑((mag (HS I J (t * sb I J + (i * sj I J + j))) / 32768 + 1) * wr t) * ulp
  have k (m : ℕ) : (m + 1 : ℝ) ≤ (m / 32768 + 1 : ℕ) * 32768 := by norm_cast; /-> ⊢ m + 1 ≤ (m / 32768 + 1) * 32768 -/ omega
  have := ulp_pos
  --> this : 0 < ulp
  grw [abs_mul, abs_of_nonneg (by positivity), hv, abs_val, k]; simp only [sb_def, si_def, sj_def, Nat.cast_mul]; /-> ⊢ ↑(wr t) / 32768 * (↑(mag (HS I J (t * (sz I * sz J) + (i * sz J + j))) / 32768 + 1) * 32768 * ulp) ≤ ↑(mag (HS I J (t * (sz I * sz J) + (i * sz J + j))) / 32768 + 1) * ↑(wr t) * ulp -/ linarith

include hI hJ
lemma wd_hv (ht : t < ns) : Wd (HS I J (t * (sz I * sz J) + (i * sz J + j))) (hv I J i j t) 0 ∧ |hv I J i j t| ≤ 1.9 := by
  obtain ⟨v, h1, h2, -⟩ := wd_H ht hI hJ hi hj h
  --> v : ℝ;  h1 : Wd (HS I J (t * (sz I * sz J) + (i * sz J + j))) v 22000;  h2 : |v| ≤ 1.895
  rw [hv]; /-> ⊢ Wd … (wval (HS I J (t * (sz I * sz J) + (i * sz J + j)))) 0 ∧ |wval (HS I J (t * (sz I * sz J) + (i * sz J + j)))| ≤ 1.9 -/ exact ⟨.refl h1.1, by linarith [h1.le, ulp_eq]⟩

lemma low_le {u : ℕ} (hu : 8 ≤ u ∧ u ≤ 4294967296) (hq : lscale * √(qa (hv I J i j)) ≤ u) (s0 : ¬low I J i j u < 0) : nn (rv I J i j) ≤ low I J i j u := by
  rw [low_def] at s0 ⊢; split_ifs at s0 ⊢ with k; swap; /-> k : ¬(|cc (i0 I J + i) * th (i0 I J + i) (j0 I J + j)| ≤ 1.001 ∧ |sval (ltw I J i j u) - cc (i0 I J + i) * th (i0 I J + i) (j0 I J + j)| ≤ 6 * ulp);  s0 : ¬-1 < 0  ⊢ nn (rv I J i j) ≤ -1 -/ norm_num at s0
  --> k : |cc (i0 I J + i) * th (i0 I J + i) (j0 I J + j)| ≤ 1.001 ∧ |sval (ltw I J i j u) - cc (i0 I J + i) * th (i0 I J + i) (j0 I J + j)| ≤ 6 * ulp
  --> s0 : ¬↑u * ulp * √↑(L3 I J i j u (lbase I J i j u) dA) < 0
  --> ⊢ nn (rv I J i j) ≤ ↑u * ulp * √↑(L3 I J i j u (lbase I J i j u) dA)
  have u8 : (8 : ℝ) ≤ u := by exact_mod_cast hu.1
  have u0 : 0 < u * ulp := by rw [ulp]; positivity
  have n := @norm_words dA (u - 1)
  --> n : ∀ {f g : ℕ → ℝ} {x : ℕ → ℕ}, (∀ l < dA, f l ≤ g l ^ 2 ∧ |g l| ≤ ↑(x l) * ulp) → √(∑ l ∈ range dA, f l) ≤ ↑(u - 1 + 1) * ulp * √↑(∑ l ∈ range dA, sq1 (x l / (u - 1 + 1)))
  rw [Nat.sub_add_cancel (by omega)] at n
  --> n : ∀ {f g : ℕ → ℝ} {x : ℕ → ℕ}, … → √(∑ l ∈ range dA, f l) ≤ ↑u * ulp * √↑(∑ l ∈ range dA, sq1 (x l / u))
  simp only [L3_def, lbase_def, i0_def, j0_def] at k ⊢
  --> k : |cc (bd I + i) * th (bd I + i) (bd J + j)| ≤ 1.001 ∧ |sval (ltw I J i j u) - cc (bd I + i) * th (bd I + i) (bd J + j)| ≤ 6 * ulp
  --> ⊢ nn (rv I J i j) ≤ ↑u * ulp * √↑(∑ x ∈ range dA, sq1 ((max ((dotL3 I J i j u (LR x * 6 + 5) (LA x + 5) - LC (LR x)) * u + shift I J i j u) (mul1 (ltw I J i j u) (V0 (pos (bd I + i) (bd J + j) * dA + x))) - min ((dotL3 I J i j u (LR x * 6 + 5) (LA x + 5) - LC (LR x)) * u + shift I J i j u) (mul1 (ltw I J i j u) (V0 (pos (bd I + i) (bd J + j) * dA + x))) + 1220 * u) / u))
  refine n fun a ha => ⟨le_rfl, ?_⟩
  --> a : ℕ;  ha : a < dA
  --> ⊢ |rv I J i j a| ≤ ↑(max ((dotL3 I J i j u (LR a * 6 + 5) (LA a + 5) - LC (LR a)) * u + shift I J i j u) (mul1 (ltw I J i j u) (V0 (pos (bd I + i) (bd J + j) * dA + a))) - min ((dotL3 I J i j u (LR a * 6 + 5) (LA a + 5) - LC (LR a)) * u + shift I J i j u) (mul1 (ltw I J i j u) (V0 (pos (bd I + i) (bd J + j) * dA + a))) + 1220 * u) * ulp
  have hp := pos_lt (in_X hI hi) (in_X hJ hj)
  --> hp : pos (bd I + i) (bd J + j) < np
  set e := par (bd I + i) + par (bd J + j)
  have L := (Lo.stages (I := I) (J := J) (i := i) (j := j) (u := u) (z := fun s => lf e (hv I J i j) s / (u * ulp)) (M := fun s => |lf e (hv I J i j) s| / (u * ulp))
    (y := fun o => (mul1 (LW (o * 2 + e % 2)) (HS I J (LS o * (sz I * sz J) + (i * sz J + j))) - (9223372036854775808 - 1073741824 * u)) / u) ha
    (fun o => by simp only [L0_def, lodd_def, lcell_def, shift_def, sb_def, si_def, sj_def, i0_def, j0_def, e]) fun o ho => .of (by
      --> o : ℕ;  ho : o < ms * 144
      --> ⊢ Wd (mul1 (LW (o * 2 + e % 2)) (HS I J (LS o * (sz I * sz J) + (i * sz J + j)))) (lf e (hv I J i j) (state (o / 12 / 12) (o / 12 % 12) (o % 12))) 20
      have c := and_assoc.2 (H.lw o ho _ (e.mod_lt two_pos))
      --> c : (|lw o (e % 2)| ≤ 1.001 ∧ |sval (LW (o * 2 + e % 2)) - lw o (e % 2)| ≤ 6 * ulp) ∧ LS o < ns
      simpa only [lw_def, LS_def, lf, pow_mul', ← neg_one_pow_eq_pow_mod_two, mul_assoc (ww _)] using wd_mul (wd_hv hI hJ hi hj h c.2) c.1) hu).2
    (by rw [← sum_div, div_le_iff₀ u0]; grw [lf_one]; rw [lscale_def] at hq; rw [div_mul_eq_mul_div, div_le_iff₀ (by norm_num [ulp])] at hq; /-> hq : √WW * √(qa (hv I J i j)) ≤ ↑u * (1000000000 * ulp)  ⊢ √WW * √(qa (hv I J i j)) ≤ 1000000000 * (↑u * ulp) -/ linarith only [hq])
  --> L : |↑(dotL3 I J i j u (LR a * 6 + 5) (LA a + 5) - LC (LR a)) - 1073741824 - ∑ s ∈ range dS, uu s a * (lf e (hv I J i j) s / (↑u * ulp))| ≤ 5.8 * (5.8 * (5.8 * 3.5 + 13.1) + 13.1) + 13.1
  generalize dotL3 _ _ _ _ _ _ _ - _ = y at L ⊢
  --> y : ℕ;  L : |↑y - 1073741824 - …| ≤ …
  --> ⊢ |rv I J i j a| ≤ ↑(max (y * u + shift I J i j u) … - min (y * u + shift I J i j u) … + 1220 * u) * ulp
  simp only [← mul_div_assoc, ← sum_div] at L
  --> L : |↑y - 1073741824 - (∑ i_1 ∈ range dS, uu i_1 a * lf e (hv I J i j) i_1) / (↑u * ulp)| ≤ …
  rw [sub_div' u0.ne', abs_div, abs_of_pos u0, div_le_iff₀ u0, ← mul_assoc _ _ ulp, ← mul_assoc _ _ ulp] at L
  --> L : |(↑y - 1073741824) * ↑u * ulp - ∑ i_1 ∈ range dS, uu i_1 a * lf e (hv I J i j) i_1| ≤ (… + 13.1) * ↑u * ulp
  refine wval_gap (le_of_eq_of_le ?_ L) (wd_mul ⟨wd_V hp ha, (abs_V hp ha).trans (by norm_num)⟩ k) (by push_cast; /-> ⊢ (5.8 * (5.8 * (5.8 * 3.5 + 13.1) + 13.1) + 13.1) * ↑u + 20 ≤ 1220 * ↑u -/ linarith only [u8])
  --> ⊢ |wval (y * u + shift I J i j u) - dn (par (bd I + i) + par (bd J + j)) (hv I J i j) a| = |(↑y - 1073741824) * ↑u * ulp - ∑ i_1 ∈ range dS, uu i_1 a * lf e (hv I J i j) i_1|
  rw [wval, shift_def, Nat.cast_add, Nat.cast_sub (by linarith only [hu.2]), dn]; congr 3; push_cast; /-> ⊢ ↑y * ↑u + (9223372036854775808 - 1073741824 * ↑u) - 9223372036854775808 = (↑y - 1073741824) * ↑u -/ ring

lemma sharp_le (s0 : ¬sharp I J i j < 0) : nn (rv I J i j) ≤ sharp I J i j := by
  rw [sharp_def] at s0 ⊢; split_ifs at s0 ⊢ with k; swap; /-> k : ¬(H1ok I J i j + H2ok I J i j + H3ok I J i j + H4ok I J i j = 0 ∧ |cc (i0 I J + i) * th (i0 I J + i) (j0 I J + j)| ≤ 1.001 ∧ |sval (tw I J i j) - cc (i0 I J + i) * th (i0 I J + i) (j0 I J + j)| ≤ 6 * ulp);  s0 : ¬-1 < 0  ⊢ nn (rv I J i j) ≤ -1 -/ norm_num at s0
  --> k : H1ok I J i j + H2ok I J i j + H3ok I J i j + H4ok I J i j = 0 ∧ |cc (i0 I J + i) * th (i0 I J + i) (j0 I J + j)| ≤ 1.001 ∧ |sval (tw I J i j) - cc (i0 I J + i) * th (i0 I J + i) (j0 I J + j)| ≤ 6 * ulp
  --> s0 : ¬H5norm I J i j < 0  ⊢ nn (rv I J i j) ≤ H5norm I J i j
  simp only [Nat.add_eq_zero_iff, H1ok_def, H2ok_def, H3ok_def, H4ok_def, H1bad_def, H2bad_def, H3bad_def, H4bad_def, all_ok,
    zero_add, rH1_def, rH2_def, rH3_def, rH4_def, i0_def, j0_def] at k
  --> k : ((((∀ l < m3 * (1 * (Q * m1) * Q), Ok (H1 I J i j l)) ∧ ∀ l < DD * (m3 * (1 * (Q * m1))), Ok (H2 I J i j l)) ∧ ∀ l < m1 * (DD * m3 * 1 * Q), Ok (H3 I J i j l)) ∧ ∀ l < DD * (m1 * (DD * m3 * 1)), Ok (H4 I J i j l)) ∧ |cc (bd I + i) * th (bd I + i) (bd J + j)| ≤ 1.001 ∧ |sval (tw I J i j) - cc (bd I + i) * th (bd I + i) (bd J + j)| ≤ 6 * ulp
  simp only [H5norm_def, H5un_def, H5two_def, zero_add]
  --> ⊢ nn (rv I J i j) ≤ ↑(H5one I J i j 0 dA / 262144 + 1) * ulp * √↑(∑ x ∈ range dA, sq1 (H5 I J i j x / (H5one I J i j 0 dA / 262144 + 1)))
  refine norm_words fun a ha => ⟨le_rfl, ?_⟩
  --> a : ℕ;  ha : a < dA  ⊢ |rv I J i j a| ≤ ↑(H5 I J i j a) * ulp
  have hp := pos_lt (in_X hI hi) (in_X hJ hj)
  --> hp : pos (bd I + i) (bd J + j) < np
  rw [dA_def] at ha
  --> ha : a < DD * m1 * (DD * m3)
  have h2 := (fourH I J i j).wd (v := lf (odd I J i j) (hv I J i j)) (by simp [nin_def, nout_def, nq, nd]) k.1.1 (fun s hs => by
    --> s : ℕ;  hs : s < 1 * (Q * m1 * (Q * m3))
    --> ⊢ Wd (H0 I J i j s) (lf (odd I J i j) (hv I J i j) s) (if 1 = 0 then 0 else 22)
    simp only [H0_def, cell_def, sb_def, si_def, sj_def]; exact wd_lf (y := fun t => HS I J (t * _ + _)) (fun _ => wd_hv hI hJ hi hj h) _ hs) ha one_pos (k.1.2 _ (by linarith only [ha]))
  --> h2 : Wd (H4 I J i j (a * 1 + 0)) (∑ l ∈ range (Q * m1 * (Q * m3)), K4 1 DD Q a l * lf (odd I J i j) (hv I J i j) (0 * (Q * m1 * (Q * m3)) + l)) (if 1 = 0 then 1100 else 7540)
  have e (s) : K4 1 DD Q a s = uu s a := by simp [uu, kron_def, K4, ff_def]
  simp only [e, zero_mul, zero_add, mul_one, add_zero, one_ne_zero, if_false, ← dS_def, ← dn.eq_1, odd_def, i0_def, j0_def] at h2
  --> h2 : Wd (H4 I J i j a) (dn (par (bd I + i) + par (bd J + j)) (hv I J i j) a) 7540
  simp only [H5_def, base_def, i0_def, j0_def]
  --> ⊢ |rv I J i j a| ≤ ↑(max (H4 I J i j a) (mul1 (tw I J i j) (V0 (pos (bd I + i) (bd J + j) * dA + a))) - min (H4 I J i j a) (mul1 (tw I J i j) (V0 (pos (bd I + i) (bd J + j) * dA + a))) + 7600) * ulp
  exact wval_gap h2.2 (wd_mul ⟨wd_V hp (dA_def ▸ ha), (abs_V hp (dA_def ▸ ha)).trans (by norm_num)⟩ k.2) (by norm_num)

lemma entry_le : cc (bd J + j) * nn (rv I J i j) ≤ entry I J i j := by
  rw [entry_def, i0_def, j0_def]; extract_lets e0 e1 e u e2
  --> e0 e1 e : ℝ;  u : ℕ;  e2 : ℝ
  --> ⊢ cc (bd J + j) * nn (rv I J i j) ≤ cc (bd J + j) * if e2 < 0 then e1 else e2
  have c : _ ≤ e0 := cheap_le hi hj h
  --> c : √(qa (hv I J i j)) ≤ e0
  refine mul_le_mul_of_nonneg_left ?_ (cc_nonneg _)
  --> ⊢ nn (rv I J i j) ≤ if e2 < 0 then e1 else e2
  split_ifs with k
  --> k : e2 < 0  ⊢ nn (rv I J i j) ≤ e1
  · grw [rv, nn_sub, dn_le, sqrt_mul lam_nonneg, c, nn_smul, nn, ← vv_eq, ← rlam_def]
    --> ⊢ rlam * e0 + |cc (bd I + i) * th (bd I + i) (bd J + j)| * √(vv (pos (bd I + i) (bd J + j))) ≤ e1
    unfold e1; split_ifs with p; simp [p, vv_zero]; /-> p : ¬pos (bd I + i) (bd J + j) = 0  ⊢ … ≤ rlam * e0 + |cc (bd I + i) * th (bd I + i) (bd J + j)| * √(vv (pos (bd I + i) (bd J + j))) -/ rfl
  --> k : ¬e2 < 0  ⊢ nn (rv I J i j) ≤ e2
  unfold e2 at k ⊢; generalize hw : (if lscale * e0 ≤ u then u else 0) = w at k ⊢
  --> w : ℕ;  hw : (if lscale * e0 ≤ ↑u then u else 0) = w
  --> k : ¬(if e < 1 then -1 else better I J i j w) < 0
  --> ⊢ nn (rv I J i j) ≤ if e < 1 then -1 else better I J i j w
  rw [better_def] at k ⊢; split_ifs at k ⊢ with _ q; /-> _ : e < 1;  k : ¬-1 < 0  ⊢ nn (rv I J i j) ≤ -1 -/ norm_num at k
  --> _ : ¬e < 1;  q : 8 ≤ w ∧ w ≤ 4294967296;  k : ¬low I J i j w < 0  ⊢ nn (rv I J i j) ≤ low I J i j w
  · obtain ⟨p, rfl⟩ : lscale * e0 ≤ u ∧ u = w := (ite_eq_iff.1 hw).resolve_right fun h => by omega
    --> ⊢ nn (rv I J i j) ≤ low I J i j u
    exact low_le hI hJ hi hj h q (le_trans (mul_le_mul_of_nonneg_left c (by rw [lscale_def, ulp]; positivity)) p) k
  --> _ : ¬e < 1;  q : ¬(8 ≤ w ∧ w ≤ 4294967296);  k : ¬sharp I J i j < 0
  --> ⊢ nn (rv I J i j) ≤ sharp I J i j
  · exact sharp_le hI hJ hi hj h k
end

def R1 (i j : ℕ) : ℕ → ℝ := dn (par i + par j) (Hs · i j) - (cc i * cc j * th i j) • V (pos i j)

lemma RB_le (hI : I < nb) (hJ : J < nb) : (bs I J fun i j => mult (bd I + i) (bd J + j) * nn (R1 (bd I + i) (bd J + j)) ^ 2) ≤ RB I J := by
  rw [RB_def]; split_ifs with k
  --> k : mb I J = 0
  --> ⊢ (bs I J fun i j => ↑(mult (bd I + i) (bd J + j)) * nn (R1 (bd I + i) (bd J + j)) ^ 2) ≤ 0
  · exact (bs_le (g := 0) fun i _ j hj => by simp [Nat.le_zero.1 (k ▸ mult_le (i := i) hj)]).trans (by simp [bs])
  --> k : ¬mb I J = 0
  --> ⊢ (bs I J fun i j => ↑(mult (bd I + i) (bd J + j)) * nn (R1 (bd I + i) (bd J + j)) ^ 2) ≤ part I J ^ 2
  let d (i j t) := Hs t (bd I + i) (bd J + j) - Hh I J t i j
  have l0 := lam_nonneg
  --> l0 : 0 ≤ lam
  have d0 (i j) := mul_nonneg l0 (qa_nonneg (d i j))
  --> d0 : ∀ (i j : ℕ), 0 ≤ lam * qa (d i j)
  have P := bs_psd (f := fun i j => mult (bd I + i) (bd J + j) * entry I J i j ^ 2) (fun _ _ => by positivity)
    (fun i j => mul_nonneg (mult (bd I + i) (bd J + j)).cast_nonneg (d0 i j)) I J
  --> P : Psd (bs I J fun i j => √(↑(mult (bd I + i) (bd J + j)) * entry I J i j ^ 2) * √(↑(mult (bd I + i) (bd J + j)) * (lam * qa (d i j)))) (bs I J fun i j => ↑(mult (bd I + i) (bd J + j)) * entry I J i j ^ 2) (bs I J fun i j => ↑(mult (bd I + i) (bd J + j)) * (lam * qa (d i j)))
  have := (bs_le (I := I) fun i _ j hj => mul_le_mul_of_nonneg_right (Nat.cast_le.2 (mult_le (I := I) (J := J) (i := i) hj)) (d0 i j))
  --> this : (bs I J fun i j => ↑(mult (bd I + i) (bd J + j)) * (lam * qa (d i j))) ≤ bs I J fun i j => ↑(mb I J) * (lam * qa (d i j))
  grw [bs_mul (mb I J), bs_mul lam, ← mul_assoc, qa_blk (M := d) (N := (NH · I J)) fun t ht => by simpa only [blk, bm_sub] using NH_le ht hI hJ] at this
  --> this : … ≤ ↑(mb I J) * lam * ∑ t ∈ range ns, ws t * NH t I J ^ 2
  simp only [part_def, if_mul, i0_def, j0_def]
  --> ⊢ … ≤ (√(∑ x ∈ range (sz I), ∑ x_1 ∈ range (sz J), ↑(mult (bd I + x) (bd J + x_1)) * entry I J x x_1 ^ 2) + √(↑(mb I J) * lam * ∑ t ∈ range ns, ws t * NH t I J ^ 2)) ^ 2
  grw [← this, add_sq, ← bs, sq_sqrt P.1, sq_sqrt P.2.1, mul_assoc, ← P.le, ← le_abs_self, ← bs_mul, ← bs_add, ← bs_add]
  --> ⊢ … ≤ bs I J fun i j => ↑(mult (bd I + i) (bd J + j)) * entry I J i j ^ 2 + 2 * (√(↑(mult (bd I + i) (bd J + j)) * entry I J i j ^ 2) * √(↑(mult (bd I + i) (bd J + j)) * (lam * qa (d i j)))) + ↑(mult (bd I + i) (bd J + j)) * (lam * qa (d i j))
  refine bs_le fun i hi j hj => le_trans (mult_mul (y := (|entry I J i j| + √(lam * qa (d i j))) ^ 2) fun h => ?_) ?_
  --> i : ℕ;  hi : i < sz I;  j : ℕ;  hj : j < sz J;  h : bd I + i ≤ bd J + j
  --> ⊢ nn (R1 (bd I + i) (bd J + j)) ^ 2 ≤ (|entry I J i j| + √(lam * qa (d i j))) ^ 2
  · refine pow_le_pow_left₀ (sqrt_nonneg _) ?_ 2
    --> ⊢ √(∑ a ∈ range dA, R1 (bd I + i) (bd J + j) a ^ 2) ≤ |entry I J i j| + √(lam * qa (d i j))
    grw [← le_abs_self, ← entry_le hI hJ hi hj h.not_gt, ← dn_le (par (bd I + i) + par (bd J + j)), ← abs_of_nonneg (cc_nonneg _), ← nn_smul, ← nn_add]
    --> ⊢ … ≤ nn (cc (bd J + j) • rv I J i j + dn (par (bd I + i) + par (bd J + j)) (d i j))
    refine (congr_arg nn (funext fun a => ?_)).le
    --> a : ℕ
    --> ⊢ R1 (bd I + i) (bd J + j) a = (cc (bd J + j) • rv I J i j + dn (par (bd I + i) + par (bd J + j)) (d i j)) a
    simp only [R1, rv, dn, lf, d, Hh, hv, h.not_gt, if_false, Pi.add_apply, Pi.sub_apply, Pi.smul_apply, smul_eq_mul, mul_sub,
      sum_sub_distrib, mul_left_comm ((-1 : ℝ) ^ _) (cc _), mul_left_comm (ww _) (cc _), mul_left_comm (uu ..) (cc _), ← mul_sum]; ring
  --> i : ℕ;  hi : i < sz I;  j : ℕ;  hj : j < sz J
  --> ⊢ ↑(mult (bd I + i) (bd J + j)) * (|entry I J i j| + √(lam * qa (d i j))) ^ 2 ≤ …
  simp only [sqrt_mul (Nat.cast_nonneg _)]
  --> ⊢ … ≤ … + 2 * (√↑(mult (bd I + i) (bd J + j)) * √(entry I J i j ^ 2) * (√↑(mult (bd I + i) (bd J + j)) * √(lam * qa (d i j)))) + …
  rw [mul_mul_mul_comm, mul_self_sqrt (Nat.cast_nonneg _), add_sq, sq_sqrt (d0 i j), sqrt_sq_eq_abs, sq_abs]; /-> ⊢ ↑(mult (bd I + i) (bd J + j)) * (entry I J i j ^ 2 + 2 * |entry I J i j| * √(lam * qa (d i j)) + lam * qa (d i j)) ≤ … + 2 * (↑(mult (bd I + i) (bd J + j)) * (|entry I J i j| * √(lam * qa (d i j)))) + … -/ linarith only

end
end BC.Nd

end

section -- BC.Trace

/-! The reflection, the Gram matrix of the isometry, and the traces. -/
quick
namespace BC.Nd
open Finset Real
open Numerics (ulp wval sval term mul1 mag pack sq1 wneg mult Q DD nq nd)
open scoped Matrix.Norms.Frobenius
noncomputable section

def wino (x y : ℕ → ℕ) : ℕ := (Numerics.mulhi (x 3 + y 2) (x 2 + y 3) + Numerics.mulhi (x 1 + y 0) (x 0 + y 1)) / 32
lemma wino_le (x y) : let v : ℝ := (x 3 + y 2) * (x 2 + y 3) + (x 1 + y 0) * (x 0 + y 1)
    2 ^ 69 * wino x y ≤ v ∧ v ≤ 2 ^ 69 * wino x y + 38 * 2 ^ 64 := by
  obtain ⟨⟨a1, a2⟩, b1, b2⟩ := And.intro (mulhi_le (x 3 + y 2) (x 2 + y 3)) (mulhi_le (x 1 + y 0) (x 0 + y 1))
  --> a1 : 2 ^ 64 * ↑(Numerics.mulhi (x 3 + y 2) (x 2 + y 3)) ≤ ↑(x 3 + y 2) * ↑(x 2 + y 3)
  --> a2 : ↑(x 3 + y 2) * ↑(x 2 + y 3) ≤ 2 ^ 64 * (↑(Numerics.mulhi (x 3 + y 2) (x 2 + y 3)) + 3)
  --> b1 : 2 ^ 64 * ↑(Numerics.mulhi (x 1 + y 0) (x 0 + y 1)) ≤ ↑(x 1 + y 0) * ↑(x 0 + y 1)
  --> b2 : ↑(x 1 + y 0) * ↑(x 0 + y 1) ≤ 2 ^ 64 * (↑(Numerics.mulhi (x 1 + y 0) (x 0 + y 1)) + 3)
  have k {w m : ℕ} (h : w = m / 32) : (32 * w : ℝ) ≤ m ∧ (m : ℝ) ≤ 32 * w + 32 := by norm_cast; /-> ⊢ 32 * w ≤ m ∧ m ≤ 32 * w + 32 -/ omega
  obtain ⟨c1, c2⟩ := k (wino.eq_1 x y)
  --> c1 : 32 * ↑(wino x y) ≤ ↑(Numerics.mulhi (x 3 + y 2) (x 2 + y 3) + Numerics.mulhi (x 1 + y 0) (x 0 + y 1))
  --> c2 : ↑(Numerics.mulhi (x 3 + y 2) (x 2 + y 3) + Numerics.mulhi (x 1 + y 0) (x 0 + y 1)) ≤ 32 * ↑(wino x y) + 32
  simp only [Nat.cast_add] at *; constructor <;> linarith only [a1, a2, b1, b2, c1, c2]
lemma near_mul {x y a b : ℝ} (h : |x - a| ≤ 20 * ulp ∧ |a| ≤ 0.75) (k : |y - b| ≤ 20 * ulp ∧ |b| ≤ 0.75) : |x * y - a * b| ≤ 31 * ulp :=
  le_trans (by ring_nf; rfl) (((abs_add_three ..).trans (add_le_add_three (abs_mul_le h.1 k.1) (abs_mul_le h.1 k.2) (abs_mul_le h.2 k.1))).trans (by norm_num [ulp]))

variable [Job] [T : Top] [H : Chk] {s t i j l r p q a I J K : ℕ}

lemma sum_ia (f : ℕ → ℝ) : ∑ a ∈ range dA, f (ia a) = ∑ a ∈ range dA, f a := by
  apply sum_nbij' ia ia <;> simp +contextual [H.ia]

lemma V_ia (hi : i < X) (hj : j < X) (ha : a < dA) : V (pos i j) (ia a) = (-1) ^ (par i + par j) * V (pos i j) a := by
  wlog h : i ≤ j generalizing i j
  --> this : ∀ {i j : ℕ}, i < X → j < X → i ≤ j → V (pos i j) (ia a) = (-1) ^ (par i + par j) * V (pos i j) a
  --> h : ¬i ≤ j
  · rw [pos_comm hi hj, add_comm]; /-> ⊢ V (pos j i) (ia a) = (-1) ^ (par j + par i) * V (pos j i) a -/ exact this hj hi (by omega)
  --> h : i ≤ j
  have k := H.refl j hj i (by omega)
  --> k : even (pos i j) (par i + par j) = 1
  simp only [even_def, ite_eq_left_iff, zero_ne_one, imp_false, not_not] at k
  --> k : pos i j = 0 ∨ ∀ a < dA, V0 (pos i j * dA + ia a) = wneg (par i + par j) (V0 (pos i j * dA + a)) + (par i + par j) % 2
  rcases k with k | k
  --> k : pos i j = 0
  · simp [k, V_zero, ha, H.ia]
  --> k : ∀ a < dA, V0 (pos i j * dA + ia a) = wneg (par i + par j) (V0 (pos i j * dA + a)) + (par i + par j) % 2
  rw [V, V, k a ha, eq_sub_iff_add_eq.1 (val_flip (wd_V (pos_lt hi hj) ha).1 _) |>.symm, wval, wval, Nat.cast_add]; /-> ⊢ (↑(wneg (par i + par j) (V0 (pos i j * dA + a))) + ↑((par i + par j) % 2) - 9223372036854775808) * ulp = (↑(wneg (par i + par j) (V0 (pos i j * dA + a))) - 9223372036854775808) * ulp + ↑((par i + par j) % 2) * ulp -/ ring

lemma uu_ia (hs : s < dS) (h : fp s = 1) (ha : a < dA) : uu s (ia a) = uu (rep (sl s)) a := by
  have h := And.intro (H.swapa a ha) ((H.swaps s hs).neg_resolve_left h)
  --> h : mirrored DD (ia a) a = 1 ∧ mirrored Q s (rep (sl s)) = 1
  simp only [mirrored_def, ite_eq_left_iff, zero_ne_one, imp_false, not_not] at h
  split_ifs at h with k <;> simp only [uu, kron_def, h, k] <;> ring

lemma sign_mul (k a b c : ℕ) (x y : ℝ) : (-1) ^ (k * (a + c)) * x * ((-1) ^ (k * (b + c)) * y) = (-1) ^ (k * (a + b)) * (x * y) := by
  linear_combination (-1) ^ (k * (a + b)) * (x * y) * sign_sq (k * c)
lemma VV_ia (hi : i < X) (hj : j < X) (hl : l < X) (ha : a < dA) :
    V (pos i l) (ia a) * V (pos j l) (ia a) = (-1) ^ ((par i + par j) % 2) * (V (pos i l) a * V (pos j l) a) := by
  simpa only [V_ia, hi, hj, hl, ha, one_mul, ← neg_one_pow_eq_pow_mod_two] using sign_mul 1 _ _ _ _ _

def vd (p q : ℕ) : ℝ := ∑ a ∈ range dA, V p a * V q a
def gt (i j l : ℕ) : ℝ := px i l * px j l * vd (pos i l) (pos j l)
def Gs (i j : ℕ) : ℝ := ∑ l ∈ range X, gt i j l

lemma Gs_comm (i j) : Gs i j = Gs j i := by simp only [Gs, gt, vd, mul_comm]
lemma GT_eq (hj : j < X) (K) : GT j K = ∑ l ∈ range (X - bd K), UU j (bd K + l) := by
  rw [GT_def]; have := ln_le j
  --> this : ln j ≤ X
  --> ⊢ ∑ l ∈ range (ln j - bd K), UU j (bd K + l) = ∑ l ∈ range (X - bd K), UU j (bd K + l)
  exact sum_cut (by omega) fun l h1 h2 => by rw [UU_def, pos_zero hj (by omega) (by omega), vv_zero, mul_zero]
lemma Gs_self (hj : j < X) : Gs j j = GT j 0 := by simp [GT_eq hj, bd_zero, Gs, gt, vd, UU_def, vv_eq, sq]

lemma sum_mu (f : ℕ → ℝ) (h : ∀ a < dA, f (ia a) = f a) : ∑ b ∈ range na, mu (ra b) / 2 * f (ra b) = (∑ a ∈ range dA, f a) / 2 := by
  rw [sum_of_injOn ra (t := range dA) (g := fun a => mu a / 2 * f a) (fun a ha b hb e => by
    --> a : ℕ;  ha : a ∈ ↑(range na);  b : ℕ;  hb : b ∈ ↑(range na);  e : ra a = ra b  ⊢ a = b
    simpa [H.ra.1, mem_range.1 ha, mem_range.1 hb] using congr_arg ai e) (fun a ha => mem_range.2 (H.ra.1 a (mem_range.1 ha)).1)
    (fun a ha k => by simp [(H.ra.2 a (mem_range.1 ha)).resolve_right fun e => k ⟨_, mem_range.2 e.1, e.2⟩]) fun _ _ => rfl,
    eq_div_iff two_ne_zero, mul_two]
  --> ⊢ ∑ j ∈ range dA, ↑(mu j) / 2 * f j + ∑ j ∈ range dA, ↑(mu j) / 2 * f j = ∑ a ∈ range dA, f a
  nth_rw 1 [← sum_ia, ← sum_add_distrib]
  --> ⊢ ∑ x ∈ range dA, (↑(mu (ia x)) / 2 * f (ia x) + ↑(mu x) / 2 * f x) = ∑ a ∈ range dA, f a
  exact sum_lt_congr fun a ha => by rw [h a ha, ← add_mul, ← add_div, add_comm, ← Nat.cast_add, (H.ia a ha).2.2]; /-> a : ℕ;  ha : a < dA  ⊢ ↑2 / 2 * f a = f a -/ simp

lemma vd_sq (p q) : vd p q ^ 2 ≤ vv p * vv q := by rw [vv_eq, vv_eq]; /-> ⊢ vd p q ^ 2 ≤ (∑ a ∈ range dA, V p a ^ 2) * ∑ a ∈ range dA, V q a ^ 2 -/ exact sum_mul_sq_le_sq_mul_sq ..

lemma abs_vd (hp : p < np) (hq : q < np) : |vd p q / 2| ≤ 1.05 * 1.05 / 2 := by
  grw [abs_div, abs_two, vd, (Psd.sum fun a _ => .mul (V p a) (V q a)).le, ← vv_eq, ← vv_eq, vn_le hp, vn_le hq]

def zv (p b : ℕ) : ℝ := if b < na then √(mu (ra b) / 2) * V p (ra b) else 0
lemma sum_zv (hi : i < X) (hj : j < X) (hl : l < X) (e : (par i + par j) % 2 = 0) :
    ∑ b ∈ range nw4, zv (pos i l) b * zv (pos j l) b = vd (pos i l) (pos j l) / 2 := by
  rw [vd, ← sum_mu _ fun a ha => by simp [VV_ia hi hj hl ha, e], ← sum_cut (n := na) (by rw [nw4_def, nw1_def]; omega) fun b _ h => by simp [zv, h.not_gt]]
  --> ⊢ ∑ i_1 ∈ range na, zv (pos i l) i_1 * zv (pos j l) i_1 = ∑ b ∈ range na, ↑(mu (ra b)) / 2 * (V (pos i l) (ra b) * V (pos j l) (ra b))
  exact sum_lt_congr fun b h => by simp only [zv, if_pos h]; /-> b : ℕ;  h : b < na  ⊢ √(↑(mu (ra b)) / 2) * V (pos i l) (ra b) * (√(↑(mu (ra b)) / 2) * V (pos j l) (ra b)) = … -/ rw [mul_mul_mul_comm, mul_self_sqrt (by positivity)]
lemma VY_err {b} (hi : i < X) (hl : l < X) (hb : b < nw4) :
    |VY (pos i l * nw4 + b) * ulp - 1 - zv (pos i l) b| ≤ 20 * ulp ∧ |zv (pos i l) b| ≤ 0.75 := by
  have hp := pos_lt hi hl
  --> hp : pos i l < np
  have k : |zv (pos i l) b| ≤ 0.75 := abs_le_of_sq_le_sq (by
    --> ⊢ zv (pos i l) b ^ 2 ≤ 0.75 ^ 2
    linarith only [single_le_sum (fun b _ => mul_self_nonneg (zv (pos i l) b)) (mem_range.2 hb), sum_zv hi hi hl (by omega), (abs_le.1 (abs_vd hp hp)).2]) (by norm_num)
  refine ⟨?_, k⟩
  --> ⊢ |↑(VY (pos i l * nw4 + b)) * ulp - 1 - zv (pos i l) b| ≤ 20 * ulp
  rw [VY_def, dm_div hb, dm_mod hb]; dsimp only; split_ifs with h; swap
  --> h : ¬(b < na ∧ pos i l ≠ 0)  ⊢ |↑4611686018427387904 * ulp - 1 - zv (pos i l) b| ≤ 20 * ulp
  · rw [zv, ite_eq_right_iff.2 fun k => by rw [not_not.1 (not_and.1 h k), V_zero (H.ra.1 b k).1, mul_zero]]; /-> ⊢ |↑4611686018427387904 * ulp - 1 - 0| ≤ 20 * ulp -/ norm_num [ulp]
  --> h : b < na ∧ pos i l ≠ 0
  --> ⊢ |↑(mul1 (VW (min b (na - 1))) (V0 (pos i l * dA + ra (min b (na - 1)))) - 4611686018427387904) * ulp - 1 - zv (pos i l) b| ≤ 20 * ulp
  have r := (H.ra.1 b h.1).1
  --> r : ra b < dA
  have w := abs_le.1 (wd_mul ⟨wd_V hp r, (abs_V hp r).trans (by norm_num)⟩ (H.vw b h.1)).2
  --> w : -(20 * ulp) ≤ wval (mul1 (VW b) (V0 (pos i l * dA + ra b))) - √(↑(mu (ra b)) / 2) * V (pos i l) (ra b) ∧ wval (mul1 (VW b) (V0 (pos i l * dA + ra b))) - √(↑(mu (ra b)) / 2) * V (pos i l) (ra b) ≤ 20 * ulp
  simp only [zv, if_pos h.1, min_eq_left (Nat.le_sub_one_of_lt h.1), wval, ulp, abs_le] at k w ⊢
  --> w : -(20 * (1 / 4611686018427387904)) ≤ (↑… - 9223372036854775808) * (1 / 4611686018427387904) - … ∧ (↑… - 9223372036854775808) * (1 / 4611686018427387904) - … ≤ 20 * (1 / 4611686018427387904)
  --> k : -0.75 ≤ √(↑(mu (ra b)) / 2) * V (pos i l) (ra b) ∧ √(↑(mu (ra b)) / 2) * V (pos i l) (ra b) ≤ 0.75
  --> ⊢ -(20 * (1 / 4611686018427387904)) ≤ ↑(mul1 (VW b) (V0 (pos i l * dA + ra b)) - 4611686018427387904) * (1 / 4611686018427387904) - 1 - √(↑(mu (ra b)) / 2) * V (pos i l) (ra b) ∧ ↑(mul1 (VW b) (V0 (pos i l * dA + ra b)) - 4611686018427387904) * (1 / 4611686018427387904) - 1 - √(↑(mu (ra b)) / 2) * V (pos i l) (ra b) ≤ 20 * (1 / 4611686018427387904)
  generalize mul1 _ _ = y at w ⊢
  --> y : ℕ
  --> w : -(20 * (1 / 4611686018427387904)) ≤ (↑y - 9223372036854775808) * (1 / 4611686018427387904) - … ∧ (↑y - 9223372036854775808) * (1 / 4611686018427387904) - … ≤ 20 * (1 / 4611686018427387904)
  --> ⊢ -(20 * (1 / 4611686018427387904)) ≤ ↑(y - 4611686018427387904) * (1 / 4611686018427387904) - 1 - … ∧ ↑(y - 4611686018427387904) * (1 / 4611686018427387904) - 1 - … ≤ 20 * (1 / 4611686018427387904)
  rw [Nat.cast_sub (by rify; linarith only [k.1, w.1])]; push_cast; /-> ⊢ -(20 * (1 / 4611686018427387904)) ≤ (↑y - 4611686018427387904) * (1 / 4611686018427387904) - 1 - … ∧ (↑y - 4611686018427387904) * (1 / 4611686018427387904) - 1 - … ≤ 20 * (1 / 4611686018427387904) -/ constructor <;> linarith only [w.1, w.2]

lemma nw1_le : (1 : ℝ) * nw1 ≤ 75 := by have := H.hs.2.2; rw [nw1_def]; norm_cast; /-> this : na ≤ 300  ⊢ 1 * ((na + 3) / 4) ≤ 75 -/ omega
lemma wd_N (hi : i < X) (hj : j < X) (hl : l < X) (e : (par i + par j) % 2 = 0) :
    Wd (128 * (dotN (pos i l * nw4) (pos j l * nw4) nw1 - VC (pos i l) - VC (pos j l))) (vd (pos i l) (pos j l) / 2) (480 * nw1) := by
  have d (p q) : dotN p q nw1 = ∑ k ∈ range nw1, wino (fun b => VY (p + (4 * k + b))) fun b => VY (q + (4 * k + b)) := by
    rw [dotN_def]; refine sum_lt_congr fun k h => ?_
    --> k : ℕ;  h : k < nw1
    --> ⊢ dotN_ (p + 3) (q + 3) k = wino (fun b => VY (p + (4 * k + b))) fun b => VY (q + (4 * k + b))
    simp +decide only [dotN__def, wino, down (l := k) (by rify at h ⊢; /-> h : ↑k < ↑nw1  ⊢ ↑k < 1200 -/ linarith only [h, nw1_le])]
  have k : |128 * ulp * (dotN (pos i l * nw4) (pos j l * nw4) nw1 - dotN (pos i l * nw4) (0 * nw4) nw1 - dotN (pos j l * nw4) (0 * nw4) nw1)
      + ∑ _ ∈ range nw1, 8 - vd (pos i l) (pos j l) / 2| ≤ ∑ _ ∈ range nw1, 480 * ulp := by
    simp only [← sum_zv hi hj hl e, congr_arg range nw4_def, sum_four, d, Nat.cast_sum, ← sum_sub_distrib, mul_sum, ← sum_add_distrib]
    refine abs_sum_le fun k h => ?_
    --> k : ℕ;  h : k ∈ range nw1  ⊢ (long)
    have b (b) (_ : b < 4) : 4 * k + b < nw4 := by rw [nw4_def]; rw [mem_range] at h; /-> h : k < nw1  ⊢ 4 * k + b < 4 * nw1 -/ omega
    have z (c) (h : c < 4) : VY (0 * nw4 + (4 * k + c)) = 4611686018427387904 := by simp only [VY_def, dm_div (b c h), ne_eq, not_true, and_false, if_false]
    have n (c h) := abs_le.1 (near_mul (VY_err hi hl (b c h)) (VY_err hj hl (b c h)))
    --> n : ∀ c < 4, -(31 * ulp) ≤ (↑(VY (pos i l * nw4 + (4 * k + c))) * ulp - 1) * (↑(VY (pos j l * nw4 + (4 * k + c))) * ulp - 1) - zv (pos i l) (4 * k + c) * zv (pos j l) (4 * k + c) ∧ (↑(VY (pos i l * nw4 + (4 * k + c))) * ulp - 1) * (↑(VY (pos j l * nw4 + (4 * k + c))) * ulp - 1) - zv (pos i l) (4 * k + c) * zv (pos j l) (4 * k + c) ≤ 31 * ulp
    --> ⊢ (long)
    have w (p q) := wino_le (fun b => VY (p * nw4 + (4 * k + b))) fun b => VY (q * nw4 + (4 * k + b))
    have w1 := w (pos i l) (pos j l); have w2 := w (pos i l) 0; have w3 := w (pos j l) 0
    simp only [z, Nat.reduceLT, Nat.cast_ofNat, ulp, abs_le] at w1 w2 w3 n ⊢
    --> n : ∀ c < 4, -(31 * (1 / 4611686018427387904)) ≤ (↑(VY (pos i l * nw4 + (4 * k + c))) * (1 / 4611686018427387904) - 1) * (↑(VY (pos j l * nw4 + (4 * k + c))) * (1 / 4611686018427387904) - 1) - … ∧ (↑(VY (pos i l * nw4 + (4 * k + c))) * (1 / 4611686018427387904) - 1) * (↑(VY (pos j l * nw4 + (4 * k + c))) * (1 / 4611686018427387904) - 1) - … ≤ 31 * (1 / 4611686018427387904)
    --> ⊢ (long)
    constructor
    · linarith only [w1.2, w2.1, w3.1, (n 0 (by decide)).1, (n 1 (by decide)).1, (n 2 (by decide)).1, (n 3 (by decide)).1]
    · linarith only [w1.1, w2.2, w3.2, (n 0 (by decide)).2, (n 1 (by decide)).2, (n 2 (by decide)).2, (n 3 (by decide)).2]
  --> k : |128 * ulp * (↑(dotN (pos i l * nw4) (pos j l * nw4) nw1) - ↑(dotN (pos i l * nw4) (0 * nw4) nw1) - ↑(dotN (pos j l * nw4) (0 * nw4) nw1)) + ∑ x ∈ range nw1, 8 - vd (pos i l) (pos j l) / 2| ≤ ∑ x ∈ range nw1, 480 * ulp
  have c {p} (h : p < np) : (VC p : ℝ) = dotN (p * nw4) (0 * nw4) nw1 - (4 * nw1 + 1) * 36028797018963968 := by
    rw [VC_def, Nat.cast_sub (Nat.lt_of_sub_pos (VC_def p ▸ H.vc p h)).le, nw4_def]; push_cast; /-> ⊢ ↑(dotN (p * (4 * nw1)) (0 * (4 * nw1)) nw1) - (4 * ↑nw1 + 1) * 36028797018963968 = ↑(dotN (p * (4 * nw1)) (0 * (4 * nw1)) nw1) - (4 * ↑nw1 + 1) * 36028797018963968 -/ rfl
  have p := pos_lt hi hl; have q := pos_lt hj hl
  --> p : pos i l < np;  q : pos j l < np
  have v := abs_le.1 (abs_vd p q)
  --> v : -(1.05 * 1.05 / 2) ≤ vd (pos i l) (pos j l) / 2 ∧ vd (pos i l) (pos j l) / 2 ≤ 1.05 * 1.05 / 2
  simp only [sum_const, card_range, nsmul_eq_mul, ulp, abs_le, Wd, wval, Nat.sub_sub] at k ⊢
  --> k : -(↑nw1 * (480 * (1 / 4611686018427387904))) ≤ 128 * (1 / 4611686018427387904) * … + ↑nw1 * 8 - vd (pos i l) (pos j l) / 2 ∧ 128 * (1 / 4611686018427387904) * (↑(dotN (pos i l * nw4) (pos j l * nw4) nw1) - ↑(dotN (pos i l * nw4) (0 * nw4) nw1) - ↑(dotN (pos j l * nw4) (0 * nw4) nw1)) + ↑nw1 * 8 - vd (pos i l) (pos j l) / 2 ≤ ↑nw1 * (480 * (1 / 4611686018427387904))
  --> ⊢ (long)
  generalize dotN _ (pos j l * _) _ = F at k ⊢
  --> F : ℕ
  --> k : … ≤ 128 * (1 / 4611686018427387904) * (↑F - … - …) + ↑nw1 * 8 - vd (pos i l) (pos j l) / 2 ∧ 128 * (1 / 4611686018427387904) * (↑F - … - …) + ↑nw1 * 8 - vd (pos i l) (pos j l) / 2 ≤ …
  --> ⊢ 128 * (F - (VC (pos i l) + VC (pos j l))) < 2 ^ 64 ∧ -(480 * ↑nw1 * (1 / 4611686018427387904)) ≤ (↑(128 * (F - (VC (pos i l) + VC (pos j l)))) - 9223372036854775808) * (1 / 4611686018427387904) - vd (pos i l) (pos j l) / 2 ∧ (↑(128 * (F - (VC (pos i l) + VC (pos j l)))) - 9223372036854775808) * (1 / 4611686018427387904) - vd (pos i l) (pos j l) / 2 ≤ 480 * ↑nw1 * (1 / 4611686018427387904)
  have : VC (pos i l) + VC (pos j l) ≤ F := by rify; /-> ⊢ ↑(VC (pos i l)) + ↑(VC (pos j l)) ≤ ↑F -/ linarith only [k.1, v.1, c p, c q, nw1_le]
  rify [this]; /-> ⊢ 128 * (↑F - (↑(VC (pos i l)) + ↑(VC (pos j l)))) < 2 ^ 64 ∧ … ≤ (128 * (↑F - (↑(VC (pos i l)) + ↑(VC (pos j l)))) - 9223372036854775808) * (1 / 4611686018427387904) - vd (pos i l) (pos j l) / 2 ∧ (128 * (↑F - (↑(VC (pos i l)) + ↑(VC (pos j l)))) - 9223372036854775808) * (1 / 4611686018427387904) - vd (pos i l) (pos j l) / 2 ≤ … -/ and_intros <;> linarith only [k.1, k.2, v.2, c p, c q, nw1_le]

lemma wd_gterm (hi : i < X) (hj : j < X) (li : l < ln i) (lj : l < ln j) (e : (par i + par j) % 2 = 0) :
    Wd (if zp (st i + l) = 0 ∨ zp (st j + l) = 0 then 9223372036854775808 else gprod (st i + l) (st j + l) (zp (st i + l)) (zp (st j + l)))
      (gt i j l / 2) (|px i l| * |px j l| * (480 * nw1) + 41) := by
  have hl := li.trans_le (ln_le i)
  --> hl : l < X
  simp only [gprod_def, gt, zp_eq (Nat.lt_add_right _ hi) li, zp_eq (Nat.lt_add_right _ hj) lj, Nat.mod_eq_of_lt, hi, hj]; split_ifs with h
  --> h : pos i l = 0 ∨ pos j l = 0
  --> ⊢ Wd 9223372036854775808 (px i l * px j l * vd (pos i l) (pos j l) / 2) …
  · rw [show vd _ _ = 0 from sum_eq_zero (by rcases h with h | h <;> simp +contextual [h, V_zero])]
    --> ⊢ Wd 9223372036854775808 (px i l * px j l * 0 / 2) (|px i l| * |px j l| * (480 * ↑nw1) + 41)
    exact .mono (e := 0) (by simp [Wd, wval]) (by positivity)
  --> h : ¬(pos i l = 0 ∨ pos j l = 0)
  --> ⊢ Wd (mul1 (zx (st i + l)) (mul1 (zx (st j + l)) (128 * (dotN (pos i l * nw4) (pos j l * nw4) nw1 - VC (pos i l) - VC (pos j l))))) (px i l * px j l * vd (pos i l) (pos j l) / 2) …
  have p := pos_lt hi hl; have q := pos_lt hj hl
  --> p : pos i l < np;  q : pos j l < np
  have ci := (H.zw i (by omega) l li).2.2.2; have cj := (H.zw j (by omega) l lj).2.2.2
  --> ci : |px i l| ≤ 1.001 ∧ |sval (zx (st i + l)) - px i l| ≤ 6 * ulp
  --> cj : |px j l| ≤ 1.001 ∧ |sval (zx (st j + l)) - px j l| ≤ 6 * ulp
  rw [mul_div_assoc, mul_assoc]
  --> ⊢ Wd … (px i l * (px j l * (vd (pos i l) (pos j l) / 2))) …
  refine (((wd_N hi hj hl e).mul cj ?_ (by linarith only [nw1_le])).mul ci ?_ (by grw [cj.1]; linarith only [nw1_le])).mono (by linarith [ci.1])
  --> ⊢ |vd (pos i l) (pos j l) / 2| ≤ 1.9
  · grw [abs_vd p q]; /-> ⊢ 1.05 * 1.05 / 2 ≤ 1.9 -/ norm_num
  --> ⊢ |px j l * (vd (pos i l) (pos j l) / 2)| ≤ 1.9
  · grw [abs_mul_le cj.1 (abs_vd p q)]; /-> ⊢ 1.001 * (1.05 * 1.05 / 2) ≤ 1.9 -/ norm_num

lemma GB_le (hi : i < X) (hj : j < X) (h : i ≤ j) : Gs i j ^ 2 ≤ GB i j ^ 2 := by
  simp only [GB_def, gsum_def]; set K := kg (bl i) (bl j); split_ifs with k e
  --> k : j ≤ i  ⊢ Gs i j ^ 2 ≤ GT i 0 ^ 2
  · rw [h.antisymm k, Gs_self hj]
  --> k : ¬j ≤ i;  e : (par i + par j) % 2 = 1  ⊢ Gs i j ^ 2 ≤ 0 ^ 2
  · refine (congr_arg (· ^ 2) (sum_eq_zero fun l hl => mul_eq_zero_of_right _ (self_eq_neg.1 ?_))).le
    --> l : ℕ;  hl : l ∈ range X  ⊢ vd (pos i l) (pos j l) = -vd (pos i l) (pos j l)
    rw [vd, ← sum_neg_distrib, ← sum_ia]
    --> ⊢ ∑ a ∈ range dA, V (pos i l) (ia a) * V (pos j l) (ia a) = ∑ x ∈ range dA, -(V (pos i l) x * V (pos j l) x)
    exact sum_lt_congr fun a ha => by simp [VV_ia hi hj (mem_range.1 hl) ha, e]
  --> k : ¬j ≤ i;  e : ¬(par i + par j) % 2 = 1
  --> ⊢ Gs i j ^ 2 ≤ (2 * (|↑(bd K) * wval (∑ x ∈ range (bd K), (if zp (st i + x) = 0 ∨ zp (st j + x) = 0 then 9223372036854775808 else gprod (st i + x) (st j + x) (zp (st i + x)) (zp (st j + x))) / bd K)| + (pn i * pn j * ↑(480 * nw1) + ↑(bd K * (bd K + 41))) * ulp) + √(GT i K * GT j K)) ^ 2
  have n : bd K ≤ _ := bd_mono (H.lk _ (bl_spec hi).1 _ (bl_spec hj).1).2.2
  --> n : bd K ≤ bd (min (lk (bl i)) (lk (bl j)))
  rw [bd_mono.map_min, le_min_iff, ← ln_eq hi, ← ln_eq hj] at n
  --> n : bd K ≤ ln i ∧ bd K ≤ ln j
  have n1 := n.1.trans (ln_le i)
  --> n1 : bd K ≤ X
  rw [← sq_abs]; refine pow_le_pow_left₀ (abs_nonneg _) ?_ 2
  --> ⊢ |Gs i j| ≤ … + √(GT i K * GT j K)
  rw [Gs, ← Nat.add_sub_of_le n1, sum_range_add, GT_eq hi, GT_eq hj]
  --> ⊢ |∑ x ∈ range (bd K), gt i j x + ∑ x ∈ range (X - bd K), gt i j (bd K + x)| ≤ … + √((∑ l ∈ range (X - bd K), UU i (bd K + l)) * ∑ l ∈ range (X - bd K), UU j (bd K + l))
  have u (i l) : 0 ≤ UU i l := by rw [UU_def, vv_eq]; /-> ⊢ 0 ≤ px i l ^ 2 * ∑ a ∈ range dA, V (pos i l) a ^ 2 -/ positivity
  refine (abs_add_le ..).trans (add_le_add ?_ (abs_le_sqrt (Psd.sum fun l _ => ⟨u i _, u j _, ?_⟩).2.2))
  swap; grw [gt, mul_pow, vd_sq, UU_def, UU_def]; /-> l : ℕ;  x✝ : l < X - bd K  ⊢ (px i (bd K + l) * px j (bd K + l)) ^ 2 * (vv (pos i (bd K + l)) * vv (pos j (bd K + l))) ≤ px i (bd K + l) ^ 2 * vv (pos i (bd K + l)) * (px j (bd K + l) ^ 2 * vv (pos j (bd K + l))) -/ linarith only
  --> ⊢ |∑ x ∈ range (bd K), gt i j x| ≤ …
  have u := ulp_pos
  --> u : 0 < ulp
  have := mean_err fun l hl => wd_gterm hi hj (hl.trans_le n.1) (hl.trans_le n.2) (by omega)
  --> this : |∑ l ∈ range (bd K), gt i j l / 2 - ↑(bd K) * wval (∑ l ∈ range (bd K), (if zp (st i + l) = 0 ∨ zp (st j + l) = 0 then 9223372036854775808 else gprod (st i + l) (st j + l) (zp (st i + l)) (zp (st j + l))) / bd K)| ≤ (∑ l ∈ range (bd K), (|px i l| * |px j l| * (480 * ↑nw1) + 41) + ↑(bd K) * ↑(bd K)) * ulp
  grw [sum_add_distrib, ← sum_div, ← sum_mul, ← abs_sub_abs_le_abs_sub, abs_div, abs_two, sum_const, card_range, nsmul_eq_mul] at this
  --> this : |∑ i_1 ∈ range (bd K), gt i j i_1| / 2 - |…| ≤ ((∑ i_1 ∈ range (bd K), |px i i_1| * |px j i_1|) * (480 * ↑nw1) + ↑(bd K) * 41 + ↑(bd K) * ↑(bd K)) * ulp
  have p : ∑ l ∈ range (bd K), |px i l| * |px j l| ≤ pn i * pn j := by
    grw [n1, sum_mul_le_sqrt_mul_sqrt]; /-> ⊢ √(∑ i_1 ∈ range X, |px i i_1| ^ 2) * √(∑ i ∈ range X, |px j i| ^ 2) ≤ pn i * pn j -/ simp only [pn_def, sq_abs, le_rfl]
  grw [p] at this; push_cast; /-> this : … ≤ (pn i * pn j * (480 * ↑nw1) + ↑(bd K) * 41 + ↑(bd K) * ↑(bd K)) * ulp  ⊢ |∑ x ∈ range (bd K), gt i j x| ≤ 2 * (… + (pn i * pn j * (480 * ↑nw1) + ↑(bd K) * (↑(bd K) + 41)) * ulp) -/ linarith only [this]

lemma C4_eq (ht : t < ns) (hp : p < p0) : C4 (rep t * p0 + p) = Vs t (sp p) := by
  refine Eq.trans ?_ ((stg4 0 DD Q p0 C0 _ (dS_def ▸ H.rep t ht) p hp).trans ?_)
  --> ⊢ C4 (rep t * p0 + p) = stg (ff 0 0) DD (m1 * (Q * m3 * p0)) (stg (ff 0 y1) m1 (Q * m3 * p0 * DD) (stg (ff 0 0) DD (m3 * (p0 * (DD * m1))) (stg (ff 0 y3) m3 (p0 * (DD * m1) * DD) C0))) (rep t * p0 + p)
  · simp only [C4_def, C3_def, C2_def, C1_def, rC1_def, rC2_def, rC3_def, rC4_def, stg]
  --> ⊢ ∑ l ∈ range (DD * m1 * (DD * m3)), K4 0 Q DD (rep t) l * C0 (p * (DD * m1 * (DD * m3)) + l) = Vs t (sp p)
  · rw [← dA_def]; /-> ⊢ ∑ l ∈ range dA, K4 0 Q DD (rep t) l * C0 (p * dA + l) = Vs t (sp p) -/ exact sum_lt_congr fun a h => by rw [← kron_eq, C0_def, dm_div h, dm_mod h, uu, V]
lemma CS_eq (ht : t < ns) (hi : i < X) (hl : l < X) : ∃ d, CS t (max i l) (min i l) = th i l * (√(cc i) * √(cc l)) * (Vs t (pos i l) + d) ∧
    |d| ≤ ce (max i l) (min i l) * ulp ∧ |Vs t (pos i l) + d / 2| ≤ √(vv (pos i l)) + 0.000000000000001 := by
  wlog o : l ≤ i generalizing i l
  --> this : ∀ {i l : ℕ}, i < X → l < X → l ≤ i → ∃ d, CS t (max i l) (min i l) = th i l * (√(cc i) * √(cc l)) * (Vs t (pos i l) + d) ∧ |d| ≤ ↑(ce (max i l) (min i l)) * ulp ∧ |Vs t (pos i l) + d / 2| ≤ √(vv (pos i l)) + 1e-15
  --> o : ¬l ≤ i
  · rw [max_comm, min_comm, th_comm, pos_comm hi hl, mul_comm √(cc i)]; /-> ⊢ ∃ d, CS t (max l i) (min l i) = th l i * (√(cc l) * √(cc i)) * (Vs t (pos l i) + d) ∧ |d| ≤ ↑(ce (max l i) (min l i)) * ulp ∧ |Vs t (pos l i) + d / 2| ≤ √(vv (pos l i)) + 1e-15 -/ exact this hl hi (by omega)
  --> o : l ≤ i
  have v := abs_Vs ht (pos i l)
  --> v : |Vs t (pos i l)| ≤ √(vv (pos i l))
  have w := (wd_VS ht (pos_lt hi hl)).2
  --> w : |wval (VS (t * np + pos i l)) - Vs t (pos i l)| ≤ 1100 * ulp
  rw [max_eq_left o, min_eq_right o, CS_def, if_neg o.not_gt, cw_def, signed_eq]
  --> ⊢ ∃ d, (th i l * (√(cc i) * √(cc l)) * if ce i l = 0 then C4 (rep t * p0 + so i l) else wval (VS (t * np + pos i l))) = … ∧ |d| ≤ ↑(ce i l) * ulp ∧ …
  have e := ce_def i l; split_ifs at e with k <;> rw [e]
  --> k : so i l < p0 ∧ sp (so i l) = pos i l;  e : ce i l = 0
  --> ⊢ ∃ d, (th i l * (√(cc i) * √(cc l)) * if 0 = 0 then C4 (rep t * p0 + so i l) else wval (VS (t * np + pos i l))) = … ∧ |d| ≤ ↑0 * ulp ∧ …
  · exact ⟨0, by rw [if_pos rfl, C4_eq ht k.1, k.2, add_zero], by simp, by rw [zero_div, add_zero]; /-> ⊢ |Vs t (pos i l)| ≤ √(vv (pos i l)) + 1e-15 -/ linarith only [v]⟩
  --> k : ¬(so i l < p0 ∧ sp (so i l) = pos i l);  e : ce i l = 1100
  --> ⊢ ∃ d, (th i l * (√(cc i) * √(cc l)) * if 1100 = 0 then C4 (rep t * p0 + so i l) else wval (VS (t * np + pos i l))) = … ∧ |d| ≤ ↑1100 * ulp ∧ …
  · exact ⟨_, by rw [if_neg (by decide), add_sub_cancel], w, by grw [abs_add_le, abs_div, v, w, ulp]; /-> ⊢ √(vv (pos i l)) + 1100 * (1 / 4611686018427387904) / |2| ≤ √(vv (pos i l)) + 1e-15 -/ norm_num⟩
lemma CS_err (ht : t < ns) (hi : i < X) (hj : j < X) :
    |∑ l ∈ range n0, (Es t i l * Ys t j l - co i j * (CS t (max i l) (min i l) * CS t (max j l) (min j l)))| ≤ cerr i j := by
  rw [cerr_def]; refine abs_sum_le fun l hl => ?_
  --> l : ℕ;  hl : l ∈ range n0
  --> ⊢ |Es t i l * Ys t j l - …| ≤ |th i l * cc l * th j l| * (↑(ce (max i l) (min i l)) * ulp * (√(vv (pos j l)) + 1e-15) + ↑(ce (max j l) (min j l)) * ulp * (√(vv (pos i l)) + 1e-15))
  have hl := (mem_range.1 hl).trans H.dims.2.1
  --> hl : l < X
  obtain ⟨⟨a, a1, a2, a3⟩, b, b1, b2, b3⟩ := And.intro (CS_eq ht hi hl) (CS_eq ht hj hl)
  --> a : ℝ;  a1 : CS t (max i l) (min i l) = th i l * (√(cc i) * √(cc l)) * (Vs t (pos i l) + a)
  --> a2 : |a| ≤ ↑(ce (max i l) (min i l)) * ulp;  a3 : |Vs t (pos i l) + a / 2| ≤ √(vv (pos i l)) + 1e-15
  --> b : ℝ;  b1 : CS t (max j l) (min j l) = th j l * (√(cc j) * √(cc l)) * (Vs t (pos j l) + b)
  --> b2 : |b| ≤ ↑(ce (max j l) (min j l)) * ulp;  b3 : |Vs t (pos j l) + b / 2| ≤ √(vv (pos j l)) + 1e-15
  rw [abs_sub_comm, a1, b1, co_def, Ys, Es, Es]
  --> ⊢ |1 / (√(cc i) * √(cc j)) * (th i l * (√(cc i) * √(cc l)) * (Vs t (pos i l) + a) * (th j l * (√(cc j) * √(cc l)) * (Vs t (pos j l) + b))) - th i l * Vs t (pos i l) * (cc l * (th j l * Vs t (pos j l)))| ≤ …
  refine le_of_eq_of_le (congr_arg _ ?_) (abs_mul_le le_rfl ((abs_add_le ..).trans (add_le_add (abs_mul_le a2 b3) (abs_mul_le b2 a3))))
  --> ⊢ … = th i l * cc l * th j l * (a * (Vs t (pos j l) + b / 2) + b * (Vs t (pos i l) + a / 2))
  have := cc_pos hi; have := cc_pos hj; have e := sq_sqrt (cc_nonneg l); generalize √(cc l) = c at e ⊢
  --> this✝ : 0 < cc i;  this : 0 < cc j;  c : ℝ;  e : c ^ 2 = cc l
  --> ⊢ 1 / (√(cc i) * √(cc j)) * (th i l * (√(cc i) * c) * (Vs t (pos i l) + a) * (th j l * (√(cc j) * c) * (Vs t (pos j l) + b))) - … = …
  rw [← e]; /-> ⊢ … - th i l * Vs t (pos i l) * (c ^ 2 * (th j l * Vs t (pos j l))) = th i l * c ^ 2 * th j l * … -/ field

lemma AC_err (ht : t < ns) (hi : i < n0) (hj : j < n0) (h : md (bl i) (bl j) = 3 ∧ md (bl j) (bl i) = 3) (hn : min i j < n1) :
    |As t i j - AC i j t| ≤ cerr i j + scale i j * ((1200 * (lx (X + min i j) + ly (X + max i j)) + 9800) * ulp) := by
  wlog o : j ≤ i generalizing i j
  --> this : ∀ {i j : ℕ}, i < n0 → j < n0 → md (bl i) (bl j) = 3 ∧ md (bl j) (bl i) = 3 → min i j < n1 → j ≤ i → |As t i j - AC i j t| ≤ cerr i j + scale i j * ((1200 * (lx (X + min i j) + ly (X + max i j)) + 9800) * ulp)
  --> o : ¬j ≤ i
  · simpa only [AC_def, sij_def, co_def, scale_def, As_comm t j, min_comm j i, max_comm j i, mul_comm (cc j), mul_comm √(cc j), mul_comm (CS t (max j _) _),
      show cerr j i = cerr i j by simp only [cerr_def]; congr! 1; ring_nf] using this hj hi h.symm (by omega) (by omega)
  --> o : j ≤ i
  replace h := And.intro o h.2
  --> h : j ≤ i ∧ md (bl j) (bl i) = 3
  rw [AC_def, max_eq_left o]; rw [min_eq_right o] at hn ⊢
  --> hn : j < n1
  --> ⊢ |As t i j - (co i j * ∑ l ∈ range n0, CS t (max i l) (min i l) * CS t (max j l) (min j l) + sij i j * wval (TN t j i))| ≤ cerr i j + scale i j * ((1200 * (lx (X + j) + ly (X + i)) + 9800) * ulp)
  have x {i} (hi : i < n0) := hi.trans H.dims.2.1
  --> x : ∀ {i : ℕ}, i < n0 → i < X
  have m {i} (hi : i < n0) : (X + i) % X = i := by simp [Nat.mod_eq_of_lt (x hi)]
  have ok := H.tn t ht j hn i hi
  --> ok : 1 - TN t j i + (TN t j i - 18446744073709551615) = 0
  have L {i} (hi : i < n0) := (H.lk _ (bl_spec (x hi)).1 _ (bl_spec (x hi)).1).2.1
  --> L : ∀ {i : ℕ}, i < n0 → bd (lk (bl i)) % 4 = 0
  have r : X + j < nr := by rw [nr_def]; /-> ⊢ X + j < X + min n0 n1 -/ omega
  have e := prodA_eq (g := 2) (K := min (lk (bl i)) (lk (bl j))) ht (x hi) (by decide) r (by rw [m hj]; /-> ⊢ min (lk (bl i)) (lk (bl j)) ≤ lk (bl j) -/ omega)
    (min_rec' (bd · % 4 = 0) (L hi) (L hj)) (by
      --> ⊢ bd (min (lk (bl i)) (lk (bl j))) ≤ yn (t * 128 + (bl i * 4 + 2))
      obtain ⟨I, hI, a, ha, rfl⟩ := bl_cases (x hi)
      --> I : ℕ;  hI : I < nb;  a : ℕ;  ha : a < sz I;  hi : bd I + a < n0;  o : j ≤ bd I + a
      --> h : j ≤ bd I + a ∧ md (bl j) (bl (bd I + a)) = 3
      --> ok : 1 - TN t j (bd I + a) + (TN t j (bd I + a) - 18446744073709551615) = 0
      --> ⊢ bd (min (lk (bl (bd I + a))) (lk (bl j))) ≤ yn (t * 128 + (bl (bd I + a) * 4 + 2))
      rw [H.bl I hI a ha]; /-> ⊢ bd (min (lk I) (lk (bl j))) ≤ yn (t * 128 + (I * 4 + 2)) -/ exact (bd_mono (min_le_left ..)).trans ((H.yn t ht I hI I hI).2.resolve_left (by omega)))
  --> e : prodA t (bl i * 4 + 2) (i - bd (bl i)) (X + j) (min (lk (bl i)) (lk (bl j))) = prodW t (X + j) (min (lk (bl i)) (lk (bl j))) fun l => EF t (st (2 / 2 * X + i) + l)
  rw [Nat.div_self two_pos, one_mul] at e
  --> e : … = prodW t (X + j) (min (lk (bl i)) (lk (bl j))) fun l => EF t (st (X + i) + l)
  rw [ok_iff, TN_def, if_pos h, min_comm, e] at ok
  --> ok : Ok (prodW t (X + j) (min (lk (bl i)) (lk (bl j))) fun l => EF t (st (X + i) + l))
  have n1 : bd (min (lk (bl i)) (lk (bl j))) ≤ ln (X + i) := by rw [ln_def, m hi]; /-> ⊢ bd (min (lk (bl i)) (lk (bl j))) ≤ bd (lk (bl i)) -/ exact bd_mono (min_le_left ..)
  have w := (wd_prod ht r (by rw [m hj]; omega) (fun l h => wd_E ht (by omega) (h.trans_le n1))
    ((sum_row ht _ _ n1).trans (ly_def _).ge) (.inl ok) (sum_cut (n1.trans (ln_le _)) fun l hl k => by
      --> l : ℕ;  hl : l < X;  k : bd (min (lk (bl i)) (lk (bl j))) ≤ l
      --> ⊢ px (X + j) l * Vs t (pos ((X + j) % X) l) * (py (X + i) l * Vs t (pos ((X + i) % X) l)) = 0
      rw [bd_mono.map_min, min_le_iff, ← ln_eq (x hi), ← ln_eq (x hj)] at k
      --> k : ln i ≤ l ∨ ln j ≤ l
      rcases k with k | k <;> simp only [m, hi, hj, pos_zero _ hl k, x, Vs_zero, mul_zero, zero_mul])).1.2
  --> w : |wval (prodW t (X + j) (min (lk (bl i)) (lk (bl j))) fun l => EF t (st (X + i) + l)) - ∑ i_1 ∈ range X, px (X + j) i_1 * Vs t (pos ((X + j) % X) i_1) * (py (X + i) i_1 * Vs t (pos ((X + i) % X) i_1))| ≤ (1200 * (lx (X + j) + ly (X + i)) + 9800) * ulp
  have c1 := cc_pos (x hi); have c2 := cc_pos (x hj); have c3 := cc_pos H.dims.2.2.1
  --> c1 : 0 < cc i;  c2 : 0 < cc j;  c3 : 0 < cc top
  refine le_of_eq_of_le (congr_arg _ ?_) ((abs_add_le ..).trans (add_le_add (CS_err ht (x hi) (x hj))
    (abs_mul_le (abs_of_pos (by rw [scale_def]; positivity)).le ((abs_sub_comm ..).trans_le w))))
  --> ⊢ … = ∑ l ∈ range n0, (Es t i l * Ys t j l - co i j * (CS t (max i l) (min i l) * CS t (max j l) (min j l))) + scale i j * (∑ i_1 ∈ range X, px (X + j) i_1 * Vs t (pos ((X + j) % X) i_1) * (py (X + i) i_1 * Vs t (pos ((X + i) % X) i_1)) - wval (prodW t (X + j) (min (lk (bl i)) (lk (bl j))) fun l => EF t (st (X + i) + l)))
  rw [TN_def, if_pos h, min_comm, e, sij_def, mul_sub, sum_sub_distrib, ← mul_sum, sub_add_sub_comm, sub_left_inj, ← sub_eq_iff_eq_add, mul_sum, As, ← sum_sub_distrib]
  --> ⊢ ∑ x ∈ range X, (Es t i x * Ys t j x - scale i j * (px (X + j) x * Vs t (pos ((X + j) % X) x) * (py (X + i) x * Vs t (pos ((X + i) % X) x)))) = ∑ x ∈ range n0, Es t i x * Ys t j x
  simp only [px_def, py_def, m hi, m hj, add_lt_iff_neg_left, Nat.not_lt_zero, if_false, Nat.add_sub_cancel_left, Es, Ys]
  --> ⊢ ∑ x ∈ range X, (th i x * Vs t (pos i x) * (cc x * (th j x * Vs t (pos j x))) - scale i j * ((if x < n0 then 0 else th j x * cc j / cc top) * cc x / cc top * Vs t (pos j x) * ((if x < n0 then 0 else th i x * cc i / cc top) * Vs t (pos i x)))) = ∑ x ∈ range n0, th i x * Vs t (pos i x) * (cc x * (th j x * Vs t (pos j x)))
  refine (sum_cut H.dims.2.1.le fun l _ hl => ?_).symm.trans (sum_lt_congr fun l hl => by simp [hl])
  --> l : ℕ;  x✝ : l < X;  hl : n0 ≤ l
  --> ⊢ th i l * Vs t (pos i l) * (cc l * (th j l * Vs t (pos j l))) - scale i j * ((if l < n0 then 0 else th j l * cc j / cc top) * cc l / cc top * Vs t (pos j l) * ((if l < n0 then 0 else th i l * cc i / cc top) * Vs t (pos i l))) = 0
  simp only [if_neg hl.not_gt, scale_def]; field_simp; /-> ⊢ th i l * Vs t (pos i l) * cc l * th j l * Vs t (pos j l) * (1 - 1) = 0 -/ ring

lemma T3_le (h : ∀ t < ns, Wd (AU (t * nv + p)) (wval (AU (t * nv + p))) 0 ∧ |wval (AU (t * nv + p))| ≤ 1.9) (e) :
    (q3 e fun t => wval (AU (t * nv + p))) ≤ T3 p e := by
  rw [T3_def]; split_ifs with k; swap
  --> k : ¬(G1ok p e + G2ok p e + G3ok p e + G4ok p e = 0 ∧ 1 - gdot p e + (gdot p e - 18446744073709551615) = 0)
  --> ⊢ (q3 e fun t => wval (AU (t * nv + p))) ≤ lam * (WW * 4)
  · refine (le_abs_self _).trans ((q3_err e _ 0).1.trans (mul_le_mul_of_nonneg_left ?_ lam_nonneg))
    --> ⊢ (qa fun t => wval (AU (t * nv + p))) ≤ WW * 4
    simp only [qa, ws_def, sum_slot]; rw [WW_def, sum_mul]
    --> ⊢ ∑ s ∈ range dS, |ww s| * wval (AU (sl s * nv + p)) ^ 2 ≤ ∑ i ∈ range dS, |ww i| * 4
    exact sum_lt_le fun s hs => by grw [← sq_abs, (h _ (H.sl s hs).1).1.two]; /-> s : ℕ;  hs : s < dS  ⊢ |ww s| * 2 ^ 2 ≤ |ww s| * 4 -/ norm_num
  --> k : G1ok p e + G2ok p e + G3ok p e + G4ok p e = 0 ∧ 1 - gdot p e + (gdot p e - 18446744073709551615) = 0
  --> ⊢ (q3 e fun t => wval (AU (t * nv + p))) ≤ wval (gdot p e) + ↑(G5 p e 0 dS 2) / 16 * ulp
  obtain ⟨k, ok⟩ := k
  --> k : G1ok p e + G2ok p e + G3ok p e + G4ok p e = 0
  --> ok : 1 - gdot p e + (gdot p e - 18446744073709551615) = 0
  simp only [Nat.add_eq_zero_iff, G1ok_def, G2ok_def, G3ok_def, G4ok_def, G1bad_def, G2bad_def, G3bad_def, G4bad_def, all_ok,
    zero_add, rG1_def, rG2_def, rG3_def, rG4_def] at k
  --> k : (((∀ l < m3 * (1 * (Q * m1) * Q), Ok (G1 p e l)) ∧ ∀ l < Q * (m3 * (1 * (Q * m1))), Ok (G2 p e l)) ∧ ∀ l < m1 * (Q * m3 * 1 * Q), Ok (G3 p e l)) ∧ ∀ l < Q * (m1 * (Q * m3 * 1)), Ok (G4 p e l)
  simp only [ok_iff, gdot_def, G5_def, if_true, if_false, one_ne_zero, Nat.reduceEqDiff, ← dotW.eq_1] at ok ⊢
  --> ok : Ok (dotW dS (fun l => pack (G0 p e l)) (G4 p e))
  --> ⊢ … ≤ wval (dotW dS (fun l => pack (G0 p e l)) (G4 p e)) + ↑(∑ x ∈ range dS, (pack (G0 p e x) / 35184372088832 + mag (G4 p e x) / 9007199254740992 + 131)) / 16 * ulp
  have g (s) (hs : s < 1 * (Q * m1 * (Q * m3))) : Wd (G0 p e s) (lf e (fun t => wval (AU (t * nv + p))) s) 22 := by simpa only [G0_def] using wd_lf h e hs
  have g' (s) (hs : s < dS) := (g s (by rwa [one_mul, ← dS_def])).pack
  --> g' : ∀ s < dS, |sval (pack (G0 p e s)) - lf e (fun t => wval (AU (t * nv + p))) s| ≤ (22 + 1) * ulp
  refine sub_le_iff_le_add'.1 (abs_sub_le_iff.1 (Wd.dot (eb := 7540) (fun s hs => ⟨?_, g' s hs⟩) (fun s hs => ?_) ?_ (.inl ok)).2).2
  --> s : ℕ;  hs : s < dS  ⊢ |lf e (fun t => wval (AU (t * nv + p))) s| + (22 + 1) * ulp ≤ 2
  · grw [lf, abs_mul_le (H.wd s hs).1 (abs_mul_le (abs_neg_one_pow _).le (h _ (H.sl s hs).1).2), ulp]; /-> ⊢ 1.001 * (1 * 1.9) + (22 + 1) * (1 / 4611686018427387904) ≤ 2 -/ norm_num
  --> s : ℕ;  hs : s < dS
  --> ⊢ Wd (G4 p e s) (∑ t ∈ range dS, kron 2 Q s t * lf e (fun t => wval (AU (t * nv + p))) t) 7540
  · rw [dS_def] at hs
    --> hs : s < Q * m1 * (Q * m3)
    simpa only [zero_mul, zero_add, mul_one, add_zero, ← dS_def, ← kron_eq, two_ne_zero, if_false] using
      (fourG _ e).wd (by simp [nin_def, nout_def, nq, nd]) k.1 g hs one_pos (k.2 _ (by linarith only [hs]))
  --> ⊢ ∑ l ∈ range dS, (|lf e (fun t => wval (AU (t * nv + p))) l| * 7540 + |wval (G4 p e l)| * (22 + 1) + 8) ≤ …
  rw [Nat.cast_sum, sum_div]; refine sum_lt_le fun s hs => ?_
  --> s : ℕ;  hs : s < dS
  --> ⊢ |lf e (fun t => wval (AU (t * nv + p))) s| * 7540 + |wval (G4 p e s)| * (22 + 1) + 8 ≤ ↑(pack (G0 p e s) / 35184372088832 + mag (G4 p e s) / 9007199254740992 + 131) / 16
  have h1 := (abs_sub_abs_le_abs_sub ..).trans ((abs_sub_comm ..).trans_le (g' s hs))
  --> h1 : |lf e (fun t => wval (AU (t * nv + p))) s| - |sval (pack (G0 p e s))| ≤ (22 + 1) * ulp
  have h2 := abs_val (G4 p e s)
  --> h2 : |wval (G4 p e s)| ≤ (↑(mag (G4 p e s)) + 1) * ulp
  rw [abs_sval] at h1; rw [ulp] at h1 h2; generalize pack _ = x, mag _ = y at h1 h2 ⊢
  --> x y : ℕ;  h1 : … - ↑x * (1 / 4611686018427387904) ≤ (22 + 1) * (1 / 4611686018427387904)
  --> h2 : |wval (G4 p e s)| ≤ (↑y + 1) * (1 / 4611686018427387904)
  --> ⊢ … ≤ ↑(x / 35184372088832 + y / 9007199254740992 + 131) / 16
  push_cast; linarith only [h1, h2, (div_err x (u := 35184372088832) (by decide)).2, (div_err y (u := 9007199254740992) (by decide)).2,
    x.cast_nonneg (α := ℝ), y.cast_nonneg (α := ℝ)]

lemma rough_err (hi : i < X) (hj : j < ln i) : |q2 (Au · i j) - ap2 1 i j| ≤ (4 * (ns * (ns + 26)) : ℕ) / ((22000 ^ 2 : ℕ) * ulp) * dl 0 i j ^ 2 := by
  have := mean_err (e := fun _ => 26) fun t ht => have w := (wd_AU ht hi hj).choose_spec.1
    ((Wd.sq w.1).mul (H.wq t ht) (by grw [abs_div, abs_pow, w.two]; norm_num) (by norm_num)).mono (by linarith [(H.wq t ht).1])
  --> this : |∑ l ∈ range ns, wv l * (wval (AU (l * nv + zu (st i + j))) ^ 2 / 4) - ↑ns * wval (∑ l ∈ range ns, mul1 (wq l) (9223372036854775808 + Numerics.mulhi (mag (AU (l * nv + zu (st i + j)))) (mag (AU (l * nv + zu (st i + j))))) / ns)| ≤ (∑ l ∈ range ns, 26 + ↑ns * ↑ns) * ulp
  refine le_of_eq_of_le (congr_arg _ ?_) ((abs_mul_le (abs_sq (2 * cc (max i j))).le this).trans_eq ?_)
  --> ⊢ (q2 fun x => Au x i j) - ap2 1 i j = (2 * cc (max i j)) ^ 2 * (∑ l ∈ range ns, wv l * (wval (AU (l * nv + zu (st i + j))) ^ 2 / 4) - ↑ns * wval (∑ l ∈ range ns, mul1 (wq l) (9223372036854775808 + Numerics.mulhi (mag (AU (l * nv + zu (st i + j)))) (mag (AU (l * nv + zu (st i + j))))) / ns))
  · simp only [ap2_def, one_ne_zero, if_false, if_true, Nat.reduceEqDiff, rough_def, q2, Au, hj, mul_sub, mul_sum]
    exact congr_arg₂ _ (sum_congr rfl fun _ _ => by ring) (by push_cast; /-> ⊢ cc (max i j) ^ 2 * (4 * ↑ns * wval (∑ x ∈ range ns, mul1 (wq x) (9223372036854775808 + Numerics.mulhi (mag (AU (x * nv + zu (st i + j)))) (mag (AU (x * nv + zu (st i + j))))) / ns)) = (2 * cc (max i j)) ^ 2 * (↑ns * wval (∑ x ∈ range ns, mul1 (wq x) (9223372036854775808 + Numerics.mulhi (mag (AU (x * nv + zu (st i + j)))) (mag (AU (x * nv + zu (st i + j))))) / ns)) -/ ring)
  --> ⊢ (2 * cc (max i j)) ^ 2 * ((∑ l ∈ range ns, 26 + ↑ns * ↑ns) * ulp) = …
  · simp [dl, ulp]; /-> ⊢ (2 * cc (max i j)) ^ 2 * ((↑ns * 26 + ↑ns * ↑ns) * 4611686018427387904⁻¹) = 4 * (↑ns * (↑ns + 26)) / (484000000 * 4611686018427387904⁻¹) * (cc (max i j) * 22000 * 4611686018427387904⁻¹) ^ 2 -/ ring

def ap3 (m i j : ℕ) : ℝ := if m < 2 then 0 else q3 (par i + par j) (Au · i j)
def t2 (i j : ℕ) : ℝ := q2 (As · i j)
def t3 (i j : ℕ) : ℝ := q3 (par i + par j) (As · i j)

section
variable (hI : I < nb) (hJ : J < nb) (hm : ¬mb I J = 0)
include hI hJ
lemma md_ln (h : ¬md I J = 0) (hi : i < sz I) (hj : j < sz J) : bd J + j < ln (bd I + i) :=
  ln_blk hI hi ▸ bd_lt ((H.md I hI J hJ).2.resolve_left (by omega)) hj
include hm
lemma WA_le : √(bs I J fun i j => qa (As · (bd I + i) (bd J + j))) ≤ WA I J := by
  rw [WA_def, if_neg hm]; /-> ⊢ … ≤ √(∑ t ∈ range ns, ws t * NA t (max I J) (min I J) ^ 2) -/ exact sqrt_le_sqrt (qa_blk fun t ht => by simpa only [blk] using As_le ht hI hJ)
lemma gap_blk {y : ℕ → ℕ → ℕ → ℝ} {N : ℕ → ℝ} {D} (h : ∀ t < ns, ‖bm I J fun i j => As t (bd I + i) (bd J + j) - y i j t‖ ≤ N t)
    (hD : D = √(∑ t ∈ range ns, ws t * N t ^ 2)) : (bs I J fun i j => gap (As · (bd I + i) (bd J + j)) (y i j)) ≤ D * (2 * WA I J + D) := by
  have k := (sqrt_le_sqrt (qa_blk (M := fun i j => (As · (bd I + i) (bd J + j)) - y i j) h)).trans hD.ge
  --> k : √(bs I J fun i j => qa ((fun x => As x (bd I + i) (bd J + j)) - y i j)) ≤ D
  obtain ⟨D0, k'⟩ := sqrt_le_iff.1 k
  --> D0 : 0 ≤ D;  k' : (bs I J fun i j => qa ((fun x => As x (bd I + i) (bd J + j)) - y i j)) ≤ D ^ 2
  simp only [gap, bs_add, bs_mul 2]
  --> ⊢ ((2 * bs I J fun i j => √(qa (… - y i j)) * √(qa fun x => As x (bd I + i) (bd J + j))) + bs I J fun i j => qa ((fun x => As x (bd I + i) (bd J + j)) - y i j)) ≤ D * (2 * WA I J + D)
  grw [(le_abs_self _).trans (bs_psd (fun _ _ => qa_nonneg _) (fun _ _ => qa_nonneg _) I J).le, k, k', WA_le hI hJ hm]; /-> ⊢ 2 * (D * WA I J) + D ^ 2 ≤ D * (2 * WA I J + D) -/ linarith only
lemma gap_A : (bs I J fun i j => gap (As · (bd I + i) (bd J + j)) (Au · (bd I + i) (bd J + j))) ≤ WD I J * (2 * WA I J + WD I J) :=
  gap_blk hI hJ hm (fun t ht => by simpa only [blk, bm_sub] using Au_le ht hI hJ) ((WD_def I J).trans (if_neg hm))

lemma E2_le : (bs I J fun i j => |t2 (bd I + i) (bd J + j) - ap2 (md I J) (bd I + i) (bd J + j)|) ≤ E2 I J := by
  have k := gap_A hI hJ hm
  --> k : (bs I J fun i j => gap (fun x => As x (bd I + i) (bd J + j)) fun x => Au x (bd I + i) (bd J + j)) ≤ WD I J * (2 * WA I J + WD I J)
  by_cases h1 : md I J = 1
  --> h1 : md I J = 1
  · simp only [E2_def, h1, one_ne_zero, if_false, if_true, Nat.reduceEqDiff]
    --> ⊢ (bs I J fun i j => |t2 (bd I + i) (bd J + j) - ap2 1 (bd I + i) (bd J + j)|) ≤ WD I J * (2 * WA I J + WD I J) + ↑(4 * (ns * (ns + 26))) / (↑(22000 ^ 2) * ulp) * rnd 0 I J ^ 2
    grw [← k, rnd_def, sq_sqrt (by positivity), ← bs, ← bs_mul, ← bs_add]
    --> ⊢ … ≤ bs I J fun i j => (gap (fun x => As x (bd I + i) (bd J + j)) fun x => Au x (bd I + i) (bd J + j)) + … * ((cc (max (bd I + i) (bd J + j)) * 22000 + ↑(22 * 0)) * ulp) ^ 2
    exact bs_le fun i hi j hj => (abs_sub_le ..).trans (add_le_add (q2_err _ _).2 (rough_err (in_X hI hi) (md_ln hI hJ (by omega) hi hj)))
  --> h1 : ¬md I J = 1
  simp only [E2_def, ap2_def, h1, if_false, add_zero]; split_ifs with h0 h3
  --> h0 : md I J = 0  ⊢ (bs I J fun i j => |t2 (bd I + i) (bd J + j) - 0|) ≤ WA I J ^ 2
  · exact (bs_le fun _ _ _ _ => by rw [sub_zero]; exact (q2_err _ 0).1).trans (sqrt_le_iff.1 (WA_le hI hJ hm)).2
  --> h0 : ¬md I J = 0;  h3 : md I J = 3
  --> ⊢ (bs I J fun i j => |t2 (bd I + i) (bd J + j) - fine (bd I + i) (bd J + j)|) ≤ WF I J * (2 * WA I J + WF I J)
  · have := (H.md I hI J hJ).1
    --> this : md I J ≠ 3 ∨ md J I = 3 ∧ bd I + sz I ≤ n0 ∧ bd J + sz J ≤ n0 ∧ min (bd I + sz I) (bd J + sz J) ≤ n1
    simp only [fine_def]
    --> ⊢ (bs I J fun i j => |t2 (bd I + i) (bd J + j) - ∑ t ∈ range ns, wv t * AC (bd I + i) (bd J + j) t ^ 2|) ≤ WF I J * (2 * WA I J + WF I J)
    refine (bs_le fun _ _ _ _ => (q2_err _ _).2).trans (gap_blk hI hJ hm (fun t ht => bm_le fun i hi j hj =>
      AC_err ht (by omega) (by omega) (by rw [H.bl I hI i hi, H.bl J hJ j hj]; omega) (by omega)) ?_)
    --> ⊢ WF I J = √(∑ t ∈ range ns, ws t * √(∑ i ∈ range (sz I), ∑ j ∈ range (sz J), (cerr (bd I + i) (bd J + j) + scale (bd I + i) (bd J + j) * ((1200 * (lx (X + min (bd I + i) (bd J + j)) + ly (X + max (bd I + i) (bd J + j))) + 9800) * ulp)) ^ 2) ^ 2)
    simp only [ws_def, sum_slot]; /-> ⊢ WF I J = √(∑ s ∈ range dS, |ww s| * …) -/ rw [WF_def, sq_sqrt (by positivity), WW_def, sum_mul]
  --> h0 : ¬md I J = 0;  h3 : ¬md I J = 3
  --> ⊢ (bs I J fun i j => |t2 (bd I + i) (bd J + j) - cc (max (bd I + i) (bd J + j)) ^ 2 * coarse (st (bd I + i) + (bd J + j))|) ≤ WD I J * (2 * WA I J + WD I J)
  refine (bs_le fun i hi j hj => le_of_eq_of_le ?_ (q2_err _ _).2).trans k
  --> i : ℕ;  hi : i < sz I;  j : ℕ;  hj : j < sz J
  --> ⊢ … = |(q2 fun x => As x (bd I + i) (bd J + j)) - q2 fun x => Au x (bd I + i) (bd J + j)|
  simp only [coarse_def, t2, q2, sum_mul, mul_sum, ← signed_eq, Au, md_ln hI hJ h0 hi hj, if_true]; congr! 3; /-> a✝ : x✝ ∈ range ns  ⊢ cc (max (bd I + i) (bd J + j)) ^ 2 * (wv x✝ * Numerics.signed (AU (x✝ * nv + zu (st (bd I + i) + (bd J + j)))) ^ 2 * ulp ^ 2) = wv x✝ * (cc (max (bd I + i) (bd J + j)) * (Numerics.signed (AU (x✝ * nv + zu (st (bd I + i) + (bd J + j)))) * ulp)) ^ 2 -/ ring

lemma E3_le : (bs I J fun i j => |t3 (bd I + i) (bd J + j) - ap3 (mt I J) (bd I + i) (bd J + j)|) ≤ lam * E3 I J := by
  have := lam_nonneg
  --> this : 0 ≤ lam
  simp only [E3_def, ap3]; split_ifs
  --> h✝ : mt I J < 2  ⊢ (bs I J fun i j => |t3 (bd I + i) (bd J + j) - 0|) ≤ lam * WA I J ^ 2
  · grw [← (sqrt_le_iff.1 (WA_le hI hJ hm)).2, ← bs_mul]; /-> ⊢ … ≤ bs I J fun i j => lam * qa fun x => As x (bd I + i) (bd J + j) -/ exact bs_le fun _ _ _ _ => by rw [sub_zero]; /-> x✝² : x✝³ < sz I;  x✝ : x✝¹ < sz J  ⊢ |t3 (bd I + x✝³) (bd J + x✝¹)| ≤ lam * qa fun x => As x (bd I + x✝³) (bd J + x✝¹) -/ exact (q3_err _ _ 0).1
  --> h✝ : ¬mt I J < 2
  --> ⊢ (bs I J fun i j => |t3 (bd I + i) (bd J + j) - q3 (par (bd I + i) + par (bd J + j)) fun x => Au x (bd I + i) (bd J + j)|) ≤ lam * (WD I J * (2 * WA I J + WD I J))
  · grw [← gap_A hI hJ hm, ← bs_mul]; /-> ⊢ … ≤ bs I J fun i j => lam * gap (fun x => As x (bd I + i) (bd J + j)) fun x => Au x (bd I + i) (bd J + j) -/ exact bs_le fun _ _ _ _ => (q3_err ..).2
end

lemma sym_err {F E : ℕ → ℕ → ℝ} (G : ℕ → ℕ → ℕ → ℝ) (w W : ℕ → ℕ → ℝ) {md : ℕ → ℕ → ℕ}
    (hE : ∀ {I J}, I < nb → J < nb → ¬mb I J = 0 → (bs I J fun i j => |F (bd I + i) (bd J + j) - G (md I J) (bd I + i) (bd J + j)|) ≤ E I J)
    (hs : ∀ i j, w i j * F i j = w j i * F j i)
    (hw : ∀ I < nb, ∀ J < nb, 0 ≤ W I J ∧ ∀ i < sz I, ∀ j < sz J, |w (bd I + i) (bd J + j)| ≤ W I J) :
    |(xs fun i j => w i j * F i j) - xs fun i j => w i j * (mult i j * G (md (bl i) (bl j)) i j)|
      ≤ ∑ I ∈ range nb, ∑ J ∈ range nb, mb I J * W I J * E I J := by
  rw [xs_sym fun i _ j _ => hs i j]; simp only [xs_bs, bs, ← sum_sub_distrib]
  --> ⊢ |∑ x ∈ range nb, ∑ x_1 ∈ range nb, ∑ x_2 ∈ range (sz x), ∑ x_3 ∈ range (sz x_1), (↑(mult (bd x + x_2) (bd x_1 + x_3)) * (w (bd x + x_2) (bd x_1 + x_3) * F (bd x + x_2) (bd x_1 + x_3)) - w (bd x + x_2) (bd x_1 + x_3) * (↑(mult (bd x + x_2) (bd x_1 + x_3)) * G (md (bl (bd x + x_2)) (bl (bd x_1 + x_3))) (bd x + x_2) (bd x_1 + x_3)))| ≤ …
  refine abs_sum_le fun I hI => abs_sum_le fun J hJ => ?_
  --> I : ℕ;  hI : I ∈ range nb;  J : ℕ;  hJ : J ∈ range nb
  --> ⊢ |∑ x ∈ range (sz I), ∑ x_1 ∈ range (sz J), (↑(mult (bd I + x) (bd J + x_1)) * (w (bd I + x) (bd J + x_1) * F (bd I + x) (bd J + x_1)) - w (bd I + x) (bd J + x_1) * (↑(mult (bd I + x) (bd J + x_1)) * G (md (bl (bd I + x)) (bl (bd J + x_1))) (bd I + x) (bd J + x_1)))| ≤ ↑(mb I J) * W I J * E I J
  rw [mem_range] at hI hJ
  --> hI : I < nb;  hJ : J < nb
  obtain ⟨w0, w1⟩ := hw I hI J hJ
  --> w0 : 0 ≤ W I J;  w1 : ∀ i < sz I, ∀ j < sz J, |w (bd I + i) (bd J + j)| ≤ W I J
  have k {x y : ℝ} (h : ¬mb I J = 0 → x ≤ y) : mb I J * W I J * x ≤ mb I J * W I J * y := by by_cases e : mb I J = 0; simp [e]; /-> e : ¬mb I J = 0 -/ grw [h e]
  grw [← k (hE hI hJ), ← bs_mul]
  --> ⊢ … ≤ bs I J fun i j => ↑(mb I J) * W I J * |F (bd I + i) (bd J + j) - G (md I J) (bd I + i) (bd J + j)|
  refine abs_sum_le fun i hi => abs_sum_le fun j hj => ?_
  --> i : ℕ;  hi : i ∈ range (sz I);  j : ℕ;  hj : j ∈ range (sz J)
  --> ⊢ |↑(mult (bd I + i) (bd J + j)) * (w (bd I + i) (bd J + j) * F (bd I + i) (bd J + j)) - w (bd I + i) (bd J + j) * (↑(mult (bd I + i) (bd J + j)) * G (md (bl (bd I + i)) (bl (bd J + j))) (bd I + i) (bd J + j))| ≤ (fun i j => …) i j
  rw [mem_range] at hi hj
  --> hi : i < sz I;  hj : j < sz J
  rw [mul_left_comm (w ..), ← mul_assoc, ← mul_assoc, ← mul_sub, H.bl I hI i hi, H.bl J hJ j hj]
  --> ⊢ |↑(mult (bd I + i) (bd J + j)) * w (bd I + i) (bd J + j) * (F (bd I + i) (bd J + j) - G (md I J) (bd I + i) (bd J + j))| ≤ …
  exact abs_mul_le (abs_mul_le (by simpa using mult_le hj) (w1 i hi j hj)) le_rfl

lemma t2_comm (i j) : t2 i j = t2 j i := by simp only [t2, As_comm _ i]
lemma cb_nonneg (I) : 0 ≤ cb I := cb_def I ▸ cc_nonneg _
lemma cb_le (hI : I < nb) (hi : i < sz I) : |cc (bd I + i)| ≤ cb I ∧ |(cc (bd I + i))⁻¹| ≤ (cc (bd I + sz I - 1))⁻¹ := by
  rw [abs_inv, abs_of_nonneg (cc_nonneg _)]
  --> ⊢ cc (bd I + i) ≤ cb I ∧ (cc (bd I + i))⁻¹ ≤ (cc (bd I + sz I - 1))⁻¹
  exact ⟨(H.cb I hI i hi).2, inv_anti₀ (cc_pos (by have := in_X hI (i := sz I - 1); omega)) (H.cb I hI i hi).1⟩

lemma a1_err : |(xs fun i j => cc i * cc j * t2 i j) - k2 - a1| ≤ err := by
  simp only [a1_def, sub_sub_sub_cancel_right, T2_def, if_mul, err_def]
  --> ⊢ |… - ∑ x ∈ range X, ∑ x_1 ∈ range X, cc x * cc x_1 * (↑(mult x x_1) * ap2 (md (bl x) (bl x_1)) x x_1)| ≤ ∑ I ∈ range nb, ∑ J ∈ range nb, ↑(mb I J) * (cb I * cb J) * E2 I J
  exact sym_err ap2 _ _ E2_le (fun i j => by rw [t2_comm, mul_comm (cc i)]) fun I hI J hJ =>
    ⟨mul_nonneg (cb_nonneg I) (cb_nonneg J), fun i hi j hj => abs_mul_le (cb_le hI hi).1 (cb_le hJ hj).1⟩

lemma s2_err : |(xs fun i j => (cc i / cc j + cc j / cc i) * t2 i j) - s2| ≤ err2 := by
  simp only [s2_def, T2_def, if_mul, err2_def, div_eq_mul_inv]
  --> ⊢ |(xs fun i j => (cc i * (cc j)⁻¹ + cc j * (cc i)⁻¹) * t2 i j) - ∑ x ∈ range X, ∑ x_1 ∈ range X, (cc x * (cc x_1)⁻¹ + cc x_1 * (cc x)⁻¹) * (↑(mult x x_1) * ap2 (md (bl x) (bl x_1)) x x_1)| ≤ ∑ x ∈ range nb, ∑ x_1 ∈ range nb, ↑(mb x x_1) * (cb x * (cc (bd x_1 + sz x_1 - 1))⁻¹ + cb x_1 * (cc (bd x + sz x - 1))⁻¹) * E2 x x_1
  exact sym_err ap2 _ _ E2_le (fun i j => by rw [t2_comm, add_comm]) fun I hI J hJ => ⟨by simp only [cb_def, cc_def]; /-> I : ℕ;  hI : I < nb;  J : ℕ;  hJ : J < nb  ⊢ 0 ≤ ↑(cn (bd I)) / 140737488355328 * (↑(cn (bd J + sz J - 1)) / 140737488355328)⁻¹ + ↑(cn (bd J)) / 140737488355328 * (↑(cn (bd I + sz I - 1)) / 140737488355328)⁻¹ -/ positivity,
    fun i hi j hj => (abs_add_le ..).trans (add_le_add (abs_mul_le (cb_le hI hi).1 (cb_le hJ hj).2) (abs_mul_le (cb_le hJ hj).1 (cb_le hI hi).2))⟩

lemma xs_le {f g : ℕ → ℕ → ℝ} (h : ∀ i < X, ∀ j < X, i ≤ j → f i j ≤ g i j) : (xs fun i j => mult i j * f i j) ≤ xs fun i j => mult i j * g i j :=
  sum_lt_le fun i hi => sum_lt_le fun j hj => mult_mul (h i hi j hj)

lemma t3_le : xs t3 ≤ xs TT + err3 := by
  have := (abs_le.1 (sym_err ap3 1 1 E3_le (fun i j => by simp [t3, As_comm _ i, add_comm]) (by simp))).2
  --> this : ((xs fun i j => 1 i j * t3 i j) - xs fun i j => 1 i j * (↑(mult i j) * ap3 (mt (bl i) (bl j)) i j)) ≤ ∑ I ∈ range nb, ∑ J ∈ range nb, ↑(mb I J) * 1 I J * (lam * E3 I J)
  simp only [Pi.one_apply, one_mul, mul_one, ← mul_assoc, ← err3_def, sub_le_iff_le_add'] at this
  --> this : (xs fun i j => t3 i j) ≤ (xs fun i j => ↑(mult i j) * ap3 (mt (bl i) (bl j)) i j) + err3
  refine this.trans (add_le_add (sum_lt_le fun i hi => sum_lt_le fun j hj => ?_) le_rfl)
  --> i : ℕ;  hi : i < X;  j : ℕ;  hj : j < X
  --> ⊢ (fun i j => ↑(mult i j) * ap3 (mt (bl i) (bl j)) i j) i j ≤ TT i j
  rw [TT_def, if_mul]; refine mult_mul fun _ => ?_
  --> x✝ : i ≤ j
  --> ⊢ ap3 (mt (bl i) (bl j)) i j ≤ if mt (bl i) (bl j) < 2 then 0 else cc (max i j) ^ 2 * T3 (zu (st i + j)) (par i + par j)
  rw [ap3]; split_ifs with h; /-> h : mt (bl i) (bl j) < 2  ⊢ 0 ≤ 0 -/ rfl
  --> h : ¬mt (bl i) (bl j) < 2
  --> ⊢ (q3 (par i + par j) fun x => Au x i j) ≤ cc (max i j) ^ 2 * T3 (zu (st i + j)) (par i + par j)
  have l := ln_eq hi ▸ (bl_spec hj).2.trans_le (bd_mono ((H.md _ (bl_spec hi).1 _ (bl_spec hj).1).2.resolve_left (by omega)))
  --> l : j < ln i
  grw [← T3_le fun t ht => wd_U ht hi l]; simp only [q3, qk, lf, Au, if_pos l, mul_sum]
  exact sum_lt_le fun _ _ => sum_lt_le fun _ _ => le_of_eq (by ring)

end
end BC.Nd

end

section -- BC.Ctm

/-! An approximate solution of Baxter's corner transfer matrix equations gives a row certificate. -/
quick
namespace BC
open Finset Matrix Real
open scoped Matrix.Norms.Frobenius
noncomputable section

variable {α ι κ S : Type} [Fintype α] [Fintype ι] [Fintype κ] [Fintype S] {N : ℕ}

def mps (N : ℕ) (E : α → Matrix ι ι ℝ) (a : Fin N → α) : ℝ := cyc fun i => E (a i)
def tm (E : α → Matrix ι ι ℝ) (F : α → Matrix κ κ ℝ) : Matrix (ι × κ) (ι × κ) ℝ :=
  of fun x y => ∑ a, E a x.1 y.1 * F a x.2 y.2
def hat (W : Ten α ℝ) (E : α → Matrix ι ι ℝ) (a : α) : Matrix (α × ι) (α × ι) ℝ :=
  of fun x y => ∑ b, W a b x.1 y.1 * E b x.2 y.2

omit [Fintype ι] [Fintype κ] in
lemma vc_sub (X Y : Matrix ι κ ℝ) : vc (X - Y) = vc X - vc Y := rfl

lemma row_mps (W : Ten α ℝ) (E : α → Matrix ι ι ℝ) : rowM W N *ᵥ mps N E = mps N (hat W E) := funext fun a =>
  (sum_congr rfl fun _ _ => cyc_mul ..).trans (cyc_sum fun i b (x y : α × ι) => W (a i) b x.1 y.1 * E b x.2 y.2)

lemma tm_vc (E : α → Matrix ι ι ℝ) (F : α → Matrix κ κ ℝ) (X x) :
    (tm E F *ᵥ vc X) x = ∑ p : α × κ, (E p.1 * X) x.1 p.2 * F p.1 x.2 p.2 := by
  simp only [mulVec, dotProduct, tm, of_apply, sum_mul, Matrix.mul_apply]
  --> ⊢ ∑ i, ∑ i_1, E i_1 x.1 i.1 * F i_1 x.2 i.2 * vc X i = ∑ p, ∑ i, E p.1 x.1 i * X i p.2 * F p.1 x.2 p.2
  rw [sum_comm, Fintype.sum_prod_type]; /-> ⊢ ∑ y, ∑ x_1, E y x.1 x_1.1 * F y x.2 x_1.2 * vc X x_1 = ∑ x_1, ∑ y, ∑ i, E (x_1, y).1 x.1 i * X i (x_1, y).2 * F (x_1, y).1 x.2 (x_1, y).2 -/ simp only [Fintype.sum_prod_type_right, vc, mul_right_comm]

omit [Fintype ι] [Fintype κ] in
lemma tm_tr {E : α → Matrix ι ι ℝ} {F : α → Matrix κ κ ℝ} (hE : ∀ a i j, E a i j = E a j i) (hF : ∀ a i j, F a i j = F a j i) :
    (tm E F)ᵀ = tm E F := by ext x y; /-> x y : ι × κ  ⊢ (tm E F)ᵀ x y = tm E F x y -/ simp [tm, hE _ x.1, hF _ x.2]

lemma tm_norm (E : α → Matrix ι ι ℝ) : ‖tm E E‖ ^ 2 = ∑ p : α × α, (vc (E p.1) ⬝ᵥ vc (E p.2)) ^ 2 := by
  rw [← nrm_vc, nrm_sq]
  --> ⊢ ∑ i, vc (tm E E) i ^ 2 = ∑ p, (vc (E p.1) ⬝ᵥ vc (E p.2)) ^ 2
  simp only [vc, tm, of_apply, dotProduct, sq, sum_mul_sum, ← Fintype.sum_prod_type']
  --> ⊢ ∑ x, E x.2.1 x.1.1.1 x.1.2.1 * E x.2.1 x.1.1.2 x.1.2.2 * (E x.2.2 x.1.1.1 x.1.2.1 * E x.2.2 x.1.1.2 x.1.2.2) = ∑ x, E x.1.1 x.2.1.1 x.2.1.2 * E x.1.2 x.2.1.1 x.2.1.2 * (E x.1.1 x.2.2.1 x.2.2.2 * E x.1.2 x.2.2.1 x.2.2.2)
  exact Fintype.sum_equiv (((Equiv.prodProdProdComm ..).prodCongr (.refl _)).trans (.prodComm _ _)) _ _ fun x => by simp; /-> x : ((ι × ι) × ι × ι) × α × α  ⊢ … = E x.2.1 x.1.1.1 x.1.2.1 * E x.2.2 x.1.1.1 x.1.2.1 * (E x.2.1 x.1.1.2 x.1.2.2 * E x.2.2 x.1.1.2 x.1.2.2) -/ ring

lemma tm_norm_le (E : α → Matrix ι ι ℝ) : ‖tm E E‖ ^ 2 ≤ (∑ a, ∑ i, ∑ j, E a i j ^ 2) ^ 2 := by
  rw [tm_norm, sq, sum_mul_sum, Fintype.sum_prod_type]; gcongr
  --> x : α;  a✝¹ : x ∈ univ;  y : α;  a✝ : y ∈ univ
  --> ⊢ (vc (E (x, y).1) ⬝ᵥ vc (E (x, y).2)) ^ 2 ≤ (∑ i, ∑ j, E x i j ^ 2) * ∑ i, ∑ j, E y i j ^ 2
  exact (sum_mul_sq_le_sq_mul_sq ..).trans (by simp only [Fintype.sum_prod_type]; /-> ⊢ (∑ x_1, ∑ y, vc (E x) (x_1, y) ^ 2) * ∑ x, ∑ y_1, vc (E y) (x, y_1) ^ 2 ≤ … -/ rfl)

lemma hat_norm [DecidableEq κ] {cl : α → κ} {W : Ten α ℝ} {m} (h : Maj cl W m) (E : α → Matrix ι ι ℝ) {e : κ → ℝ}
    (he : ∀ c, √(∑ a, if cl a = c then ∑ i, ∑ j, E a i j ^ 2 else 0) ≤ e c) :
    ‖tm (hat W E) (hat W E)‖ ^ 2 ≤ ∑ a, ∑ b, (∑ l, ∑ r, (∑ c, m a c l r * e c) * ∑ c, m b c l r * e c) ^ 2 := by
  have h1 : Blk (map4 cl) (unc W) (unc m) := fun c => (nrm_mono fun i => by split_ifs <;> simp).trans (h c)
  have h2 : Blk (Prod.map (fun _ : ι × ι => ()) cl) (fun p => vc (E p.2) p.1) (e ·.2) := fun c => by
    --> c : Unit × κ
    --> ⊢ (nrm fun i => if Prod.map (fun x => ()) cl i = c then (fun p => vc (E p.2) p.1) i else 0) ≤ (fun x => e x.2) c
    refine le_trans ?_ (he _)
    --> ⊢ … ≤ √(∑ a, if cl a = c.2 then ∑ i, ∑ j, E a i j ^ 2 else 0)
    rw [nrm_eq, Fintype.sum_prod_type_right]; /-> ⊢ √(∑ y, ∑ x, (if Prod.map (fun x => ()) cl (x, y) = c then (fun p => vc (E p.2) p.1) (x, y) else 0) ^ 2) ≤ … -/ simp [Prod.ext_iff, Fintype.sum_prod_type, vc]
  --> h2 : Blk (Prod.map (fun x => ()) cl) (fun p => vc (E p.2) p.1) fun x => e x.2
  have h3 := (h1.contract h2).re (α := α × (α × ι) × α × ι)
    ⟨fun x => ((x.1, x.2.1.1, x.2.2.1), x.2.1.2, x.2.2.2), fun x => (x.1.1, (x.1.2.1, x.2.1), x.1.2.2, x.2.2), fun _ => rfl, fun _ => rfl⟩
    (·, ()) (Prod.map cl fun x => (cl x.1.1, cl x.2.1)) fun _ => rfl
  --> h3 : Blk (Prod.map cl fun x => (cl x.1.1, cl x.2.1)) ((fun p => ∑ k, unc W (p.1, k) * vc (E (p.2, k).2) (p.2, k).1) ∘ ⇑{ toFun := fun x => ((x.1, x.2.1.1, x.2.2.1), x.2.1.2, x.2.2.2), invFun := fun x => (x.1.1, (x.1.2.1, x.2.1), x.1.2.2, x.2.2), left_inv := ⋯, right_inv := ⋯ }) ((fun p => ∑ k, unc m (p.1, k) * e (p.2, k).2) ∘ fun x => (x, ()))
  refine (tm_norm _).trans_le ((h3.contract h3).sq.trans ?_)
  --> ⊢ ∑ c, (∑ k, ((fun p => ∑ k, unc m (p.1, k) * e (p.2, k).2) ∘ fun x => (x, ())) (c.1, k) * ((fun p => ∑ k, unc m (p.1, k) * e (p.2, k).2) ∘ fun x => (x, ())) (c.2, k)) ^ 2 ≤ …
  simp only [Fintype.sum_prod_type]; /-> ⊢ ∑ x, ∑ x_1, (∑ x_2, ∑ x_3, ((fun p => ∑ x, unc m (p.1, x) * e x) ∘ fun x => (x, ())) (x, x_2, x_3) * ((fun p => ∑ x, unc m (p.1, x) * e x) ∘ fun x => (x, ())) (x_1, x_2, x_3)) ^ 2 ≤ … -/ rfl

variable [DecidableEq α] [DecidableEq ι]

omit [DecidableEq α] in
lemma mps_dot [DecidableEq κ] (hN : 0 < N) (E : α → Matrix ι ι ℝ) (F : α → Matrix κ κ ℝ) :
    mps N E ⬝ᵥ mps N F = (tm E F ^ N).trace :=
  ((sum_congr rfl fun _ _ => cyc_mul ..).trans (cyc_sum fun _ a (x y : ι × κ) => E a x.1 y.1 * F a x.2 y.2)).trans
    (cyc_const hN (tm E F))

lemma trace_le {T : Matrix ι ι ℝ} (hT : Tᵀ = T) (x : ι → ℝ) {γ a r : ℝ} (hN : 2 ≤ N) (g0 : 0 ≤ γ) (g1 : γ ≤ 0.9)
    (hs : ‖T‖ ^ 2 ≤ 0.999 + γ ^ 2) (h0 : 0.999 ≤ x ⬝ᵥ x) (a0 : -(γ * r ^ 2) ≤ a) (ha : x ⬝ᵥ T *ᵥ x - x ⬝ᵥ x ≤ a)
    (hr : nrm (T *ᵥ x - x) ≤ r) (sm : N * (a + r ^ 2 / (1 - γ)) ≤ 4e-7) :
    (T ^ N).trace ≤ 1 + (1.005 * (N * (a + r ^ 2 / (1 - γ))) + γ ^ N) := by
  obtain ⟨e⟩ := eig_exists hT
  --> e : Eig T
  have g2 : 0 < 1 - γ := by linarith
  have r2 := pow_le_pow_left₀ (nrm_nonneg _) hr 2
  --> r2 : nrm (T *ᵥ x - x) ^ 2 ≤ r ^ 2
  have b1 : r ^ 2 ≤ a + r ^ 2 / (1 - γ) := le_of_eq_of_le (neg_add_cancel_left ..).symm
    (add_le_add a0 ((le_div_iff₀ g2).2 (by linarith only [sq_nonneg (γ * r)])))
  clear a0
  have r3 : r ^ 2 ≤ 2e-7 := by
    have : (2 : ℝ) ≤ N := by exact_mod_cast hN
    linarith only [(mul_le_both this b1 (sq_nonneg r) N.cast_nonneg).trans sm]
  obtain ⟨i, hi⟩ : ∃ i, 0.9995 ≤ e.l i := by
    by_contra! hc
    --> hc : ∀ (i : ι), e.l i < 0.9995  ⊢ False
    have : 2.5e-7 * (x ⬝ᵥ x) ≤ nrm (T *ᵥ x - x) ^ 2 := by rw [e.m0, e.m2, mul_sum]; gcongr with i; /-> i : ι;  a✝ : i ∈ univ  ⊢ 25e-8 ≤ (e.l i - 1) ^ 2 -/ nlinarith only [hc i]
    linarith
  rw [fro_tr, hT, ← sq, e.trace_pow, ← add_sum_erase _ _ (mem_univ i)] at hs
  --> hs : e.l i ^ 2 + ∑ x ∈ univ.erase i, e.l x ^ 2 ≤ 0.999 + γ ^ 2
  replace hs : ∑ j ∈ univ.erase i, e.l j ^ 2 ≤ γ ^ 2 := by nlinarith only [hs, hi]
  have rest (j) (hj : j ∈ univ.erase i) := abs_le_of_sq_le_sq ((single_le_sum (fun j _ => sq_nonneg (e.l j)) hj).trans hs) g0
  --> rest : ∀ j ∈ univ.erase i, |e.l j| ≤ γ
  have b0 := (sq_nonneg r).trans b1
  --> b0 : 0 ≤ a + r ^ 2 / (1 - γ)
  clear b1
  have up := e.temple x i g1 (fun j hj => (abs_le.1 (rest j (by simpa))).2) h0 (by linarith) b0 (by gcongr ?_ + ?_ / _)
  --> up : e.l i ≤ 1 + 1.003 * (a + r ^ 2 / (1 - γ))
  generalize a + r ^ 2 / (1 - γ) = b at *
  --> b : ℝ;  sm : ↑N * b ≤ 4e-7;  b0 : 0 ≤ b;  up : e.l i ≤ 1 + 1.003 * b
  --> ⊢ (T ^ N).trace ≤ 1 + (1.005 * (↑N * b) + γ ^ N)
  rw [e.trace_pow, ← add_sum_erase _ _ (mem_univ i), ← add_assoc]
  --> ⊢ e.l i ^ N + ∑ x ∈ univ.erase i, e.l x ^ N ≤ 1 + 1.005 * (↑N * b) + γ ^ N
  apply add_le_add
  --> ⊢ e.l i ^ N ≤ 1 + 1.005 * (↑N * b)
  · refine (pow_le_pow_left₀ (by linarith) (by linarith [add_one_le_exp (1.003 * b)] : _ ≤ exp (1.003 * b)) N).trans ?_
    --> ⊢ rexp (1.003 * b) ^ N ≤ 1 + 1.005 * (↑N * b)
    rw [← exp_nat_mul]
    --> ⊢ rexp (↑N * (1.003 * b)) ≤ 1 + 1.005 * (↑N * b)
    exact (exp_le_lin (by positivity) (by linarith)).trans (by linarith [mul_nonneg N.cast_nonneg b0])
  --> ⊢ ∑ x ∈ univ.erase i, e.l x ^ N ≤ γ ^ N
  obtain ⟨N, rfl⟩ := Nat.exists_eq_add_of_le hN
  --> hN : 2 ≤ 2 + N;  sm : ↑(2 + N) * b ≤ 4e-7  ⊢ ∑ x ∈ univ.erase i, e.l x ^ (2 + N) ≤ γ ^ (2 + N)
  simp only [pow_add]
  --> ⊢ ∑ x ∈ univ.erase i, e.l x ^ 2 * e.l x ^ N ≤ γ ^ 2 * γ ^ N
  refine le_trans ?_ (mul_le_mul_of_nonneg_right hs (pow_nonneg g0 N))
  --> ⊢ ∑ x ∈ univ.erase i, e.l x ^ 2 * e.l x ^ N ≤ (∑ j ∈ univ.erase i, e.l j ^ 2) * γ ^ N
  rw [sum_mul]; gcongr ∑ j ∈ _, _ * ?_ with j hj
  --> j : ι;  hj : j ∈ univ.erase i  ⊢ e.l j ^ N ≤ γ ^ N
  exact (le_abs_self _).trans (by rw [abs_pow]; gcongr; /-> ⊢ |e.l j| ≤ γ -/ exact rest j hj)

lemma op_le (U : Matrix κ ι ℝ) {t o : ℝ} (t0 : 0 ≤ t) (ht : ∀ i, (Uᵀ * U) i i ≤ t) (ho : ‖Uᵀ * U - diagonal (Uᵀ * U).diag‖ ≤ o)
    (X : Matrix ι S ℝ) : ‖U * X‖ ≤ √(t + o) * ‖X‖ := by
  refine le_of_sq_le_sq ?_ (by positivity)
  --> ⊢ ‖U * X‖ ^ 2 ≤ (√(t + o) * ‖X‖) ^ 2
  rw [mul_pow, sq_sqrt (add_nonneg t0 ((norm_nonneg _).trans ho)), add_mul]
  --> ⊢ ‖U * X‖ ^ 2 ≤ t * ‖X‖ ^ 2 + o * ‖X‖ ^ 2
  calc _ = (Xᵀ * (diagonal (Uᵀ * U).diag * X)).trace + (Xᵀ * ((Uᵀ * U - diagonal (Uᵀ * U).diag) * X)).trace := by
        simp [fro_tr, Matrix.sub_mul, Matrix.mul_sub, Matrix.mul_assoc]
    _ ≤ _ := by
      gcongr
      --> ⊢ (Xᵀ * (diagonal (Uᵀ * U).diag * X)).trace ≤ t * ‖X‖ ^ 2
      · rw [← vc_dot, ← nrm_vc, nrm_sq, mul_sum]; refine sum_le_sum fun x _ => ?_
        --> x : ι × S;  x✝ : x ∈ univ  ⊢ vc X x * vc (diagonal (Uᵀ * U).diag * X) x ≤ t * vc X x ^ 2
        simp only [vc, diagonal_mul, diag_apply]; /-> ⊢ X x.1 x.2 * ((Uᵀ * U) x.1 x.1 * X x.1 x.2) ≤ t * X x.1 x.2 ^ 2 -/ nlinarith only [ht x.1, sq_nonneg (X x.1 x.2)]
      --> ⊢ (Xᵀ * ((Uᵀ * U - diagonal (Uᵀ * U).diag) * X)).trace ≤ o * ‖X‖ ^ 2
      · grw [le_abs_self (trace _), abs_tr, frobenius_norm_mul, ho, frobenius_norm_transpose]; /-> ⊢ ‖X‖ * (o * ‖X‖) ≤ o * ‖X‖ ^ 2 -/ linarith

namespace Ctm
variable (C : Ctm S α ι)
def Es (s : S) (i j : ι) : ℝ := ∑ a, C.u s a * C.E a i j
def A (s : S) (i j : ι) : ℝ := ∑ k, C.Es s i k * (C.c k * C.Es s j k)
def H (a : α) (i j : ι) : ℝ := ∑ s, C.w s * C.u s a * ∑ k, C.A s i k * (C.c k * C.Es s j k)
def G (i j : ι) : ℝ := ∑ a, ∑ k, C.c k * C.E a i k * (C.c k * C.E a j k)
def R0 (i j : ι) : ℝ := C.G i j - if i = j then C.c i ^ 2 else 0
def t2 (i j : ι) : ℝ := ∑ s, C.w s * C.A s i j ^ 2
def t3 (i j : ι) : ℝ := ∑ s, C.w s * C.A s i j * ∑ t, C.w t * (∑ a, C.u s a * C.u t a) ^ 2 * C.A t i j
def Y : Matrix (α × ι) ι ℝ := of fun x j => C.c x.2 * C.E x.1 j x.2
def M : Matrix (α × ι) (α × ι) ℝ := of fun x y => ∑ s, C.w s * C.u s x.1 * (C.A s x.2 y.2 * C.u s y.1)
def F := hat (cpt C.w C.u) C.E

lemma Es_sym (s i j) : C.Es s i j = C.Es s j i := by simp only [Es, C.sym _ i]
lemma A_sym (s i j) : C.A s i j = C.A s j i := sum_congr rfl fun _ _ => by ring
lemma G_sym (i j) : C.G i j = C.G j i := sum_congr rfl fun _ _ => sum_congr rfl fun _ _ => by ring
lemma H_sym (a i j) : C.H a i j = C.H a j i := by
  refine sum_congr rfl fun s _ => congr_arg _ ?_
  --> s : S;  x✝ : s ∈ univ
  --> ⊢ ∑ k, C.A s i k * (C.c k * C.Es s j k) = ∑ k, C.A s j k * (C.c k * C.Es s i k)
  simp only [A, sum_mul]; rw [sum_comm]
  --> ⊢ ∑ y, ∑ x, C.Es s i y * (C.c y * C.Es s x y) * (C.c x * C.Es s j x) = ∑ k, ∑ i_1, C.Es s j i_1 * (C.c i_1 * C.Es s k i_1) * (C.c k * C.Es s i k)
  exact sum_congr rfl fun k _ => sum_congr rfl fun l _ => by rw [C.Es_sym s l k]; /-> k : ι;  x✝¹ : k ∈ univ;  l : ι;  x✝ : l ∈ univ  ⊢ C.Es s i k * (C.c k * C.Es s k l) * (C.c l * C.Es s j l) = C.Es s j l * (C.c l * C.Es s k l) * (C.c k * C.Es s i k) -/ ring
lemma M_tr : C.Mᵀ = C.M := by ext x y; /-> x y : α × ι  ⊢ C.Mᵀ x y = C.M x y -/ exact sum_congr rfl fun s _ => by rw [A_sym]; /-> s : S;  x✝ : s ∈ univ  ⊢ C.w s * C.u s y.1 * (C.A s x.2 y.2 * C.u s x.1) = C.w s * C.u s x.1 * (C.A s x.2 y.2 * C.u s y.1) -/ ring
lemma F_eq (a x y) : C.F a x y = ∑ s, C.w s * C.u s x.1 * C.u s a * (C.Es s x.2 y.2 * C.u s y.1) := by
  simp only [F, hat, of_apply, cpt, Es, sum_mul, mul_sum]; rw [sum_comm]
  --> ⊢ ∑ y_1, ∑ x_1, C.w y_1 * (C.u y_1 a * C.u y_1 x_1 * (C.u y_1 x.1 * C.u y_1 y.1)) * C.E x_1 x.2 y.2 = ∑ x_1, ∑ i, C.w x_1 * C.u x_1 x.1 * C.u x_1 a * (C.u x_1 i * C.E i x.2 y.2 * C.u x_1 y.1)
  exact sum_congr rfl fun _ _ => sum_congr rfl fun _ _ => by ring
lemma F_sym (a x y) : C.F a x y = C.F a y x := by
  rw [F_eq, F_eq]; /-> ⊢ ∑ s, C.w s * C.u s x.1 * C.u s a * (C.Es s x.2 y.2 * C.u s y.1) = ∑ s, C.w s * C.u s y.1 * C.u s a * (C.Es s y.2 x.2 * C.u s x.1) -/ exact sum_congr rfl fun _ _ => by rw [Es_sym]; /-> x✝¹ : S;  x✝ : x✝¹ ∈ univ  ⊢ C.w x✝¹ * C.u x✝¹ x.1 * C.u x✝¹ a * (C.Es x✝¹ y.2 x.2 * C.u x✝¹ y.1) = C.w x✝¹ * C.u x✝¹ y.1 * C.u x✝¹ a * (C.Es x✝¹ y.2 x.2 * C.u x✝¹ x.1) -/ ring
lemma mul_Y (f : S → ℝ) (g : S → ι → ℝ) (j) :
    ∑ y, (∑ s, f s * (g s y.2 * C.u s y.1)) * C.Y y j = ∑ s, f s * ∑ k, g s k * (C.c k * C.Es s j k) := by
  simp only [sum_mul]; rw [sum_comm]; simp only [Fintype.sum_prod_type_right, Es, mul_sum, Y, of_apply]
  --> ⊢ ∑ y, ∑ x, ∑ x_1, f y * (g y x * C.u y x_1) * (C.c x * C.E x_1 j x) = ∑ x, ∑ x_1, ∑ i, f x * (g x x_1 * (C.c x_1 * (C.u x i * C.E i j x_1)))
  exact sum_congr rfl fun _ _ => sum_congr rfl fun _ _ => sum_congr rfl fun _ _ => by ring
lemma F_Y (a x j) : (C.F a * C.Y) x j = C.M x (a, j) := by
  simp only [Matrix.mul_apply, F_eq]; rw [C.mul_Y _ (C.Es · x.2)]
  --> ⊢ ∑ s, C.w s * C.u s x.1 * C.u s a * ∑ k, C.Es s x.2 k * (C.c k * C.Es s j k) = C.M x (a, j)
  exact sum_congr rfl fun _ _ => by rw [A]; /-> x✝¹ : S;  x✝ : x✝¹ ∈ univ  ⊢ C.w x✝¹ * C.u x✝¹ x.1 * C.u x✝¹ a * ∑ k, C.Es x✝¹ x.2 k * (C.c k * C.Es x✝¹ j k) = C.w x✝¹ * C.u x✝¹ x.1 * ((∑ k, C.Es x✝¹ x.2 k * (C.c k * C.Es x✝¹ (a, j).2 k)) * C.u x✝¹ (a, j).1) -/ ring
lemma M_Y (x j) : (C.M * C.Y) x j = C.H x.1 x.2 j := C.mul_Y _ (C.A · x.2) j
lemma Y_Y (i j) : (C.Yᵀ * C.Y) i j = C.G i j := Fintype.sum_prod_type _
lemma Y_M_Y (j) : (C.Yᵀ * (C.M * C.Y)) j j = ∑ i, C.c i * C.t2 i j := by
  refine Eq.trans (sum_congr rfl fun y _ => ?_) ((C.mul_Y C.w (fun s l => ∑ k, C.A s j k * (C.c k * C.Es s l k)) j).trans ?_)
  --> y : α × ι;  x✝ : y ∈ univ
  --> ⊢ (fun j_1 => C.Yᵀ j j_1) y * (fun j_1 => (C.M * C.Y) j_1 j) y = (∑ s, C.w s * ((∑ k, C.A s j k * (C.c k * C.Es s y.2 k)) * C.u s y.1)) * C.Y y j
  · simp only [M_Y, transpose_apply]; rw [mul_comm, H_sym]; congr 1; /-> ⊢ C.H y.1 j y.2 = ∑ s, C.w s * ((∑ k, C.A s j k * (C.c k * C.Es s y.2 k)) * C.u s y.1) -/ exact sum_congr rfl fun _ _ => by ring
  --> ⊢ ∑ s, C.w s * ∑ k, (∑ k_1, C.A s j k_1 * (C.c k_1 * C.Es s k k_1)) * (C.c k * C.Es s j k) = ∑ i, C.c i * C.t2 i j
  simp only [t2, mul_sum, sum_mul]; rw [eq_comm, sum_comm]; refine sum_congr rfl fun s _ => ?_
  --> s : S;  x✝ : s ∈ univ
  --> ⊢ ∑ x, C.c x * (C.w s * C.A s x j ^ 2) = ∑ x, ∑ i, C.w s * (C.A s j i * (C.c i * C.Es s x i) * (C.c x * C.Es s j x))
  rw [sum_comm]; refine sum_congr rfl fun i _ => ?_
  --> i : ι;  x✝ : i ∈ univ
  --> ⊢ C.c i * (C.w s * C.A s i j ^ 2) = ∑ x, C.w s * (C.A s j i * (C.c i * C.Es s x i) * (C.c x * C.Es s j x))
  rw [sq, C.A_sym s j]; nth_rw 2 [A]; simp only [mul_sum]
  --> ⊢ ∑ i_1, C.c i * (C.w s * (C.A s i j * (C.Es s i i_1 * (C.c i_1 * C.Es s j i_1)))) = ∑ x, C.w s * (C.A s i j * (C.c i * C.Es s x i) * (C.c x * C.Es s j x))
  exact sum_congr rfl fun k _ => by rw [C.Es_sym s k]; /-> k : ι;  x✝ : k ∈ univ  ⊢ C.c i * (C.w s * (C.A s i j * (C.Es s i k * (C.c k * C.Es s j k)))) = C.w s * (C.A s i j * (C.c i * C.Es s i k) * (C.c k * C.Es s j k)) -/ ring

def U := C.Y * diagonal C.c⁻¹
def D := C.M - C.U * C.Yᵀ
lemma c_inv : diagonal C.c⁻¹ * diagonal C.c = 1 := by simp [(C.pos _).ne']
lemma Y_eq : C.Y = C.U * diagonal C.c := by rw [U, Matrix.mul_assoc, c_inv, Matrix.mul_one]
lemma U_U (i j) : (C.Uᵀ * C.U) i j = C.G i j / (C.c i * C.c j) := by
  rw [U, transpose_mul, diagonal_transpose, Matrix.mul_assoc, diagonal_mul, ← Matrix.mul_assoc, mul_diagonal, Y_Y]; simp; /-> ⊢ (C.c i)⁻¹ * (C.G i j * (C.c j)⁻¹) = C.G i j / (C.c i * C.c j) -/ ring
lemma Y_diag (d : ι → ℝ) (X : Matrix (α × ι) ι ℝ) : ((C.Y * diagonal d)ᵀ * X).trace = ∑ j, d j * (C.Yᵀ * X) j j := by
  simp only [transpose_mul, diagonal_transpose, Matrix.mul_assoc, trace, diag_apply, diagonal_mul]

lemma D_sq : ‖C.D‖ ^ 2 = ∑ j, ∑ i, (C.t3 i j - 2 * (C.c i / C.c j) * C.t2 i j) + ∑ j, ∑ i, C.G i j ^ 2 / (C.c i * C.c j) := by
  have k1 : vc C.M ⬝ᵥ vc C.M = ∑ j, ∑ i, C.t3 i j := by
    simp only [dotProduct, vc, M, of_apply, t3, sq, mul_sum, sum_mul]; simp only [← Fintype.sum_prod_type']
    --> ⊢ ∑ x, C.w x.2.2 * C.u x.2.2 x.1.1.1 * (C.A x.2.2 x.1.1.2 x.1.2.2 * C.u x.2.2 x.1.2.1) * (C.w x.2.1 * C.u x.2.1 x.1.1.1 * (C.A x.2.1 x.1.1.2 x.1.2.2 * C.u x.2.1 x.1.2.1)) = ∑ x, C.w x.2.2.1 * C.A x.2.2.1 x.2.1 x.1 * (C.w x.2.2.2.1 * (C.u x.2.2.1 x.2.2.2.2.2 * C.u x.2.2.2.1 x.2.2.2.2.2 * (C.u x.2.2.1 x.2.2.2.2.1 * C.u x.2.2.2.1 x.2.2.2.2.1)) * C.A x.2.2.2.1 x.2.1 x.1)
    exact Fintype.sum_equiv ⟨fun x => (x.1.2.2, x.1.1.2, x.2.1, x.2.2, x.1.1.1, x.1.2.1),
      fun x => (((x.2.2.2.2.1, x.2.1), x.2.2.2.2.2, x.1), x.2.2.1, x.2.2.2.1), fun _ => rfl, fun _ => rfl⟩ _ _ fun x => by
        --> x : ((α × ι) × α × ι) × S × S  ⊢ (long)
        simp only [Equiv.coe_fn_mk]; /-> ⊢ … = C.w x.2.1 * C.A x.2.1 x.1.1.2 x.1.2.2 * (C.w x.2.2 * (C.u x.2.1 x.1.2.1 * C.u x.2.2 x.1.2.1 * (C.u x.2.1 x.1.1.1 * C.u x.2.2 x.1.1.1)) * C.A x.2.2 x.1.1.2 x.1.2.2) -/ ring
  have k2 : vc (C.U * C.Yᵀ) ⬝ᵥ vc C.M = ∑ j, ∑ i, C.c i / C.c j * C.t2 i j := by
    rw [vc_dot, transpose_mul, Matrix.mul_assoc, trace_mul_comm, Matrix.mul_assoc, U, Y_diag]
    --> ⊢ ∑ j, C.c⁻¹ j * (C.Yᵀ * (C.M * C.Yᵀᵀ)) j j = ∑ j, ∑ i, C.c i / C.c j * C.t2 i j
    simp only [transpose_transpose, Y_M_Y, mul_sum, Pi.inv_apply, div_eq_inv_mul, mul_assoc]
  have k3 : vc (C.U * C.Yᵀ) ⬝ᵥ vc (C.U * C.Yᵀ) = ∑ j, ∑ i, C.G i j ^ 2 / (C.c i * C.c j) := by
    rw [vc_dot, transpose_mul, Matrix.mul_assoc, trace_mul_comm, ← Matrix.mul_assoc, Matrix.mul_assoc]
    --> ⊢ (C.Uᵀ * C.U * (C.Yᵀ * C.Yᵀᵀ)).trace = ∑ j, ∑ i, C.G i j ^ 2 / (C.c i * C.c j)
    refine sum_congr rfl fun j _ => sum_congr rfl fun i _ => ?_
    --> j : ι;  x✝¹ : j ∈ univ;  i : ι;  x✝ : i ∈ univ
    --> ⊢ (fun j_1 => (C.Uᵀ * C.U) j j_1) i * (fun j_1 => (C.Yᵀ * C.Yᵀᵀ) j_1 j) i = C.G i j ^ 2 / (C.c i * C.c j)
    simp only [transpose_transpose, U_U, Y_Y, C.G_sym j i]; /-> ⊢ C.G i j / (C.c j * C.c i) * C.G i j = C.G i j ^ 2 / (C.c i * C.c j) -/ ring
  rw [← nrm_vc, ← dot_self, show vc C.D = vc C.M - vc (C.U * C.Yᵀ) from rfl]
  --> ⊢ (vc C.M - vc (C.U * C.Yᵀ)) ⬝ᵥ (vc C.M - vc (C.U * C.Yᵀ)) = …
  simp only [dotProduct_sub, sub_dotProduct, k1, k2, k3, (dotProduct_comm _ _).trans k2, sum_sub_distrib, mul_assoc, ← mul_sum]
  --> ⊢ ∑ j, ∑ i, C.t3 i j - ∑ j, ∑ i, C.c i / C.c j * C.t2 i j - (∑ j, ∑ i, C.c i / C.c j * C.t2 i j - …) = ∑ x, ∑ x_1, C.t3 x_1 x - 2 * ∑ i, ∑ i_1, C.c i_1 / C.c i * C.t2 i_1 i + ∑ j, ∑ i, C.G i j ^ 2 / (C.c i * C.c j)
  ring

theorem cert {P : Prop} {a0 f err r0 r1 D t o γ x0 x2 y : ℝ} (hN : 2 ≤ N) (ev : Even N)
    (hs0 : ∑ a, ∑ i, ∑ j, C.E a i j ^ 2 ≤ 1.165) (hs2 : ‖tm C.F C.F‖ ^ 2 ≤ 0.999 + γ ^ 2)
    (h0 : |∑ j, C.c j ^ 4 - 1| + a0 ≤ 0.0005) (ha : |∑ j, C.c j ^ 2 * C.G j j - ∑ j, C.c j ^ 4| ≤ a0)
    (hf : |∑ j, ∑ i, C.c i * C.c j * C.t2 i j - ∑ j, C.c j ^ 2 * C.G j j - f| ≤ err)
    (hr0 : √(∑ j, ∑ i, C.R0 i j ^ 2) ≤ r0) (hr1 : P → √(∑ j, ∑ i, ∑ a, (C.H a i j - C.c i * C.E a j i * C.c j) ^ 2) ≤ r1)
    (hD : P → ‖C.D‖ ^ 2 ≤ D) (t0 : 0 ≤ t) (ht : ∀ j, C.G j j ≤ t * C.c j ^ 2)
    (ho : √(∑ j, ∑ i, if i = j then 0 else (C.G i j / (C.c i * C.c j)) ^ 2) ≤ o)
    (e0 : x0 = N * (a0 + r0 ^ 2 / (1 - 0.6)))
    (y0 : f + err ≤ y) (y1 : -(γ * (D + √(t + o) * (2 * r1 + √(t + o) * r0)) ^ 2) ≤ 2 * y)
    (e2 : x2 = N * (2 * y + a0 + r1 ^ 2 + (D + √(t + o) * (2 * r1 + √(t + o) * r0)) ^ 2 / (1 - γ)))
    (num : 0 ≤ γ ∧ γ ≤ 0.9 ∧ x0 ≤ 0.0000004 ∧ (P → x2 ≤ 0.0000004) ∧ |f - err| ≤ 0.5) :
    RowCert P (cpt C.w C.u) N (1.005 * x0 + 0.6 ^ N) (N * (f - err - 0.001 * |f - err|)) (1.005 * x2 + γ ^ N) := by
  obtain ⟨g0, g1, s0, s2, f1⟩ := num
  --> g0 : 0 ≤ γ;  g1 : γ ≤ 0.9;  s0 : x0 ≤ 4e-7;  s2 : P → x2 ≤ 4e-7;  f1 : |f - err| ≤ 0.5
  have N0 : 0 < N := by omega
  replace y1 (_ : P) := y1
  --> y1 : P → -(γ * (D + √(t + o) * (2 * r1 + √(t + o) * r0)) ^ 2) ≤ 2 * y
  have a00 := (abs_nonneg _).trans ha
  --> a00 : 0 ≤ a0
  have v0 : tm C.E C.E *ᵥ vc (diagonal C.c * diagonal C.c) = vc (C.Yᵀ * C.Y) := funext fun x =>
    (tm_vc ..).trans (sum_congr rfl fun p _ => by simp [Y]; /-> x : ι × ι;  p : α × ι;  x✝ : p ∈ univ  ⊢ C.E p.1 x.1 p.2 * (C.c p.2 * C.c p.2) * C.E p.1 x.2 p.2 = C.c p.2 * C.E p.1 x.1 p.2 * (C.c p.2 * C.E p.1 x.2 p.2) -/ ring)
  have v1 : tm C.F C.E *ᵥ vc (C.Y * diagonal C.c) = vc (C.M * C.Y) := funext fun x =>
    (tm_vc ..).trans (sum_congr rfl fun p _ => by rw [← Matrix.mul_assoc, mul_diagonal, F_Y, mul_assoc]; /-> x : (α × ι) × ι;  p : α × ι;  x✝ : p ∈ univ  ⊢ C.M x.1 (p.1, p.2) * (C.c p.2 * C.E p.1 x.2 p.2) = (fun j => C.M x.1 j) p * (fun j => C.Y j x.2) p -/ rfl)
  have v2 : tm C.F C.F *ᵥ vc (C.Y * C.Yᵀ) = vc (C.M * C.Mᵀ) := funext fun x => by
    --> x : (α × ι) × α × ι  ⊢ (tm C.F C.F *ᵥ vc (C.Y * C.Yᵀ)) x = vc (C.M * C.Mᵀ) x
    rw [tm_vc, vc, Matrix.mul_apply, Fintype.sum_prod_type, Fintype.sum_prod_type]
    --> ⊢ ∑ x_1, ∑ y, (C.F (x_1, y).1 * (C.Y * C.Yᵀ)) x.1 (x_1, y).2 * C.F (x_1, y).1 x.2 (x_1, y).2 = ∑ x_1, ∑ y, C.M x.1 (x_1, y) * C.Mᵀ (x_1, y) x.2
    refine sum_congr rfl fun a _ => Eq.trans (b := (C.F a * C.Y * (C.F a * C.Y)ᵀ) x.1 x.2) ?_ (sum_congr rfl fun j _ => ?_)
    --> a : α;  x✝ : a ∈ univ
    --> ⊢ ∑ y, (C.F (a, y).1 * (C.Y * C.Yᵀ)) x.1 (a, y).2 * C.F (a, y).1 x.2 (a, y).2 = (C.F a * C.Y * (C.F a * C.Y)ᵀ) x.1 x.2
    · rw [transpose_mul, ← Matrix.mul_assoc, Matrix.mul_assoc (C.F a)]; /-> ⊢ … = (C.F a * (C.Y * C.Yᵀ) * (C.F a)ᵀ) x.1 x.2 -/ rfl
    --> a : α;  x✝¹ : a ∈ univ;  j : ι;  x✝ : j ∈ univ
    --> ⊢ (fun j => (C.F a * C.Y) x.1 j) j * (fun j => (C.F a * C.Y)ᵀ j x.2) j = C.M x.1 (a, j) * C.Mᵀ (a, j) x.2
    · simp only [transpose_apply, F_Y]
  have k0 : vc (diagonal C.c * diagonal C.c) ⬝ᵥ vc (diagonal C.c * diagonal C.c) = ∑ j, C.c j ^ 4 := by
    simp [vc_dot]; /-> ⊢ ∑ i, C.c i * C.c i * (C.c i * C.c i) = ∑ j, C.c j ^ 4 -/ exact sum_congr rfl fun _ _ => by ring
  have k1 : vc (diagonal C.c * diagonal C.c) ⬝ᵥ vc (C.Yᵀ * C.Y) = ∑ j, C.c j ^ 2 * C.G j j := by simp [vc_dot, trace, Y_Y, sq]
  have k2 : vc (C.Y * diagonal C.c) ⬝ᵥ vc (C.Y * diagonal C.c) = ∑ j, C.c j ^ 2 * C.G j j := by
    rw [vc_dot, Y_diag, ← Matrix.mul_assoc]; /-> ⊢ ∑ j, C.c j * (C.Yᵀ * C.Y * diagonal C.c) j j = ∑ j, C.c j ^ 2 * C.G j j -/ exact sum_congr rfl fun _ _ => by rw [mul_diagonal, Y_Y]; /-> x✝¹ : ι;  x✝ : x✝¹ ∈ univ  ⊢ C.c x✝¹ * (C.G x✝¹ x✝¹ * C.c x✝¹) = C.c x✝¹ ^ 2 * C.G x✝¹ x✝¹ -/ ring
  have k3 : vc (C.Y * diagonal C.c) ⬝ᵥ vc (C.M * C.Y) = ∑ j, ∑ i, C.c i * C.c j * C.t2 i j := by
    simp only [vc_dot, Y_diag, Y_M_Y, mul_sum, ← mul_assoc, mul_comm]
  have k4 : vc (C.Y * C.Yᵀ) ⬝ᵥ vc (C.Y * C.Yᵀ) = vc (C.Yᵀ * C.Y) ⬝ᵥ vc (C.Yᵀ * C.Y) := by
    simp only [vc_dot, transpose_mul, transpose_transpose, Matrix.mul_assoc, trace_mul_comm C.Y]
  have k5 : vc (C.Y * C.Yᵀ) ⬝ᵥ vc (C.M * C.Mᵀ) = vc (C.M * C.Y) ⬝ᵥ vc (C.M * C.Y) := by
    simp only [vc_dot, transpose_mul, transpose_transpose, Matrix.mul_assoc, trace_mul_comm C.Y, M_tr]
  obtain ⟨R0, d0⟩ : ∃ R, R = C.Yᵀ * C.Y - diagonal C.c * diagonal C.c := ⟨_, rfl⟩
  obtain ⟨R1, d1⟩ : ∃ R, R = C.M * C.Y - C.Y * diagonal C.c := ⟨_, rfl⟩
  have n0 : ‖R0‖ ≤ r0 := by
    rw [← nrm_vc, nrm_eq, Fintype.sum_prod_type_right]; convert hr0 using 5; /-> x✝¹ : ι;  a✝¹ : x✝¹ ∈ univ;  x✝ : ι;  a✝ : x✝ ∈ univ  ⊢ vc R0 (x✝, x✝¹) = C.R0 x✝ x✝¹ -/ simp [vc, d0, Y_Y, Ctm.R0, diagonal_apply, sq]
  have n1 (p : P) : ‖R1‖ ≤ r1 := by
    simp only [← nrm_vc, nrm_eq, Fintype.sum_prod_type_right, vc, d1, Matrix.sub_apply, M_Y, mul_diagonal]; /-> ⊢ √(∑ x, ∑ x_1, ∑ x_2, (C.H x_2 x_1 x - C.Y (x_2, x_1) x * C.c x) ^ 2) ≤ r1 -/ exact hr1 p
  have op {S : Type} [Fintype S] := op_le (S := S) (o := o) C.U t0
    (fun i => by rw [U_U, ← sq, div_le_iff₀ (pow_pos (C.pos i) 2)]; exact ht i) (by
      --> C : Ctm S✝ α ι  ⊢ ‖C.Uᵀ * C.U - diagonal (C.Uᵀ * C.U).diag‖ ≤ o
      rw [← nrm_vc, nrm_eq, Fintype.sum_prod_type_right]; convert ho using 4; /-> x✝¹ : ι;  a✝¹ : x✝¹ ∈ univ;  x✝ : ι;  a✝ : x✝ ∈ univ  ⊢ vc (C.Uᵀ * C.U - diagonal (C.Uᵀ * C.U).diag) (x✝, x✝¹) ^ 2 = if x✝ = x✝¹ then 0 else (C.G x✝ x✝¹ / (C.c x✝ * C.c x✝¹)) ^ 2 -/ split_ifs with h <;> simp [vc, h, U_U])
  --> op : ∀ {S_1 : Type} [inst : Fintype S_1] (X : Matrix ι S_1 ℝ), ‖C.U * X‖ ≤ √(t + o) * ‖X‖
  have n2 (p : P) : ‖C.M * C.Mᵀ - C.Y * C.Yᵀ‖ ≤ D + √(t + o) * (2 * r1 + √(t + o) * r0) := by
    have : C.M * C.Mᵀ - C.Y * C.Yᵀ = C.D * C.D + (C.U * R1ᵀ)ᵀ + C.U * R1ᵀ - C.U * (C.U * R0)ᵀ := by
      simp only [d0, d1, Ctm.D, Y_eq, transpose_mul, transpose_sub, transpose_transpose, diagonal_transpose, M_tr,
        Matrix.mul_sub, Matrix.sub_mul, Matrix.mul_assoc]; abel
    have s := sqrt_nonneg (t + o)
    --> s : 0 ≤ √(t + o)
    have a := (op R1ᵀ).trans (mul_le_left ((frobenius_norm_transpose _).trans_le (n1 p)) s)
    --> a : ‖C.U * R1ᵀ‖ ≤ √(t + o) * r1
    have b := (op (C.U * R0)ᵀ).trans (mul_le_left ((frobenius_norm_transpose _).trans_le ((op R0).trans (mul_le_left n0 s))) s)
    --> b : ‖C.U * (C.U * R0)ᵀ‖ ≤ √(t + o) * (√(t + o) * r0)
    rw [this]
    --> ⊢ ‖C.D * C.D + (C.U * R1ᵀ)ᵀ + C.U * R1ᵀ - C.U * (C.U * R0)ᵀ‖ ≤ D + √(t + o) * (2 * r1 + √(t + o) * r0)
    exact (norm_sub_le_of_le (norm_add_le_of_le (norm_add_le_of_le (frobenius_norm_mul _ _) ((frobenius_norm_transpose _).trans_le a)) a) b).trans
      (by linarith only [hD p])
  have q {ι κ : Type} [Fintype ι] [Fintype κ] (X Y : Matrix ι κ ℝ) : ‖X - Y‖ ^ 2 = vc X ⬝ᵥ vc X - 2 * (vc Y ⬝ᵥ vc X) + vc Y ⬝ᵥ vc Y := by
    rw [← nrm_vc, ← dot_self, show vc (X - Y) = vc X - vc Y from rfl]
    --> ⊢ (vc X - vc Y) ⬝ᵥ (vc X - vc Y) = vc X ⬝ᵥ vc X - 2 * vc Y ⬝ᵥ vc X + vc Y ⬝ᵥ vc Y
    simp only [dotProduct_sub, sub_dotProduct, dotProduct_comm (vc X) (vc Y)]; /-> ⊢ vc X ⬝ᵥ vc X - vc Y ⬝ᵥ vc X - (vc Y ⬝ᵥ vc X - vc Y ⬝ᵥ vc Y) = vc X ⬝ᵥ vc X - 2 * vc Y ⬝ᵥ vc X + vc Y ⬝ᵥ vc Y -/ ring
  have q0 := sq_nonneg ‖R0‖
  --> q0 : 0 ≤ ‖R0‖ ^ 2
  have q1 (p) := pow_le_pow_left₀ (norm_nonneg _) (n1 p) 2
  --> q1 : P → ‖R1‖ ^ 2 ≤ r1 ^ 2
  subst d0 d1 e0 e2
  --> n0 : ‖C.Yᵀ * C.Y - diagonal C.c * diagonal C.c‖ ≤ r0
  --> q0 : 0 ≤ ‖C.Yᵀ * C.Y - diagonal C.c * diagonal C.c‖ ^ 2
  --> n1 : P → ‖C.M * C.Y - C.Y * diagonal C.c‖ ≤ r1
  --> q1 : P → ‖C.M * C.Y - C.Y * diagonal C.c‖ ^ 2 ≤ r1 ^ 2;  s0 : ↑N * (a0 + r0 ^ 2 / (1 - 0.6)) ≤ 4e-7
  --> s2 : P → ↑N * (2 * y + a0 + r1 ^ 2 + (D + √(t + o) * (2 * r1 + √(t + o) * r0)) ^ 2 / (1 - γ)) ≤ 4e-7
  --> ⊢ RowCert P (cpt C.w C.u) N (1.005 * (↑N * (a0 + r0 ^ 2 / (1 - 0.6))) + 0.6 ^ N) (↑N * (f - err - 1e-3 * |f - err|)) (1.005 * (↑N * (2 * y + a0 + r1 ^ 2 + (D + √(t + o) * (2 * r1 + √(t + o) * r0)) ^ 2 / (1 - γ))) + γ ^ N)
  rw [q] at q0 q1
  --> q0 : 0 ≤ vc (C.Yᵀ * C.Y) ⬝ᵥ vc (C.Yᵀ * C.Y) - 2 * vc (diagonal C.c * diagonal C.c) ⬝ᵥ vc (C.Yᵀ * C.Y) + vc (diagonal C.c * diagonal C.c) ⬝ᵥ vc (diagonal C.c * diagonal C.c)
  --> q1 : P → vc (C.M * C.Y) ⬝ᵥ vc (C.M * C.Y) - 2 * vc (C.Y * diagonal C.c) ⬝ᵥ vc (C.M * C.Y) + vc (C.Y * diagonal C.c) ⬝ᵥ vc (C.Y * diagonal C.c) ≤ r1 ^ 2
  rw [← nrm_vc, vc_sub] at n0 n2
  --> n2 : P → nrm (vc (C.M * C.Mᵀ) - vc (C.Y * C.Yᵀ)) ≤ D + √(t + o) * (2 * r1 + √(t + o) * r0)
  --> n0 : nrm (vc (C.Yᵀ * C.Y) - vc (diagonal C.c * diagonal C.c)) ≤ r0
  obtain ⟨⟨_, _⟩, ⟨_, _⟩, _, _⟩ := And.intro (abs_le.1 (le_sub_iff_add_le.2 h0)) (And.intro (abs_le.1 ha) (abs_le.1 hf))
  --> left✝² : -(5e-4 - a0) ≤ ∑ j, C.c j ^ 4 - 1;  right✝² : ∑ j, C.c j ^ 4 - 1 ≤ 5e-4 - a0
  --> left✝¹ : -a0 ≤ ∑ j, C.c j ^ 2 * C.G j j - ∑ j, C.c j ^ 4
  --> right✝¹ : ∑ j, C.c j ^ 2 * C.G j j - ∑ j, C.c j ^ 4 ≤ a0
  --> left✝ : -err ≤ ∑ j, ∑ i, C.c i * C.c j * C.t2 i j - ∑ j, C.c j ^ 2 * C.G j j - f
  --> right✝ : ∑ j, ∑ i, C.c i * C.c j * C.t2 i j - ∑ j, C.c j ^ 2 * C.G j j - f ≤ err
  refine ⟨mps N C.E, ?_, ?_, fun p => ?_⟩
  --> ⊢ mps N C.E ⬝ᵥ mps N C.E ≤ 1 + (1.005 * (↑N * (a0 + r0 ^ 2 / (1 - 0.6))) + 0.6 ^ N)
  · rw [mps_dot N0]
    --> ⊢ (tm C.E C.E ^ N).trace ≤ 1 + (1.005 * (↑N * (a0 + r0 ^ 2 / (1 - 0.6))) + 0.6 ^ N)
    refine trace_le (tm_tr C.sym C.sym) (vc (diagonal C.c * diagonal C.c)) hN (by norm_num) (by norm_num) ?_ (by linarith)
      (by linarith only [a00, sq_nonneg r0])
      (by rw [v0]; linarith) (by rw [v0]; exact n0) s0
    --> ⊢ ‖tm C.E C.E‖ ^ 2 ≤ 0.999 + 0.6 ^ 2
    grw [tm_norm_le, hs0]; /-> ⊢ 1.165 ^ 2 ≤ 0.999 + 0.6 ^ 2 -/ norm_num
  --> ⊢ 1 + ↑N * (f - err - 1e-3 * |f - err|) ≤ mps N C.E ⬝ᵥ rowM (cpt C.w C.u) N *ᵥ mps N C.E
  · rw [row_mps, dotProduct_comm, mps_dot N0]
    --> ⊢ 1 + ↑N * (f - err - 1e-3 * |f - err|) ≤ (tm (hat (cpt C.w C.u) C.E) C.E ^ N).trace
    have := neg_abs_le (f - err)
    --> this : -|f - err| ≤ f - err
    refine (one_add_mul_le_pow (by linarith) N).trans (rayleigh (tm_tr C.F_sym C.sym) (vc (C.Y * diagonal C.c))
      (by linarith) (by linarith) ?_ ev)
    --> ⊢ (1 + (f - err - 1e-3 * |f - err|)) * vc (C.Y * diagonal C.c) ⬝ᵥ vc (C.Y * diagonal C.c) ≤ vc (C.Y * diagonal C.c) ⬝ᵥ tm C.F C.E *ᵥ vc (C.Y * diagonal C.c)
    rw [v1, k2, k3]
    --> ⊢ (1 + (f - err - 1e-3 * |f - err|)) * ∑ j, C.c j ^ 2 * C.G j j ≤ ∑ j, ∑ i, C.c i * C.c j * C.t2 i j
    have a : 0.9995 ≤ ∑ j, C.c j ^ 2 * C.G j j := by linarith
    have b : |∑ j, C.c j ^ 2 * C.G j j - 1| ≤ 0.0005 := abs_le.2 ⟨by linarith, by linarith⟩
    linarith [mul_le_mul_of_nonneg_left a (abs_nonneg (f - err)), (abs_le.1 (abs_mul_le (le_refl |f - err|) b)).2, abs_nonneg (f - err)]
  --> p : P  ⊢ rowM (cpt C.w C.u) N *ᵥ mps N C.E ⬝ᵥ rowM (cpt C.w C.u) N *ᵥ mps N C.E ≤ 1 + …
  · rw [row_mps, mps_dot N0]
    --> ⊢ (tm (hat (cpt C.w C.u) C.E) (hat (cpt C.w C.u) C.E) ^ N).trace ≤ …
    exact trace_le (tm_tr C.F_sym C.F_sym) (vc (C.Y * C.Yᵀ)) hN g0 g1 hs2 (by linarith)
      (le_add_of_le_of_nonneg (le_add_of_le_of_nonneg (y1 p) a00) (sq_nonneg _))
      (by rw [v2]; linarith [q1 p]) (by rw [v2]; exact n2 p) (s2 p)
end Ctm

end
end BC

end

section -- BC.Link


/-! The magnetisation bounds the two-point function of a torus, and is bounded by the slope of its pressure. -/
quick
namespace BC
open Finset Real Problem Function
noncomputable section

abbrev Tor (N : ℕ) := Fin 3 → ZMod N
variable {N n : ℕ}

def bd (s t : ℝ) : ℝ := 2 / 3 * (s * t) - s ^ 2 / 3
def pr (v : Tor N) (x : Site) : Tor N := fun i => v i + x i
def emb (n : ℕ) (v : Tor N) (x : Problem.box n) : Tor N := pr v x
def plus : Tor N → Fin 3 := fun _ => 2
@[simp] lemma sv_plus (v : Tor N) : sv (plus v) = 1 := by norm_num [plus, sv]
lemma sv_mono : Monotone sv := fun s t h => by simpa [sv]

lemma mem_bx {x : Site} : x ∈ Problem.box n ↔ ∀ i, -n ≤ x i ∧ x i ≤ n := by simp [Problem.box]
lemma bx_mono {m : ℕ} (h : n ≤ m) : Problem.box n ⊆ Problem.box m := fun x hx =>
  mem_bx.2 fun i => by have := mem_bx.1 hx i; omega
lemma bx_step {x : Site} (hx : x ∈ Problem.box n) (i : Fin 3) :
    x + Pi.single i 1 ∈ Problem.box (n + 1) ∧ x - Pi.single i 1 ∈ Problem.box (n + 1) := by
  constructor <;> exact mem_bx.2 fun j => by
    have := mem_bx.1 hx j
    simp only [Pi.add_apply, Pi.sub_apply, Pi.single_apply]; split_ifs <;> omega
lemma pr_step (v : Tor N) (x : Site) (i : Fin 3) : pr v x + Pi.single i 1 = pr v (x + Pi.single i 1) := by
  funext j; /-> j : Fin 3  ⊢ (pr v x + Pi.single i 1) j = pr v (x + Pi.single i 1) j -/ simp [pr, Pi.single_apply, add_assoc]
lemma cast_inj_of {x y : ℤ} (h : (x : ZMod N) = y) (h1 : -N < y - x ∧ y - x < N) : x = y := by
  have := Int.eq_zero_of_abs_lt_dvd ((ZMod.intCast_eq_intCast_iff_dvd_sub _ _ _).1 h) (abs_lt.2 h1); omega
lemma pr_inj {v : Tor N} {x y : Site} {m : ℕ} (hx : x ∈ Problem.box n) (hy : y ∈ Problem.box m) (hN : n + m < N)
    (h : pr v x = pr v y) : x = y := funext fun i => by
  --> ⊢ x i = y i
  have := mem_bx.1 hx i; have := mem_bx.1 hy i
  --> this✝ : -↑n ≤ x i ∧ x i ≤ ↑n;  this : -↑m ≤ y i ∧ y i ≤ ↑m
  exact cast_inj_of (add_left_cancel (congr_fun h i)) (by omega)
lemma emb_inj (hN : 2 * n + 4 ≤ N) (v : Tor N) : Injective (emb n v) :=
  fun x y h => Subtype.ext (pr_inj x.2 y.2 (by omega) h)

lemma ex_spin (hN : 2 * n + 4 ≤ N) (v : Tor N) (σ) {x : Site} (hx : x ∈ Problem.box (n + 2)) :
    sv (extend (emb n v) σ plus (pr v x)) = spin σ x := by
  unfold spin; split_ifs with h
  --> h : x ∈ Problem.box n  ⊢ sv (extend (emb n v) σ plus (pr v x)) = ↑↑(σ ⟨x, h⟩) - 1
  · exact congr_arg sv ((emb_inj hN v).extend_apply σ plus ⟨x, h⟩)
  --> h : x ∉ Problem.box n  ⊢ sv (extend (emb n v) σ plus (pr v x)) = 1
  · rw [extend_apply', sv_plus]; /-> ⊢ ¬∃ a, emb n v a = pr v x -/ exact fun ⟨y, hy⟩ => h (pr_inj y.2 hx (by omega) hy ▸ y.2)

lemma weight_pos (σ) : 0 < weight n σ := exp_pos _
lemma mag_le_one : magnetisation n ≤ 1 := div_le_one_of_le₀ (sum_le_sum fun σ _ =>
  mul_le_of_le_one_left (weight_pos σ).le (by unfold spin; split_ifs; /-> h✝ : 0 ∈ Problem.box n  ⊢ ↑↑(σ ⟨0, h✝⟩) - 1 ≤ 1 -/ exacts [(abs_le.1 (abs_sv _)).2, le_rfl]))
  (sum_nonneg fun σ _ => (weight_pos σ).le)

section
variable [NeZero N]
def HT (τ : Tor N → Fin 3) : ℝ := ∑ v, ∑ i, bd (sv (τ v)) (sv (τ (v + Pi.single i 1)))
open Classical in
def wP (Λ : Set (Tor N)) (η τ : Tor N → Fin 3) : ℝ := if ∀ v ∉ Λ, τ v = η v then exp (HT τ) else 0
def EP (Λ : Set (Tor N)) (η : Tor N → Fin 3) (f : (Tor N → Fin 3) → ℝ) : ℝ := ∑ τ, f τ * wP Λ η τ

lemma wP_nonneg (Λ : Set (Tor N)) (η τ) : 0 ≤ wP Λ η τ := by unfold wP; /-> ⊢ 0 ≤ if ∀ v ∉ Λ, τ v = η v then rexp (HT τ) else 0 -/ positivity
lemma EP_pos (Λ : Set (Tor N)) (η) : 0 < EP Λ η 1 := by
  simp only [EP, Pi.one_apply, one_mul]
  --> ⊢ 0 < ∑ x, wP Λ η x
  exact lt_of_lt_of_le (by simp [wP, exp_pos]) (le_sum (wP_nonneg Λ η) η)

lemma EP_ex (hN : 2 * n + 4 ≤ N) (v : Tor N) (η f) :
    EP (.range (emb n v)) η f = ∑ σ, f (extend (emb n v) σ η) * exp (HT (extend (emb n v) σ η)) := by
  refine (Fintype.sum_of_injective _ (extend_injective (emb_inj hN v) η) _ _ (fun τ hτ => ?_) fun σ => ?_).symm
  --> τ : Tor N → Fin 3;  hτ : τ ∉ Set.range fun g => extend (emb n v) g η
  --> ⊢ f τ * wP (Set.range (emb n v)) η τ = 0
  · rw [wP, if_neg, mul_zero]
    --> ⊢ ¬∀ v_1 ∉ Set.range (emb n v), τ v_1 = η v_1
    refine fun h => hτ ⟨τ ∘ emb n v, funext fun w => ?_⟩
    --> h : ∀ v_1 ∉ Set.range (emb n v), τ v_1 = η v_1;  w : Tor N
    --> ⊢ (fun g => extend (emb n v) g η) (τ ∘ emb n v) w = τ w
    by_cases hw : ∃ x, emb n v x = w
    --> hw : ∃ x, emb n v x = w
    · obtain ⟨x, rfl⟩ := hw; /-> x : ↥(Problem.box n)  ⊢ (fun g => extend (emb n v) g η) (τ ∘ emb n v) (emb n v x) = τ (emb n v x) -/ exact (emb_inj hN v).extend_apply ..
    --> hw : ¬∃ x, emb n v x = w
    · exact (extend_apply' _ _ _ hw).trans (h w hw).symm
  --> σ : ↥(Problem.box n) → Fin 3
  --> ⊢ … = f (extend (emb n v) σ η) * wP (Set.range (emb n v)) η (extend (emb n v) σ η)
  · rw [wP, if_pos]; /-> ⊢ ∀ v_1 ∉ Set.range (emb n v), extend (emb n v) σ η v_1 = η v_1 -/ exact fun w hw => extend_apply' _ _ _ hw

lemma sum_ex (hN : 2 * n + 4 ≤ N) (v : Tor N) (f : (Tor N → Fin 3) → ℝ) :
    ∑ η, f η = (∑ η, ∑ σ, f (extend (emb n v) σ η)) / 3 ^ #(Problem.box n) := by
  have : Involutive fun p : (Tor N → Fin 3) × _ => (extend (emb n v) p.2 p.1, p.1 ∘ emb n v) := fun p => by
    --> p : (Tor N → Fin 3) × (↥(Problem.box n) → Fin 3)
    --> ⊢ (fun p => (extend (emb n v) p.2 p.1, p.1 ∘ emb n v)) ((fun p => (extend (emb n v) p.2 p.1, p.1 ∘ emb n v)) p) = p
    refine Prod.ext (funext fun w => ?_) (extend_comp (emb_inj hN v) ..)
    --> w : Tor N  ⊢ (… …).1 w = p.1 w
    by_cases hw : ∃ x, emb n v x = w
    --> hw : ∃ x, emb n v x = w
    · obtain ⟨x, rfl⟩ := hw; /-> x : ↥(Problem.box n)  ⊢ … (emb n v x) = p.1 (emb n v x) -/ exact (emb_inj hN v).extend_apply ..
    --> hw : ¬∃ x, emb n v x = w
    · simp only [extend_apply' _ _ _ hw]
  --> this : Involutive fun p => (extend (emb n v) p.2 p.1, p.1 ∘ emb n v)
  have := this.bijective.sum_comp (f ·.1)
  --> this : ∑ i, f (extend (emb n v) i.2 i.1, i.1 ∘ emb n v).1 = ∑ i, f i.1
  simp [Fintype.sum_prod_type, ← mul_sum] at this
  --> this : ∑ x, ∑ x_1, f (extend (emb n v) x_1 x) = 3 ^ #(Problem.box n) * ∑ i, f i
  simp [this]

lemma EP_box (hN : 2 * n + 4 ≤ N) (v : Tor N) {x : Site} (hx : x ∈ Problem.box n) :
    EP (.range (emb n v)) plus (fun τ => sv (τ (pr v x))) / EP (.range (emb n v)) plus 1
      = (∑ σ, spin σ x * weight n σ) / ∑ σ, weight n σ := by
  let S := (Problem.box (n + 1)).image (pr v)
  have key (σ) : exp (HT (extend (emb n v) σ plus))
      = weight n σ * exp (∑ _ ∈ Sᶜ, ∑ _ : Fin 3, bd 1 1 - ∑ _ ∈ Problem.box (n + 1) \ Problem.box n, 1) := by
    rw [weight, ← exp_add, HT, ← sum_add_sum_compl S, sub_add_sub_comm, add_sub_right_comm]
    --> ⊢ rexp (∑ i ∈ S, ∑ i_1, bd (sv (extend (emb n v) σ plus i)) (sv (extend (emb n v) σ plus (i + Pi.single i_1 1))) + ∑ i ∈ Sᶜ, ∑ i_1, bd (sv (extend (emb n v) σ plus i)) (sv (extend (emb n v) σ plus (i + Pi.single i_1 1)))) = rexp (2 / 3 * ∑ x ∈ Problem.box (n + 1), ∑ i, spin σ x * spin σ (x + Pi.single i 1) - (∑ x ∈ Problem.box n, spin σ x ^ 2 + …) + ∑ x ∈ Sᶜ, ∑ x, bd 1 1)
    congr 2
    --> ⊢ ∑ i ∈ S, ∑ i_1, bd (sv (extend (emb n v) σ plus i)) (sv (extend (emb n v) σ plus (i + Pi.single i_1 1))) = 2 / 3 * ∑ x ∈ Problem.box (n + 1), ∑ i, spin σ x * spin σ (x + Pi.single i 1) - (∑ x ∈ Problem.box n, spin σ x ^ 2 + ∑ x ∈ Problem.box (n + 1) \ Problem.box n, 1)
    · rw [sum_image fun x hx y hy => pr_inj hx hy (by omega), sum_congr rfl (f := fun _ => 1) (g := fun x => spin σ x ^ 2)
        fun x hx => by simp [spin, (mem_sdiff.1 hx).2], add_comm (∑ _ ∈ _, _), sum_sdiff (bx_mono n.le_succ), mul_sum,
        ← sum_sub_distrib]
      --> ⊢ ∑ x ∈ Problem.box (n + 1), ∑ i, bd (sv (extend (emb n v) σ plus (pr v x))) (sv (extend (emb n v) σ plus (pr v x + Pi.single i 1))) = ∑ x ∈ Problem.box (n + 1), (2 / 3 * … - spin σ x ^ 2)
      refine sum_congr rfl fun x hx => ?_
      --> hx✝ : x✝ ∈ Problem.box n;  hx : x ∈ Problem.box (n + 1)  ⊢ … = … - spin σ x ^ 2
      simp only [pr_step, ex_spin hN v σ (bx_step hx _).1, ex_spin hN v σ (bx_mono (by omega) hx), Fin.sum_univ_three, bd]
      --> ⊢ 2 / 3 * (spin σ x * spin σ (x + Pi.single 0 1)) - spin σ x ^ 2 / 3 + (2 / 3 * (spin σ x * spin σ (x + Pi.single 1 1)) - spin σ x ^ 2 / 3) + (2 / 3 * (spin σ x * spin σ (x + Pi.single 2 1)) - spin σ x ^ 2 / 3) = 2 / 3 * (spin σ x * spin σ (x + Pi.single 0 1) + spin σ x * spin σ (x + Pi.single 1 1) + spin σ x * spin σ (x + Pi.single 2 1)) - spin σ x ^ 2
      ring
    --> ⊢ … = ∑ x ∈ Sᶜ, ∑ x, bd 1 1
    · refine sum_congr rfl fun w hw => sum_congr rfl fun i _ => ?_
      --> w : Tor N;  hw : w ∈ Sᶜ;  i : Fin 3;  x✝ : i ∈ univ
      --> ⊢ bd (sv (extend (emb n v) σ plus w)) (sv (extend (emb n v) σ plus (w + Pi.single i 1))) = bd 1 1
      rw [extend_apply', extend_apply', sv_plus, sv_plus] <;> refine fun ⟨y, hy⟩ => mem_compl.1 hw (mem_image.2 ?_)
      --> x✝ : ∃ a, emb n v a = w + Pi.single i 1;  y : ↥(Problem.box n);  hy : emb n v y = w + Pi.single i 1
      --> ⊢ ∃ a ∈ Problem.box (n + 1), pr v a = w
      · exact ⟨_, (bx_step y.2 i).2, add_right_cancel (Eq.trans (by rw [pr_step, sub_add_cancel]; rfl) hy)⟩
      --> x✝ : ∃ a, emb n v a = w;  y : ↥(Problem.box n);  hy : emb n v y = w
      --> ⊢ ∃ a ∈ Problem.box (n + 1), pr v a = w
      · exact ⟨y, bx_mono n.le_succ y.2, hy⟩
  --> key : ∀ (σ : ↥(Problem.box n) → Fin 3), rexp (HT (extend (emb n v) σ plus)) = weight n σ * rexp (∑ x ∈ Sᶜ, ∑ x, bd 1 1 - ∑ x ∈ Problem.box (n + 1) \ Problem.box n, 1)
  simp only [EP_ex hN, key, ex_spin hN v _ (bx_mono (by omega) hx), Pi.one_apply, one_mul, ← mul_assoc, ← sum_mul]
  --> ⊢ (∑ i, spin i x * weight n i) * rexp (∑ x ∈ Sᶜ, ∑ x, bd 1 1 - ∑ x ∈ Problem.box (n + 1) \ Problem.box n, 1) / ((∑ i, weight n i) * rexp (∑ x ∈ Sᶜ, ∑ x, bd 1 1 - ∑ x ∈ Problem.box (n + 1) \ Problem.box n, 1)) = (∑ σ, spin σ x * weight n σ) / ∑ i, weight n i
  exact mul_div_mul_right _ _ (exp_ne_zero _)

lemma EP_holley {Λ Λ' : Set (Tor N)} (h : Λ' ⊆ Λ) (η) (v : Tor N) :
    EP Λ η (fun τ => sv (τ v)) / EP Λ η 1 ≤ EP Λ' plus (fun τ => sv (τ v)) / EP Λ' plus 1 := by
  have p (s) : 0 ≤ 1 + sv s := by linarith [(abs_le.1 (abs_sv s)).1]
  have lat (a b) : wP Λ η a * wP Λ' plus b ≤ wP Λ η (a ⊓ b) * wP Λ' plus (a ⊔ b) := by
    by_cases hab : (∀ v ∉ Λ, a v = η v) ∧ ∀ v ∉ Λ', b v = plus v
    swap
    --> hab : ¬((∀ v ∉ Λ, a v = η v) ∧ ∀ v ∉ Λ', b v = plus v)
    · refine le_trans ?_ (mul_nonneg (wP_nonneg ..) (wP_nonneg ..))
      --> ⊢ wP Λ η a * wP Λ' plus b ≤ 0
      rw [wP, wP, ite_zero_mul_ite_zero, if_neg hab]
    --> hab : (∀ v ∉ Λ, a v = η v) ∧ ∀ v ∉ Λ', b v = plus v
    unfold wP
    --> ⊢ ((if ∀ v ∉ Λ, a v = η v then rexp (HT a) else 0) * if ∀ v ∉ Λ', b v = plus v then rexp (HT b) else 0) ≤ (if ∀ v ∉ Λ, (a ⊓ b) v = η v then rexp (HT (a ⊓ b)) else 0) * if ∀ v ∉ Λ', (a ⊔ b) v = plus v then rexp (HT (a ⊔ b)) else 0
    rw [if_pos hab.1, if_pos hab.2, if_pos, if_pos, ← exp_add, ← exp_add, exp_le_exp]
    --> ⊢ HT a + HT b ≤ HT (a ⊓ b) + HT (a ⊔ b)
    · simp only [HT, ← sum_add_distrib, Pi.inf_apply, Pi.sup_apply, sv_mono.map_max, sv_mono.map_min]
      --> ⊢ ∑ x, ∑ x_1, (bd (sv (a x)) (sv (a (x + Pi.single x_1 1))) + bd (sv (b x)) (sv (b (x + Pi.single x_1 1)))) ≤ ∑ x, ∑ x_1, (bd (min (sv (a x)) (sv (b x))) (min (sv (a (x + Pi.single x_1 1))) (sv (b (x + Pi.single x_1 1)))) + bd (max (sv (a x)) (sv (b x))) (max (sv (a (x + Pi.single x_1 1))) (sv (b (x + Pi.single x_1 1)))))
      refine sum_le_sum fun v _ => sum_le_sum fun i _ => ?_
      --> x✝¹ : v ∈ univ;  i : Fin 3;  x✝ : i ∈ univ
      --> ⊢ bd (sv (a v)) (sv (a (v + Pi.single i 1))) + bd (sv (b v)) (sv (b (v + Pi.single i 1))) ≤ bd (min (sv (a v)) (sv (b v))) (min (sv (a (v + Pi.single i 1))) (sv (b (v + Pi.single i 1)))) + bd (max (sv (a v)) (sv (b v))) (max (sv (a (v + Pi.single i 1))) (sv (b (v + Pi.single i 1))))
      simp only [bd, min_def, max_def]; split_ifs <;> nlinarith
    --> ⊢ ∀ v ∉ Λ', (a ⊔ b) v = plus v
    · intro w hw; rw [Pi.sup_apply, hab.2 w hw]; /-> w : Tor N;  hw : w ∉ Λ'  ⊢ max (a w) (plus w) = plus w -/ exact max_eq_right (Fin.le_last _)
    --> ⊢ ∀ v ∉ Λ, (a ⊓ b) v = η v
    · intro w hw; rw [Pi.inf_apply, hab.1 w hw, hab.2 w (hw <| h ·)]; /-> w : Tor N;  hw : w ∉ Λ  ⊢ min (η w) (plus w) = η w -/ exact min_eq_left (Fin.le_last _)
  have := four_functions_theorem_univ (fun τ => (1 + sv (τ v)) * wP Λ η τ) (wP Λ' plus) (wP Λ η)
    (fun τ => (1 + sv (τ v)) * wP Λ' plus τ) (fun _ => mul_nonneg (p _) (wP_nonneg ..)) (wP_nonneg _ _) (wP_nonneg _ _)
    (fun _ => mul_nonneg (p _) (wP_nonneg ..)) fun a b => by
      --> a b : Tor N → Fin 3
      --> ⊢ (1 + sv (a v)) * wP Λ η a * wP Λ' plus b ≤ wP Λ η (a ⊓ b) * ((1 + sv ((a ⊔ b) v)) * wP Λ' plus (a ⊔ b))
      rw [mul_assoc, mul_left_comm (wP ..)]
      --> ⊢ (1 + sv (a v)) * (wP Λ η a * wP Λ' plus b) ≤ (1 + sv ((a ⊔ b) v)) * (wP Λ η (a ⊓ b) * wP Λ' plus (a ⊔ b))
      exact mul_le_mul (add_le_add le_rfl (sv_mono le_sup_left)) (lat a b) (mul_nonneg (wP_nonneg ..) (wP_nonneg ..)) (p _)
  --> this : (∑ a, (1 + sv (a v)) * wP Λ η a) * ∑ a, wP Λ' plus a ≤ (∑ a, wP Λ η a) * ∑ a, (1 + sv (a v)) * wP Λ' plus a
  rw [div_le_div_iff₀ (EP_pos ..) (EP_pos ..)]
  --> ⊢ (EP Λ η fun τ => sv (τ v)) * EP Λ' plus 1 ≤ (EP Λ' plus fun τ => sv (τ v)) * EP Λ η 1
  simp only [EP, add_mul, one_mul, sum_add_distrib, Pi.one_apply] at this ⊢
  --> this : (∑ x, wP Λ η x) * ∑ a, wP Λ' plus a + (∑ x, sv (x v) * wP Λ η x) * ∑ a, wP Λ' plus a ≤ (∑ x, wP Λ η x) * (∑ a, wP Λ' plus a + ∑ x, sv (x v) * wP Λ' plus x)
  --> ⊢ (∑ x, sv (x v) * wP Λ η x) * ∑ x, wP Λ' plus x ≤ (∑ x, sv (x v) * wP Λ' plus x) * ∑ x, wP Λ η x
  linarith

lemma EP_mag (hN : 2 * n + 4 ≤ N) (v : Tor N) :
    EP (.range (emb n v)) plus (fun τ => sv (τ v)) / EP (.range (emb n v)) plus 1 = magnetisation n := by
  have := EP_box hN v (x := 0) (by simp [mem_bx])
  --> this : (EP (Set.range (emb n v)) plus fun τ => sv (τ (pr v 0))) / EP (Set.range (emb n v)) plus 1 = (∑ σ, spin σ 0 * weight n σ) / ∑ σ, weight n σ
  rwa [show pr v 0 = v by funext i; simp [pr]] at this

lemma EP_abs (hN : 2 * n + 4 ≤ N) (v : Tor N) (η) :
    |EP (.range (emb n v)) η fun τ => sv (τ v)| ≤ magnetisation n * EP (.range (emb n v)) η 1 := by
  have k (η) := (div_le_iff₀ (EP_pos ..)).1 ((EP_holley subset_rfl η v).trans_eq (EP_mag hN v))
  --> k : ∀ (η : Tor N → Fin 3), (EP (Set.range (emb n v)) η fun τ => sv (τ v)) ≤ magnetisation n * EP (Set.range (emb n v)) η 1
  have e (Λ f) : EP Λ (fl η) f = EP Λ η (f ∘ fl) := by
    rw [EP, ← fl.sum_comp]; refine sum_congr rfl fun τ _ => congr_arg _ ?_
    --> τ : Tor N → Fin 3;  x✝ : τ ∈ univ  ⊢ wP Λ (fl η) (fl τ) = wP Λ η τ
    classical exact if_congr (by simp) (by simp [HT, bd]) rfl
  refine abs_le.2 ⟨?_, k η⟩
  --> ⊢ -(magnetisation n * EP (Set.range (emb n v)) η 1) ≤ EP (Set.range (emb n v)) η fun τ => sv (τ v)
  have := k (fl η)
  --> this : (EP (Set.range (emb n v)) (fl η) fun τ => sv (τ v)) ≤ magnetisation n * EP (Set.range (emb n v)) (fl η) 1
  rw [e, e] at this
  --> this : EP (Set.range (emb n v)) η ((fun τ => sv (τ v)) ∘ ⇑fl) ≤ magnetisation n * EP (Set.range (emb n v)) η (1 ∘ ⇑fl)
  simpa [EP, neg_le] using this

lemma Z3_tor (h o) : Z3 N N N h 1 1 1 o = ∑ τ : Tor N → Fin 3,
    (∏ v : Tor N, if o (v 0).val (v 1).val (v 2).val then sv (τ v) else 1) * exp (h * ∑ v, sv (τ v) + HT τ) := by
  obtain ⟨f, f1, f2⟩ : ∃ f : ZMod N ≃ Fin N, (∀ x, nx (f x) = f (x + 1)) ∧ ∀ x, (f x).val = x.val := by
    obtain ⟨N, rfl⟩ := Nat.exists_eq_add_one_of_ne_zero (NeZero.ne N)
    --> ⊢ ∃ f, (∀ (x : ZMod (N + 1)), nx (f x) = f (x + 1)) ∧ ∀ (x : ZMod (N + 1)), ↑(f x) = x.val
    exact ⟨.refl _, fun x => finRotate_succ_apply x, fun _ => rfl⟩
  let e : Tor N ≃ Fin N × Pl N N := ⟨fun v => (f (v 0), f (v 1), f (v 2)), fun x => ![f.symm x.1, f.symm x.2.1, f.symm x.2.2],
    fun v => by funext i; fin_cases i <;> simp, fun x => by simp⟩
  have he (v) : e v = (f (v 0), f (v 1), f (v 2)) := rfl
  refine Fintype.sum_equiv (e.symm.arrowCongr (.refl _)) _ _ fun s => ?_
  --> s : Fin N × Pl N N → Fin 3
  --> ⊢ (∏ x, if o ↑x.1 ↑x.2.1 ↑x.2.2 = true then sv (s x) else 1) * rexp (en3 h 1 1 1 s) = (∏ v, if … then sv ((e.symm.arrowCongr (Equiv.refl (Fin 3))) s v) else 1) * rexp (h * ∑ v, sv ((e.symm.arrowCongr (Equiv.refl (Fin 3))) s v) + HT ((e.symm.arrowCongr (Equiv.refl (Fin 3))) s))
  rw [← e.prod_comp, en3, ← e.sum_comp, HT, mul_sum, ← sum_add_distrib]
  --> ⊢ (∏ i, if o ↑(e i).1 ↑(e i).2.1 ↑(e i).2.2 = true then sv (s (e i)) else 1) * rexp (∑ i, sv (s (e i)) * (h - sv (s (e i)) + 2 / 3 * (tw 1 ↑(e i).1 * sv (s (nx (e i).1, (e i).2)) + tw 1 ↑(e i).2.1 * sv (s ((e i).1, s1 (e i).2)) + tw 1 ↑(e i).2.2 * sv (s ((e i).1, s2 (e i).2))))) = … * rexp (∑ x, (h * sv (… s x) + ∑ i, bd (sv (… s x)) (sv ((e.symm.arrowCongr (Equiv.refl (Fin 3))) s (x + Pi.single i 1)))))
  refine congr_arg₂ _ (by simp [he, f2]) (congr_arg _ (sum_congr rfl fun v _ => ?_))
  --> v : Tor N;  x✝ : v ∈ univ
  --> ⊢ sv (s (e v)) * (h - sv (s (e v)) + 2 / 3 * (tw 1 ↑(e v).1 * sv (s (nx (e v).1, (e v).2)) + tw 1 ↑(e v).2.1 * sv (s ((e v).1, s1 (e v).2)) + tw 1 ↑(e v).2.2 * sv (s ((e v).1, s2 (e v).2)))) = h * … + ∑ i, bd (sv (… s v)) (sv (… s (v + Pi.single i 1)))
  simp [he, f1, tw, Fin.sum_univ_three, bd]; ring

lemma two_point (hN : 2 * n + 4 ≤ N) (v w : Tor N)
    (far : ∀ x ∈ Problem.box (n + 1), ∀ y ∈ Problem.box (n + 1), pr v x ≠ pr w y) :
    ∑ τ : Tor N → Fin 3, sv (τ v) * sv (τ w) * exp (HT τ) ≤ magnetisation n ^ 2 * ∑ τ : Tor N → Fin 3, exp (HT τ) := by
  have sub := bx_mono n.le_succ
  --> sub : Problem.box n ⊆ Problem.box n.succ
  have o1 (σ η) {x} (hx : x ∈ Problem.box (n + 1)) : extend (emb n w) σ η (pr v x) = (η (pr v x) : Fin 3) :=
    extend_apply' _ _ _ fun ⟨y, hy⟩ => far x hx y (sub y.2) hy.symm
  have o2 (σ τ η) {x} (hx : x ∈ Problem.box (n + 1)) :
      extend (emb n v) σ (extend (emb n w) τ η) (pr v x) = (extend (emb n v) σ η (pr v x) : Fin 3) := by
    rw [extend_def, o1 _ _ hx, extend_def]
  have key (σ τ η) : HT (extend (emb n v) σ (extend (emb n w) τ η))
      = HT (extend (emb n v) σ η) + HT (extend (emb n w) τ η) - HT η := by
    simp only [HT, ← sum_add_distrib, ← sum_sub_distrib]
    --> ⊢ ∑ v_1, ∑ i, bd (sv (extend (emb n v) σ (extend (emb n w) τ η) v_1)) (sv (extend (emb n v) σ (extend (emb n w) τ η) (v_1 + Pi.single i 1))) = ∑ x, ∑ x_1, (bd (sv (extend (emb n v) σ η x)) (sv (extend (emb n v) σ η (x + Pi.single x_1 1))) + bd (sv (extend (emb n w) τ η x)) (sv (extend (emb n w) τ η (x + Pi.single x_1 1))) - bd (sv (η x)) (sv (η (x + Pi.single x_1 1))))
    refine sum_congr rfl fun u _ => sum_congr rfl fun i _ => ?_
    --> u : Tor N;  x✝¹ : u ∈ univ;  i : Fin 3;  x✝ : i ∈ univ
    --> ⊢ bd (sv (extend (emb n v) σ (extend (emb n w) τ η) u)) (sv (extend (emb n v) σ (extend (emb n w) τ η) (u + Pi.single i 1))) = bd (sv (extend (emb n v) σ η u)) (sv (extend (emb n v) σ η (u + Pi.single i 1))) + bd (sv (extend (emb n w) τ η u)) (sv (extend (emb n w) τ η (u + Pi.single i 1))) - bd (sv (η u)) (sv (η (u + Pi.single i 1)))
    by_cases hu : ∃ x ∈ Problem.box (n + 1), x + Pi.single i 1 ∈ Problem.box (n + 1) ∧ pr v x = u
    --> hu : ∃ x ∈ Problem.box (n + 1), x + Pi.single i 1 ∈ Problem.box (n + 1) ∧ pr v x = u
    · obtain ⟨x, h1, h2, rfl⟩ := hu
      --> x : Site;  h1 : x ∈ Problem.box (n + 1);  h2 : x + Pi.single i 1 ∈ Problem.box (n + 1)
      --> x✝ : pr v x ∈ univ
      --> ⊢ bd (sv (extend (emb n v) σ (extend (emb n w) τ η) (pr v x))) (sv (extend (emb n v) σ (extend (emb n w) τ η) (pr v x + Pi.single i 1))) = bd (sv (extend (emb n v) σ η (pr v x))) (sv (extend (emb n v) σ η (pr v x + Pi.single i 1))) + bd (sv (extend (emb n w) τ η (pr v x))) (sv (extend (emb n w) τ η (pr v x + Pi.single i 1))) - bd (sv (η (pr v x))) (sv (η (pr v x + Pi.single i 1)))
      simp only [pr_step, o1 _ _ h1, o1 _ _ h2, o2 _ _ _ h1, o2 _ _ _ h2]; /-> ⊢ bd … (sv (extend (emb n v) σ η (pr v (x + Pi.single i 1)))) = bd (sv (extend (emb n v) σ η (pr v x))) (sv (extend (emb n v) σ η (pr v (x + Pi.single i 1)))) + bd (sv (η (pr v x))) (sv (η (pr v (x + Pi.single i 1)))) - bd (sv (η (pr v x))) (sv (η (pr v (x + Pi.single i 1)))) -/ ring
    --> hu : ¬∃ x ∈ Problem.box (n + 1), x + Pi.single i 1 ∈ Problem.box (n + 1) ∧ pr v x = u
    have h1 : ¬∃ y, emb n v y = u := fun ⟨y, hy⟩ => hu ⟨y, sub y.2, (bx_step y.2 i).1, hy⟩
    have h2 : ¬∃ y, emb n v y = u + Pi.single i 1 := fun ⟨y, hy⟩ => hu ⟨_, (bx_step y.2 i).2,
      by rw [sub_add_cancel]; exact sub y.2, add_right_cancel (Eq.trans (by rw [pr_step, sub_add_cancel]; rfl) hy)⟩
    simp only [extend_apply' _ _ _ h1, extend_apply' _ _ _ h2]; /-> ⊢ … = … + bd (sv (extend (emb n w) τ η u)) (sv (extend (emb n w) τ η (u + Pi.single i 1))) - bd (sv (η u)) (sv (η (u + Pi.single i 1))) -/ ring
  have z : 0 ∈ Problem.box (n + 1) := sub (by simp [mem_bx])
  have p0 (v : Tor N) : pr v 0 = v := by funext i; /-> i : Fin 3  ⊢ pr v 0 i = v i -/ simp [pr]
  have e1 (σ τ η) := p0 v ▸ o2 σ τ η z
  --> e1 : ∀ (σ τ : ↥(Problem.box n) → Fin 3) (η : Tor N → Fin 3), extend (emb n v) σ (extend (emb n w) τ η) v = extend (emb n v) σ η v
  have e2 : ¬∃ y, emb n v y = w := fun ⟨y, hy⟩ => far y (sub y.2) 0 z (hy.trans (p0 w).symm)
  have twice (f) := (sum_ex hN v f).trans (congr_arg (· / _) (sum_ex hN w _))
  --> twice : ∀ (f : (Tor N → Fin 3) → ℝ), ∑ η, f η = (∑ η, ∑ σ, ∑ σ_1, f (extend (emb n v) σ_1 (extend (emb n w) σ η))) / 3 ^ #(Problem.box n) / 3 ^ #(Problem.box n)
  rw [mul_sum]; refine (twice _).trans_le (le_of_le_of_eq ?_ (twice _).symm)
  --> ⊢ (∑ η, ∑ σ, ∑ σ_1, sv (extend (emb n v) σ_1 (extend (emb n w) σ η) v) * sv (extend (emb n v) σ_1 (extend (emb n w) σ η) w) * rexp (HT (extend (emb n v) σ_1 (extend (emb n w) σ η)))) / 3 ^ #(Problem.box n) / 3 ^ #(Problem.box n) ≤ (∑ η, ∑ σ, ∑ σ_1, magnetisation n ^ 2 * rexp (HT (extend (emb n v) σ_1 (extend (emb n w) σ η)))) / 3 ^ #(Problem.box n) / 3 ^ #(Problem.box n)
  gcongr (∑ η, ?_) / _ / _ with η
  --> η : Tor N → Fin 3;  a✝ : η ∈ univ
  --> ⊢ ∑ σ, ∑ σ_1, sv (extend (emb n v) σ_1 (extend (emb n w) σ η) v) * sv (extend (emb n v) σ_1 (extend (emb n w) σ η) w) * rexp (HT (extend (emb n v) σ_1 (extend (emb n w) σ η))) ≤ ∑ σ, ∑ σ_1, magnetisation n ^ 2 * rexp (HT (extend (emb n v) σ_1 (extend (emb n w) σ η)))
  have := div_le_div_of_nonneg_right ((le_abs_self _).trans (abs_mul_le (EP_abs hN w η) (EP_abs hN v η))) (exp_pos (HT η)).le
  --> this : ((EP (Set.range (emb n w)) η fun τ => sv (τ w)) * EP (Set.range (emb n v)) η fun τ => sv (τ v)) / rexp (HT η) ≤ magnetisation n * EP (Set.range (emb n w)) η 1 * (magnetisation n * EP (Set.range (emb n v)) η 1) / rexp (HT η)
  rw [mul_mul_mul_comm] at this
  --> this : … ≤ magnetisation n * magnetisation n * (EP (Set.range (emb n w)) η 1 * EP (Set.range (emb n v)) η 1) / rexp (HT η)
  simp only [EP_ex hN, sum_mul_sum] at this
  --> this : (∑ i, ∑ j, sv (extend (emb n w) i η w) * rexp (HT (extend (emb n w) i η)) * (sv (extend (emb n v) j η v) * rexp (HT (extend (emb n v) j η)))) / rexp (HT η) ≤ (magnetisation n * magnetisation n * ∑ i, ∑ j, 1 (extend (emb n w) i η) * rexp (HT (extend (emb n w) i η)) * (1 (extend (emb n v) j η) * rexp (HT (extend (emb n v) j η)))) / rexp (HT η)
  simp only [mul_sum, sum_div] at this
  --> this : ∑ x, ∑ i, sv (extend (emb n w) x η w) * rexp (HT (extend (emb n w) x η)) * (sv (extend (emb n v) i η v) * rexp (HT (extend (emb n v) i η))) / rexp (HT η) ≤ ∑ x, ∑ i, magnetisation n * magnetisation n * (1 (extend (emb n w) x η) * rexp (HT (extend (emb n w) x η)) * (1 (extend (emb n v) i η) * rexp (HT (extend (emb n v) i η)))) / rexp (HT η)
  convert this using 3 <;> simp only [e1, extend_apply' _ _ _ e2, key, exp_sub, exp_add, Pi.one_apply] <;> ring

lemma pin_cost (hN : 2 * n + 4 = N) : ∑ τ : Tor N → Fin 3, exp (HT τ)
    ≤ (3 * exp 12) ^ (9 * N ^ 2) * EP (.range (emb n (0 : Tor N))) plus 1 := by
  have inj := emb_inj hN.le (0 : Tor N)
  --> inj : Injective (emb n 0)
  obtain ⟨S, hS, c1⟩ : ∃ S : Finset (Tor N), (∀ v ∉ S, ∃ x, emb n 0 x = v) ∧ #S + #(Problem.box n) = N ^ 3 :=
    ⟨(univ.map ⟨_, inj⟩)ᶜ, by simp, by simpa using card_compl_add_card (univ.map ⟨_, inj⟩)⟩
  have c2 : #S ≤ 9 * N ^ 2 := by
    have : #(Problem.box n) = (2 * n + 1) ^ 3 := by simp [Problem.box]; /-> ⊢ (↑n + 1 + ↑n).toNat = 2 * n + 1 -/ omega
    subst hN; /-> S : Finset (Tor (2 * n + 4));  c1 : #S + #(Problem.box n) = (2 * n + 4) ^ 3  ⊢ #S ≤ 9 * (2 * n + 4) ^ 2 -/ nlinarith
  have lip (τ : Tor N → Fin 3) : HT τ ≤ #S * 12 + HT (extend (emb n 0) (τ ∘ emb n 0) (plus (N := N))) := by
    have eq (v) (hv : v ∉ S) : extend (emb n 0) (τ ∘ emb n 0) plus v = τ v := by
      obtain ⟨x, rfl⟩ := hS v hv; /-> x : ↥(Problem.box n);  hv : emb n 0 x ∉ S  ⊢ extend (emb n 0) (τ ∘ emb n 0) plus (emb n 0 x) = τ (emb n 0 x) -/ exact inj.extend_apply ..
    have b (s t s' t') : bd (sv s) (sv t) - bd (sv s') (sv t') ≤ 2 := by
      have this (s t) : |bd (sv s) (sv t)| ≤ 1 := by fin_cases s <;> fin_cases t <;> norm_num [bd, sv, abs_le]
      linarith [(abs_le.1 (this s t)).2, (abs_le.1 (this s' t')).1]
    let I (v) : ℝ := if v ∈ S then 2 else 0
    refine sub_le_iff_le_add.1 (le_trans (b := ∑ v, ∑ i, (I v + I (v + Pi.single i 1))) ?_ ?_)
    --> ⊢ HT τ - HT (extend (emb n 0) (τ ∘ emb n 0) plus) ≤ ∑ v, ∑ i, (I v + I (v + Pi.single i 1))
    · simp only [HT, ← sum_sub_distrib, I]
      --> ⊢ ∑ x, ∑ x_1, (bd (sv (τ x)) (sv (τ (x + Pi.single x_1 1))) - bd (sv (extend (emb n 0) (τ ∘ emb n 0) plus x)) (sv (extend (emb n 0) (τ ∘ emb n 0) plus (x + Pi.single x_1 1)))) ≤ ∑ x, ∑ x_1, ((if x ∈ S then 2 else 0) + if x + Pi.single x_1 1 ∈ S then 2 else 0)
      refine sum_le_sum fun v _ => sum_le_sum fun i _ => ?_
      --> v : Tor N;  x✝¹ : v ∈ univ;  i : Fin 3;  x✝ : i ∈ univ
      --> ⊢ bd (sv (τ v)) (sv (τ (v + Pi.single i 1))) - bd (sv (extend (emb n 0) (τ ∘ emb n 0) plus v)) (sv (extend (emb n 0) (τ ∘ emb n 0) plus (v + Pi.single i 1))) ≤ (if v ∈ S then 2 else 0) + if v + Pi.single i 1 ∈ S then 2 else 0
      have := b (τ v) (τ (v + Pi.single i 1))
      --> this : ∀ (s' t' : Fin 3), bd (sv (τ v)) (sv (τ (v + Pi.single i 1))) - bd (sv s') (sv t') ≤ 2
      split_ifs with h1 _ h2
      --> h1 : v ∈ S;  _ : v + Pi.single i 1 ∈ S
      --> ⊢ bd (sv (τ v)) (sv (τ (v + Pi.single i 1))) - bd (sv (extend (emb n 0) (τ ∘ emb n 0) plus v)) (sv (extend (emb n 0) (τ ∘ emb n 0) plus (v + Pi.single i 1))) ≤ 2 + 2
      iterate 3 exact (this ..).trans (by norm_num)
      --> h1 : v ∉ S;  h2 : v + Pi.single i 1 ∉ S
      --> ⊢ bd (sv (τ v)) (sv (τ (v + Pi.single i 1))) - bd (sv (extend (emb n 0) (τ ∘ emb n 0) plus v)) (sv (extend (emb n 0) (τ ∘ emb n 0) plus (v + Pi.single i 1))) ≤ 0 + 0
      simp [eq _ h1, eq _ h2]
    --> ⊢ ∑ v, ∑ i, (I v + I (v + Pi.single i 1)) ≤ ↑(#S) * 12
    · have this (u) : ∑ v, I (v + u) = ∑ v, I v := Equiv.sum_comp (Equiv.addRight u) I
      rw [sum_comm]; simp only [sum_add_distrib, this]; simp [I]; /-> ⊢ 3 * (↑(#S) * 2) + 3 * (↑(#S) * 2) ≤ ↑(#S) * 12 -/ linarith
  refine (sum_le_sum fun τ _ => exp_le_exp.2 (lip τ)).trans (le_trans (le_of_eq ?_) (mul_le_mul_of_nonneg_right
    (pow_le_pow_right₀ (by linarith [add_one_le_exp 12]) c2) (EP_pos ..).le))
  --> ⊢ ∑ i, rexp (↑(#S) * 12 + HT (extend (emb n 0) (i ∘ emb n 0) plus)) = (3 * rexp 12) ^ #S * EP (Set.range (emb n 0)) plus 1
  rw [sum_ex hN.le 0, EP_ex hN.le]
  --> ⊢ (∑ η, ∑ σ, rexp (↑(#S) * 12 + HT (extend (emb n 0) (extend (emb n 0) σ η ∘ emb n 0) plus))) / 3 ^ #(Problem.box n) = (3 * rexp 12) ^ #S * ∑ σ, 1 (extend (emb n 0) σ plus) * rexp (HT (extend (emb n 0) σ plus))
  simp [extend_comp inj, exp_add, ← mul_sum, exp_nat_mul, ← c1]; field_simp; /-> ⊢ 3 ^ (#S + #(Problem.box n)) * rexp 12 ^ #S = 3 ^ #(Problem.box n) * (3 * rexp 12) ^ #S -/ ring
end

lemma mag_nonneg (n) : 0 ≤ magnetisation n :=
  nonneg_of_mul_nonneg_left ((abs_nonneg _).trans (EP_abs le_rfl 0 plus)) (EP_pos ..)
lemma value_le (n) : value ≤ magnetisation n := ciInf_le ⟨0, Set.forall_mem_range.2 mag_nonneg⟩ n

def av (c a b : ℕ) (o : ℕ → ℕ → ℕ → Bool) : ℝ := Z3 c a b 0 1 1 1 o / Zt c a b 0 1 1 1
def gg (n a b : ℕ) : ℝ := av (2 * n) a b fun x y z => (x = 0 || x = n) && (y = 0 && z = 0)

lemma gg_le (hN : 2 * n + 4 ≤ N) : gg N (2 * N) (2 * N) ≤ magnetisation n ^ 2 := by
  have : NeZero (2 * N) := ⟨by omega⟩
  let w : Tor (2 * N) := Pi.single 0 N
  have hv : (N : ZMod (2 * N)).val = N := ZMod.val_cast_of_lt (by omega)
  have ne : 0 ≠ w := fun h => by have := congr_arg (fun v => (v 0).val) h; simp only [w, Pi.single_eq_same, hv] at this; simp at this; /-> h : 0 = w;  this : 0 = N  ⊢ False -/ omega
  rw [gg, av, div_le_iff₀ (Zt_pos ..), Zt, Z3_tor, Z3_tor]
  --> ⊢ ∑ τ, (∏ v, if ((decide ((v 0).val = 0) || decide ((v 0).val = N)) && (decide ((v 1).val = 0) && decide ((v 2).val = 0))) = true then sv (τ v) else 1) * rexp (0 * ∑ v, sv (τ v) + HT τ) ≤ magnetisation n ^ 2 * ∑ τ, (∏ v, if false = true then sv (τ v) else 1) * rexp (0 * ∑ v, sv (τ v) + HT τ)
  refine le_trans (le_of_eq (sum_congr rfl fun τ _ => congr_arg₂ _ ?_ (by simp)))
    ((two_point (n := n) (by omega) 0 w fun x hx y hy h => ?_).trans (by simp))
  --> τ : Tor (2 * N) → Fin 3;  x✝ : τ ∈ univ  ⊢ … = sv (τ 0) * sv (τ w)
  · rw [← prod_pair (f := fun v => sv (τ v)) ne, ← prod_filter]
    --> ⊢ ∏ a with ((decide ((a 0).val = 0) || decide ((a 0).val = N)) && (decide ((a 1).val = 0) && decide ((a 2).val = 0))) = true, sv (τ a) = ∏ x ∈ {0, w}, sv (τ x)
    congr 1; ext v
    --> v : Tor (2 * N)  ⊢ v ∈ {a | …} ↔ v ∈ {0, w}
    simp only [mem_filter, mem_insert, mem_singleton, funext_iff, Fin.forall_fin_succ, w, Pi.single_eq_same,
      ← (ZMod.val_injective (2 * N)).eq_iff, hv]
    simp [or_and_right]
  --> x : Site;  hx : x ∈ Problem.box (n + 1);  y : Site;  hy : y ∈ Problem.box (n + 1)
  --> h : pr 0 x = pr w y  ⊢ False
  · have := mem_bx.1 hx 0; have := mem_bx.1 hy 0
    --> this✝ : -↑(n + 1) ≤ x 0 ∧ x 0 ≤ ↑(n + 1);  this : -↑(n + 1) ≤ y 0 ∧ y 0 ≤ ↑(n + 1)
    have := cast_inj_of (N := 2 * N) (x := x 0) (y := N + y 0) (by simpa [pr, w] using congr_fun h 0) (by omega)
    --> this : x 0 = ↑N + y 0
    omega

lemma slope_ge (hN : 2 * n + 4 = N) {h : ℝ} (h0 : 0 ≤ h) :
    h * value * N ^ 3 + log (Zt N N N 0 1 1 1) ≤ log (Zt N N N h 1 1 1) + 9 * log (3 * exp 12) * N ^ 2 := by
  have : NeZero N := ⟨by omega⟩
  have pc := log_le_log (by positivity) (pin_cost hN)
  --> pc : log (∑ τ, rexp (HT τ)) ≤ log ((3 * rexp 12) ^ (9 * N ^ 2) * EP (Set.range (emb n 0)) plus 1)
  set Λ := Set.range (emb n (0 : Tor N))
  have site (v) : value * EP Λ plus 1 ≤ EP Λ plus fun τ => sv (τ v) := by
    by_cases hv : v ∈ Λ
    --> hv : v ∈ Λ
    · obtain ⟨x, rfl⟩ := hv
      --> x : ↥(Problem.box n)  ⊢ value * EP Λ plus 1 ≤ EP Λ plus fun τ => sv (τ (emb n 0 x))
      rw [← le_div_iff₀ (EP_pos ..), emb, EP_box hN.le 0 x.2, ← EP_box (N := 2 * (2 * n) + 4) (by omega) 0 x.2]
      --> ⊢ value ≤ (EP (Set.range (emb n 0)) plus fun τ => sv (τ (pr 0 ↑x))) / EP (Set.range (emb n 0)) plus 1
      refine (value_le (2 * n)).trans ((EP_mag le_rfl _).ge.trans (EP_holley ?_ _ _))
      --> ⊢ Set.range (emb n 0) ⊆ Set.range (emb (2 * n) (pr 0 ↑x))
      rintro _ ⟨y, rfl⟩
      --> y : ↥(Problem.box n)  ⊢ emb n 0 y ∈ Set.range (emb (2 * n) (pr 0 ↑x))
      refine ⟨⟨y.1 - x.1, mem_bx.2 fun i => ?_⟩, by funext i; /-> i : Fin 3  ⊢ emb (2 * n) (pr 0 ↑x) ⟨↑y - ↑x, ⋯⟩ i = emb n 0 y i -/ simp [emb, pr]⟩
      --> i : Fin 3  ⊢ -↑(2 * n) ≤ (↑y - ↑x) i ∧ (↑y - ↑x) i ≤ ↑(2 * n)
      have := mem_bx.1 x.2 i; have := mem_bx.1 y.2 i
      --> this✝ : -↑n ≤ ↑x i ∧ ↑x i ≤ ↑n;  this : -↑n ≤ ↑y i ∧ ↑y i ≤ ↑n
      rw [Pi.sub_apply]; /-> ⊢ -↑(2 * n) ≤ ↑y i - ↑x i ∧ ↑y i - ↑x i ≤ ↑(2 * n) -/ omega
    --> hv : v ∉ Λ
    refine (mul_le_of_le_one_left (EP_pos ..).le ((value_le 0).trans mag_le_one)).trans (sum_le_sum fun τ _ => ?_)
    --> τ : Tor N → Fin 3;  x✝ : τ ∈ univ  ⊢ 1 τ * wP Λ plus τ ≤ (fun τ => sv (τ v)) τ * wP Λ plus τ
    unfold wP; split_ifs with h
    --> h0 : 0 ≤ h✝;  h : ∀ v ∉ Λ, τ v = plus v  ⊢ 1 τ * rexp (HT τ) ≤ (fun τ => sv (τ v)) τ * rexp (HT τ)
    · simp [h v hv]
    --> h0 : 0 ≤ h✝;  h : ¬∀ v ∉ Λ, τ v = plus v  ⊢ 1 τ * 0 ≤ (fun τ => sv (τ v)) τ * 0
    · simp
  have tot := mul_le_mul_of_nonneg_left (sum_le_sum (s := univ) fun v _ => site v) h0
  --> tot : h * ∑ i, value * EP Λ plus 1 ≤ h * ∑ i, EP Λ plus fun τ => sv (τ i)
  have key : exp (h * value * N ^ 3) * EP Λ plus 1 ≤ Zt N N N h 1 1 1 := calc
    _ ≤ exp (h * value * N ^ 3) * ∑ τ, (h * ∑ v, sv (τ v) - h * value * N ^ 3 + 1) * wP Λ plus τ := by
      gcongr
      --> ⊢ EP Λ plus 1 ≤ ∑ τ, (h * ∑ v, sv (τ v) - h * value * ↑N ^ 3 + 1) * wP Λ plus τ
      simp [EP] at tot ⊢
      --> tot : h * (↑N ^ 3 * (value * ∑ x, wP Λ plus x)) ≤ h * ∑ i, ∑ x, sv (x i) * wP Λ plus x
      --> ⊢ ∑ x, wP Λ plus x ≤ ∑ τ, (h * ∑ v, sv (τ v) - h * value * ↑N ^ 3 + 1) * wP Λ plus τ
      rw [sum_comm] at tot
      --> tot : h * (↑N ^ 3 * (value * ∑ x, wP Λ plus x)) ≤ h * ∑ y, ∑ x, sv (y x) * wP Λ plus y
      simp only [add_mul, sub_mul, sum_add_distrib, sum_sub_distrib, mul_assoc, ← mul_sum, sum_mul]
      --> ⊢ ∑ x, wP Λ plus x ≤ h * ∑ i, ∑ i_1, sv (i i_1) * wP Λ plus i - h * (value * (↑N ^ 3 * ∑ x, wP Λ plus x)) + 1 * ∑ x, wP Λ plus x
      linarith
    _ ≤ ∑ τ : Tor N → Fin 3, exp (h * value * N ^ 3) * (exp (h * ∑ v, sv (τ v) - h * value * N ^ 3) * exp (HT τ)) := by
      rw [mul_sum]; gcongr with τ
      --> τ : Tor N → Fin 3;  a✝ : τ ∈ univ  ⊢ 0 ≤ wP Λ plus τ
      exacts [wP_nonneg .., add_one_le_exp _, by unfold wP; split_ifs; rfl; /-> h✝ : ¬∀ v ∉ Λ, τ v = plus v  ⊢ 0 ≤ rexp (HT τ) -/ positivity]
    _ = _ := by simp [Zt, Z3_tor, ← exp_add, ← add_assoc]
  have p := EP_pos Λ plus
  --> p : 0 < EP Λ plus 1
  have := log_le_log (by positivity) key
  --> this : log (rexp (h * value * ↑N ^ 3) * EP Λ plus 1) ≤ log (Zt N N N h 1 1 1)
  rw [log_mul (by positivity) p.ne'] at this pc
  --> pc : log (∑ τ, rexp (HT τ)) ≤ log ((3 * rexp 12) ^ (9 * N ^ 2)) + log (EP Λ plus 1)
  --> this : log (rexp (h * value * ↑N ^ 3)) + log (EP Λ plus 1) ≤ log (Zt N N N h 1 1 1)
  rw [Zt, Z3_tor]; simp at this pc ⊢; /-> this : h * value * ↑N ^ 3 + log (EP Λ plus 1) ≤ log (Zt N N N h 1 1 1);  pc : log (∑ τ, rexp (HT τ)) ≤ 9 * ↑N ^ 2 * log (3 * rexp 12) + log (EP Λ plus 1)  ⊢ h * value * ↑N ^ 3 + log (∑ x, rexp (HT x)) ≤ log (Zt N N N h 1 1 1) + 9 * log (3 * rexp 12) * ↑N ^ 2 -/ linarith

end
end BC

end

section -- BC.Chain

/-! Doubling the torus hardly changes its two-point function, so that is the square of the magnetisation. -/
quick
namespace BC
open Finset Matrix Real
noncomputable section

variable {a b c n : ℕ} {ε : ℝ} {ι : Type} [Fintype ι] [DecidableEq ι]

lemma Eig.contr {T : Matrix ι ι ℝ} (e : Eig T) {d : ι → ℝ} (hd : ∀ i, |d i| ≤ 1) : Contr (e.cj (diagonal d)) := by
  have s (i j) : e.cj (diagonal d) i j = e.cj (diagonal d) j i := by
    simpa using congr_fun₂ (e.cj_tr (diagonal d)) j i
  refine ⟨s, fun i => ?_⟩
  --> i : ι  ⊢ ∑ j, e.cj (diagonal d) i j ^ 2 ≤ 1
  simp only [s i]; simp only [Eig.cj_apply]
  --> ⊢ ∑ x, (e.O x ⬝ᵥ diagonal d *ᵥ e.O i) ^ 2 ≤ 1
  refine (e.m0 _).ge.trans (le_trans ?_ (e.unit i).le)
  --> ⊢ diagonal d *ᵥ e.O i ⬝ᵥ diagonal d *ᵥ e.O i ≤ e.O i ⬝ᵥ e.O i
  rw [dot_self, dot_self]
  --> ⊢ nrm (diagonal d *ᵥ e.O i) ^ 2 ≤ nrm (e.O i) ^ 2
  exact pow_le_pow_left₀ (nrm_nonneg _) (nrm_mono fun j => by simpa [mulVec_diagonal] using abs_mul_le (hd j) le_rfl) 2

omit [DecidableEq ι] in
lemma Contr.two {S : Matrix ι ι ℝ} (h : Contr S) {x y : ι → ℝ} (hx : ∀ i, |x i| ≤ 1) (hy : ∀ i, |y i| ≤ 1) :
    |∑ i, ∑ j, S i j ^ 2 * (x i * x j) - ∑ i, ∑ j, S i j ^ 2 * (y i * y j)| ≤ 2 * ∑ i, |x i - y i| := by
  simp only [← sum_sub_distrib, ← mul_sub]
  --> ⊢ |∑ x_1, ∑ x_2, S x_1 x_2 ^ 2 * (x x_1 * x x_2 - y x_1 * y x_2)| ≤ 2 * ∑ i, |x i - y i|
  refine le_trans (b := ∑ i, ∑ j, (S i j ^ 2 * |x i - y i| + S j i ^ 2 * |x j - y j|))
    (abs_sum_le fun i _ => abs_sum_le fun j _ => ?_) ?_
  --> i : ι;  x✝¹ : i ∈ univ;  j : ι;  x✝ : j ∈ univ
  --> ⊢ |S i j ^ 2 * (x i * x j - y i * y j)| ≤ S i j ^ 2 * |x i - y i| + S j i ^ 2 * |x j - y j|
  · rw [h.symm j, ← mul_add, show x i * x j - y i * y j = x j * (x i - y i) + y i * (x j - y j) by ring]
    --> ⊢ |S i j ^ 2 * (x j * (x i - y i) + y i * (x j - y j))| ≤ S i j ^ 2 * (|x i - y i| + |x j - y j|)
    exact abs_mul_le (by simp) ((abs_add_le _ _).trans
      ((add_le_add (abs_mul_le (hx j) le_rfl) (abs_mul_le (hy i) le_rfl)).trans (by simp)))
  --> ⊢ ∑ i, ∑ j, (S i j ^ 2 * |x i - y i| + S j i ^ 2 * |x j - y j|) ≤ 2 * ∑ i, |x i - y i|
  · simp only [sum_add_distrib]
    --> ⊢ ∑ x_1, ∑ x_2, S x_1 x_2 ^ 2 * |x x_1 - y x_1| + ∑ x_1, ∑ x_2, S x_2 x_1 ^ 2 * |x x_2 - y x_2| ≤ 2 * ∑ i, |x i - y i|
    rw [sum_comm, ← two_mul, sum_comm]; gcongr with i
    --> i : ι;  a✝ : i ∈ univ  ⊢ ∑ x_1, S i x_1 ^ 2 * |x i - y i| ≤ |x i - y i|
    rw [← sum_mul]; /-> ⊢ (∑ i_1, S i i_1 ^ 2) * |x i - y i| ≤ |x i - y i| -/ exact mul_le_of_le_one_left (abs_nonneg _) (h.row i)

omit [DecidableEq ι] in
lemma P2.abs {x : ι → ℝ} (p : P2 x ε) (i) : |x i| ≤ 1 := (abs_of_nonneg (p.h0 i)).trans_le (p.h1 i)
omit [DecidableEq ι] in
lemma P2.small {x f : ι → ℝ} (p : P2 x ε) {k : ℝ} (hk : 0 ≤ k) (h : ∀ i, |f i| ≤ k * (x i - x i ^ 2)) :
    ∑ i, |f i| ≤ k * (8 * ε) := by
  refine (sum_le_sum fun i _ => h i).trans ?_
  --> ⊢ ∑ i, k * (x i - x i ^ 2) ≤ k * (8 * ε)
  rw [← mul_sum, sum_sub_distrib]; gcongr; /-> ⊢ ∑ x_1, x x_1 - ∑ x_1, x x_1 ^ 2 ≤ 8 * ε -/ linarith [p.s1, p.s2]

lemma P2.top {x : ι → ℝ} (p : P2 x ε) (e1 : ε ≤ 1e-10) :
    ∃ I : Finset ι, #I = 2 ∧ (∀ k, k ∈ I ↔ 1 / 2 < x k) ∧ ∑ k, |x k - if k ∈ I then 1 else 0| ≤ 2 * (8 * ε) := by
  obtain ⟨I, hI⟩ : ∃ I : Finset ι, ∀ k, k ∈ I ↔ 1 / 2 < x k := ⟨univ.filter (1 / 2 < x ·), by simp⟩
  have := p.small (f := fun k => x k - if k ∈ I then 1 else 0) zero_le_two fun k => by
    --> k : ι  ⊢ |x k - if k ∈ I then 1 else 0| ≤ 2 * (x k - x k ^ 2)
    have := p.h0 k; have := p.h1 k
    --> this✝ : 0 ≤ x k;  this : x k ≤ 1
    simp only [hI, abs_le]; /-> ⊢ (-(2 * (x k - x k ^ 2)) ≤ x k - if 1 / 2 < x k then 1 else 0) ∧ (x k - if 1 / 2 < x k then 1 else 0) ≤ 2 * (x k - x k ^ 2) -/ split_ifs <;> constructor <;> nlinarith
  --> this : ∑ i, |x i - if i ∈ I then 1 else 0| ≤ 2 * (8 * ε)
  refine ⟨I, ?_, hI, this⟩
  --> ⊢ #I = 2
  have := abs_le.1 ((abs_sum_le_sum_abs _ _).trans this)
  --> this : -(2 * (8 * ε)) ≤ ∑ i, (x i - if i ∈ I then 1 else 0) ∧ ∑ i, (x i - if i ∈ I then 1 else 0) ≤ 2 * (8 * ε)
  have h := sum_le_sum (s := univ) fun i _ => pow_le_of_le_one (p.h0 i) (p.h1 i) two_ne_zero
  --> h : ∑ i, x i ^ 2 ≤ ∑ i, x i
  simp at this
  --> this : ↑(#I) ≤ ∑ x_1, x x_1 + 2 * (8 * ε) ∧ ∑ x_1, x x_1 ≤ 2 * (8 * ε) + ↑(#I)
  have : (1 : ℝ) < #I ∧ (#I : ℝ) < 3 := by constructor <;> linarith [p.s1, p.s2]
  norm_cast at this; /-> this : 1 < #I ∧ #I < 3 -/ omega

def Tn (a b : ℕ) := (Lam a b)⁻¹ • TM a b 0 1 1 1
def eN (a b : ℕ) : Eig (Tn a b) := (eT a b 0).smul _
lemma TM_Tn : TM a b 0 1 1 1 = Lam a b • Tn a b := (smul_inv_smul₀ (Lam_pos a b).ne' _).symm
lemma Tn_tr : (Tn a b)ᵀ = Tn a b := by simp [Tn, TM_tr]
lemma eN_spec (a b) : IsSpec a b (eN a b).l :=
  ⟨fun i => mul_nonneg (inv_pos.2 (Lam_pos a b)).le ((eT a b 0).nonneg (TM_eq isB0) i), fun c hc => by
    --> ⊢ Zt c a b 0 1 1 1 = Lam a b ^ c * ∑ i, (eN a b).l i ^ c
    simp [Zt_trace hc, TM_Tn, smul_pow, (eN a b).trace_pow]⟩

lemma Eig.trace_two {T D : Matrix ι ι ℝ} (e : Eig T) (h : Contr (e.cj D)) (n : ℕ) :
    (D * T ^ n * (D * T ^ n)).trace = ∑ i, ∑ j, e.cj D i j ^ 2 * ((e.l ^ n) i * (e.l ^ n) j) := by
  rw [← e.trace_cj, e.cj_mul, e.cj_mul, e.cj_pow]
  --> ⊢ (e.cj D * diagonal (e.l ^ n) * (e.cj D * diagonal (e.l ^ n))).trace = …
  refine sum_congr rfl fun i _ => sum_congr rfl fun j _ => ?_
  --> i : ι;  x✝¹ : i ∈ univ;  j : ι;  x✝ : j ∈ univ
  --> ⊢ (fun j => (e.cj D * diagonal (e.l ^ n)) i j) j * (fun j => (e.cj D * diagonal (e.l ^ n)) j i) j = …
  simp only [mul_diagonal, h.symm j i]; /-> ⊢ e.cj D i j * (e.l ^ n) j * (e.cj D i j * (e.l ^ n) i) = e.cj D i j ^ 2 * ((e.l ^ n) i * (e.l ^ n) j) -/ ring

lemma abs_av (c a b o) : |av c a b o| ≤ 1 := by
  rw [av, abs_div]; /-> ⊢ |Z3 c a b 0 1 1 1 o| / |Zt c a b 0 1 1 1| ≤ 1 -/ exact div_le_one_of_le₀ ((abs_Z3 o).trans (le_abs_self _)) (abs_nonneg _)
lemma av_eq (hc : 0 < c) {o X} (h : Z3 c a b 0 1 1 1 o = Lam a b ^ c * X) : av c a b o * ∑ i, (eN a b).l i ^ c = X := by
  rw [av, div_mul_eq_mul_div, div_eq_iff (Zt_pos ..).ne', h, (eN_spec a b).2 c hc]; /-> ⊢ Lam a b ^ c * X * ∑ i, (eN a b).l i ^ c = X * (Lam a b ^ c * ∑ i, (eN a b).l i ^ c) -/ ring
lemma av_swap1 (c a b o) : av c a b o = av a c b fun x y z => o y x z := by rw [av, Z3_swap1, Zt_swap1]; /-> ⊢ (Z3 a c b 0 1 1 1 fun x y z => o y x z) / Zt a c b 0 1 1 1 = av a c b fun x y z => o y x z -/ rfl
lemma av_swap2 (c a b o) : av c a b o = av c b a fun x y z => o x z y := by rw [av, Z3_swap2, Zt_swap2]; /-> ⊢ (Z3 c b a 0 1 1 1 fun x y z => o x z y) / Zt c b a 0 1 1 1 = av c b a fun x y z => o x z y -/ rfl

lemma ratio_le {x y D D' δ : ℝ} (hy : |y| ≤ 1) (hD : 1 ≤ D) (h1 : |x * D - y * D'| ≤ δ) (h2 : |D - D'| ≤ δ) :
    |x - y| ≤ 2 * δ := by
  have := abs_sub (x * D - y * D') (y * (D - D'))
  --> this : |x * D - y * D' - y * (D - D')| ≤ |x * D - y * D'| + |y * (D - D')|
  rw [show x * D - y * D' - y * (D - D') = (x - y) * D by ring, abs_mul] at this
  --> this : |x - y| * |D| ≤ |x * D - y * D'| + |y * (D - D')|
  nlinarith [abs_mul_le hy h2, le_abs_self D, abs_nonneg (x - y)]

lemma Good.one_ins (g : Good n ε) (hab : n ≤ a ∧ a ≤ 2 * n ∧ n ≤ b ∧ b ≤ 2 * n) (o : ℕ → ℕ → ℕ → Bool)
    (ho : ∀ x y z, o x y z → x = 0) : |av n a b o - av (2 * n) a b o| ≤ 2 * (1 * (8 * ε)) := by
  have p := g.p2 hab (eN_spec a b)
  --> p : P2 ((eN a b).l ^ n) ε
  have S := (eN a b).contr (d := ob (o 0)) (abs_ob _)
  --> S : Contr ((eN a b).cj (diagonal (ob (o 0))))
  have e {c} (hc : 0 < c) := av_eq (a := a) (b := b) (o := o)
      (X := ∑ i, (eN a b).cj (diagonal (ob (o 0))) i i * (eN a b).l i ^ c) hc <| by
    --> c : ℕ;  hc : 0 < c
    --> ⊢ Z3 c a b 0 1 1 1 o = Lam a b ^ c * ∑ i, (eN a b).cj (diagonal (ob (o 0))) i i * (eN a b).l i ^ c
    refine (congr_arg _ ?_).trans ((Z3_one hc (o 0)).trans ?_)
    --> ⊢ o = fun x y z => decide (x = 0) && o 0 y z
    · funext x y z; by_cases h : x = 0
      --> x y z : ℕ;  h : x = 0  ⊢ o x y z = (decide (x = 0) && o 0 y z)
      · simp [h]
      --> x y z : ℕ;  h : ¬x = 0  ⊢ o x y z = (decide (x = 0) && o 0 y z)
      · simpa [h] using ho x y z
    --> ⊢ (diagonal (ob (o 0)) * TM a b 0 1 1 1 ^ c).trace = …
    rw [TM_Tn, smul_pow, Matrix.mul_smul, trace_smul, ← (eN a b).trace_cj, Eig.cj_mul, Eig.cj_pow]; /-> ⊢ Lam a b ^ c • ((eN a b).cj (diagonal (ob (o 0))) * diagonal ((eN a b).l ^ c)).trace = … -/ simp [trace]
  --> e : ∀ {c : ℕ}, 0 < c → av c a b o * ∑ i, (eN a b).l i ^ c = ∑ i, (eN a b).cj (diagonal (ob (o 0))) i i * (eN a b).l i ^ c
  have q (i) := abs_of_nonneg (sub_nonneg.2 (pow_le_of_le_one (p.h0 i) (p.h1 i) two_ne_zero))
  --> q : ∀ (i : Cf a b), |((eN a b).l ^ n) i - ((eN a b).l ^ n) i ^ 2| = ((eN a b).l ^ n) i - ((eN a b).l ^ n) i ^ 2
  rw [abs_sub_comm]
  --> ⊢ |av (2 * n) a b o - av n a b o| ≤ 2 * (1 * (8 * ε))
  refine ratio_le (D := ∑ i, (eN a b).l i ^ (2 * n)) (D' := ∑ i, (eN a b).l i ^ n) (abs_av ..) ?_ ?_ ?_
  --> ⊢ 1 ≤ ∑ i, (eN a b).l i ^ (2 * n)
  · simp only [pow_mul']; /-> ⊢ 1 ≤ ∑ x, ((eN a b).l x ^ n) ^ 2 -/ exact le_trans (by linarith [g.e1]) p.s2
  --> ⊢ |av (2 * n) a b o * ∑ i, (eN a b).l i ^ (2 * n) - av n a b o * ∑ i, (eN a b).l i ^ n| ≤ 1 * (8 * ε)
  · rw [abs_sub_comm, e g.n0, e (by linarith [g.n0]), ← sum_sub_distrib]
    --> ⊢ |∑ x, ((eN a b).cj (diagonal (ob (o 0))) x x * (eN a b).l x ^ n - (eN a b).cj (diagonal (ob (o 0))) x x * (eN a b).l x ^ (2 * n))| ≤ 1 * (8 * ε)
    refine (abs_sum_le_sum_abs _ _).trans (p.small zero_le_one fun i => ?_)
    --> i : Cf a b
    --> ⊢ |(eN a b).cj (diagonal (ob (o 0))) i i * (eN a b).l i ^ n - (eN a b).cj (diagonal (ob (o 0))) i i * (eN a b).l i ^ (2 * n)| ≤ 1 * (((eN a b).l ^ n) i - ((eN a b).l ^ n) i ^ 2)
    rw [← mul_sub, pow_mul']
    --> ⊢ |… * ((eN a b).l i ^ n - ((eN a b).l i ^ n) ^ 2)| ≤ …
    exact abs_mul_le ((abs_le_nrm _ i).trans (nrm_le zero_le_one (by simpa using S.row i))) (q i).le
  --> ⊢ |∑ i, (eN a b).l i ^ (2 * n) - ∑ i, (eN a b).l i ^ n| ≤ 1 * (8 * ε)
  · simp only [abs_sub_comm _ (∑ i, _ ^ n), ← sum_sub_distrib, pow_mul']
    --> ⊢ |∑ x, (((eN a b).l x ^ n) ^ 2 - (eN a b).l x ^ n)| ≤ 1 * (8 * ε)
    exact (abs_sum_le_sum_abs _ _).trans (p.small zero_le_one fun i => (abs_sub_comm _ _).trans_le (by simpa using (q i).le))

def sg (p : Pl a b) : Matrix (Cf a b) (Cf a b) ℝ := diagonal fun s => sv (s p)
lemma sg_contr (p : Pl a b) : Contr ((eN a b).cj (sg p)) := Eig.contr _ fun _ => abs_sv _
lemma Jm_sg (p : Pl a b) : Jm a b * sg p = -(sg p * Jm a b) := by
  ext s s'; simp [sg, Jm]; /-> s s' : Cf a b  ⊢ (if fl s = s' then sv (s' p) else 0) = -if fl s = s' then sv (s p) else 0 -/ split_ifs with h <;> subst_vars <;> simp
lemma Jm_Tn : Commute (Jm a b) (Tn a b) := Jm_comm.smul_right _

/-- The two translations of a configuration. -/
def cp (k : Bool) : Cf a b ≃ Cf a b := (cond k s1 s2).symm.arrowCongr (.refl _)
lemma cp_apply (k) (s : Cf a b) (x) : cp k s x = s (cond k s1 s2 x) := rfl
def TI (M : Matrix (Cf a b) (Cf a b) ℝ) : Prop := ∀ k s s', M (cp k s) (cp k s') = M s s'
lemma TI.mul {M N : Matrix (Cf a b) (Cf a b) ℝ} (h : TI M) (h' : TI N) : TI (M * N) := fun k s s' => by
  --> ⊢ (M * N) ((cp k) s) ((cp k) s') = (M * N) s s'
  rw [Matrix.mul_apply, ← (cp k).sum_comp]; simp only [h k, h' k]; /-> ⊢ ∑ x, M s x * N x s' = (M * N) s s' -/ rfl
lemma TI.pow {M : Matrix (Cf a b) (Cf a b) ℝ} (h : TI M) : ∀ n : ℕ, TI (M ^ n)
  | 0 => fun k s s' => by simp [one_apply]
  | n + 1 => pow_succ M n ▸ (h.pow n).mul h
lemma TI.tr {M : Matrix (Cf a b) (Cf a b) ℝ} (h : TI M) : TI Mᵀ := fun k s s' => h k s' s
lemma TI.smul {M : Matrix (Cf a b) (Cf a b) ℝ} (h : TI M) (x : ℝ) : TI (x • M) := fun k s s' => by simp [h k]
lemma TI.mv {M : Matrix (Cf a b) (Cf a b) ℝ} (h : TI M) {x : Cf a b → ℝ} (hx : ∀ k s, x (cp k s) = x s) (k s) :
    (M *ᵥ x) (cp k s) = (M *ᵥ x) s := by
  simp only [mulVec, dotProduct]; rw [← (cp k).sum_comp]; /-> ⊢ ∑ i, M ((cp k) s) ((cp k) i) * x ((cp k) i) = ∑ x_1, M s x_1 * x x_1 -/ simp only [h k, hx]
lemma shift_comm (k) (x : Pl a b) : cond k s1 s2 (s1 x) = s1 (cond k s1 s2 x) ∧ cond k s1 s2 (s2 x) = s2 (cond k s1 s2 x) := by
  cases k <;> exact ⟨rfl, rfl⟩
lemma TI_AM (B) : TI (AM a b 0 1 1 B) := fun k s s' => by
  --> ⊢ AM a b 0 1 1 B ((cp k) s) ((cp k) s') = AM a b 0 1 1 B s s'
  refine congr_arg₂ (fun x y => exp (x / 2) * y) (Fintype.sum_equiv (cond k s1 s2) _ _ fun x => ?_)
    (Fintype.prod_equiv (cond k s1 s2) _ _ fun _ => rfl)
  --> x : Pl a b
  --> ⊢ sv ((cp k) s x) * (0 - sv ((cp k) s x) + 2 / 3 * (tw 1 ↑x.1 * sv ((cp k) s (s1 x)) + tw 1 ↑x.2 * sv ((cp k) s (s2 x)))) = sv (s ((bif k then s1 else s2) x)) * (0 - sv (s ((bif k then s1 else s2) x)) + 2 / 3 * (tw 1 ↑((bif k then s1 else s2) x).1 * sv (s (s1 ((bif k then s1 else s2) x))) + tw 1 ↑((bif k then s1 else s2) x).2 * sv (s (s2 ((bif k then s1 else s2) x)))))
  simp only [tw, ite_self, cp_apply, shift_comm]
lemma TI_Tn : TI (Tn a b) := by rw [Tn, TM_eq isB0]; /-> ⊢ TI ((Lam a b)⁻¹ • (AM a b 0 1 1 B0 * (AM a b 0 1 1 B0)ᵀ)) -/ exact ((TI_AM _).mul (TI_AM _).tr).smul _
lemma pl_const (f : Pl a b → ℝ) (h : ∀ k p, f p = f (cond k s1 s2 p)) (p q) : f p = f q :=
  (nx_const (f := fun x => f (x, p.2)) (fun x => (h true (x, p.2)).symm) p.1 q.1).trans
    (nx_const (f := fun x => f (q.1, x)) (fun x => (h false (q.1, x)).symm) p.2 q.2)

lemma gg_eq (hn : 0 < n) (p : Pl a b) : gg n a b * ∑ i, ((eN a b).l ^ n) i ^ 2
    = ∑ i, ∑ j, (eN a b).cj (sg p) i j ^ 2 * (((eN a b).l ^ n) i * ((eN a b).l ^ n) j) := by
  rw [← Eig.trace_two _ (sg_contr p), pl_const (fun p => (sg p * Tn a b ^ n * (sg p * Tn a b ^ n)).trace) _ p
    (⟨0, p.1.pos⟩, ⟨0, p.2.pos⟩)]
  --> ⊢ … = (sg (⟨0, ⋯⟩, ⟨0, ⋯⟩) * Tn a b ^ n * (sg (⟨0, ⋯⟩, ⟨0, ⋯⟩) * Tn a b ^ n)).trace
  · have : diagonal (ob fun y z => y = 0 && z = 0) = sg (⟨0, p.1.pos⟩, ⟨0, p.2.pos⟩) :=
      congr_arg _ (funext fun s => by
        --> s : Cf a b  ⊢ ob (fun y z => decide (y = 0) && decide (z = 0)) s = sv (s (⟨0, ⋯⟩, ⟨0, ⋯⟩))
        rw [ob, Fintype.prod_eq_single ((⟨0, p.1.pos⟩, ⟨0, p.2.pos⟩) : Pl a b)]; /-> ⊢ (if (decide (↑(⟨0, ⋯⟩, ⟨0, ⋯⟩).1 = 0) && decide (↑(⟨0, ⋯⟩, ⟨0, ⋯⟩).2 = 0)) = true then sv (s (⟨0, ⋯⟩, ⟨0, ⋯⟩)) else 1) = sv (s (⟨0, ⋯⟩, ⟨0, ⋯⟩)) -/ rfl
        --> ⊢ ∀ (x : Fin a × Fin b), x ≠ (⟨0, ⋯⟩, ⟨0, ⋯⟩) → (if (decide (↑x.1 = 0) && decide (↑x.2 = 0)) = true then sv (s x) else 1) = 1
        exact fun x hx => if_neg (by simpa [Prod.ext_iff, Fin.ext_iff] using hx))
    simp only [Pi.pow_apply, ← pow_mul']
    --> ⊢ gg n a b * ∑ x, (eN a b).l x ^ (2 * n) = …
    refine av_eq (by omega) ?_
    --> ⊢ (Z3 (2 * n) a b 0 1 1 1 fun x y z => (decide (x = 0) || decide (x = n)) && (decide (y = 0) && decide (z = 0))) = Lam a b ^ (2 * n) * …
    rw [Z3_two hn, this, TM_Tn]; simp [smul_pow]; /-> ⊢ Lam a b ^ n * (Lam a b ^ n * …) = Lam a b ^ (2 * n) * (sg (⟨0, ⋯⟩, ⟨0, ⋯⟩) * Tn a b ^ n * (sg (⟨0, ⋯⟩, ⟨0, ⋯⟩) * Tn a b ^ n)).trace -/ ring
  --> ⊢ ∀ (k : Bool) (p : Pl a b), (sg p * Tn a b ^ n * (sg p * Tn a b ^ n)).trace = (sg ((bif k then s1 else s2) p) * Tn a b ^ n * (sg ((bif k then s1 else s2) p) * Tn a b ^ n)).trace
  · intro k p
    --> k : Bool
    simp only [trace, diag_apply, Matrix.mul_apply (M := _ * _), sg, diagonal_mul]
    --> ⊢ ∑ i, ∑ x, sv (i p) * (Tn a b ^ n) i x * (sv (x p) * (Tn a b ^ n) x i) = ∑ i, ∑ x, sv (i ((bif k then s1 else s2) p)) * (Tn a b ^ n) i x * (sv (x ((bif k then s1 else s2) p)) * (Tn a b ^ n) x i)
    rw [← (cp k).sum_comp]; refine sum_congr rfl fun s _ => ?_
    --> s : Cf a b;  x✝ : s ∈ univ
    --> ⊢ ∑ x, sv ((cp k) s p) * (Tn a b ^ n) ((cp k) s) x * (sv (x p) * (Tn a b ^ n) x ((cp k) s)) = ∑ x, sv (s ((bif k then s1 else s2) p)) * (Tn a b ^ n) s x * (sv (x ((bif k then s1 else s2) p)) * (Tn a b ^ n) x s)
    rw [← (cp k).sum_comp]; /-> ⊢ ∑ i, sv ((cp k) s p) * (Tn a b ^ n) ((cp k) s) ((cp k) i) * (sv ((cp k) i p) * (Tn a b ^ n) ((cp k) i) ((cp k) s)) = … -/ simp only [TI_Tn.pow n k, cp_apply]

lemma Good.gg_step (g : Good n ε) :
    |gg n n n - gg n (2 * n) (2 * n)| ≤ 32 * ε ∧ |gg n n n - gg (2 * n) (2 * n) (2 * n)| ≤ 64 * ε := by
  have n0 := g.n0
  --> n0 : 0 < n
  have h1 : |gg n n n - gg n (2 * n) n| ≤ 2 * (1 * (8 * ε)) := by
    rw [gg, gg, av_swap1, av_swap1 (2 * n)]; /-> ⊢ |(av n (2 * n) n fun x y z => (decide (y = 0) || decide (y = n)) && (decide (x = 0) && decide (z = 0))) - av (2 * n) (2 * n) n fun x y z => (decide (y = 0) || decide (y = n)) && (decide (x = 0) && decide (z = 0))| ≤ 2 * (1 * (8 * ε)) -/ exact g.one_ins (by omega) _ (by simp +contextual)
  have h2 : |gg n (2 * n) n - gg n (2 * n) (2 * n)| ≤ 2 * (1 * (8 * ε)) := by
    rw [gg, av_swap2, av_swap1, gg, av_swap2 (2 * n), av_swap1 (2 * n)]; /-> ⊢ |(av n (2 * n) (2 * n) fun x y z => (decide (y = 0) || decide (y = n)) && (decide (z = 0) && decide (x = 0))) - av (2 * n) (2 * n) (2 * n) fun x y z => (decide (y = 0) || decide (y = n)) && (decide (z = 0) && decide (x = 0))| ≤ 2 * (1 * (8 * ε)) -/ exact g.one_ins (by omega) _ (by simp +contextual)
  have h3 : |gg n (2 * n) (2 * n) - gg (2 * n) (2 * n) (2 * n)| ≤ 2 * (2 * (8 * ε)) := by
    have p := g.p2 (by omega) (eN_spec (2 * n) (2 * n))
    --> p : P2 ((eN (2 * n) (2 * n)).l ^ n) ε
    have q : Pl (2 * n) (2 * n) := (⟨0, by omega⟩, ⟨0, by omega⟩)
    have e1 := gg_eq n0 q
    --> e1 : gg n (2 * n) (2 * n) * ∑ i, ((eN (2 * n) (2 * n)).l ^ n) i ^ 2 = ∑ i, ∑ j, (eN (2 * n) (2 * n)).cj (sg q) i j ^ 2 * (((eN (2 * n) (2 * n)).l ^ n) i * ((eN (2 * n) (2 * n)).l ^ n) j)
    have e2 := gg_eq g.double.n0 q
    --> e2 : gg (2 * n) (2 * n) (2 * n) * ∑ i, ((eN (2 * n) (2 * n)).l ^ (2 * n)) i ^ 2 = ∑ i, ∑ j, (eN (2 * n) (2 * n)).cj (sg q) i j ^ 2 * (((eN (2 * n) (2 * n)).l ^ (2 * n)) i * ((eN (2 * n) (2 * n)).l ^ (2 * n)) j)
    rw [pow_mul'] at e2
    --> e2 : gg (2 * n) (2 * n) (2 * n) * ∑ i, (((eN (2 * n) (2 * n)).l ^ n) ^ 2) i ^ 2 = ∑ i, ∑ j, … * ((((eN (2 * n) (2 * n)).l ^ n) ^ 2) i * (((eN (2 * n) (2 * n)).l ^ n) ^ 2) j)
    generalize (eN (2 * n) (2 * n)).l ^ n = x at *
    --> x : Cf (2 * n) (2 * n) → ℝ;  p : P2 x ε
    --> e1 : gg n (2 * n) (2 * n) * ∑ i, x i ^ 2 = ∑ i, ∑ j, (eN (2 * n) (2 * n)).cj (sg q) i j ^ 2 * (x i * x j)
    --> e2 : gg (2 * n) (2 * n) (2 * n) * ∑ i, (x ^ 2) i ^ 2 = ∑ i, ∑ j, … * ((x ^ 2) i * (x ^ 2) j)
    refine ratio_le (D' := ∑ i, (x ^ 2) i ^ 2) (abs_av ..) (le_trans (by linarith [g.e1]) p.s2) ?_ ?_
    --> ⊢ |gg n (2 * n) (2 * n) * ∑ i, x i ^ 2 - gg (2 * n) (2 * n) (2 * n) * ∑ i, (x ^ 2) i ^ 2| ≤ 2 * (8 * ε)
    · rw [e1, e2]
      --> ⊢ |∑ i, ∑ j, (eN (2 * n) (2 * n)).cj (sg q) i j ^ 2 * (x i * x j) - ∑ i, ∑ j, (eN (2 * n) (2 * n)).cj (sg q) i j ^ 2 * ((x ^ 2) i * (x ^ 2) j)| ≤ 2 * (8 * ε)
      refine ((sg_contr q).two p.abs fun i => by simpa using p.abs i).trans ?_
      --> ⊢ 2 * ∑ i, |x i - (x ^ 2) i| ≤ 2 * (8 * ε)
      simpa using p.small (f := fun i => x i - x i ^ 2) zero_le_one fun i => by
        --> i : Cf (2 * n) (2 * n)  ⊢ |x i - x i ^ 2| ≤ 1 * (x i - x i ^ 2)
        rw [abs_of_nonneg] <;> nlinarith [p.h0 i, p.h1 i]
    --> ⊢ |∑ i, x i ^ 2 - ∑ i, (x ^ 2) i ^ 2| ≤ 2 * (8 * ε)
    · rw [← sum_sub_distrib]
      --> ⊢ |∑ x_1, (x x_1 ^ 2 - (x ^ 2) x_1 ^ 2)| ≤ 2 * (8 * ε)
      refine (abs_sum_le_sum_abs _ _).trans (p.small zero_le_two fun i => ?_)
      --> i : Cf (2 * n) (2 * n)  ⊢ |x i ^ 2 - (x ^ 2) i ^ 2| ≤ 2 * (x i - x i ^ 2)
      rw [show x i ^ 2 - (x ^ 2) i ^ 2 = (x i + x i ^ 2) * (x i - x i ^ 2) by simp; /-> ⊢ x i ^ 2 - (x i ^ 2) ^ 2 = (x i + x i ^ 2) * (x i - x i ^ 2) -/ ring]
      --> ⊢ |(x i + x i ^ 2) * (x i - x i ^ 2)| ≤ 2 * (x i - x i ^ 2)
      apply abs_mul_le <;> rw [abs_of_nonneg] <;> nlinarith [p.h0 i, p.h1 i]
  simp only [abs_le] at *
  --> h1 : -(2 * (1 * (8 * ε))) ≤ gg n n n - gg n (2 * n) n ∧ gg n n n - gg n (2 * n) n ≤ 2 * (1 * (8 * ε))
  --> h2 : -(2 * (1 * (8 * ε))) ≤ … ∧ gg n (2 * n) n - gg n (2 * n) (2 * n) ≤ 2 * (1 * (8 * ε))
  --> h3 : -(2 * (2 * (8 * ε))) ≤ … ∧ gg n (2 * n) (2 * n) - gg (2 * n) (2 * n) (2 * n) ≤ 2 * (2 * (8 * ε))
  --> ⊢ (-(32 * ε) ≤ gg n n n - gg n (2 * n) (2 * n) ∧ gg n n n - gg n (2 * n) (2 * n) ≤ 32 * ε) ∧ -(64 * ε) ≤ … ∧ gg n n n - gg (2 * n) (2 * n) (2 * n) ≤ 64 * ε
  refine ⟨⟨?_, ?_⟩, ?_, ?_⟩ <;> linarith

lemma Good.gg_iter (g : Good n ε) (k : ℕ) :
    |gg n n n - gg (2 ^ k * n) (2 ^ k * n) (2 ^ k * n)| ≤ 65 * (ε - ε / 100 ^ k) := by
  induction k with
  --> ⊢ |gg n n n - gg (2 ^ 0 * n) (2 ^ 0 * n) (2 ^ 0 * n)| ≤ 65 * (ε - ε / 100 ^ 0)
  | zero => simp
  | succ k ih =>
    --> ih : |gg n n n - gg (2 ^ k * n) (2 ^ k * n) (2 ^ k * n)| ≤ 65 * (ε - ε / 100 ^ k)
    --> ⊢ |gg n n n - gg (2 ^ (k + 1) * n) (2 ^ (k + 1) * n) (2 ^ (k + 1) * n)| ≤ 65 * (ε - ε / 100 ^ (k + 1))
    have g := (g.pres_le k).2
    --> g : Good (2 ^ k * n) (ε / 100 ^ k)
    rw [pow_succ' 2, mul_assoc, pow_succ, ← div_div]
    --> ⊢ |gg n n n - gg (2 * (2 ^ k * n)) (2 * (2 ^ k * n)) (2 * (2 ^ k * n))| ≤ 65 * (ε - ε / 100 ^ k / 100)
    exact (abs_sub_le _ _ _).trans ((add_le_add ih g.gg_step.2).trans (by linarith [g.e0]))

theorem Good.le_value (g : Good n ε) {x : ℝ} (h : x ^ 2 ≤ gg n n n - 65 * ε) : x ≤ value := by
  refine le_ciInf fun m => le_of_sq_le_sq (le_trans ?_ (gg_le (N := 2 ^ (2 * m + 4) * n)
    (Nat.lt_two_pow_self.le.trans (Nat.le_mul_of_pos_right _ g.n0)))) (mag_nonneg m)
  --> m : ℕ  ⊢ x ^ 2 ≤ gg (2 ^ (2 * m + 4) * n) (2 * (2 ^ (2 * m + 4) * n)) (2 * (2 ^ (2 * m + 4) * n))
  have g' := (g.pres_le (2 * m + 4)).2
  --> g' : Good (2 ^ (2 * m + 4) * n) (ε / 100 ^ (2 * m + 4))
  linarith [(abs_le.1 (g.gg_iter (2 * m + 4))).2, (abs_le.1 g'.gg_step.1).2, g'.e0]

lemma Eig.support {T T' A : Matrix ι ι ℝ} (e : Eig T) (e' : Eig T') (h : T * A = A * T') (i j)
    (hij : e.l i ≠ e'.l j) : (e.O * A * e'.Oᵀ) i j = 0 := by
  have : diagonal e.l * (e.O * A * e'.Oᵀ) = e.O * A * e'.Oᵀ * diagonal e'.l := by
    simp only [← e'.cj_self, cj, ← mul_assoc, ← e.hT]
    --> ⊢ e.O * T * A * e'.Oᵀ = e.O * A * e'.Oᵀ * e'.O * T' * e'.Oᵀ
    rw [mul_assoc _ _ e'.O, e'.h2, mul_assoc _ T, h]; /-> ⊢ e.O * (A * T') * e'.Oᵀ = e.O * A * 1 * T' * e'.Oᵀ -/ simp [mul_assoc]
  have := congr_fun₂ this i j
  --> this : (diagonal e.l * (e.O * A * e'.Oᵀ)) i j = (e.O * A * e'.Oᵀ * diagonal e'.l) i j
  rw [diagonal_mul, mul_diagonal, mul_comm, mul_eq_mul_left_iff] at this
  --> this : e.l i = e'.l j ∨ (e.O * A * e'.Oᵀ) i j = 0
  exact this.resolve_left hij

lemma Eig.keeps {T T' A : Matrix ι ι ℝ} (e : Eig T) (e' : Eig T') (h : T * A = A * T') {x : ι → ℝ} (i)
    (hx : ∀ j, e.l i = e'.l j → (e'.O *ᵥ x) j = 0) : (e.O *ᵥ A *ᵥ x) i = 0 := by
  rw [show e.O *ᵥ A *ᵥ x = (e.O * A * e'.Oᵀ) *ᵥ e'.O *ᵥ x by simp [mul_assoc, e'.h2]]
  --> ⊢ ((e.O * A * e'.Oᵀ) *ᵥ e'.O *ᵥ x) i = 0
  exact sum_eq_zero fun j _ => mul_eq_zero.2 ((ne_or_eq _ _).imp (e.support e' h i j) (hx j))

lemma anti_le {X J : Matrix ι ι ℝ} (hX : Xᵀ = X) (hJ : J * J = 1) (h : J * X = -(X * J)) {μ : ℝ} (h0 : 0 ≤ μ)
    (h1 : (X ^ 2).trace ≤ 2 * μ ^ 2) (x : ι → ℝ) : x ⬝ᵥ X *ᵥ x ≤ μ * (x ⬝ᵥ x) := by
  obtain ⟨e⟩ := eig_exists hX
  --> e : Eig X
  rw [e.m1, e.m0, mul_sum]; gcongr with i
  --> i : ι;  a✝ : i ∈ univ  ⊢ e.l i ≤ μ
  by_contra! hi
  --> hi : μ < e.l i  ⊢ False
  have : (e.cj J * e.cj J) i i ≠ 0 := by rw [← e.cj_mul, hJ]; /-> ⊢ e.cj 1 i i ≠ 0 -/ simp [Eig.cj, e.h1]
  obtain ⟨j, -, hj⟩ := exists_ne_zero_of_sum_ne_zero this
  --> j : ι;  hj : (fun j => e.cj J i j) j * (fun j => e.cj J j i) j ≠ 0
  have hj : e.l i = -1 * e.l j := not_not.1 (mt (e.support (e.smul (-1)) (by simp [h]) i j) (left_ne_zero_of_mul hj))
  have := add_le_sum (fun k _ => sq_nonneg (e.l k)) (mem_univ i) (mem_univ j) (by rintro rfl; /-> hj✝ : (fun j => e.cj J i j) i * (fun j => e.cj J j i) i ≠ 0;  hj : e.l i = -1 * e.l i -/ linarith)
  --> this : e.l i ^ 2 + e.l j ^ 2 ≤ ∑ k, e.l k ^ 2
  rw [e.trace_pow] at h1; /-> h1 : ∑ i, e.l i ^ 2 ≤ 2 * μ ^ 2 -/ nlinarith

lemma Good.quad (g : Good n ε) {μ η : ℝ} (h0 : 0 ≤ μ) (h1 : gg n n n + 3 * ε ≤ μ ^ 2) (hη : 0 < η) (p : Pl n n)
    (x : Cf n n → ℝ) : η * ∑ s, sv (s p) * x s ^ 2 ≤ η * (μ + η) * (x ⬝ᵥ x) + n * (x ⬝ᵥ x - x ⬝ᵥ Tn n n *ᵥ x) := by
  have P := g.p2 (by omega) (eN_spec n n)
  --> P : P2 ((eN n n).l ^ n) ε
  let Q := Tn n n ^ n
  have hQ : Qᵀ = Q := by simp [Q, Tn_tr]
  have hJ : Jm n n * Q = Q * Jm n n := Jm_Tn.pow_right n
  have k1 := anti_le (X := Q * sg p * Q) (by simp [hQ, sg, mul_assoc]) Jm_Jm
    (by simp only [← mul_assoc, hJ]; rw [mul_assoc Q, Jm_sg]; simp [mul_assoc, hJ]) h0 (by
      --> ⊢ ((Q * sg p * Q) ^ 2).trace ≤ 2 * μ ^ 2
      rw [show (Q * sg p * Q) ^ 2 = Q * (sg p * Q * Q * sg p * Q) by noncomm_ring, trace_mul_comm,
        show sg p * Q * Q * sg p * Q * Q = sg p * Q ^ 2 * (sg p * Q ^ 2) by noncomm_ring, ← pow_mul,
        Eig.trace_two _ (sg_contr p), pow_mul]
      --> ⊢ ∑ i, ∑ j, (eN n n).cj (sg p) i j ^ 2 * ((((eN n n).l ^ n) ^ 2) i * (((eN n n).l ^ n) ^ 2) j) ≤ 2 * μ ^ 2
      refine le_trans ?_ ((gg_eq g.n0 p).ge.trans ?_)
      --> ⊢ … ≤ ∑ i, ∑ j, (eN n n).cj (sg p) i j ^ 2 * (((eN n n).l ^ n) i * ((eN n n).l ^ n) j)
      · have this (i) := pow_le_of_le_one (P.h0 i) (P.h1 i) two_ne_zero
        --> this : ∀ (i : Cf n n), ((eN n n).l ^ n) i ^ 2 ≤ ((eN n n).l ^ n) i
        gcongr with i _ j; /-> i : Cf n n;  a✝¹ : i ∈ univ;  j : Cf n n;  a✝ : j ∈ univ  ⊢ 0 ≤ (((eN n n).l ^ n) ^ 2) j -/ exacts [sq_nonneg _, P.h0 _, this i, this j]
      --> ⊢ gg n n n * ∑ i, ((eN n n).l ^ n) i ^ 2 ≤ 2 * μ ^ 2
      · have : |gg n n n * (∑ i, ((eN n n).l ^ n) i ^ 2 - 2)| ≤ 1 * (5 * ε) := abs_mul_le (abs_av ..) (abs_le.2 ⟨by linarith [P.s2],
          by linarith [P.s1, g.e0, sum_le_sum (s := univ) fun i _ => pow_le_of_le_one (P.h0 i) (P.h1 i) two_ne_zero]⟩)
        linarith [(abs_le.1 this).2, g.e0]) x
  --> k1 : x ⬝ᵥ (Q * sg p * Q) *ᵥ x ≤ μ * x ⬝ᵥ x
  rw [← mulVec_mulVec, ← mulVec_mulVec, ← hQ, ← mv_dot, hQ] at k1
  --> k1 : Q *ᵥ x ⬝ᵥ sg p *ᵥ Q *ᵥ x ≤ μ * x ⬝ᵥ x
  have k2 : nrm (Q *ᵥ x) ^ 2 ≤ x ⬝ᵥ x := by
    rw [dot_self, ← ((eN n n).pow n).nrm_O, ← ((eN n n).pow n).nrm_O x]
    --> ⊢ nrm (((eN n n).pow n).O *ᵥ Q *ᵥ x) ^ 2 ≤ nrm (((eN n n).pow n).O *ᵥ x) ^ 2
    exact pow_le_pow_left₀ (nrm_nonneg _) (nrm_mono fun i => by
      --> i : Cf n n  ⊢ |(((eN n n).pow n).O *ᵥ Q *ᵥ x) i| ≤ |(((eN n n).pow n).O *ᵥ x) i|
      rw [Eig.mv]; exact (abs_mul_le (P.abs i) le_rfl).trans (one_mul _).le) 2
  have k3 : nrm (Q *ᵥ x - x) ^ 2 ≤ n * (x ⬝ᵥ x - x ⬝ᵥ Tn n n *ᵥ x) := by
    rw [((eN n n).pow n).m2, (eN n n).m0, (eN n n).m1, ← sum_sub_distrib, mul_sum]
    --> ⊢ ∑ i, (((eN n n).pow n).l i - 1) ^ 2 * (((eN n n).pow n).O *ᵥ x) i ^ 2 ≤ ∑ i, ↑n * (((eN n n).O *ᵥ x) i ^ 2 - (eN n n).l i * ((eN n n).O *ᵥ x) i ^ 2)
    refine sum_le_sum fun i _ => ?_
    --> i : Cf n n;  x✝ : i ∈ univ
    --> ⊢ (((eN n n).pow n).l i - 1) ^ 2 * (((eN n n).pow n).O *ᵥ x) i ^ 2 ≤ ↑n * (((eN n n).O *ᵥ x) i ^ 2 - (eN n n).l i * ((eN n n).O *ᵥ x) i ^ 2)
    rw [← one_sub_mul, ← mul_assoc]; refine mul_le_mul_of_nonneg_right ?_ (sq_nonneg _)
    --> ⊢ (((eN n n).pow n).l i - 1) ^ 2 ≤ ↑n * (1 - (eN n n).l i)
    have b := one_add_mul_sub_le_pow (le_trans (by norm_num) ((eN_spec n n).1 i)) n
    --> b : 1 + ↑n * ((eN n n).l i - 1) ≤ (eN n n).l i ^ n
    have := mul_nonneg (P.h0 i) (sub_nonneg.2 (P.h1 i))
    --> this : 0 ≤ ((eN n n).l ^ n) i * (1 - ((eN n n).l ^ n) i)
    simp only [Eig.pow_l, Pi.pow_apply] at this ⊢; /-> this : 0 ≤ (eN n n).l i ^ n * (1 - (eN n n).l i ^ n)  ⊢ ((eN n n).l i ^ n - 1) ^ 2 ≤ ↑n * (1 - (eN n n).l i) -/ linarith
  have k4 : η * ∑ s, sv (s p) * x s ^ 2 ≤ η * (Q *ᵥ x ⬝ᵥ sg p *ᵥ Q *ᵥ x) + η ^ 2 / 2 * (x ⬝ᵥ x + nrm (Q *ᵥ x) ^ 2)
      + nrm (Q *ᵥ x - x) ^ 2 := by
    generalize Q *ᵥ x = y
    --> y : Cf n n → ℝ
    --> ⊢ η * ∑ s, sv (s p) * x s ^ 2 ≤ η * y ⬝ᵥ sg p *ᵥ y + η ^ 2 / 2 * (x ⬝ᵥ x + nrm y ^ 2) + nrm (y - x) ^ 2
    simp only [nrm_sq, dotProduct, sg, mulVec_diagonal, mul_sum, ← sum_add_distrib, Pi.sub_apply]
    --> ⊢ ∑ i, η * (sv (i p) * x i ^ 2) ≤ ∑ x_1, (η * (y x_1 * (sv (x_1 p) * y x_1)) + η ^ 2 / 2 * (x x_1 * x x_1 + y x_1 ^ 2) + (y x_1 - x x_1) ^ 2)
    refine sum_le_sum fun s _ => ?_
    --> s : Cf n n;  x✝ : s ∈ univ
    --> ⊢ η * (sv (s p) * x s ^ 2) ≤ η * (y s * (sv (s p) * y s)) + η ^ 2 / 2 * (x s * x s + y s ^ 2) + (y s - x s) ^ 2
    linarith [sq_nonneg (η * (x s + y s) / 2 + sv (s p) * (y s - x s)), sq_nonneg (η * (x s - y s)),
      mul_le_of_le_one_left (sq_nonneg (x s - y s)) ((sq_le_one_iff_abs_le_one _).2 (abs_sv (s p)))]
  linarith [mul_le_mul_of_nonneg_left k1 hη.le, mul_le_mul_of_nonneg_left k2 (sq_nonneg η)]

def mg (s : Cf a b) : ℝ := ∑ p, sv (s p)
lemma abs_mg (s : Cf n n) : |mg s| ≤ n ^ 2 := (abs_sum_le fun p _ => abs_sv (s p)).trans (by simp [sq])
lemma en2_field (h : ℝ) (s : Cf a b) : en2 h 1 1 s = h * mg s + en2 0 1 1 s := by
  simp only [en2, mg, mul_sum, ← sum_add_distrib]; /-> ⊢ ∑ x, sv (s x) * (h - sv (s x) + 2 / 3 * (tw 1 ↑x.1 * sv (s (s1 x)) + tw 1 ↑x.2 * sv (s (s2 x)))) = ∑ x, (h * sv (s x) + sv (s x) * (0 - sv (s x) + 2 / 3 * (tw 1 ↑x.1 * sv (s (s1 x)) + tw 1 ↑x.2 * sv (s (s2 x))))) -/ exact sum_congr rfl fun _ _ => by ring

lemma Good.field (g : Good n ε) {μ η h : ℝ} (h0 : 0 ≤ μ) (h1 : gg n n n + 3 * ε ≤ μ ^ 2) (hh : 0 < h)
    (hη : η = h * n ^ 3) (η1 : η < 1) (i) : (eT n n h).l i ≤ Lam n n * exp (h * n ^ 2 * (μ + η) * (1 / (1 - η))) := by
  have n1 : (1 : ℝ) ≤ n := by exact_mod_cast g.n0
  have hv := (eT n n h).unit i
  --> hv : (eT n n h).O i ⬝ᵥ (eT n n h).O i = 1
  rw [Eig.l_eq]
  --> ⊢ (eT n n h).O i ⬝ᵥ TM n n h 1 1 1 *ᵥ (eT n n h).O i ≤ Lam n n * rexp (h * ↑n ^ 2 * (μ + η) * (1 / (1 - η)))
  obtain ⟨x, hx⟩ : ∃ x : Cf n n → ℝ, (eT n n h).O i = fun s => exp (-(h * mg s / 2)) * x s :=
    ⟨fun s => (eT n n h).O i s / exp (-(h * mg s / 2)), by funext s; /-> s : Cf n n  ⊢ (eT n n h).O i s = rexp (-(h * mg s / 2)) * (fun s => (eT n n h).O i s / rexp (-(h * mg s / 2))) s -/ field_simp⟩
  rw [hx] at hv ⊢
  --> hv : ((fun s => rexp (-(h * mg s / 2)) * x s) ⬝ᵥ fun s => rexp (-(h * mg s / 2)) * x s) = 1
  --> ⊢ ((fun s => rexp (-(h * mg s / 2)) * x s) ⬝ᵥ TM n n h 1 1 1 *ᵥ fun s => rexp (-(h * mg s / 2)) * x s) ≤ …
  refine le_trans (b := Lam n n * (x ⬝ᵥ Tn n n *ᵥ x)) (le_of_eq ?_)
    (mul_le_mul_of_nonneg_left (le_trans ?_ (add_one_le_exp _)) (Lam_pos n n).le)
  --> ⊢ … = Lam n n * x ⬝ᵥ Tn n n *ᵥ x
  · simp only [dotProduct, mulVec, mul_sum]
    --> ⊢ ∑ x_1, ∑ i, rexp (-(h * mg x_1 / 2)) * x x_1 * (TM n n h 1 1 1 x_1 i * (rexp (-(h * mg i / 2)) * x i)) = ∑ x_1, ∑ i, Lam n n * (x x_1 * (Tn n n x_1 i * x i))
    refine sum_congr rfl fun s _ => sum_congr rfl fun s' _ => ?_
    --> s : Cf n n;  x✝¹ : s ∈ univ;  s' : Cf n n;  x✝ : s' ∈ univ
    --> ⊢ rexp (-(h * mg s / 2)) * x s * (TM n n h 1 1 1 s s' * (rexp (-(h * mg s' / 2)) * x s')) = Lam n n * (x s * (Tn n n s s' * x s'))
    have := Lam_pos n n
    --> this : 0 < Lam n n
    simp only [Tn, TM, of_apply, Matrix.smul_apply, smul_eq_mul, en2_field h, add_div, exp_add, Real.exp_neg]; /-> ⊢ (rexp (h * mg s / 2))⁻¹ * x s * (rexp (h * mg s / 2) * rexp (en2 0 1 1 s / 2) * (rexp (h * mg s' / 2) * rexp (en2 0 1 1 s' / 2)) * rexp (∑ x, 2 / 3 * 1 * (sv (s x) * sv (s' x))) * ((rexp (h * mg s' / 2))⁻¹ * x s')) = Lam n n * (x s * ((Lam n n)⁻¹ * (rexp (en2 0 1 1 s / 2) * rexp (en2 0 1 1 s' / 2) * rexp (∑ x, 2 / 3 * 1 * (sv (s x) * sv (s' x)))) * x s')) -/ field_simp
  --> ⊢ x ⬝ᵥ Tn n n *ᵥ x ≤ h * ↑n ^ 2 * (μ + η) * (1 / (1 - η)) + 1
  have k1 : x ⬝ᵥ x - h * ∑ s, mg s * x s ^ 2 ≤ 1 := by
    rw [← hv, dotProduct, mul_sum, ← sum_sub_distrib]; refine sum_le_sum fun s _ => ?_
    --> s : Cf n n;  x✝ : s ∈ univ
    --> ⊢ x s * x s - h * (mg s * x s ^ 2) ≤ (fun s => rexp (-(h * mg s / 2)) * x s) s * (fun s => rexp (-(h * mg s / 2)) * x s) s
    rw [mul_mul_mul_comm, ← exp_add]
    --> ⊢ x s * x s - h * (mg s * x s ^ 2) ≤ rexp (-(h * mg s / 2) + -(h * mg s / 2)) * (x s * x s)
    exact le_trans (le_of_eq (by ring)) (mul_le_mul_of_nonneg_right (add_one_le_exp _) (mul_self_nonneg _))
  have k2 : ∑ s, mg s * x s ^ 2 ≤ n ^ 3 * (x ⬝ᵥ x) := by
    rw [dot_self, nrm_sq, mul_sum]; gcongr with s; /-> s : Cf n n;  a✝ : s ∈ univ  ⊢ mg s ≤ ↑n ^ 3 -/ exact (abs_le.1 (abs_mg s)).2.trans (by gcongr; /-> ⊢ 2 ≤ 3 -/ omega)
  have k3 := sum_le_sum (s := univ) fun p _ => g.quad h0 h1 (η := η) (by rw [hη]; positivity) p x
  --> k3 : ∑ i, η * ∑ s, sv (s i) * x s ^ 2 ≤ ∑ i, (η * (μ + η) * x ⬝ᵥ x + ↑n * (x ⬝ᵥ x - x ⬝ᵥ Tn n n *ᵥ x))
  rw [← mul_sum, sum_comm] at k3
  --> k3 : η * ∑ y, ∑ x_1, sv (y x_1) * x y ^ 2 ≤ ∑ i, (η * (μ + η) * x ⬝ᵥ x + ↑n * (x ⬝ᵥ x - x ⬝ᵥ Tn n n *ᵥ x))
  simp only [← sum_mul, ← mg.eq_1, sum_const, card_univ, Fintype.card_prod, Fintype.card_fin, nsmul_eq_mul, Nat.cast_mul] at k3
  --> k3 : η * ∑ x_1, mg x_1 * x x_1 ^ 2 ≤ ↑n * ↑n * (η * (μ + η) * x ⬝ᵥ x + ↑n * (x ⬝ᵥ x - x ⬝ᵥ Tn n n *ᵥ x))
  have k4 : x ⬝ᵥ x ≤ 1 / (1 - η) := by rw [le_div_iff₀ (by linarith), hη]; /-> ⊢ x ⬝ᵥ x * (1 - h * ↑n ^ 3) ≤ 1 -/ nlinarith
  subst hη
  --> η1 : h * ↑n ^ 3 < 1
  --> k3 : h * ↑n ^ 3 * ∑ x_1, mg x_1 * x x_1 ^ 2 ≤ ↑n * ↑n * (h * ↑n ^ 3 * (μ + h * ↑n ^ 3) * x ⬝ᵥ x + ↑n * (x ⬝ᵥ x - x ⬝ᵥ Tn n n *ᵥ x))
  --> k4 : x ⬝ᵥ x ≤ 1 / (1 - h * ↑n ^ 3)
  --> ⊢ x ⬝ᵥ Tn n n *ᵥ x ≤ h * ↑n ^ 2 * (μ + h * ↑n ^ 3) * (1 / (1 - h * ↑n ^ 3)) + 1
  refine le_trans (b := h * n ^ 2 * (μ + h * n ^ 3) * (x ⬝ᵥ x) + 1) ?_ (by gcongr)
  --> ⊢ x ⬝ᵥ Tn n n *ᵥ x ≤ h * ↑n ^ 2 * (μ + h * ↑n ^ 3) * x ⬝ᵥ x + 1
  have n3 : (0 : ℝ) < n ^ 3 := by positivity
  exact le_of_mul_le_mul_left (by linarith [mul_le_mul_of_nonneg_left k1 n3.le]) n3

lemma Good.value_le' (g : Good n ε) {μ η : ℝ} (h0 : 0 ≤ μ) (h1 : gg n n n + 3 * ε ≤ μ ^ 2) (η0 : 0 < η) (η1 : η < 1) :
    value ≤ (μ + η) * (1 / (1 - η)) + 3 * ε / η := by
  have n0 := g.n0
  --> n0 : 0 < n
  obtain ⟨h, hh, hη⟩ : ∃ h, 0 < h ∧ η = h * n ^ 3 := ⟨η / n ^ 3, by positivity, by field_simp⟩
  obtain ⟨i, ps⟩ := Zt_ps n n h
  --> i : Cf n n;  ps : PS (fun x => Zt x n n h 1 1 1) ((eT n n h).l i)
  have k1 := log_le_log ps.1 (g.field h0 h1 hh hη η1 i)
  --> k1 : log ((eT n n h).l i) ≤ log (Lam n n * rexp (h * ↑n ^ 2 * (μ + η) * (1 / (1 - η))))
  rw [log_mul (Lam_pos n n).ne' (exp_ne_zero _), log_exp, mul_assoc] at k1
  --> k1 : log ((eT n n h).l i) ≤ log (Lam n n) + h * ↑n ^ 2 * ((μ + η) * (1 / (1 - η)))
  generalize (μ + η) * (1 / (1 - η)) = M at *
  --> M : ℝ;  k1 : log ((eT n n h).l i) ≤ log (Lam n n) + h * ↑n ^ 2 * M  ⊢ value ≤ M + 3 * ε / η
  generalize (eT n n h).l i = Λ at *
  --> Λ : ℝ;  ps : PS (fun x => Zt x n n h 1 1 1) Λ;  k1 : log Λ ≤ log (Lam n n) + h * ↑n ^ 2 * M
  obtain ⟨C, hC⟩ : ∃ C, ∀ N : ℕ, 0 < N → log (Zt N n n h 1 1 1) - N * log Λ ≤ n ^ 2 * C :=
    ⟨_, fun N hN => (ps.ell_le one_pos hN (mul_div_cancel₀ _ (by positivity)).ge).1⟩
  by_contra! hc
  --> hc : M + 3 * ε / η < value  ⊢ False
  obtain ⟨k, hk⟩ := exists_nat_gt ((C + 9 * log (3 * exp 12)) / (h * (value - (M + 3 * ε / η))))
  --> k : ℕ;  hk : (C + 9 * log (3 * rexp 12)) / (h * (value - (M + 3 * ε / η))) < ↑k
  obtain ⟨k2, -⟩ := g.pres_le (k + 2)
  --> k2 : pres n - 3 * (ε / ↑n ^ 3) ≤ pres (2 ^ (k + 2) * n)
  have : k < 2 ^ k * n ∧ n ≤ 2 ^ k * n ∧ 2 ^ (k + 2) * n = 4 * (2 ^ k * n) :=
    ⟨Nat.lt_two_pow_self.trans_le (Nat.le_mul_of_pos_right _ n0), Nat.le_mul_of_pos_left _ (by positivity), by ring⟩
  generalize 2 ^ (k + 2) * n = N at *
  --> N : ℕ;  k2 : pres n - 3 * (ε / ↑n ^ 3) ≤ pres N
  --> this : k < 2 ^ k * n ∧ n ≤ 2 ^ k * n ∧ N = 4 * (2 ^ k * n)
  have N0 : 0 < N := by omega
  have k3 := slope_ge (N := N) (n := N / 2 - 2) (by omega) hh.le
  --> k3 : h * value * ↑N ^ 3 + log (Zt N N N 0 1 1 1) ≤ log (Zt N N N h 1 1 1) + 9 * log (3 * rexp 12) * ↑N ^ 2
  have k4 := holder2 (Z := (Zt N · · h 1 1 1)) (Zt_swap2 N)
    (fun a => ⟨_, by simpa only [Zt_swap2 N a, Zt_swap1 N _ a] using (Zt_ps N a h).choose_spec⟩) n0 (A := N) (by omega)
  --> k4 : ↑n ^ 2 * log (Zt N N N h 1 1 1) ≤ ↑N ^ 2 * log (Zt N n n h 1 1 1)
  have k5 := log_le_log (pow_pos (Lam_pos N N) N) (Lam_le N0 N0 N0)
  --> k5 : log (Lam N N ^ N) ≤ log (Zt N N N 0 1 1 1)
  have e {n} (n0 : 0 < n) : log (Lam n n) = n ^ 2 * pres n := by unfold pres; /-> ⊢ log (Lam n n) = ↑n ^ 2 * (log (Lam n n) / ↑n ^ 2) -/ field_simp
  rw [log_pow, e N0] at k5; rw [e n0] at k1
  --> k1 : log Λ ≤ ↑n ^ 2 * pres n + h * ↑n ^ 2 * M;  k5 : ↑N * (↑N ^ 2 * pres N) ≤ log (Zt N N N 0 1 1 1)
  have k6 : log (Zt N N N h 1 1 1) ≤ N ^ 2 * (C + N * (pres n + h * M)) := by
    refine le_of_mul_le_mul_left (a := (n : ℝ) ^ 2) ?_ (by positivity)
    --> ⊢ ↑n ^ 2 * log (Zt N N N h 1 1 1) ≤ ↑n ^ 2 * (↑N ^ 2 * (C + ↑N * (pres n + h * M)))
    linarith [mul_le_mul_of_nonneg_left (hC N N0) (sq_nonneg (N : ℝ)), mul_le_mul_of_nonneg_left k1 (pow_nonneg N.cast_nonneg 3)]
  rw [show 3 * (ε / n ^ 3) = h * (3 * ε / η) by rw [hη]; field_simp] at k2
  --> k2 : pres n - h * (3 * ε / η) ≤ pres N
  have k7 := (div_lt_iff₀ (mul_pos hh (sub_pos.2 hc))).1 (hk.trans_le (Nat.cast_le.2 (by omega : k ≤ N)))
  --> k7 : C + 9 * log (3 * rexp 12) < ↑N * (h * (value - (M + 3 * ε / η)))
  linarith [mul_lt_mul_of_pos_left k7 (by positivity : (0 : ℝ) < N ^ 2), mul_le_mul_of_nonneg_left k2 (pow_nonneg N.cast_nonneg 3)]

theorem Good.value_le (g : Good n ε) {x : ℝ} (h0 : 0 ≤ x) (h1 : x ≤ 2) (h : gg n n n + 65 * ε ≤ x ^ 2) :
    value ≤ x + 1e-29 := by
  have g' := (g.pres_le 30).2
  --> g' : Good (2 ^ 30 * n) (ε / 100 ^ 30)
  refine (g'.value_le' (η := 1e-30) h0 (by linarith [(abs_le.1 (g.gg_iter 30)).1, g'.e0]) (by norm_num) (by norm_num)).trans ?_
  --> ⊢ (x + 1e-30) * (1 / (1 - 1e-30)) + 3 * (ε / 100 ^ 30) / 1e-30 ≤ x + 1e-29
  norm_num; linarith [g.e1]

/-- The two-point function, from a vector of the dominant eigenspace that is nearly orthogonal to its flip. -/
lemma Good.rank2 (g : Good n ε) (p : Pl n n) (y : Cf n n → ℝ)
    (hy : ∀ k, (eN n n).l k ^ n ≤ 1 / 2 → ((eN n n).O *ᵥ y) k = 0) (hc : (y ⬝ᵥ Jm n n *ᵥ y) ^ 2 < (y ⬝ᵥ y) ^ 2) :
    |gg n n n * (y ⬝ᵥ y) ^ 2 - (y ⬝ᵥ sg p *ᵥ y) ^ 2| ≤ 19 * ε * (y ⬝ᵥ y) ^ 2 + (y ⬝ᵥ Jm n n *ᵥ y) ^ 2 := by
  have P := g.p2 (by omega) (eN_spec n n)
  --> P : P2 ((eN n n).l ^ n) ε
  obtain ⟨I, c2, hI, hs⟩ := P.top g.e1
  --> I : Finset (Cf n n);  c2 : #I = 2;  hI : ∀ (k : Cf n n), k ∈ I ↔ 1 / 2 < ((eN n n).l ^ n) k
  --> hs : ∑ k, |((eN n n).l ^ n) k - if k ∈ I then 1 else 0| ≤ 2 * (8 * ε)
  have S := sg_contr p
  --> S : Contr ((eN n n).cj (sg p))
  have k1 := S.two P.abs (y := fun k => if k ∈ I then 1 else 0) fun k => by split_ifs <;> simp
  --> k1 : |∑ i, ∑ j, (eN n n).cj (sg p) i j ^ 2 * (((eN n n).l ^ n) i * ((eN n n).l ^ n) j) - ∑ i, ∑ j, (eN n n).cj (sg p) i j ^ 2 * ((if i ∈ I then 1 else 0) * if j ∈ I then 1 else 0)| ≤ 2 * ∑ i, |((eN n n).l ^ n) i - if i ∈ I then 1 else 0|
  rw [← gg_eq g.n0] at k1
  --> k1 : |gg n n n * ∑ i, ((eN n n).l ^ n) i ^ 2 - …| ≤ …
  generalize eN n n = e at *
  --> e : Eig (Tn n n);  hy : ∀ (k : Cf n n), e.l k ^ n ≤ 1 / 2 → (e.O *ᵥ y) k = 0;  P : P2 (e.l ^ n) ε
  --> hI : ∀ (k : Cf n n), k ∈ I ↔ 1 / 2 < (e.l ^ n) k
  --> hs : ∑ k, |(e.l ^ n) k - if k ∈ I then 1 else 0| ≤ 2 * (8 * ε);  S : Contr (e.cj (sg p))
  --> k1 : |gg n n n * ∑ i, (e.l ^ n) i ^ 2 - ∑ i, ∑ j, e.cj (sg p) i j ^ 2 * …| ≤ 2 * ∑ i, |(e.l ^ n) i - if i ∈ I then 1 else 0|
  have k2 : |gg n n n * (∑ i, (e.l ^ n) i ^ 2 - 2)| ≤ 1 * (5 * ε) := abs_mul_le (abs_av ..) (abs_le.2 ⟨by linarith [P.s2],
    by linarith [P.s1, g.e0, sum_le_sum (s := univ) fun i _ => pow_le_of_le_one (P.h0 i) (P.h1 i) two_ne_zero]⟩)
  have k3 : |gg n n n - (∑ i ∈ I, ∑ j ∈ I, e.cj (sg p) i j ^ 2) / 2| ≤ 19 * ε := by
    simp only [mul_ite, mul_one, mul_zero, sum_ite_mem, univ_inter, sum_ite_irrel, sum_const_zero] at k1
    --> k1 : |gg n n n * ∑ i, (e.l ^ n) i ^ 2 - ∑ x ∈ I, ∑ x_1 ∈ I, e.cj (sg p) x x_1 ^ 2| ≤ …
    rw [abs_le] at *; /-> k2 : -(1 * (5 * ε)) ≤ gg n n n * (∑ i, (e.l ^ n) i ^ 2 - 2) ∧ gg n n n * (∑ i, (e.l ^ n) i ^ 2 - 2) ≤ 1 * (5 * ε);  k1 : -(2 * …) ≤ gg n n n * ∑ i, (e.l ^ n) i ^ 2 - ∑ x ∈ I, ∑ x_1 ∈ I, e.cj (sg p) x x_1 ^ 2 ∧ gg n n n * ∑ i, (e.l ^ n) i ^ 2 - ∑ x ∈ I, ∑ x_1 ∈ I, e.cj (sg p) x x_1 ^ 2 ≤ 2 * ∑ i, |(e.l ^ n) i - if i ∈ I then 1 else 0|  ⊢ -(19 * ε) ≤ … ∧ gg n n n - (∑ i ∈ I, ∑ j ∈ I, e.cj (sg p) i j ^ 2) / 2 ≤ 19 * ε -/ constructor <;> linarith [g.e0]
  have y1 (k) (hk : k ∉ I) := hy k (not_lt.1 (mt (hI k).2 hk))
  --> y1 : ∀ k ∉ I, (e.O *ᵥ y) k = 0
  have y2 (k) (hk : k ∉ I) := e.keeps e Jm_Tn.symm k fun j hj => hy j (hj ▸ not_lt.1 (mt (hI k).2 hk))
  --> y2 : ∀ k ∉ I, (e.O *ᵥ Jm n n *ᵥ y) k = 0
  have d {u : Cf n n → ℝ} (hu : ∀ k ∉ I, u k = 0) (v) : v ⬝ᵥ u = ∑ k ∈ I, v k * u k :=
    (sum_subset (subset_univ I) fun k _ hk => by simp [hu k hk]).symm
  have d0 {u} (hu : ∀ k ∉ I, (e.O *ᵥ u) k = 0) (v) := (e.dot v u).symm.trans (d hu _)
  --> d0 : ∀ {u : Cf n n → ℝ}, (∀ k ∉ I, (e.O *ᵥ u) k = 0) → ∀ (v : Cf n n → ℝ), v ⬝ᵥ u = ∑ k ∈ I, (e.O *ᵥ v) k * (e.O *ᵥ u) k
  have d1 {u v} (hu : ∀ k ∉ I, (e.O *ᵥ u) k = 0) (hv : ∀ k ∉ I, (e.O *ᵥ v) k = 0) :
      u ⬝ᵥ sg p *ᵥ v = ∑ i ∈ I, (∑ j ∈ I, e.cj (sg p) i j * (e.O *ᵥ v) j) * (e.O *ᵥ u) i := by
    rw [dotProduct_comm, d0 hu, mulVec_mulVec, ← e.cj_O, ← mulVec_mulVec]; simp only [← d hv]; /-> ⊢ ∑ k ∈ I, (e.cj (sg p) *ᵥ e.O *ᵥ v) k * (e.O *ᵥ u) k = ∑ x ∈ I, e.cj (sg p) x ⬝ᵥ e.O *ᵥ v * (e.O *ᵥ u) x -/ rfl
  obtain ⟨z, hz⟩ : ∃ z, Jm n n *ᵥ y = z := ⟨_, rfl⟩
  have z1 : z ⬝ᵥ z = y ⬝ᵥ y := by simp [← hz, mv_dot]
  have z2 : z ⬝ᵥ sg p *ᵥ z = -(y ⬝ᵥ sg p *ᵥ y) := by
    rw [← hz, mv_dot, Jm_tr, mulVec_mulVec, Jm_sg]; /-> ⊢ y ⬝ᵥ -(sg p * Jm n n) *ᵥ Jm n n *ᵥ y = -(y ⬝ᵥ sg p *ᵥ y) -/ simp [mul_assoc, neg_mulVec]
  have z3 : y ⬝ᵥ sg p *ᵥ z = 0 := self_eq_neg.1 <| by
    --> ⊢ y ⬝ᵥ sg p *ᵥ z = -(y ⬝ᵥ sg p *ᵥ z)
    rw [← hz, mulVec_mulVec]; conv_lhs => rw [dotProduct_comm, mv_dot, transpose_mul, Jm_tr, sg, diagonal_transpose, ← sg, Jm_sg]
    --> ⊢ y ⬝ᵥ -(sg p * Jm n n) *ᵥ y = -(y ⬝ᵥ (sg p * Jm n n) *ᵥ y)
    simp [neg_mulVec]
  rw [hz] at y2 hc ⊢
  --> hc : (y ⬝ᵥ z) ^ 2 < (y ⬝ᵥ y) ^ 2;  y2 : ∀ k ∉ I, (e.O *ᵥ z) k = 0
  --> ⊢ |gg n n n * (y ⬝ᵥ y) ^ 2 - (y ⬝ᵥ sg p *ᵥ y) ^ 2| ≤ 19 * ε * (y ⬝ᵥ y) ^ 2 + (y ⬝ᵥ z) ^ 2
  have key : (∑ i ∈ I, ∑ j ∈ I, e.cj (sg p) i j ^ 2) * ((y ⬝ᵥ y) * (z ⬝ᵥ z) - (y ⬝ᵥ z) ^ 2) ^ 2
      = ((z ⬝ᵥ z) * (y ⬝ᵥ sg p *ᵥ y) - 2 * (y ⬝ᵥ z) * (y ⬝ᵥ sg p *ᵥ z) + (y ⬝ᵥ y) * (z ⬝ᵥ sg p *ᵥ z)) ^ 2
        - 2 * ((y ⬝ᵥ y) * (z ⬝ᵥ z) - (y ⬝ᵥ z) ^ 2) * ((y ⬝ᵥ sg p *ᵥ y) * (z ⬝ᵥ sg p *ᵥ z) - (y ⬝ᵥ sg p *ᵥ z) ^ 2) := by
    rw [d1 y1 y1, d1 y1 y2, d1 y2 y2, d0 y1, d0 y2, d0 y2]
    obtain ⟨i, j, ij, rfl⟩ := card_eq_two.1 c2
    --> i j : Cf n n;  ij : i ≠ j;  c2 : #{i, j} = 2;  hI : ∀ (k : Cf n n), k ∈ {i, j} ↔ 1 / 2 < (e.l ^ n) k
    --> hs : ∑ k, |(e.l ^ n) k - if k ∈ {i, j} then 1 else 0| ≤ 2 * (8 * ε)
    --> k1 : |gg n n n * ∑ i, (e.l ^ n) i ^ 2 - ∑ i_1, ∑ j_1, e.cj (sg p) i_1 j_1 ^ 2 * ((if i_1 ∈ {i, j} then 1 else 0) * if j_1 ∈ {i, j} then 1 else 0)| ≤ 2 * ∑ i_1, |(e.l ^ n) i_1 - if i_1 ∈ {i, j} then 1 else 0|
    --> k3 : |gg n n n - (∑ i_1 ∈ {i, j}, ∑ j ∈ {i, j}, e.cj (sg p) i_1 j ^ 2) / 2| ≤ 19 * ε
    --> y1 : ∀ k ∉ {i, j}, (e.O *ᵥ y) k = 0
    --> d : ∀ {u : Cf n n → ℝ}, (∀ k ∉ {i, j}, u k = 0) → ∀ (v : Cf n n → ℝ), v ⬝ᵥ u = ∑ k ∈ {i, j}, v k * u k
    --> d0 : ∀ {u : Cf n n → ℝ}, (∀ k ∉ {i, j}, (e.O *ᵥ u) k = 0) → ∀ (v : Cf n n → ℝ), v ⬝ᵥ u = ∑ k ∈ {i, j}, (e.O *ᵥ v) k * (e.O *ᵥ u) k
    --> d1 : ∀ {u v : Cf n n → ℝ}, (∀ k ∉ {i, j}, (e.O *ᵥ u) k = 0) → (∀ k ∉ {i, j}, (e.O *ᵥ v) k = 0) → u ⬝ᵥ sg p *ᵥ v = ∑ i_1 ∈ {i, j}, (∑ j ∈ {i, j}, e.cj (sg p) i_1 j * (e.O *ᵥ v) j) * (e.O *ᵥ u) i_1
    --> y2 : ∀ k ∉ {i, j}, (e.O *ᵥ z) k = 0  ⊢ (long)
    simp only [sum_pair ij, S.symm j i]; ring
  rw [z1, z2, z3] at key
  --> key : … * (y ⬝ᵥ y * y ⬝ᵥ y - (y ⬝ᵥ z) ^ 2) ^ 2 = (y ⬝ᵥ y * y ⬝ᵥ sg p *ᵥ y - 2 * y ⬝ᵥ z * 0 + y ⬝ᵥ y * -(y ⬝ᵥ sg p *ᵥ y)) ^ 2 - 2 * (y ⬝ᵥ y * y ⬝ᵥ y - (y ⬝ᵥ z) ^ 2) * (y ⬝ᵥ sg p *ᵥ y * -(y ⬝ᵥ sg p *ᵥ y) - 0 ^ 2)
  generalize ∑ i ∈ I, ∑ j ∈ I, e.cj (sg p) i j ^ 2 = F at *
  --> F : ℝ;  k3 : |gg n n n - F / 2| ≤ 19 * ε
  --> key : F * (y ⬝ᵥ y * y ⬝ᵥ y - (y ⬝ᵥ z) ^ 2) ^ 2 = (y ⬝ᵥ y * y ⬝ᵥ sg p *ᵥ y - 2 * y ⬝ᵥ z * 0 + y ⬝ᵥ y * -(y ⬝ᵥ sg p *ᵥ y)) ^ 2 - 2 * (y ⬝ᵥ y * y ⬝ᵥ y - (y ⬝ᵥ z) ^ 2) * (y ⬝ᵥ sg p *ᵥ y * -(y ⬝ᵥ sg p *ᵥ y) - 0 ^ 2)
  have pos := sub_pos.2 hc
  --> pos : 0 < (y ⬝ᵥ y) ^ 2 - (y ⬝ᵥ z) ^ 2
  have key : F * ((y ⬝ᵥ y) ^ 2 - (y ⬝ᵥ z) ^ 2) = 2 * (y ⬝ᵥ sg p *ᵥ y) ^ 2 := mul_right_cancel₀ pos.ne' (by linarith)
  have k4 := abs_mul_le k3 ((abs_of_pos pos).trans_le (sub_le_self _ (sq_nonneg _)))
  --> k4 : |(gg n n n - F / 2) * ((y ⬝ᵥ y) ^ 2 - (y ⬝ᵥ z) ^ 2)| ≤ 19 * ε * (y ⬝ᵥ y) ^ 2
  have k5 : |gg n n n * (y ⬝ᵥ z) ^ 2| ≤ 1 * (y ⬝ᵥ z) ^ 2 := abs_mul_le (abs_av ..) (by simp)
  rw [abs_le] at k4 k5 ⊢; /-> k4 : -(19 * ε * (y ⬝ᵥ y) ^ 2) ≤ … ∧ (gg n n n - F / 2) * ((y ⬝ᵥ y) ^ 2 - (y ⬝ᵥ z) ^ 2) ≤ 19 * ε * (y ⬝ᵥ y) ^ 2;  k5 : -(1 * (y ⬝ᵥ z) ^ 2) ≤ gg n n n * (y ⬝ᵥ z) ^ 2 ∧ gg n n n * (y ⬝ᵥ z) ^ 2 ≤ 1 * (y ⬝ᵥ z) ^ 2  ⊢ -(19 * ε * (y ⬝ᵥ y) ^ 2 + (y ⬝ᵥ z) ^ 2) ≤ … ∧ gg n n n * (y ⬝ᵥ y) ^ 2 - (y ⬝ᵥ sg p *ᵥ y) ^ 2 ≤ … -/ constructor <;> linarith

end
end BC

end

section -- BC.Level

/-! An approximate eigenvector and its approximate derivative in the field give the magnetisation to second order. -/
quick
namespace BC
open Finset Matrix Real
noncomputable section

variable {n : ℕ} {ε : ℝ} {ι : Type} [Fintype ι]

def tail (N : ι → ℝ) (K : ℝ) (y : ι → ℝ) : ℝ := ∑ s, if N s ≤ -K then y s ^ 2 else 0
lemma tail_nonneg (N : ι → ℝ) (K y) : 0 ≤ tail N K y := by unfold tail; /-> ⊢ 0 ≤ ∑ s, if N s ≤ -K then y s ^ 2 else 0 -/ positivity
lemma tail_anti (N : ι → ℝ) {K K' : ℝ} (h : K ≤ K') (y) : tail N K' y ≤ tail N K y :=
  sum_le_sum fun s _ => by split_ifs <;> linarith [sq_nonneg (y s)]
lemma tail_le (N : ι → ℝ) (K) {y a b : ι → ℝ} (x : ι → ℝ) (h : y = x + a - b ∨ y = b - a - x) :
    tail N K y ≤ 1.01 * (x ⬝ᵥ x) + 202 * (tail N K a + tail N K b) := by
  simp only [tail, dotProduct, mul_sum, ← sum_add_distrib]
  --> ⊢ (∑ s, if N s ≤ -K then y s ^ 2 else 0) ≤ ∑ x_1, (1.01 * (x x_1 * x x_1) + 202 * ((if N x_1 ≤ -K then a x_1 ^ 2 else 0) + if N x_1 ≤ -K then b x_1 ^ 2 else 0))
  refine sum_le_sum fun s _ => ?_
  --> s : ι;  x✝ : s ∈ univ
  --> ⊢ (if N s ≤ -K then y s ^ 2 else 0) ≤ 1.01 * (x s * x s) + 202 * ((if N s ≤ -K then a s ^ 2 else 0) + if N s ≤ -K then b s ^ 2 else 0)
  rcases h with rfl | rfl <;> simp only [Pi.add_apply, Pi.sub_apply] <;> split_ifs <;>
    linarith [sq_nonneg (x s), sq_nonneg (a s + b s), sq_nonneg (x s - 100 * (a s - b s))]

def dev (m : ℝ) (s : Cf n n) : ℝ := mg s - m * n ^ 2

lemma Good.near (g : Good n ε) {y : Cf n n → ℝ} {m t lo up : ℝ} (m0 : 0.9 ≤ m)
    (hy : ∀ k, (eN n n).l k ^ n ≤ 1 / 2 → ((eN n n).O *ᵥ y) k = 0) (inv : ∀ k s, y (cp k s) = y s)
    (h : 0.999 ≤ y ⬝ᵥ y ∧ y ⬝ᵥ y ≤ 1.001) (ht : tail (dev m) (m * n ^ 2) y ≤ t) (t1 : t ≤ 0.01) (l0 : 0 ≤ lo) (l1 : lo / n ^ 2 ≤ 0.01) (u0 : 0 ≤ up)
    (hl : -lo ≤ ∑ s, dev m s * y s ^ 2 - n ^ 2 * (3.01 * t)) (hu : ∑ s, dev m s * y s ^ 2 + n ^ 2 * (3.01 * t) ≤ up) :
    m - 1.002 * (lo / n ^ 2) - 51 * ε ≤ value ∧ value ≤ m + 1.002 * (up / n ^ 2) + 51 * ε + 1e-29 := by
  obtain ⟨h0, h1⟩ := h
  --> h0 : 0.999 ≤ y ⬝ᵥ y;  h1 : y ⬝ᵥ y ≤ 1.001
  have n1 : (1 : ℝ) ≤ n ^ 2 := by exact_mod_cast pow_pos g.n0 2
  have t0 := (tail_nonneg ..).trans ht
  --> t0 : 0 ≤ t
  have p : Pl n n := (⟨0, g.n0⟩, ⟨0, g.n0⟩)
  have k1 : (y ⬝ᵥ Jm n n *ᵥ y) ^ 2 ≤ 4 * (t * (y ⬝ᵥ y)) := by
    let z (s) := if mg s ≤ 0 then |y s| else 0
    have a1 : |y ⬝ᵥ Jm n n *ᵥ y| ≤ ∑ s, (z s * |y (fl s)| + z (fl s) * |y (fl (fl s))|) := abs_sum_le fun s _ => by
      --> s : Cf n n;  x✝ : s ∈ univ  ⊢ |y s * (Jm n n *ᵥ y) s| ≤ z s * |y (fl s)| + z (fl s) * |y (fl (fl s))|
      simp only [Jm_mv, z, show mg (fl s) = -mg s by simp [mg], fl_fl, abs_mul]
      --> ⊢ |y s| * |y (fl s)| ≤ (if mg s ≤ 0 then |y s| else 0) * |y (fl s)| + (if -mg s ≤ 0 then |y (fl s)| else 0) * |y s|
      split_ifs <;> linarith [mul_nonneg (abs_nonneg (y s)) (abs_nonneg (y (fl s)))]
    rw [sum_add_distrib, fl.sum_comp fun s => z s * |y (fl s)|] at a1
    --> a1 : |y ⬝ᵥ Jm n n *ᵥ y| ≤ ∑ x, z x * |y (fl x)| + ∑ i, z i * |y (fl i)|
    have a2 := (sum_mul_sq_le_sq_mul_sq univ z fun s => |y (fl s)|).trans (mul_le_mul (le_trans (by simp [z, tail, dev]) ht)
      (d := y ⬝ᵥ y) (by simp [dot_self, nrm_sq, fl.sum_comp fun s => y s ^ 2]) (sum_nonneg fun _ _ => sq_nonneg _) t0)
    --> a2 : (∑ i, z i * |y (fl i)|) ^ 2 ≤ t * y ⬝ᵥ y
    linarith only [a2, sq_le_sq' (abs_le.1 a1).1 (abs_le.1 a1).2]
  have e (p) : y ⬝ᵥ sg p *ᵥ y = ∑ s, sv (s p) * y s ^ 2 := sum_congr rfl fun s _ => by rw [sg, mulVec_diagonal]; /-> s : Cf n n;  x✝ : s ∈ univ  ⊢ y s * (sv (s p) * y s) = sv (s p) * y s ^ 2 -/ ring
  have k2 : ∑ s, dev m s * y s ^ 2 = n ^ 2 * (y ⬝ᵥ sg p *ᵥ y - m * (y ⬝ᵥ y)) := by
    simp only [dev, sub_mul, sum_sub_distrib, ← mul_sum, mg, sum_mul, e, dot_self, nrm_sq]
    --> ⊢ ∑ x, ∑ i, sv (x i) * y x ^ 2 - m * ↑n ^ 2 * ∑ i, y i ^ 2 = ↑n ^ 2 * (∑ s, sv (s p) * y s ^ 2 - m * ∑ i, y i ^ 2)
    rw [sum_comm, sum_congr rfl fun q _ => pl_const (fun p => ∑ s, sv (s p) * y s ^ 2) (fun k p => ?_) q p]
    --> ⊢ ∑ q, ∑ s, sv (s p) * y s ^ 2 - m * ↑n ^ 2 * ∑ i, y i ^ 2 = …
    · simp; /-> ⊢ ↑n * ↑n * ∑ s, sv (s p) * y s ^ 2 - m * ↑n ^ 2 * ∑ i, y i ^ 2 = … -/ ring
    --> q : Pl n n;  x✝ : q ∈ univ;  k : Bool
    --> ⊢ ∑ s, sv (s p) * y s ^ 2 = ∑ s, sv (s ((bif k then s1 else s2) p)) * y s ^ 2
    rw [← (cp k).sum_comp]; /-> ⊢ ∑ i, sv ((cp k) i p) * y ((cp k) i) ^ 2 = ∑ s, sv (s ((bif k then s1 else s2) p)) * y s ^ 2 -/ simp only [inv, cp_apply]
  have w0 : 0 < y ⬝ᵥ y := by linarith only [h0]
  have k3 := g.rank2 p y hy (by linarith only [k1, mul_le_right t1 w0.le, mul_le_right h0 w0.le, w0])
  --> k3 : |gg n n n * (y ⬝ᵥ y) ^ 2 - (y ⬝ᵥ sg p *ᵥ y) ^ 2| ≤ 19 * ε * (y ⬝ᵥ y) ^ 2 + (y ⬝ᵥ Jm n n *ᵥ y) ^ 2
  have k4 : y ⬝ᵥ sg p *ᵥ y ≤ y ⬝ᵥ y := by
    rw [e, dot_self, nrm_sq]; /-> ⊢ ∑ s, sv (s p) * y s ^ 2 ≤ ∑ i, y i ^ 2 -/ exact sum_le_sum fun s _ => mul_le_of_le_one_left (sq_nonneg _) (abs_le.1 (abs_sv _)).2
  rw [k2] at hl hu; rw [← mul_sub, ← div_le_iff₀' (by linarith), neg_div] at hl; rw [← mul_add, ← le_div_iff₀' (by linarith)] at hu
  --> hu : y ⬝ᵥ sg p *ᵥ y - m * y ⬝ᵥ y + 3.01 * t ≤ up / ↑n ^ 2
  --> hl : -(lo / ↑n ^ 2) ≤ y ⬝ᵥ sg p *ᵥ y - m * y ⬝ᵥ y - 3.01 * t
  replace l0 := div_nonneg l0 (sq_nonneg (n : ℝ))
  --> l0 : 0 ≤ lo / ↑n ^ 2
  replace u0 := div_nonneg u0 (sq_nonneg (n : ℝ))
  --> u0 : 0 ≤ up / ↑n ^ 2
  generalize y ⬝ᵥ y = w, lo / n ^ 2 = lo, up / n ^ 2 = up at *
  --> w : ℝ;  l1 : lo ≤ 1e-2;  h0 : 0.999 ≤ w;  h1 : w ≤ 1.001;  hu : y ⬝ᵥ sg p *ᵥ y - m * w + 3.01 * t ≤ up
  --> hl : -lo ≤ y ⬝ᵥ sg p *ᵥ y - m * w - 3.01 * t;  k1 : (y ⬝ᵥ Jm n n *ᵥ y) ^ 2 ≤ 4 * (t * w)
  --> k2 : ∑ s, dev m s * y s ^ 2 = ↑n ^ 2 * (y ⬝ᵥ sg p *ᵥ y - m * w);  w0 : 0 < w
  --> k3 : |gg n n n * w ^ 2 - (y ⬝ᵥ sg p *ᵥ y) ^ 2| ≤ 19 * ε * w ^ 2 + (y ⬝ᵥ Jm n n *ᵥ y) ^ 2
  --> k4 : y ⬝ᵥ sg p *ᵥ y ≤ w;  l0 : 0 ≤ lo;  u0 : 0 ≤ up
  --> ⊢ m - 1.002 * lo - 51 * ε ≤ value ∧ value ≤ m + 1.002 * up + 51 * ε + 1e-29
  obtain ⟨μ, hμ⟩ : ∃ μ, y ⬝ᵥ sg p *ᵥ y = μ * w := ⟨_, (div_mul_cancel₀ _ w0.ne').symm⟩
  rw [hμ] at hl hu k3 k4
  --> k4 : μ * w ≤ w;  k3 : |gg n n n * w ^ 2 - (μ * w) ^ 2| ≤ 19 * ε * w ^ 2 + (y ⬝ᵥ Jm n n *ᵥ y) ^ 2
  --> hu : μ * w - m * w + 3.01 * t ≤ up;  hl : -lo ≤ μ * w - m * w - 3.01 * t
  clear hμ k2 ht
  have k5 : |gg n n n - μ ^ 2| ≤ 19 * ε + 4.1 * t := by
    rw [mul_pow, ← sub_mul, abs_mul, abs_sq] at k3
    --> k3 : |gg n n n - μ ^ 2| * w ^ 2 ≤ 19 * ε * w ^ 2 + (y ⬝ᵥ Jm n n *ᵥ y) ^ 2
    exact le_of_mul_le_mul_right (by linarith only [k1, k3, mul_le_left h0 (mul_nonneg t0 w0.le), mul_nonneg t0 w0.le]) (pow_pos w0 2)
  clear k1 k3
  have b0 := mul_le_mul_of_nonneg_left h1 t0
  --> b0 : t * w ≤ t * 1.001
  have b1 : m - 1.002 * lo ≤ μ - 3 * t := le_of_mul_le_mul_right (by linarith only [hl, b0, l0, t0, mul_le_left h0 l0]) w0
  have b2 : μ + 3 * t ≤ m + 1.002 * up := le_of_mul_le_mul_right (by linarith only [hu, b0, u0, t0, mul_le_left h0 u0]) w0
  have b3 : μ ≤ 1 := le_of_mul_le_mul_right (by rwa [one_mul]) w0
  have e0 := g.e0
  --> e0 : 0 < ε
  have e1 := g.e1
  --> e1 : ε ≤ 1e-10
  obtain ⟨δ, hδ⟩ : ∃ δ, δ = 51 * ε + 3 * t := ⟨_, rfl⟩
  have d0 : 0 ≤ δ := by linarith only [hδ, e0, t0]
  have d1 : δ ≤ 0.04 := by linarith only [hδ, e1, t1]
  have d2 : 0.88 ≤ μ := by linarith only [b1, m0, l1, t0]
  have b4 := mul_le_right d2 d0
  --> b4 : 0.88 * δ ≤ μ * δ
  rw [abs_le] at k5
  --> k5 : -(19 * ε + 4.1 * t) ≤ gg n n n - μ ^ 2 ∧ gg n n n - μ ^ 2 ≤ 19 * ε + 4.1 * t
  constructor
  --> ⊢ m - 1.002 * lo - 51 * ε ≤ value
  · linarith only [hδ, b1, g.le_value (x := μ - δ) (by linarith only [k5.1, b4, mul_le_right d1 d0, hδ, e0, t0])]
  --> ⊢ value ≤ m + 1.002 * up + 51 * ε + 1e-29
  · have := g.value_le (x := μ + δ) (by linarith only [d0, d2]) (by linarith only [d1, b3]) (by linarith only [k5.2, b4, sq_nonneg δ, hδ, e0, t0])
    --> this : value ≤ μ + δ + 1e-29
    linarith only [this, hδ, b2]

variable [DecidableEq ι]

lemma Approx.split {T : Matrix ι ι ℝ} {φ ρ} (h : Approx T φ ρ) (e : Eig T) {Λ γ : ℝ} (I : Finset ι) (e0 : 0 ≤ ε)
    (e1 : ε ≤ ρ ^ 2) (L0 : 0 ≤ Λ) (L1 : Λ ≤ 1.5) (g0 : 0 ≤ γ) (g1 : γ ≤ 0.5) (l0 : ∀ i, 0 ≤ e.l i)
    (l1 : ∀ i ∈ I, |e.l i - Λ| ≤ 24 * ε) (l2 : ∀ i ∉ I, e.l i ≤ 0.999 * γ * Λ) :
    |Λ - 1| ≤ 51 * ρ ^ 2 + 2.1e-13 ∧ nrm (φ - (e.Oᵀ *ᵥ I.piecewise (e.O *ᵥ φ) 0)) ≤ ρ / (1 - γ) ∧
    ∀ u, e.O *ᵥ u = I.piecewise (e.O *ᵥ φ) 0 → nrm (T *ᵥ u - Λ • u) ≤ 25 * ε ∧
      ((1 - γ) * nrm (φ - u) ^ 2 ≤ -((φ - u) ⬝ᵥ (T *ᵥ φ - φ)) ∧ nrm (T *ᵥ φ - φ) ^ 2 ≤ 1e-4 * ρ ^ 2 - (φ - u) ⬝ᵥ (T *ᵥ φ - φ)) ∧
      ∀ k ≤ 3, (T ^ k *ᵥ φ - u) ⬝ᵥ T *ᵥ (T ^ k *ᵥ φ - u) ≤ γ ^ (2 * k + 1) * (ρ / (1 - γ)) ^ 2 + 5e-4 * ρ ^ 2 := by
  obtain ⟨z0, z1, large, res, small⟩ := h
  --> z0 : |φ ⬝ᵥ φ - 1| ≤ 1e-15;  z1 : |φ ⬝ᵥ T *ᵥ φ - 1| ≤ 2e-13;  large : 1e-21 ≤ ρ ^ 2
  --> res : nrm (T *ᵥ φ - φ) ≤ ρ;  small : ρ ^ 2 ≤ 4e-13
  have res2 := pow_le_pow_left₀ (nrm_nonneg _) res 2
  --> res2 : nrm (T *ᵥ φ - φ) ^ 2 ≤ ρ ^ 2
  rw [abs_le] at z0 z1
  --> z0 : -1e-15 ≤ φ ⬝ᵥ φ - 1 ∧ φ ⬝ᵥ φ - 1 ≤ 1e-15
  --> z1 : -2e-13 ≤ φ ⬝ᵥ T *ᵥ φ - 1 ∧ φ ⬝ᵥ T *ᵥ φ - 1 ≤ 2e-13
  have k1 : |φ ⬝ᵥ T *ᵥ φ - Λ * (φ ⬝ᵥ φ)| ≤ 24 * ε * (φ ⬝ᵥ φ) + 24 * nrm (T *ᵥ φ - φ) ^ 2 := by
    simp only [e.m0, e.m1, e.m2, mul_sum, ← sum_add_distrib, ← sum_sub_distrib, ← mul_assoc, ← sub_mul, ← add_mul]
    --> ⊢ |∑ x, (e.l x - Λ) * (e.O *ᵥ φ) x ^ 2| ≤ ∑ x, (24 * ε + 24 * (e.l x - 1) ^ 2) * (e.O *ᵥ φ) x ^ 2
    refine abs_sum_le fun i _ => abs_mul_le ?_ (abs_sq _).le
    --> i : ι;  x✝ : i ∈ univ  ⊢ |e.l i - Λ| ≤ 24 * ε + 24 * (e.l i - 1) ^ 2
    by_cases hi : i ∈ I
    --> hi : i ∈ I
    · linarith [l1 i hi, sq_nonneg (e.l i - 1)]
    --> hi : i ∉ I
    · rw [abs_le]; /-> ⊢ -(24 * ε + 24 * (e.l i - 1) ^ 2) ≤ e.l i - Λ ∧ e.l i - Λ ≤ 24 * ε + 24 * (e.l i - 1) ^ 2 -/ constructor <;> linarith [l0 i, l2 i hi, mul_le_mul_of_nonneg_left g1 L0, sq_nonneg (e.l i - 0.75)]
  have k2 : |Λ - 1| ≤ 51 * ρ ^ 2 + 2.1e-13 := by
    rw [abs_le] at k1 ⊢
    --> k1 : -(24 * ε * φ ⬝ᵥ φ + 24 * nrm (T *ᵥ φ - φ) ^ 2) ≤ φ ⬝ᵥ T *ᵥ φ - Λ * φ ⬝ᵥ φ ∧ φ ⬝ᵥ T *ᵥ φ - Λ * φ ⬝ᵥ φ ≤ …
    --> ⊢ -(51 * ρ ^ 2 + 21e-14) ≤ Λ - 1 ∧ Λ - 1 ≤ 51 * ρ ^ 2 + 21e-14
    constructor <;> linarith only [k1, z1, res2, e1, L1, large, mul_le_left z0.1 L0, mul_le_left z0.2 L0, mul_le_left z0.2 e0]
  replace z0 : φ ⬝ᵥ φ ≤ 1.01 := by linarith only [z0.2, small]
  have l3 (i) (hi : i ∉ I) : e.l i ≤ γ := by
    linarith only [g0, l2 i hi, mul_le_mul_of_nonneg_left (by linarith only [(abs_le.1 k2).2, small] : Λ ≤ 1.001) g0]
  have l5 (i) (hi : i ∈ I) : |e.l i - 1| ≤ 75 * ρ ^ 2 + 2.1e-13 := by linarith only [abs_sub_le (e.l i) Λ 1, l1 i hi, k2, e1]
  have l4 (i) (hi : i ∈ I) : (e.l i - 1) ^ 2 ≤ 5e-5 * ρ ^ 2 := by
    linarith only [sq_le_sq' (abs_le.1 (l5 i hi)).1 (abs_le.1 (l5 i hi)).2, large, mul_le_left small (sq_nonneg ρ)]
  have g2 : 0 < 1 - γ := by linarith only [g1]
  clear z1 e1 L0 L1
  have key (f : ι → ℝ) {a b : ℝ} (ha : 0 ≤ a) (hb : 0 ≤ b) (h1 : ∀ i ∈ I, f i ≤ b) (h2 : ∀ i ∉ I, f i ≤ a) :
      ∑ i, f i * (e.O *ᵥ φ) i ^ 2 ≤ a * (ρ / (1 - γ)) ^ 2 + b * 1.01 := by
    refine le_trans (b := a / (1 - γ) ^ 2 * nrm (T *ᵥ φ - φ) ^ 2 + b * (φ ⬝ᵥ φ)) ?_
      (by rw [div_pow, mul_comm_div]; /-> ⊢ a * (nrm (T *ᵥ φ - φ) ^ 2 / (1 - γ) ^ 2) + b * φ ⬝ᵥ φ ≤ a * (ρ ^ 2 / (1 - γ) ^ 2) + b * 1.01 -/ exact add_le_add (mul_le_left (div_le_div_of_nonneg_right res2 (sq_nonneg _)) ha) (mul_le_left z0 hb))
    --> ⊢ ∑ i, f i * (e.O *ᵥ φ) i ^ 2 ≤ a / (1 - γ) ^ 2 * nrm (T *ᵥ φ - φ) ^ 2 + b * φ ⬝ᵥ φ
    simp only [e.m0, e.m2, mul_sum, ← sum_add_distrib, ← mul_assoc, ← add_mul]
    --> ⊢ ∑ i, f i * (e.O *ᵥ φ) i ^ 2 ≤ ∑ x, (a / (1 - γ) ^ 2 * (e.l x - 1) ^ 2 + b) * (e.O *ᵥ φ) x ^ 2
    refine sum_le_sum fun i _ => mul_le_right ?_ (sq_nonneg _)
    --> i : ι;  x✝ : i ∈ univ  ⊢ f i ≤ a / (1 - γ) ^ 2 * (e.l i - 1) ^ 2 + b
    by_cases hi : i ∈ I
    --> hi : i ∈ I
    · exact le_add_of_nonneg_of_le (mul_nonneg (div_nonneg ha (sq_nonneg _)) (sq_nonneg _)) (h1 i hi)
    --> hi : i ∉ I
    refine le_add_of_le_of_nonneg ((h2 i hi).trans ?_) hb
    --> ⊢ a ≤ a / (1 - γ) ^ 2 * (e.l i - 1) ^ 2
    rw [div_mul_eq_mul_div, le_div_iff₀ (pow_pos g2 2), sub_sq_comm (e.l i)]
    --> ⊢ a * (1 - γ) ^ 2 ≤ a * (1 - e.l i) ^ 2
    exact mul_le_left (pow_le_pow_left₀ g2.le (sub_le_sub_left (l3 i hi) 1) 2) ha
  refine ⟨k2, ?_, fun u hu => ⟨?_, ?_, fun k hk => ?_⟩⟩
  --> ⊢ nrm (φ - e.Oᵀ *ᵥ I.piecewise (e.O *ᵥ φ) 0) ≤ ρ / (1 - γ)
  · rw [← e.nrm_O]
    --> ⊢ nrm (e.O *ᵥ (φ - e.Oᵀ *ᵥ I.piecewise (e.O *ᵥ φ) 0)) ≤ ρ / (1 - γ)
    refine nrm_le (div_nonneg ((nrm_nonneg _).trans res) g2.le) (le_trans (sum_le_sum fun i _ => ?_)
      ((key (I.piecewise 0 1) zero_le_one le_rfl (by simp +contextual) (by simp +contextual)).trans (by simp)))
    --> i : ι;  x✝ : i ∈ univ
    --> ⊢ (e.O *ᵥ (φ - e.Oᵀ *ᵥ I.piecewise (e.O *ᵥ φ) 0)) i ^ 2 ≤ I.piecewise 0 1 i * (e.O *ᵥ φ) i ^ 2
    by_cases hi : i ∈ I <;> simp [mulVec_sub, e.h1, hi]
  --> u : ι → ℝ;  hu : e.O *ᵥ u = I.piecewise (e.O *ᵥ φ) 0  ⊢ nrm (T *ᵥ u - Λ • u) ≤ 25 * ε
  · rw [← e.nrm_O]
    --> ⊢ nrm (e.O *ᵥ (T *ᵥ u - Λ • u)) ≤ 25 * ε
    refine nrm_le (by positivity) (le_trans (sum_le_sum fun i _ => ?_)
      ((key (I.piecewise (fun i => (e.l i - Λ) ^ 2) 0) le_rfl (sq_nonneg (24 * ε)) (fun i hi => ?_)
      (by simp +contextual)).trans (by rw [zero_mul]; /-> ⊢ 0 + (24 * ε) ^ 2 * 1.01 ≤ (25 * ε) ^ 2 -/ linarith only [sq_nonneg ε])))
    --> i : ι;  x✝ : i ∈ univ
    --> ⊢ (e.O *ᵥ (T *ᵥ u - Λ • u)) i ^ 2 ≤ I.piecewise (fun i => (e.l i - Λ) ^ 2) 0 i * (e.O *ᵥ φ) i ^ 2
    · rw [mulVec_sub, Pi.sub_apply, e.mv, mulVec_smul, hu]
      --> ⊢ (e.l i * I.piecewise (e.O *ᵥ φ) 0 i - (Λ • I.piecewise (e.O *ᵥ φ) 0) i) ^ 2 ≤ …
      by_cases hi : i ∈ I <;> simp [hi, ← sub_mul, mul_pow]
    --> i : ι;  hi : i ∈ I  ⊢ I.piecewise (fun i => (e.l i - Λ) ^ 2) 0 i ≤ (24 * ε) ^ 2
    · simpa [hi] using pow_le_pow_left₀ (abs_nonneg _) (l1 i hi) 2
  --> u : ι → ℝ;  hu : e.O *ᵥ u = I.piecewise (e.O *ᵥ φ) 0
  --> ⊢ (1 - γ) * nrm (φ - u) ^ 2 ≤ -((φ - u) ⬝ᵥ (T *ᵥ φ - φ)) ∧ nrm (T *ᵥ φ - φ) ^ 2 ≤ 1e-4 * ρ ^ 2 - (φ - u) ⬝ᵥ (T *ᵥ φ - φ)
  · have d (i) : (e.O *ᵥ (φ - u)) i = (if i ∈ I then 0 else 1) * (e.O *ᵥ φ) i := by by_cases hi : i ∈ I <;> simp [mulVec_sub, hu, hi]
    have a := key (fun i => (if i ∈ I then 0 else 1) * ((1 - γ) * (if i ∈ I then 0 else 1) + (e.l i - 1))) le_rfl le_rfl
      (by simp +contextual) fun i hi => by simpa [hi] using l3 i hi
    --> a : ∑ i, (if i ∈ I then 0 else 1) * (((1 - γ) * if i ∈ I then 0 else 1) + (e.l i - 1)) * (e.O *ᵥ φ) i ^ 2 ≤ 0 * (ρ / (1 - γ)) ^ 2 + 0 * 1.01
    have b := key (fun i => (e.l i - 1) ^ 2 + (if i ∈ I then 0 else 1) * (e.l i - 1)) le_rfl (b := 5e-5 * ρ ^ 2) (by linarith only [large])
      (fun i hi => by simpa [hi] using l4 i hi)
      fun i hi => by rw [if_neg hi]; /-> i : ι;  hi : i ∉ I  ⊢ (e.l i - 1) ^ 2 + 1 * (e.l i - 1) ≤ 0 -/ linarith only [mul_nonneg (l0 i) (by linarith only [l3 i hi, g1] : 0 ≤ 1 - e.l i)]
    --> b : ∑ i, ((e.l i - 1) ^ 2 + (if i ∈ I then 0 else 1) * (e.l i - 1)) * (e.O *ᵥ φ) i ^ 2 ≤ 0 * (ρ / (1 - γ)) ^ 2 + 5e-5 * ρ ^ 2 * 1.01
    rw [e.m2, ← e.nrm_O, nrm_sq, ← e.dot, le_neg_iff_add_nonpos_right, le_sub_iff_add_le, mul_sum, dotProduct]
    --> ⊢ ∑ i, (1 - γ) * (e.O *ᵥ (φ - u)) i ^ 2 + ∑ i, (e.O *ᵥ (φ - u)) i * (e.O *ᵥ (T *ᵥ φ - φ)) i ≤ 0 ∧ ∑ i, (e.l i - 1) ^ 2 * (e.O *ᵥ φ) i ^ 2 + ∑ i, (e.O *ᵥ (φ - u)) i * (e.O *ᵥ (T *ᵥ φ - φ)) i ≤ 1e-4 * ρ ^ 2
    simp only [← sum_add_distrib, d, mulVec_sub _ (T *ᵥ φ), Pi.sub_apply, e.mv]
    --> ⊢ ∑ x, ((1 - γ) * ((if x ∈ I then 0 else 1) * (e.O *ᵥ φ) x) ^ 2 + (if x ∈ I then 0 else 1) * (e.O *ᵥ φ) x * (e.l x * (e.O *ᵥ φ) x - (e.O *ᵥ φ) x)) ≤ 0 ∧ ∑ x, ((e.l x - 1) ^ 2 * (e.O *ᵥ φ) x ^ 2 + (if x ∈ I then 0 else 1) * (e.O *ᵥ φ) x * (e.l x * (e.O *ᵥ φ) x - (e.O *ᵥ φ) x)) ≤ 1e-4 * ρ ^ 2
    exact ⟨le_of_eq_of_le (sum_congr rfl fun _ _ => by ring) (a.trans (by simp)),
      le_of_eq_of_le (sum_congr rfl fun _ _ => by ring) (b.trans (by rw [zero_mul]; /-> ⊢ 0 + 5e-5 * ρ ^ 2 * 1.01 ≤ 1e-4 * ρ ^ 2 -/ linarith only [large]))⟩
  --> u : ι → ℝ;  hu : e.O *ᵥ u = I.piecewise (e.O *ᵥ φ) 0;  k : ℕ;  hk : k ≤ 3
  rw [e.m1]
  --> ⊢ ∑ i, e.l i * (e.O *ᵥ (T ^ k *ᵥ φ - u)) i ^ 2 ≤ γ ^ (2 * k + 1) * (ρ / (1 - γ)) ^ 2 + 5e-4 * ρ ^ 2
  refine le_trans (sum_le_sum fun i _ => ?_) ((key (fun i => e.l i * (e.l i ^ k - if i ∈ I then 1 else 0) ^ 2)
    (pow_nonneg g0 (2 * k + 1)) (b := 4.8e-4 * ρ ^ 2) (by linarith only [large]) (fun i hi => ?_) fun i hi => ?_).trans ?_)
  --> i : ι;  x✝ : i ∈ univ
  --> ⊢ e.l i * (e.O *ᵥ (T ^ k *ᵥ φ - u)) i ^ 2 ≤ e.l i * (e.l i ^ k - if i ∈ I then 1 else 0) ^ 2 * (e.O *ᵥ φ) i ^ 2
  · rw [mulVec_sub, Pi.sub_apply, show (e.O *ᵥ _) i = _ from (e.pow k).mv φ i, hu]
    --> ⊢ e.l i * ((e.pow k).l i * ((e.pow k).O *ᵥ φ) i - I.piecewise (e.O *ᵥ φ) 0 i) ^ 2 ≤ …
    by_cases hi : i ∈ I <;> simp [hi] <;> linarith
  --> i : ι;  hi : i ∈ I  ⊢ e.l i * (e.l i ^ k - if i ∈ I then 1 else 0) ^ 2 ≤ 48e-5 * ρ ^ 2
  · have b : e.l i ≤ 1.01 := by linarith only [(abs_le.1 (l5 i hi)).2, small]
    have o : (1 : ℝ) ≤ 1.01 := by norm_num
    have m0 : 0 ≤ max (e.l i) 1 := le_max_of_le_left (l0 i)
    have a := abs_pow_sub_pow_le (e.l i) 1 k
    --> a : |e.l i ^ k - 1 ^ k| ≤ |e.l i - 1| * ↑k * max |e.l i| |1| ^ (k - 1)
    rw [abs_one, abs_of_nonneg (l0 i), one_pow] at a
    --> a : |e.l i ^ k - 1| ≤ |e.l i - 1| * ↑k * max (e.l i) 1 ^ (k - 1)
    replace a := mul_le_both b (pow_le_pow_left₀ (abs_nonneg _) (a.trans (mul_le_both (mul_le_left (Nat.cast_le_ofNat.2 hk) (abs_nonneg _))
      ((pow_le_pow_left₀ m0 (max_le b o) _).trans (pow_le_pow_right₀ (n := 2) o (Nat.sub_le_sub_right hk 1))) (pow_nonneg m0 _)
      (mul_nonneg (abs_nonneg _) zero_le_three))) 2) (sq_nonneg _) (zero_le_one.trans o)
    --> a : e.l i * |e.l i ^ k - 1| ^ 2 ≤ 1.01 * (|e.l i - 1| * 3 * 1.01 ^ 2) ^ 2
    rw [mul_pow, mul_pow, sq_abs, sq_abs, show ((1.01 : ℝ) ^ 2) ^ 2 = 1.04060401 by norm_num] at a
    --> a : e.l i * (e.l i ^ k - 1) ^ 2 ≤ 1.01 * ((e.l i - 1) ^ 2 * 3 ^ 2 * 1.04060401)
    rw [if_pos hi]; /-> ⊢ e.l i * (e.l i ^ k - 1) ^ 2 ≤ 48e-5 * ρ ^ 2 -/ linarith only [a, l4 i hi, large]
  --> i : ι;  hi : i ∉ I  ⊢ e.l i * (e.l i ^ k - if i ∈ I then 1 else 0) ^ 2 ≤ γ ^ (2 * k + 1)
  · rw [if_neg hi, sub_zero, ← pow_mul', ← pow_succ']; /-> ⊢ e.l i ^ (2 * k + 1) ≤ γ ^ (2 * k + 1) -/ exact pow_le_pow_left₀ (l0 i) (l3 i hi) _
  --> ⊢ γ ^ (2 * k + 1) * (ρ / (1 - γ)) ^ 2 + 48e-5 * ρ ^ 2 * 1.01 ≤ …
  · generalize ρ / (1 - γ) = z; /-> z : ℝ  ⊢ γ ^ (2 * k + 1) * z ^ 2 + 48e-5 * ρ ^ 2 * 1.01 ≤ γ ^ (2 * k + 1) * z ^ 2 + 5e-4 * ρ ^ 2 -/ linarith only [large]

def An (n : ℕ) (p : ℝ) (B : Fin 3 → Fin 3 → ℝ) := exp (-(n ^ 2 * p) / 2) • AM n n 0 1 1 B

lemma An_mul {B} (hB : IsB B) (hn : 0 < n) (p) : An n p B * (An n p B)ᵀ = exp (n ^ 2 * (pres n - p)) • Tn n n := by
  simp only [An, transpose_smul, smul_mul_smul_comm, ← TM_eq hB, TM_Tn, smul_smul]
  --> ⊢ (rexp (-(↑n ^ 2 * p) / 2) * rexp (-(↑n ^ 2 * p) / 2) * Lam n n) • Tn n n = …
  rw [← exp_log (Lam_pos n n), ← exp_add, ← exp_add, pres]; congr 2; field_simp; /-> ⊢ ↑n ^ 2 * p * (-1 + -1) + 2 * log (Lam n n) = 2 * (log (Lam n n) - ↑n ^ 2 * p) -/ ring

lemma An_spec {B p} (hB : IsB B) (hn : 0 < n) (e : Eig ((An n p B)ᵀ * An n p B)) :
    IsSpec n n fun i => e.l i / exp (n ^ 2 * (pres n - p)) := by
  refine ⟨fun i => div_nonneg (e.nonneg (A := (An n p B)ᵀ) rfl i) (exp_pos _).le, fun c hc => ?_⟩
  --> c : ℕ;  hc : 0 < c
  --> ⊢ Zt c n n 0 1 1 1 = Lam n n ^ c * ∑ i, (fun i => e.l i / rexp (↑n ^ 2 * (pres n - p))) i ^ c
  have this (A B : Matrix (Cf n n) (Cf n n) ℝ) : ((B * A) ^ c).trace = ((A * B) ^ c).trace := by
    obtain ⟨c, rfl⟩ := Nat.exists_eq_add_one_of_ne_zero hc.ne'
    --> hc : 0 < c + 1  ⊢ ((B * A) ^ (c + 1)).trace = ((A * B) ^ (c + 1)).trace
    rw [pow_succ, ← mul_assoc, mul_pow_mul, trace_mul_comm, pow_succ', mul_assoc]
  simp only [div_pow, ← sum_div, ← e.trace_pow]
  --> ⊢ Zt c n n 0 1 1 1 = Lam n n ^ c * ((((An n p B)ᵀ * An n p B) ^ c).trace / rexp (↑n ^ 2 * (pres n - p)) ^ c)
  rw [this, An_mul hB hn, Zt_trace hc, TM_Tn]; /-> ⊢ ((Lam n n • Tn n n) ^ c).trace = Lam n n ^ c * (((rexp (↑n ^ 2 * (pres n - p)) • Tn n n) ^ c).trace / rexp (↑n ^ 2 * (pres n - p)) ^ c) -/ simp [smul_pow]

lemma Approx.pres_ge {B p φ ρ} (h : Approx ((An n p B)ᵀ * An n p B) φ ρ) (hB : IsB B) (hn : 0 < n) : p - 1e-12 ≤ pres n := by
  obtain ⟨e⟩ := eig_exists (T := (An n p B)ᵀ * An n p B) (by simp)
  --> e : Eig ((An n p B)ᵀ * An n p B)
  by_contra! hc
  --> hc : pres n < p - 1e-12  ⊢ False
  have n1 : (1 : ℝ) ≤ n ^ 2 := by exact_mod_cast pow_pos hn 2
  have : φ ⬝ᵥ ((An n p B)ᵀ * An n p B) *ᵥ φ ≤ (1e-12 + 1)⁻¹ * (φ ⬝ᵥ φ) := by
    rw [e.m1, e.m0, mul_sum]; gcongr with i
    --> i : Cf n n;  a✝ : i ∈ univ  ⊢ e.l i ≤ (1e-12 + 1)⁻¹
    refine ((div_le_one (exp_pos _)).1 ((An_spec hB hn e).le_one i)).trans (le_trans ?_ (inv_anti₀ (by norm_num) (add_one_le_exp _)))
    --> ⊢ rexp (↑n ^ 2 * (pres n - p)) ≤ (rexp 1e-12)⁻¹
    rw [← Real.exp_neg, exp_le_exp]; /-> ⊢ ↑n ^ 2 * (pres n - p) ≤ -1e-12 -/ linarith only [mul_le_left hc.le (sq_nonneg (n : ℝ)), n1]
  norm_num at this
  --> this : φ ⬝ᵥ ((An n p B)ᵀ * An n p B) *ᵥ φ ≤ 1000000000000 / 1000000000001 * φ ⬝ᵥ φ
  linarith [(abs_le.1 h.z0).2, (abs_le.1 h.z1).1, h.small]

def ldt (γ ρ : ℝ) (k : ℕ) : ℝ := 1.01 * (γ ^ (2 * k + 1) * (ρ / (1 - γ)) ^ 2) + 0.001 * ρ ^ 2
def ldu (γ : ℝ) (k : ℕ) : ℝ := 1.01 * (γ ^ (2 * k + 1) * (1 / (1 - γ)) ^ 2) + 0.001

def margin (γ μ ρ d a c : ℝ) : ℝ :=
  d + 1.001 * c * μ + ρ ^ 2 / ((1 - γ) * max (-(2 * a + 1.001 * c)) 1) + max (2 * a + 1.001 * c + 1) 0 * 1e-12

/-- When `a` is negative, the term `2 a x` absorbs everything that depends on the residual. -/
lemma le_margin {γ μ ρ x y c : ℝ} (ρ' d a) (g1 : γ ≤ 0.5) (x0 : (1 - γ) * y ^ 2 ≤ x) (x1 : x ≤ 1e-12) (h : ρ ^ 2 ≤ 1.001 * (x + μ)) (c0 : 0 ≤ c) :
    d + 2 * (y * ρ') + 2 * a * x + c * ρ ^ 2 ≤ margin γ μ ρ' d a c := by
  have e : max (2 * a + 1.001 * c + 1) 0 = 2 * a + 1.001 * c + max (-(2 * a + 1.001 * c)) 1 := by rw [add_max, add_neg_cancel, max_comm]
  have k1 := mul_le_mul_of_nonneg_left x1 (le_max_right (2 * a + 1.001 * c + 1) 0)
  --> k1 : max (2 * a + 1.001 * c + 1) 0 * x ≤ max (2 * a + 1.001 * c + 1) 0 * 1e-12
  have k0 := one_pos.trans_le (le_max_right (-(2 * a + 1.001 * c)) 1)
  --> k0 : 0 < max (-(2 * a + 1.001 * c)) 1
  unfold margin; rw [e] at k1 ⊢; clear e
  --> k1 : (2 * a + 1.001 * c + max (-(2 * a + 1.001 * c)) 1) * x ≤ (2 * a + 1.001 * c + max (-(2 * a + 1.001 * c)) 1) * 1e-12
  --> ⊢ … ≤ d + 1.001 * c * μ + ρ' ^ 2 / ((1 - γ) * max (-(2 * a + 1.001 * c)) 1) + (2 * a + 1.001 * c + max (-(2 * a + 1.001 * c)) 1) * 1e-12
  generalize max (-(2 * a + 1.001 * c)) 1 = k at *
  --> k : ℝ;  k1 : (2 * a + 1.001 * c + k) * x ≤ (2 * a + 1.001 * c + k) * 1e-12;  k0 : 0 < k
  --> ⊢ … ≤ d + 1.001 * c * μ + ρ' ^ 2 / ((1 - γ) * k) + (2 * a + 1.001 * c + k) * 1e-12
  have k2 : 2 * (y * ρ') - k * ((1 - γ) * y ^ 2) ≤ ρ' ^ 2 / ((1 - γ) * k) := by
    rw [le_div_iff₀ (mul_pos (by linarith) k0)]; /-> ⊢ (2 * (y * ρ') - k * ((1 - γ) * y ^ 2)) * ((1 - γ) * k) ≤ ρ' ^ 2 -/ linarith only [sq_nonneg (ρ' - (1 - γ) * k * y)]
  linarith [mul_le_mul_of_nonneg_left x0 k0.le, mul_le_mul_of_nonneg_left h c0]

theorem level {A T B p φ ρ} {φ' : Cf n n → ℝ} {m a ρ' x γ lo up : ℝ} {d : ℝ → ℝ} {K : ℕ → ℝ} {c : ℕ} (j : ℕ → ℕ) (j0 : j 0 = 0) (j3 : ∀ k < 4, j k ≤ 3) (hA : A = An n p B)
    (hT : T = Aᵀ * A) (hB : IsB B) (h : Approx T φ ρ) (hρ : ρ ^ 2 = nrm (T *ᵥ φ - φ) ^ 2 + 1e-21) (inv : ∀ k s, φ (cp k s) = φ s)
    (g : Good n ε) (hx : ell (Zg n n) (Lam n n) c ≤ x) (L1 : exp (n ^ 2 * (pres n - p)) ≤ 1.5)
    (d0 : nrm φ' ≤ 20000) (d1 : |φ ⬝ᵥ φ'| ≤ 1e-9)
    (d2 : nrm ((Aᵀ * diagonal (dev m) * A) *ᵥ φ + T *ᵥ φ' - φ' - a • (T *ᵥ φ - φ)) ≤ ρ')
    (d3 : ∀ s, |s| = 1 → s * (φ' ⬝ᵥ (T *ᵥ φ - φ) + φ ⬝ᵥ ((Aᵀ * diagonal (dev m) * A) *ᵥ φ + T *ᵥ φ' - φ')) ≤ d s)
    (ld : ∀ k ≤ 3, tail (dev m) (K k) (A *ᵥ T ^ j k *ᵥ φ) ≤ 1e-27)
    (hup : up = margin γ 1e-21 (ρ' + 44e-10) (d 1 + 1000000 * ε) a (6 + (1 - m) * n ^ 2 * ldu γ 0 + 3.01 * n ^ 2 * ldu γ (j 3)))
    (hlo : lo = margin γ 1e-21 (ρ' + 44e-10) (d (-1) + 1000000 * ε) (-a)
      (6 + (K 1 * ldu γ 0 + (K 2 - K 1) * ldu γ (j 1) + (K 3 - K 2) * ldu γ (j 2) + 2 * n ^ 2 * ldu γ (j 3)) + 3.01 * n ^ 2 * ldu γ (j 3)))
    (num : 0 < c ∧ c ≤ n ∧ x ≤ 0.001 ∧ 3 * x + 32 * ε ≤ (0.999 * γ) ^ c ∧ 0 ≤ γ ∧ γ ≤ 0.5 ∧ ε ≤ 1e-21 ∧ 0.9 ≤ m ∧ m ≤ 1 ∧
      0 ≤ K 0 ∧ K 0 ≤ K 1 ∧ K 1 ≤ K 2 ∧ K 2 ≤ K 3 ∧ K 3 ≤ m * n ^ 2 ∧ 0 ≤ lo ∧ lo / n ^ 2 ≤ 0.01 ∧ 0 ≤ up) :
    m - 1.002 * (lo / n ^ 2) - 51 * ε ≤ value ∧ value ≤ m + 1.002 * (up / n ^ 2) + 51 * ε + 1e-29 := by
  obtain ⟨c0, cn, x1, hγ, g0, g1, e1, m0, m1, K0, K1, K2, K3, K4, l0, l1, u0⟩ := num
  --> c0 : 0 < c;  cn : c ≤ n;  x1 : x ≤ 1e-3;  hγ : 3 * x + 32 * ε ≤ (0.999 * γ) ^ c;  g0 : 0 ≤ γ
  --> g1 : γ ≤ 0.5;  e1 : ε ≤ 1e-21;  m0 : 0.9 ≤ m;  m1 : m ≤ 1;  K0 : 0 ≤ K 0;  K1 : K 0 ≤ K 1
  --> K2 : K 1 ≤ K 2;  K3 : K 2 ≤ K 3;  K4 : K 3 ≤ m * ↑n ^ 2;  l0 : 0 ≤ lo;  l1 : lo / ↑n ^ 2 ≤ 1e-2
  --> u0 : 0 ≤ up
  have r0 := h.large
  --> r0 : 1e-21 ≤ ρ ^ 2
  replace e1 := e1.trans r0
  --> e1 : ε ≤ ρ ^ 2
  have r2 : ρ ≤ 7e-7 := le_of_sq_le_sq (h.small.trans (by norm_num)) (by norm_num)
  have g2 : 0 < 1 - γ := by linarith only [g1]
  have r1 : ρ / (1 - γ) ≤ 1.4e-6 := (div_le_iff₀ g2).2 (by linarith only [r2, g1])
  have t0 (k) : ldt γ ρ k ≤ 1e-8 := by
    have := (nrm_nonneg _).trans h.res
    --> this : 0 ≤ ρ
    have := mul_le_both (pow_le_one₀ (n := 2 * k + 1) g0 (sub_pos.1 g2).le) (pow_le_pow_left₀ (div_nonneg this g2.le) r1 2) (sq_nonneg _) zero_le_one
    --> this : γ ^ (2 * k + 1) * (ρ / (1 - γ)) ^ 2 ≤ 1 * 14e-7 ^ 2
    unfold ldt; generalize ρ / (1 - γ) = z at this; /-> z : ℝ;  this : γ ^ (2 * k + 1) * z ^ 2 ≤ 1 * 14e-7 ^ 2  ⊢ 1.01 * (γ ^ (2 * k + 1) * z ^ 2) + 1e-3 * ρ ^ 2 ≤ 1e-8 -/ linarith only [this, h.small]
  have t1 (k) : ldt γ ρ k = ldu γ k * ρ ^ 2 := by simp only [ldt, ldu, div_eq_mul_inv]; generalize (1 - γ)⁻¹ = z; /-> z : ℝ  ⊢ 1.01 * (γ ^ (2 * k + 1) * (ρ * z) ^ 2) + 1e-3 * ρ ^ 2 = (1.01 * (γ ^ (2 * k + 1) * (1 * z) ^ 2) + 1e-3) * ρ ^ 2 -/ ring
  have t2 (k) : 0 ≤ ldu γ k := by clear * - g0; unfold ldu; /-> ⊢ 0 ≤ 1.01 * (γ ^ (2 * k + 1) * (1 / (1 - γ)) ^ 2) + 1e-3 -/ positivity
  have sT : Tᵀ = T := by simp [hT]
  obtain ⟨e⟩ := eig_exists sT
  --> e : Eig T
  have L0 := exp_pos (n ^ 2 * (pres n - p))
  --> L0 : 0 < rexp (↑n ^ 2 * (pres n - p))
  have AA := hA ▸ An_mul hB g.n0 p
  --> AA : A * Aᵀ = rexp (↑n ^ 2 * (pres n - p)) • Tn n n
  have sp : IsSpec n n fun i => e.l i / exp (n ^ 2 * (pres n - p)) := by subst hA hT; exact An_spec hB g.n0 e
  generalize exp (n ^ 2 * (pres n - p)) = Λ at *
  --> Λ : ℝ;  L1 : Λ ≤ 1.5;  L0 : 0 < Λ;  AA : A * Aᵀ = Λ • Tn n n;  sp : IsSpec n n fun i => e.l i / Λ
  obtain ⟨I, c2, hI, hs⟩ := (g.p2 (by omega) sp).top g.e1
  --> I : Finset (Cf n n);  c2 : #I = 2;  hI : ∀ (k : Cf n n), k ∈ I ↔ 1 / 2 < ((fun i => e.l i / Λ) ^ n) k
  --> hs : ∑ k, |((fun i => e.l i / Λ) ^ n) k - if k ∈ I then 1 else 0| ≤ 2 * (8 * ε)
  have e0 := g.e0
  --> e0 : 0 < ε
  have top (i) (hi : i ∈ I) {k} (hk : k ≤ n) : 1 - 16 * ε ≤ (e.l i / Λ) ^ k := by
    have := (abs_le.1 (le_trans (le_sum (fun _ => abs_nonneg _) i) hs)).1
    --> this : -(2 * (8 * ε)) ≤ ((fun i => e.l i / Λ) ^ n) i - if i ∈ I then 1 else 0
    have that := pow_le_pow_of_le_one (sp.1 i) (sp.le_one i) hk
    --> that : (fun i => e.l i / Λ) i ^ n ≤ (fun i => e.l i / Λ) i ^ k
    simp only [hi, if_true, Pi.pow_apply] at this that
    --> that : (e.l i / Λ) ^ n ≤ (e.l i / Λ) ^ k;  this : -(2 * (8 * ε)) ≤ (e.l i / Λ) ^ n - 1
    generalize e.l i / Λ = z at this that
    --> z : ℝ;  this : -(2 * (8 * ε)) ≤ z ^ n - 1;  that : z ^ n ≤ z ^ k  ⊢ 1 - 16 * ε ≤ z ^ k
    linarith only [this, that]
  have rest (i) (hi : i ∉ I) : e.l i / Λ ≤ 0.999 * γ := by
    have a := (sum_le_univ_sum_of_nonneg (s := insert i I) fun i => pow_nonneg (sp.1 i) c).trans (sp.sum_le c0 hx x1)
    --> d2 : nrm ((Aᵀ * diagonal (dev m) * A) *ᵥ φ + T *ᵥ φ' - φ' - a✝ • (T *ᵥ φ - φ)) ≤ ρ'
    --> hup : up = margin γ 1e-21 (ρ' + 44e-10) (d 1 + 1000000 * ε) a✝ …
    --> hlo : lo = margin γ 1e-21 (ρ' + 44e-10) (d (-1) + 1000000 * ε) (-a✝) …
    --> a : ∑ x ∈ insert i I, (fun i => e.l i / Λ) x ^ c ≤ 2 + 3 * x
    have b := sum_le_sum fun i hi => top i hi cn
    --> b : ∑ i ∈ I, (1 - 16 * ε) ≤ ∑ i ∈ I, (e.l i / Λ) ^ c
    rw [sum_insert hi] at a; rw [sum_const, c2, two_smul] at b
    --> a : (fun i => e.l i / Λ) i ^ c + ∑ x ∈ I, (fun i => e.l i / Λ) x ^ c ≤ 2 + 3 * x
    --> b : 1 - 16 * ε + (1 - 16 * ε) ≤ ∑ i ∈ I, (e.l i / Λ) ^ c
    exact le_of_pow_le_pow_left₀ c0.ne' (mul_nonneg (by norm_num) g0) (by linarith only [a, b, hγ])
  obtain ⟨k1, k2, k3⟩ := h.split e I e0.le e1 L0.le L1 g0 g1 (e.nonneg (A := Aᵀ) hT) (fun i hi => by
    --> i : Cf n n;  hi : i ∈ I  ⊢ |e.l i - Λ| ≤ 24 * ε
    have := top i hi (k := 1) g.n0
    --> this : 1 - 16 * ε ≤ (e.l i / Λ) ^ 1
    rw [pow_one, le_div_iff₀ L0] at this
    --> this : (1 - 16 * ε) * Λ ≤ e.l i
    rw [abs_le]; /-> ⊢ -(24 * ε) ≤ e.l i - Λ ∧ e.l i - Λ ≤ 24 * ε -/ constructor <;> linarith only [this, e0, (div_le_one L0).1 (sp.le_one i), mul_le_mul_of_nonneg_left L1 e0.le])
    fun i hi => (div_le_iff₀ L0).1 (rest i hi)
  --> k1 : |Λ - 1| ≤ 51 * ρ ^ 2 + 21e-14;  k2 : nrm (φ - e.Oᵀ *ᵥ I.piecewise (e.O *ᵥ φ) 0) ≤ ρ / (1 - γ)
  --> k3 : ∀ (u : Cf n n → ℝ), e.O *ᵥ u = I.piecewise (e.O *ᵥ φ) 0 → nrm (T *ᵥ u - Λ • u) ≤ 25 * ε ∧ ((1 - γ) * nrm (φ - u) ^ 2 ≤ -((φ - u) ⬝ᵥ (T *ᵥ φ - φ)) ∧ nrm (T *ᵥ φ - φ) ^ 2 ≤ 1e-4 * ρ ^ 2 - (φ - u) ⬝ᵥ (T *ᵥ φ - φ)) ∧ ∀ k ≤ 3, (T ^ k *ᵥ φ - u) ⬝ᵥ T *ᵥ (T ^ k *ᵥ φ - u) ≤ γ ^ (2 * k + 1) * (ρ / (1 - γ)) ^ 2 + 5e-4 * ρ ^ 2
  have hu : e.O *ᵥ e.Oᵀ *ᵥ I.piecewise (e.O *ᵥ φ) 0 = I.piecewise (e.O *ᵥ φ) 0 := by simp [e.h1]
  generalize e.Oᵀ *ᵥ I.piecewise (e.O *ᵥ φ) 0 = u at *
  --> u : Cf n n → ℝ;  k2 : nrm (φ - u) ≤ ρ / (1 - γ);  hu : e.O *ᵥ u = I.piecewise (e.O *ᵥ φ) 0
  obtain ⟨k3, ⟨x0, x2⟩, k4⟩ := k3 u hu
  --> k3 : nrm (T *ᵥ u - Λ • u) ≤ 25 * ε
  --> k4 : ∀ k ≤ 3, (T ^ k *ᵥ φ - u) ⬝ᵥ T *ᵥ (T ^ k *ᵥ φ - u) ≤ γ ^ (2 * k + 1) * (ρ / (1 - γ)) ^ 2 + 5e-4 * ρ ^ 2
  --> x0 : (1 - γ) * nrm (φ - u) ^ 2 ≤ -((φ - u) ⬝ᵥ (T *ᵥ φ - φ))
  --> x2 : nrm (T *ᵥ φ - φ) ^ 2 ≤ 1e-4 * ρ ^ 2 - (φ - u) ⬝ᵥ (T *ᵥ φ - φ)
  have mar {d} (a c) := le_margin (ρ := ρ) (μ := 1e-21) (c := c) (ρ' + 44e-10) d a g1 x0
    ((neg_le_abs _).trans ((dot_le (k2.trans r1) (h.res.trans r2)).trans (by norm_num))) (by linarith only [x2, hρ, sq_nonneg ρ])
  --> mar : ∀ {d : ℝ} (a c : ℝ), 0 ≤ c → d + 2 * (nrm (φ - u) * (ρ' + 44e-10)) + 2 * a * -((φ - u) ⬝ᵥ (T *ᵥ φ - φ)) + c * ρ ^ 2 ≤ margin γ 1e-21 (ρ' + 44e-10) d a c
  have nn {x y} (k) (h : x ≤ y) : 0 ≤ (y - x) * ldu γ k := mul_nonneg (sub_nonneg.2 h) (t2 k)
  have n2 : (0 : ℝ) ≤ 2 * n ^ 2 := mul_nonneg zero_le_two (sq_nonneg _)
  have nc {x : ℝ} (h : 0 ≤ x) : 0 ≤ 6 + x + 3.01 * n ^ 2 * ldu γ (j 3) := by have := t2 (j 3); clear * - h this; /-> this : 0 ≤ ldu γ (j 3) -/ positivity
  replace hup := (mar _ _ (nc (mul_nonneg (mul_nonneg (sub_nonneg.2 m1) (sq_nonneg _)) (t2 0)))).trans hup.ge
  --> hup : d 1 + 1000000 * ε + 2 * (nrm (φ - u) * (ρ' + 44e-10)) + 2 * a * -((φ - u) ⬝ᵥ (T *ᵥ φ - φ)) + … * ρ ^ 2 ≤ up
  replace hlo := (mar _ _ (nc (add_nonneg (add_nonneg (add_nonneg (mul_nonneg (K0.trans K1) (t2 0)) (nn _ K2)) (nn _ K3))
    (mul_nonneg n2 (t2 _))))).trans hlo.ge
  --> hlo : d (-1) + 1000000 * ε + 2 * (nrm (φ - u) * (ρ' + 44e-10)) + 2 * -a * -((φ - u) ⬝ᵥ (T *ᵥ φ - φ)) + … * ρ ^ 2 ≤ lo
  clear x0 x2 hρ r2 g2
  have AT (v) : v ⬝ᵥ T *ᵥ v = A *ᵥ v ⬝ᵥ A *ᵥ v := by rw [mv_dot, hT, mulVec_mulVec]
  simp only [AT] at k4
  --> k4 : ∀ k ≤ 3, A *ᵥ (T ^ k *ᵥ φ - u) ⬝ᵥ A *ᵥ (T ^ k *ᵥ φ - u) ≤ γ ^ (2 * k + 1) * (ρ / (1 - γ)) ^ 2 + 5e-4 * ρ ^ 2
  have k5 : A *ᵥ (φ - u) ⬝ᵥ A *ᵥ (φ - u) ≤ ldt γ ρ 0 := by
    have := k4 0 (by omega)
    --> this : A *ᵥ (T ^ 0 *ᵥ φ - u) ⬝ᵥ A *ᵥ (T ^ 0 *ᵥ φ - u) ≤ γ ^ (2 * 0 + 1) * (ρ / (1 - γ)) ^ 2 + 5e-4 * ρ ^ 2
    rw [pow_zero, one_mulVec] at this; unfold ldt
    --> this : A *ᵥ (φ - u) ⬝ᵥ A *ᵥ (φ - u) ≤ γ ^ (2 * 0 + 1) * (ρ / (1 - γ)) ^ 2 + 5e-4 * ρ ^ 2
    --> ⊢ A *ᵥ (φ - u) ⬝ᵥ A *ᵥ (φ - u) ≤ 1.01 * (γ ^ (2 * 0 + 1) * (ρ / (1 - γ)) ^ 2) + 1e-3 * ρ ^ 2
    generalize ρ / (1 - γ) = z at this
    --> z : ℝ;  this : A *ᵥ (φ - u) ⬝ᵥ A *ᵥ (φ - u) ≤ γ ^ (2 * 0 + 1) * z ^ 2 + 5e-4 * ρ ^ 2
    --> ⊢ A *ᵥ (φ - u) ⬝ᵥ A *ᵥ (φ - u) ≤ 1.01 * (γ ^ (2 * 0 + 1) * z ^ 2) + 1e-3 * ρ ^ 2
    linarith only [this, sq_nonneg ρ, mul_nonneg g0 (sq_nonneg z)]
  have k6 (k) (hk : k ≤ 3) (hK : K 0 ≤ K k) : tail (dev m) (K k) (A *ᵥ (φ - u)) ≤ ldt γ ρ (j k) := by
    refine (tail_le _ _ (a := A *ᵥ T ^ j 0 *ᵥ φ) (b := A *ᵥ T ^ j k *ᵥ φ) (A *ᵥ (T ^ j k *ᵥ φ - u))
      (.inl (by simp only [mulVec_sub, j0, pow_zero, one_mulVec]; abel))).trans ?_
    --> ⊢ 1.01 * A *ᵥ (T ^ j k *ᵥ φ - u) ⬝ᵥ A *ᵥ (T ^ j k *ᵥ φ - u) + 202 * (tail (dev m) (K k) (A *ᵥ T ^ j 0 *ᵥ φ) + tail (dev m) (K k) (A *ᵥ T ^ j k *ᵥ φ)) ≤ ldt γ ρ (j k)
    unfold ldt; generalize ρ / (1 - γ) = z at k4; /-> z : ℝ;  k4 : ∀ k ≤ 3, A *ᵥ (T ^ k *ᵥ φ - u) ⬝ᵥ A *ᵥ (T ^ k *ᵥ φ - u) ≤ γ ^ (2 * k + 1) * z ^ 2 + 5e-4 * ρ ^ 2  ⊢ … ≤ 1.01 * (γ ^ (2 * j k + 1) * z ^ 2) + 1e-3 * ρ ^ 2 -/ linarith only [r0, sq_nonneg ρ, k4 _ (j3 k (by omega)), ld k hk, (tail_anti _ hK _).trans (ld 0 (by omega))]
  have AD (v) : ∑ s, dev m s * (A *ᵥ v) s ^ 2 = v ⬝ᵥ (Aᵀ * diagonal (dev m) * A) *ᵥ v := by
    rw [← mulVec_mulVec, ← mulVec_mulVec, ← mv_dot]; /-> ⊢ ∑ s, dev m s * (A *ᵥ v) s ^ 2 = A *ᵥ v ⬝ᵥ diagonal (dev m) *ᵥ A *ᵥ v -/ exact sum_congr rfl fun s _ => by rw [mulVec_diagonal]; /-> s : Cf n n;  x✝ : s ∈ univ  ⊢ dev m s * (A *ᵥ v) s ^ 2 = (A *ᵥ v) s * (dev m s * (A *ᵥ v) s) -/ ring
  replace d3 := And.intro (d3 1 abs_one) (d3 (-1) (by simp))
  --> d3 : 1 * … ≤ d 1 ∧ -1 * (φ' ⬝ᵥ (T *ᵥ φ - φ) + φ ⬝ᵥ ((Aᵀ * diagonal (dev m) * A) *ᵥ φ + T *ᵥ φ' - φ')) ≤ d (-1)
  have k7 : |∑ s, dev m s * (A *ᵥ u) s ^ 2 - ∑ s, dev m s * (A *ᵥ (φ - u)) s ^ 2 + 2 * a * ((φ - u) ⬝ᵥ (T *ᵥ φ - φ))
      - (φ' ⬝ᵥ (T *ᵥ φ - φ) + φ ⬝ᵥ ((Aᵀ * diagonal (dev m) * A) *ᵥ φ + T *ᵥ φ' - φ'))|
      ≤ 1000000 * ε + 2 * (nrm (φ - u) * (ρ' + 44e-10)) + 6 * ρ ^ 2 := by
    rw [AD, AD]
    --> ⊢ |u ⬝ᵥ (Aᵀ * diagonal (dev m) * A) *ᵥ u - (φ - u) ⬝ᵥ (Aᵀ * diagonal (dev m) * A) *ᵥ (φ - u) + 2 * a * (φ - u) ⬝ᵥ (T *ᵥ φ - φ) - …| ≤ …
    have sT' : (Aᵀ * diagonal (dev m) * A)ᵀ = Aᵀ * diagonal (dev m) * A := by simp [mul_assoc]
    generalize Aᵀ * diagonal (dev m) * A = T' at *
    --> T' : Matrix (Cf n n) (Cf n n) ℝ;  d2 : nrm (T' *ᵥ φ + T *ᵥ φ' - φ' - a • (T *ᵥ φ - φ)) ≤ ρ'
    --> AD : ∀ (v : Cf n n → ℝ), ∑ s, dev m s * (A *ᵥ v) s ^ 2 = v ⬝ᵥ T' *ᵥ v
    --> d3 : 1 * (φ' ⬝ᵥ (T *ᵥ φ - φ) + φ ⬝ᵥ (T' *ᵥ φ + T *ᵥ φ' - φ')) ≤ d 1 ∧ -1 * (φ' ⬝ᵥ (T *ᵥ φ - φ) + φ ⬝ᵥ (T' *ᵥ φ + T *ᵥ φ' - φ')) ≤ d (-1)
    --> sT' : T'ᵀ = T'
    --> ⊢ |u ⬝ᵥ T' *ᵥ u - (φ - u) ⬝ᵥ T' *ᵥ (φ - u) + 2 * a * (φ - u) ⬝ᵥ (T *ᵥ φ - φ) - (φ' ⬝ᵥ (T *ᵥ φ - φ) + φ ⬝ᵥ (T' *ᵥ φ + T *ᵥ φ' - φ'))| ≤ …
    have a1 := dot_le (le_refl (nrm (φ - u))) d2
    --> a1 : |(φ - u) ⬝ᵥ (T' *ᵥ φ + T *ᵥ φ' - φ' - a • (T *ᵥ φ - φ))| ≤ nrm (φ - u) * ρ'
    have a2 := dot_le k3 d0
    --> a2 : |(T *ᵥ u - Λ • u) ⬝ᵥ φ'| ≤ 25 * ε * 20000
    have a3 := abs_mul_le k1 ((abs_sub _ _).trans (add_le_add d1 (dot_le (le_refl (nrm (φ - u))) d0)))
    --> a3 : |(Λ - 1) * (φ ⬝ᵥ φ' - (φ - u) ⬝ᵥ φ')| ≤ (51 * ρ ^ 2 + 21e-14) * (1e-9 + nrm (φ - u) * 20000)
    have a5 := And.intro (nrm_nonneg (φ - u)) (mul_le_left (k2.trans r1) (sq_nonneg ρ))
    --> a5 : 0 ≤ nrm (φ - u) ∧ ρ ^ 2 * nrm (φ - u) ≤ ρ ^ 2 * 14e-7
    have a4 : φ ⬝ᵥ T' *ᵥ u = u ⬝ᵥ T' *ᵥ φ := by rw [dotProduct_comm, mv_dot, sT']
    rw [dotProduct_comm φ']
    --> ⊢ |… - ((T *ᵥ φ - φ) ⬝ᵥ φ' + φ ⬝ᵥ (T' *ᵥ φ + T *ᵥ φ' - φ'))| ≤ …
    simp only [abs_le, mulVec_sub, dotProduct_sub, sub_dotProduct, dotProduct_add, smul_dotProduct, dotProduct_smul, smul_eq_mul, mv_dot, sT] at a1 a2 a3 ⊢
    --> a1 : -(nrm (φ - u) * ρ') ≤ φ ⬝ᵥ T' *ᵥ φ - u ⬝ᵥ T' *ᵥ φ + (φ ⬝ᵥ T *ᵥ φ' - u ⬝ᵥ T *ᵥ φ') - (φ ⬝ᵥ φ' - u ⬝ᵥ φ') - a * (φ ⬝ᵥ T *ᵥ φ - u ⬝ᵥ T *ᵥ φ - (φ ⬝ᵥ φ - u ⬝ᵥ φ)) ∧ φ ⬝ᵥ T' *ᵥ φ - u ⬝ᵥ T' *ᵥ φ + (φ ⬝ᵥ T *ᵥ φ' - u ⬝ᵥ T *ᵥ φ') - (φ ⬝ᵥ φ' - u ⬝ᵥ φ') - a * (φ ⬝ᵥ T *ᵥ φ - u ⬝ᵥ T *ᵥ φ - (φ ⬝ᵥ φ - u ⬝ᵥ φ)) ≤ nrm (φ - u) * ρ'
    --> a2 : -(25 * ε * 20000) ≤ u ⬝ᵥ T *ᵥ φ' - Λ * u ⬝ᵥ φ' ∧ u ⬝ᵥ T *ᵥ φ' - Λ * u ⬝ᵥ φ' ≤ 25 * ε * 20000
    --> a3 : -((51 * ρ ^ 2 + 21e-14) * (1e-9 + nrm (φ - u) * 20000)) ≤ (Λ - 1) * (φ ⬝ᵥ φ' - (φ ⬝ᵥ φ' - u ⬝ᵥ φ')) ∧ (Λ - 1) * (φ ⬝ᵥ φ' - (φ ⬝ᵥ φ' - u ⬝ᵥ φ')) ≤ …
    --> ⊢ (long)
    constructor <;> linarith only [a1, a2, a3, a4, a5, r0]
  have k8 : ∑ s, dev m s * (A *ᵥ (φ - u)) s ^ 2 ≤ (1 - m) * n ^ 2 * ldt γ ρ 0 := by
    refine le_trans ?_ (mul_le_mul_of_nonneg_left k5 (mul_nonneg (sub_nonneg.2 m1) (sq_nonneg _)))
    --> ⊢ ∑ s, dev m s * (A *ᵥ (φ - u)) s ^ 2 ≤ (1 - m) * ↑n ^ 2 * A *ᵥ (φ - u) ⬝ᵥ A *ᵥ (φ - u)
    rw [dot_self, nrm_sq, mul_sum]
    --> ⊢ ∑ s, dev m s * (A *ᵥ (φ - u)) s ^ 2 ≤ ∑ i, (1 - m) * ↑n ^ 2 * (A *ᵥ (φ - u)) i ^ 2
    exact sum_le_sum fun s _ => mul_le_right (by unfold dev; linarith only [(abs_le.1 (abs_mg s)).2]) (sq_nonneg _)
  have k9 : -∑ s, dev m s * (A *ᵥ (φ - u)) s ^ 2
      ≤ K 1 * ldt γ ρ 0 + (K 2 - K 1) * ldt γ ρ (j 1) + (K 3 - K 2) * ldt γ ρ (j 2) + 2 * n ^ 2 * ldt γ ρ (j 3) := by
    have mm := @mul_le_mul_of_nonneg_left ℝ _ _ _
    --> mm : ∀ {a b c : ℝ} [PosMulMono ℝ], b ≤ c → 0 ≤ a → a * b ≤ a * c
    refine le_trans ?_ (add_le_add (add_le_add (add_le_add (mm k5 ?_) (mm (k6 1 ?_ ?_) ?_)) (mm (k6 2 ?_ ?_) ?_))
      (mm (k6 3 le_rfl ?_) n2))
    --> ⊢ … ≤ K 1 * A *ᵥ (φ - u) ⬝ᵥ A *ᵥ (φ - u) + (K 2 - K 1) * tail (dev m) (K 1) (A *ᵥ (φ - u)) + (K 3 - K 2) * tail (dev m) (K 2) (A *ᵥ (φ - u)) + 2 * ↑n ^ 2 * tail (dev m) (K 3) (A *ᵥ (φ - u))
    · simp only [tail, dotProduct, mul_sum, ← sum_add_distrib, ← sum_neg_distrib]
      --> ⊢ ∑ x, -(dev m x * (A *ᵥ (φ - u)) x ^ 2) ≤ ∑ x, (((K 1 * ((A *ᵥ (φ - u)) x * (A *ᵥ (φ - u)) x) + (K 2 - K 1) * if dev m x ≤ -K 1 then (A *ᵥ (φ - u)) x ^ 2 else 0) + (K 3 - K 2) * if dev m x ≤ -K 2 then (A *ᵥ (φ - u)) x ^ 2 else 0) + 2 * ↑n ^ 2 * if dev m x ≤ -K 3 then (A *ᵥ (φ - u)) x ^ 2 else 0)
      refine sum_le_sum fun s _ => ?_
      --> s : Cf n n;  x✝ : s ∈ univ
      --> ⊢ -(dev m s * (A *ᵥ (φ - u)) s ^ 2) ≤ ((K 1 * ((A *ᵥ (φ - u)) s * (A *ᵥ (φ - u)) s) + (K 2 - K 1) * if dev m s ≤ -K 1 then (A *ᵥ (φ - u)) s ^ 2 else 0) + (K 3 - K 2) * if dev m s ≤ -K 2 then (A *ᵥ (φ - u)) s ^ 2 else 0) + 2 * ↑n ^ 2 * if dev m s ≤ -K 3 then (A *ᵥ (φ - u)) s ^ 2 else 0
      generalize (A *ᵥ (φ - u)) s = y
      --> y : ℝ
      --> ⊢ -(dev m s * y ^ 2) ≤ ((K 1 * (y * y) + (K 2 - K 1) * if dev m s ≤ -K 1 then y ^ 2 else 0) + (K 3 - K 2) * if dev m s ≤ -K 2 then y ^ 2 else 0) + 2 * ↑n ^ 2 * if dev m s ≤ -K 3 then y ^ 2 else 0
      have : -(2 * n ^ 2) ≤ dev m s := by
        unfold dev; /-> ⊢ -(2 * ↑n ^ 2) ≤ mg s - m * ↑n ^ 2 -/ linarith only [(abs_le.1 (abs_mg s)).1, mm m1 (sq_nonneg (n : ℝ))]
      suffices -dev m s ≤ K 1 + (if dev m s ≤ -K 1 then K 2 - K 1 else 0) + (if dev m s ≤ -K 2 then K 3 - K 2 else 0)
          + if dev m s ≤ -K 3 then (2 * n ^ 2 : ℝ) else 0 by
        --> this : -dev m s ≤ ((K 1 + if dev m s ≤ -K 1 then K 2 - K 1 else 0) + if dev m s ≤ -K 2 then K 3 - K 2 else 0) + if dev m s ≤ -K 3 then 2 * ↑n ^ 2 else 0
        simpa only [add_mul, ite_mul, mul_ite, zero_mul, mul_zero, neg_mul, ← sq] using mul_le_mul_of_nonneg_right this (sq_nonneg y)
      clear * - this K0 K1 K2 K3
      have := sq_nonneg (n : ℝ)
      --> this : 0 ≤ ↑n ^ 2
      split_ifs <;> linarith
    --> ⊢ 0 ≤ K 1
    all_goals first | decide | linarith only [K0, K1, K2, K3]
  rw [abs_le] at k7
  have tA : TI A := hA ▸ (TI_AM B).smul _
  have cut (i j) (hij : e.l i = e.l j) : i ∈ I ↔ j ∈ I := by simp [hI, hij]
  refine g.near (y := A *ᵥ u) m0 (fun k hk => ?_) (tA.mv fun k s => ?_) ?_ ((tail_anti _ K4 _).trans ?_) ((t0 (j 3)).trans (by norm_num)) l0 l1 u0
    (by simp only [t1] at k9 ⊢; linarith only [k7.1, k9, hlo, d3.2]) (by simp only [t1] at k8 ⊢; /-> k8 : ∑ s, dev m s * (A *ᵥ (φ - u)) s ^ 2 ≤ (1 - m) * ↑n ^ 2 * (ldu γ 0 * ρ ^ 2)  ⊢ ∑ s, dev m s * (A *ᵥ u) s ^ 2 + ↑n ^ 2 * (3.01 * (ldu γ (j 3) * ρ ^ 2)) ≤ up -/ linarith only [k7.2, k8, hup, d3.1])
  --> k : Cf n n;  hk : (eN n n).l k ^ n ≤ 1 / 2  ⊢ ((eN n n).O *ᵥ A *ᵥ u) k = 0
  · refine ((eN n n).smul Λ).keeps e (by rw [← AA, hT, mul_assoc]) k fun j hj => ?_
    --> j0 : j✝ 0 = 0;  j3 : ∀ k < 4, j✝ k ≤ 3;  ld : ∀ k ≤ 3, tail (dev m) (K k) (A *ᵥ T ^ j✝ k *ᵥ φ) ≤ 1e-27
    --> nc : ∀ {x : ℝ}, 0 ≤ x → 0 ≤ 6 + x + 3.01 * ↑n ^ 2 * ldu γ (j✝ 3)
    --> hup : … + (6 + (1 - m) * ↑n ^ 2 * ldu γ 0 + 3.01 * ↑n ^ 2 * ldu γ (j✝ 3)) * ρ ^ 2 ≤ up
    --> hlo : … + (6 + (K 1 * ldu γ 0 + (K 2 - K 1) * ldu γ (j✝ 1) + (K 3 - K 2) * ldu γ (j✝ 2) + 2 * ↑n ^ 2 * ldu γ (j✝ 3)) + 3.01 * ↑n ^ 2 * ldu γ (j✝ 3)) * ρ ^ 2 ≤ lo
    --> k6 : ∀ k ≤ 3, K 0 ≤ K k → tail (dev m) (K k) (A *ᵥ (φ - u)) ≤ ldt γ ρ (j✝ k)
    --> k9 : … ≤ K 1 * ldt γ ρ 0 + (K 2 - K 1) * ldt γ ρ (j✝ 1) + (K 3 - K 2) * ldt γ ρ (j✝ 2) + 2 * ↑n ^ 2 * ldt γ ρ (j✝ 3)
    --> j : Cf n n;  hj : ((eN n n).smul Λ).l k = e.l j  ⊢ (e.O *ᵥ u) j = 0
    rw [hu, piecewise_eq_of_notMem]; /-> ⊢ 0 j = 0 -/ rfl
    --> ⊢ j ∉ I
    simpa [hI, ← hj, L0.ne'] using hk
  --> k : Bool;  s : Cf n n  ⊢ u ((cp k) s) = u s
  · let P : Matrix (Cf n n) (Cf n n) ℝ := (cp k).toPEquiv.toMatrix
    have Pv (v) : P *ᵥ v = v ∘ cp k := PEquiv.toMatrix_toPEquiv_mulVec ..
    have PT : T * P = P * T := by
      ext s s'; rw [PEquiv.mul_toMatrix_toPEquiv, PEquiv.toMatrix_toPEquiv_mul]
      --> s' : Cf n n  ⊢ T.submatrix id (⇑(cp k).symm) s s' = T.submatrix (⇑(cp k)) id s s'
      simpa [hT] using (tA.tr.mul tA k s ((cp k).symm s')).symm
    suffices e.O *ᵥ P *ᵥ u = e.O *ᵥ u by simpa [Pv, e.h2] using congr_fun (congr_arg (e.Oᵀ *ᵥ ·) this) s
    funext i
    --> i : Cf n n  ⊢ (e.O *ᵥ P *ᵥ u) i = (e.O *ᵥ u) i
    by_cases hi : i ∈ I
    --> hi : i ∈ I
    · have := e.keeps e PT (x := u - φ) i fun j hj => by simp [mulVec_sub, hu, (cut i j hj).1 hi]
      --> this : (e.O *ᵥ P *ᵥ (u - φ)) i = 0
      rw [mulVec_sub, mulVec_sub, (Pv φ).trans (funext (inv k)), Pi.sub_apply, sub_eq_zero] at this
      --> this : (e.O *ᵥ P *ᵥ u) i = (e.O *ᵥ φ) i
      rw [this]; /-> ⊢ (e.O *ᵥ φ) i = (e.O *ᵥ u) i -/ simp [hu, hi]
    --> hi : i ∉ I
    · rw [e.keeps e PT i fun j hj => by simp [hu, mt (cut i j hj).2 hi]]; /-> ⊢ 0 = (e.O *ᵥ u) i -/ simp [hu, hi]
  --> ⊢ 0.999 ≤ A *ᵥ u ⬝ᵥ A *ᵥ u ∧ A *ᵥ u ⬝ᵥ A *ᵥ u ≤ 1.001
  · have := sq_nonneg (nrm ((0.9999 : ℝ) • A *ᵥ φ - A *ᵥ u))
    --> this : 0 ≤ nrm (0.9999 • A *ᵥ φ - A *ᵥ u) ^ 2
    have that := sq_nonneg (nrm ((1.0001 : ℝ) • A *ᵥ φ - A *ᵥ u))
    --> that : 0 ≤ nrm (1.0001 • A *ᵥ φ - A *ᵥ u) ^ 2
    simp only [← dot_self, mulVec_sub, dotProduct_sub, sub_dotProduct, smul_dotProduct, dotProduct_smul, smul_eq_mul] at this that k5
    --> this : 0 ≤ 0.9999 * (0.9999 * A *ᵥ φ ⬝ᵥ A *ᵥ φ - A *ᵥ u ⬝ᵥ A *ᵥ φ) - (0.9999 * A *ᵥ φ ⬝ᵥ A *ᵥ u - A *ᵥ u ⬝ᵥ A *ᵥ u)
    --> that : 0 ≤ 1.0001 * (1.0001 * A *ᵥ φ ⬝ᵥ A *ᵥ φ - A *ᵥ u ⬝ᵥ A *ᵥ φ) - (1.0001 * A *ᵥ φ ⬝ᵥ A *ᵥ u - A *ᵥ u ⬝ᵥ A *ᵥ u)
    --> k5 : A *ᵥ φ ⬝ᵥ A *ᵥ φ - A *ᵥ u ⬝ᵥ A *ᵥ φ - (A *ᵥ φ ⬝ᵥ A *ᵥ u - A *ᵥ u ⬝ᵥ A *ᵥ u) ≤ ldt γ ρ 0
    constructor <;> linarith only [this, that, k5, t0 0, AT φ, abs_le.1 h.z1, h.small]
  --> ⊢ tail (dev m) (K 3) (A *ᵥ u) ≤ ldt γ ρ (j 3)
  · refine (tail_le _ _ (a := 0) (b := A *ᵥ T ^ j 3 *ᵥ φ) (A *ᵥ (T ^ j 3 *ᵥ φ - u)) (.inr (by simp [mulVec_sub]))).trans ?_
    --> ⊢ 1.01 * A *ᵥ (T ^ j 3 *ᵥ φ - u) ⬝ᵥ A *ᵥ (T ^ j 3 *ᵥ φ - u) + 202 * (tail (dev m) (K 3) 0 + tail (dev m) (K 3) (A *ᵥ T ^ j 3 *ᵥ φ)) ≤ ldt γ ρ (j 3)
    rw [show tail _ _ 0 = 0 by simp [tail], ldt]; generalize ρ / (1 - γ) = z at k4; /-> z : ℝ;  k4 : ∀ k ≤ 3, A *ᵥ (T ^ k *ᵥ φ - u) ⬝ᵥ A *ᵥ (T ^ k *ᵥ φ - u) ≤ γ ^ (2 * k + 1) * z ^ 2 + 5e-4 * ρ ^ 2  ⊢ … + 202 * (0 + …) ≤ 1.01 * (γ ^ (2 * j 3 + 1) * z ^ 2) + 1e-3 * ρ ^ 2 -/ linarith only [r0, sq_nonneg ρ, k4 _ (j3 3 (by omega)), ld 3 le_rfl]

end
end BC

end

section -- BC.Circle

/-! Cauchy's formula for polynomials, by averaging over roots of unity. Mathlib's integrals would make the proof much slower to replay. -/
quick
namespace BC
open Finset Filter Topology Metric
noncomputable section

variable {F G : ℂ → ℂ} {a b c : ℂ} {ρ M : ℝ} {α : Type} {S : Finset α} {P : α → ℂ → ℂ}

lemma Pol.sub (f : Pol F) (g : Pol G) : Pol fun z => F z - G z := by simpa [sub_eq_add_neg] using f.add (g.mul (.const (-1)))
lemma Pol.sum (h : ∀ i, Pol (P i)) : Pol fun z => ∑ i ∈ S, P i z := sum_fn S P ▸ sum_induction P Pol (fun _ _ => .add) (.const 0) fun i _ => h i
lemma Pol.prod (h : ∀ i, Pol (P i)) : Pol fun z => ∏ i ∈ S, P i z := prod_fn S P ▸ prod_induction P Pol (fun _ _ => .mul) (.const 1) fun i _ => h i
lemma Pol.pow (f : Pol F) (n : ℕ) : Pol fun z => F z ^ n := by simpa using Pol.prod (S := range n) fun _ => f
lemma Pol.diff (f : Pol F) : Differentiable ℂ F := by induction f <;> fun_prop
lemma Pol.div (f : Pol F) (a) : ∃ G, Pol G ∧ ∀ z, F z = F a + (z - a) * G z := by
  induction f with
  --> ⊢ ∃ G, Pol G ∧ ∀ (z : ℂ), (fun x => a✝) z = (fun x => a✝) a + (z - a) * G z
  | const => exact ⟨_, .const 0, by simp⟩
  --> ⊢ ∃ G, Pol G ∧ ∀ (z : ℂ), (fun z => z) z = (fun z => z) a + (z - a) * G z
  | id => exact ⟨_, .const 1, by simp⟩
  --> a✝¹ : Pol F✝;  a✝ : Pol G✝;  h : ∃ G, Pol G ∧ ∀ (z : ℂ), F✝ z = F✝ a + (z - a) * G z
  --> k : ∃ G, Pol G ∧ ∀ (z : ℂ), G✝ z = G✝ a + (z - a) * G z
  --> ⊢ ∃ G, Pol G ∧ ∀ (z : ℂ), (fun z => F✝ z + G✝ z) z = (fun z => F✝ z + G✝ z) a + (z - a) * G z
  | add _ _ h k => obtain ⟨⟨_, p, h⟩, _, q, k⟩ := And.intro h k; /-> p : Pol w✝¹;  h : ∀ (z : ℂ), F✝ z = F✝ a + (z - a) * w✝¹ z;  q : Pol w✝;  k : ∀ (z : ℂ), G✝ z = G✝ a + (z - a) * w✝ z -/ exact ⟨_, p.add q, fun z => by linear_combination h z + k z⟩
  | @mul F G f _ h k =>
    --> G : ℂ → ℂ;  a✝ : Pol G;  h : ∃ G, Pol G ∧ ∀ (z : ℂ), F z = F a + (z - a) * G z
    --> k : ∃ G_1, Pol G_1 ∧ ∀ (z : ℂ), G z = G a + (z - a) * G_1 z
    --> ⊢ ∃ G_1, Pol G_1 ∧ ∀ (z : ℂ), (fun z => F z * G z) z = (fun z => F z * G z) a + (z - a) * G_1 z
    obtain ⟨⟨_, p, h⟩, _, q, k⟩ := And.intro h k
    --> p : Pol w✝¹;  h : ∀ (z : ℂ), F z = F a + (z - a) * w✝¹ z;  q : Pol w✝
    --> k : ∀ (z : ℂ), G z = G a + (z - a) * w✝ z
    exact ⟨_, (p.mul (.const (G a))).add (f.mul q), fun z => by linear_combination h z * G a + F z * k z⟩

def zeta (n : ℕ) : ℂ := Complex.exp (2 * Real.pi * Complex.I / (n + 1 : ℕ))
lemma zeta_prim (n) : IsPrimitiveRoot (zeta n) (n + 1) := Complex.isPrimitiveRoot_exp _ n.succ_ne_zero
lemma zeta_pow (n k : ℕ) : (zeta n ^ k) ^ (n + 1) = 1 := by rw [pow_right_comm, (zeta_prim n).1, one_pow]
lemma zeta_norm (n k : ℕ) : ‖zeta n ^ k‖ = 1 :=
  (pow_eq_one_iff_of_nonneg (norm_nonneg _) n.add_one_ne_zero).1 (by rw [← norm_pow, zeta_pow, norm_one])
lemma zeta_sum {n m} (h : m < n) : ∑ k ∈ range (n + 1), (zeta n ^ k) ^ (m + 1) = 0 := by
  simp only [pow_right_comm (zeta n) _ (m + 1)]
  --> ⊢ ∑ x ∈ range (n + 1), (zeta n ^ (m + 1)) ^ x = 0
  rw [geom_sum_eq ((zeta_prim n).pow_ne_one_of_pos_of_lt (by omega) (by omega)), zeta_pow, sub_self, zero_div]

/-- The mean of `F` on the unit circle is `a`. -/
def Avg (F : ℂ → ℂ) (a : ℂ) : Prop := Tendsto (fun n => (∑ k ∈ range (n + 1), F (zeta n ^ k)) / (n + 1 : ℕ)) atTop (𝓝 a)

namespace Avg
lemma add (f : Avg F a) (g : Avg G b) : Avg (fun z => F z + G z) (a + b) := by simpa only [Avg, sum_add_distrib, add_div] using Tendsto.add f g
lemma smul (f : Avg F a) (b) : Avg (fun z => b * F z) (b * a) := by simpa only [Avg, ← mul_sum, mul_div] using Tendsto.const_mul b f
lemma sum {a : α → ℂ} (h : ∀ i ∈ S, Avg (P i) (a i)) : Avg (fun z => ∑ i ∈ S, P i z) (∑ i ∈ S, a i) :=
  (tendsto_finsetSum S h).congr fun n => by rw [← sum_div, sum_comm]
lemma congr (f : Avg F a) (h : ∀ z, ‖z‖ = 1 → F z = G z) (e : a = b := by simp) : Avg G b := by simpa only [Avg, h _ (zeta_norm ..), e] using f
lemma le (f : Avg F a) (h : ∀ z, ‖z‖ = 1 → ‖F z‖ ≤ M) : ‖a‖ ≤ M := le_of_tendsto' f.norm fun n => by
  --> ⊢ ‖(∑ k ∈ range (n + 1), F (zeta n ^ k)) / ↑(n + 1)‖ ≤ M
  rw [norm_div, Complex.norm_natCast, div_le_iff₀' (by positivity)]
  --> ⊢ ‖∑ k ∈ range (n + 1), F (zeta n ^ k)‖ ≤ ↑(n + 1) * M
  exact (norm_sum_le_of_le _ fun k _ => h _ (zeta_norm n k)).trans (by simp)

lemma pole (h : ‖a‖ < 1) : Avg (fun z => z / (z - a)) 1 := by
  have := (((tendsto_pow_atTop_nhds_zero_of_norm_lt_one h).mul_const a).const_sub 1).inv₀ (by simp)
  --> this : Tendsto (fun x => (1 - a ^ x * a)⁻¹) atTop (𝓝 (1 - 0 * a)⁻¹)
  simp only [zero_mul, sub_zero, inv_one, ← pow_succ] at this
  --> this : Tendsto (fun x => (1 - a ^ (x + 1))⁻¹) atTop (𝓝 1)
  refine this.congr fun n => ?_
  --> n : ℕ  ⊢ (1 - a ^ (n + 1))⁻¹ = (∑ k ∈ range (n + 1), (fun z => z / (z - a)) (zeta n ^ k)) / ↑(n + 1)
  have ne : 1 - a ^ (n + 1) ≠ 0 := fun e => (pow_lt_one₀ (norm_nonneg a) h n.add_one_ne_zero).ne (by rw [← norm_pow, ← sub_eq_zero.1 e, norm_one])
  have k {z : ℂ} (e : z ^ (n + 1) = 1) : z / (z - a) = (∑ m ∈ range (n + 1), z ^ (m + 1) * a ^ (n - m)) / (1 - a ^ (n + 1)) := by
    rw [← e, ← geom_sum₂_mul, Nat.add_sub_cancel] at ne ⊢
    --> ne : (∑ i ∈ range (n + 1), z ^ i * a ^ (n - i)) * (z - a) ≠ 0
    --> ⊢ z / (z - a) = … / ((∑ i ∈ range (n + 1), z ^ i * a ^ (n - i)) * (z - a))
    simp only [pow_succ', mul_assoc, ← mul_sum]; /-> ⊢ z / (z - a) = (z * ∑ i ∈ range (n + 1), z ^ i * a ^ (n - i)) / … -/ rw [mul_comm z, mul_div_mul_left _ _ (left_ne_zero_of_mul ne)]
  simp only [k (zeta_pow ..)]
  --> ⊢ (1 - a ^ (n + 1))⁻¹ = (∑ x ∈ range (n + 1), (∑ m ∈ range (n + 1), (zeta n ^ x) ^ (m + 1) * a ^ (n - m)) / (1 - a ^ (n + 1))) / ↑(n + 1)
  rw [← sum_div, sum_comm, sum_range_succ, sum_eq_zero fun m hm => by rw [← sum_mul, zeta_sum (mem_range.1 hm), zero_mul]]
  --> ⊢ (1 - a ^ (n + 1))⁻¹ = (0 + ∑ x ∈ range (n + 1), (zeta n ^ x) ^ (n + 1) * a ^ (n - n)) / (1 - a ^ (n + 1)) / ↑(n + 1)
  simp [zeta_pow, div_right_comm _ (1 - _ : ℂ), n.cast_add_one_ne_zero]
end Avg

lemma Pol.avg (f : Pol F) (c b) : Avg (fun z => z * F (c + b * z)) 0 := by
  let Z (G : ℂ → ℂ) := ∀ m, Avg (fun z => z ^ (m + 1) * G z) 0
  suffices ∀ {G}, Z G → Z fun z => F (c + b * z) * G z by
    --> this : ∀ {G : ℂ → ℂ}, Z G → Z fun z => F (c + b * z) * G z
    simpa using @this 1 (fun m => tendsto_atTop_of_eventually_const fun n (h : m + 1 ≤ n) => by simp [zeta_sum h]) 0
  induction f with intro G g m
  --> a : ℂ;  G : ℂ → ℂ;  g : Z G;  m : ℕ
  --> ⊢ Avg (fun z => z ^ (m + 1) * (fun z => (fun x => a) (c + b * z) * G z) z) 0
  | const a => exact ((g m).smul a).congr fun _ _ => by ring
  --> G : ℂ → ℂ;  g : Z G;  m : ℕ
  --> ⊢ Avg (fun z => z ^ (m + 1) * (fun z => (fun z => z) (c + b * z) * G z) z) 0
  | id => exact (((g m).smul c).add ((g (m + 1)).smul b)).congr fun _ _ => by ring
  --> a✝¹ : Pol F✝;  a✝ : Pol G✝;  h : ∀ {G : ℂ → ℂ}, Z G → Z fun z => F✝ (c + b * z) * G z
  --> k : ∀ {G : ℂ → ℂ}, Z G → Z fun z => G✝ (c + b * z) * G z;  G : ℂ → ℂ;  g : Z G;  m : ℕ
  --> ⊢ Avg (fun z => z ^ (m + 1) * (fun z => (fun z => F✝ z + G✝ z) (c + b * z) * G z) z) 0
  | add _ _ h k => exact ((h g m).add (k g m)).congr fun _ _ => by ring
  --> a✝¹ : Pol F✝;  a✝ : Pol G✝;  h : ∀ {G : ℂ → ℂ}, Z G → Z fun z => F✝ (c + b * z) * G z
  --> k : ∀ {G : ℂ → ℂ}, Z G → Z fun z => G✝ (c + b * z) * G z;  G : ℂ → ℂ;  g : Z G;  m : ℕ
  --> ⊢ Avg (fun z => z ^ (m + 1) * (fun z => (fun z => F✝ z * G✝ z) (c + b * z) * G z) z) 0
  | mul _ _ h k => exact (h (k g) m).congr fun _ _ => by ring

lemma on_sphere {z : ℂ} (h : a ∈ ball c ρ) (hz : ‖z‖ = 1) : c + ρ * z ∈ sphere c ρ := by simp [hz, (pos_of_mem_ball h).le]
lemma off_ball {z : ℂ} (h : a ∈ ball c ρ) (hz : ‖z‖ = 1) : c + ρ * z - a ≠ 0 := sub_ne_zero.2 (sphere_disjoint_ball.ne_of_mem (on_sphere h hz) h)

lemma Pol.cauchy (f : Pol F) (h : a ∈ ball c ρ) : Avg (fun z => ρ * z * F (c + ρ * z) / (c + ρ * z - a)) (F a) := by
  obtain ⟨G, g, e⟩ := f.div a
  --> G : ℂ → ℂ;  g : Pol G;  e : ∀ (z : ℂ), F z = F a + (z - a) * G z
  have r := pos_of_mem_ball h
  --> r : 0 < ρ
  refine (((Avg.pole (a := (a - c) / ρ) (by simpa [abs_of_pos, div_lt_one, r] using mem_ball_iff_norm.1 h)).smul (F a)).add
    ((g.avg c ρ).smul ρ)).congr fun z hz => ?_
  --> z : ℂ;  hz : ‖z‖ = 1
  --> ⊢ F a * (z / (z - (a - c) / ↑ρ)) + ↑ρ * (z * G (c + ↑ρ * z)) = ↑ρ * z * F (c + ↑ρ * z) / (c + ↑ρ * z - a)
  have := off_ball h hz; have := Complex.ofReal_ne_zero.2 r.ne'
  --> this✝ : c + ↑ρ * z - a ≠ 0;  this : ↑ρ ≠ 0
  rw [e (_ + _), show z - (a - c) / ρ = (c + ρ * z - a) / ρ by field]; generalize c + ρ * z - a = d at *; /-> d : ℂ;  this : d ≠ 0  ⊢ F a * (z / (d / ↑ρ)) + ↑ρ * (z * G (c + ↑ρ * z)) = ↑ρ * z * (F a + d * G (c + ↑ρ * z)) / d -/ field

lemma Pol.le (f : Pol F) (h : a ∈ ball c ρ) (hM : ∀ z ∈ sphere c ρ, ‖F z‖ ≤ M) : ‖F a‖ ≤ M := by
  by_contra! k
  --> k : M < ‖F a‖  ⊢ False
  have r := pos_of_mem_ball h; have d := sub_pos.2 (mem_ball.1 h)
  --> r : 0 < ρ;  d : 0 < ρ - dist a c
  have m := (norm_nonneg _).trans (hM _ (on_sphere h norm_one)); have p := m.trans_lt k
  --> m : 0 ≤ M;  p : 0 < ‖F a‖
  obtain ⟨n, hn⟩ := exists_pow_lt_of_lt_one (div_pos d r) ((div_lt_one p).2 k)
  --> n : ℕ;  hn : (M / ‖F a‖) ^ n < (ρ - dist a c) / ρ
  have := ((f.pow n).cauchy h).le (M := ρ * M ^ n / (ρ - dist a c)) fun z hz => by
    --> z : ℂ;  hz : ‖z‖ = 1  ⊢ ‖↑ρ * z * F (c + ↑ρ * z) ^ n / (c + ↑ρ * z - a)‖ ≤ ρ * M ^ n / (ρ - dist a c)
    have s := on_sphere h hz
    --> s : c + ↑ρ * z ∈ sphere c ρ
    simp [hz, abs_of_pos r]; gcongr; /-> ⊢ ‖F (c + ↑ρ * z)‖ ≤ M -/ exact hM _ s
    --> ⊢ ρ - dist a c ≤ ‖c + ↑ρ * z - a‖
    linarith [mem_sphere.1 s, dist_triangle (c + ρ * z) a c, dist_eq_norm (c + ρ * z) a]
  --> this : ‖F a ^ n‖ ≤ ρ * M ^ n / (ρ - dist a c)
  rw [norm_pow, le_div_iff₀ d] at this
  --> this : ‖F a‖ ^ n * (ρ - dist a c) ≤ ρ * M ^ n
  rw [div_pow, div_lt_div_iff₀ (pow_pos p n) r] at hn; /-> hn : M ^ n * ρ < (ρ - dist a c) * ‖F a‖ ^ n -/ linarith

lemma partial_fractions (h : ℕ → ℂ) (N) (inj : ∀ t < N + 1, ∀ j < t, h t - h j ≠ 0) {z} (hz : ∀ t < N + 1, z - h t ≠ 0) :
    ∑ t ∈ range (N + 1), (∏ j ∈ range (N + 1), if j = t then 1 else h t - h j)⁻¹ / (z - h t) = (∏ j ∈ range (N + 1), (z - h j))⁻¹ := by
  induction N generalizing z with | zero => simp | succ N ih =>
  --> ih : (∀ t < N + 1, ∀ j < t, h t - h j ≠ 0) → ∀ {z : ℂ}, (∀ t < N + 1, z - h t ≠ 0) → ∑ t ∈ range (N + 1), (∏ j ∈ range (N + 1), if j = t then 1 else h t - h j)⁻¹ / (z - h t) = (∏ j ∈ range (N + 1), (z - h j))⁻¹
  --> inj : ∀ t < N + 1 + 1, ∀ j < t, h t - h j ≠ 0;  hz : ∀ t < N + 1 + 1, z - h t ≠ 0
  --> ⊢ ∑ t ∈ range (N + 1 + 1), (∏ j ∈ range (N + 1 + 1), if j = t then 1 else h t - h j)⁻¹ / (z - h t) = (∏ j ∈ range (N + 1 + 1), (z - h j))⁻¹
  replace ih := @ih fun t ht => inj t (by omega)
  --> ih : ∀ {z : ℂ}, (∀ t < N + 1, z - h t ≠ 0) → ∑ t ∈ range (N + 1), (∏ j ∈ range (N + 1), if j = t then 1 else h t - h j)⁻¹ / (z - h t) = (∏ j ∈ range (N + 1), (z - h j))⁻¹
  generalize N + 1 = n at *
  --> n : ℕ;  inj : ∀ t < n + 1, ∀ j < t, h t - h j ≠ 0;  hz : ∀ t < n + 1, z - h t ≠ 0
  --> ih : ∀ {z : ℂ}, (∀ t < n, z - h t ≠ 0) → ∑ t ∈ range n, (∏ j ∈ range n, if j = t then 1 else h t - h j)⁻¹ / (z - h t) = (∏ j ∈ range n, (z - h j))⁻¹
  --> ⊢ ∑ t ∈ range (n + 1), (∏ j ∈ range (n + 1), if j = t then 1 else h t - h j)⁻¹ / (z - h t) = (∏ j ∈ range (n + 1), (z - h j))⁻¹
  have i := inj n n.lt_add_one
  --> i : ∀ j < n, h n - h j ≠ 0
  simp only [sum_range_succ, prod_range_succ, if_true, mul_one, mul_inv]
  --> ⊢ ∑ x ∈ range n, (∏ j ∈ range n, if j = x then 1 else h x - h j)⁻¹ * (if n = x then 1 else h x - h n)⁻¹ / (z - h x) + (∏ j ∈ range n, if j = n then 1 else h n - h j)⁻¹ * 1⁻¹ / (z - h n) = (∏ j ∈ range n, (z - h j))⁻¹ * (z - h n)⁻¹
  rw [prod_congr rfl fun j hj => if_neg (mem_range.1 hj).ne, ← ih i, ← ih fun t ht => hz t (by omega), inv_one, mul_one, sum_div, sum_mul, ← sum_add_distrib]
  --> ⊢ ∑ x ∈ range n, (… + (∏ j ∈ range n, if j = x then 1 else h x - h j)⁻¹ / (h n - h x) / (z - h n)) = ∑ i ∈ range n, (∏ j ∈ range n, if j = i then 1 else h i - h j)⁻¹ / (z - h i) * (z - h n)⁻¹
  refine sum_congr rfl fun t ht => ?_
  --> t : ℕ;  ht : t ∈ range n
  --> ⊢ (∏ j ∈ range n, if j = t then 1 else h t - h j)⁻¹ * (if n = t then 1 else h t - h n)⁻¹ / (z - h t) + (∏ j ∈ range n, if j = t then 1 else h t - h j)⁻¹ / (h n - h t) / (z - h n) = (∏ j ∈ range n, if j = t then 1 else h t - h j)⁻¹ / (z - h t) * (z - h n)⁻¹
  rw [mem_range] at ht
  --> ht : t < n
  have := i t ht; have := hz t (by omega); have := hz n n.lt_add_one
  --> this✝¹ : h n - h t ≠ 0;  this✝ : z - h t ≠ 0;  this : z - h n ≠ 0
  rw [if_neg ht.ne', ← neg_sub (h n)]; generalize (Finset.prod _ _ : ℂ)⁻¹ = w; /-> w : ℂ  ⊢ w * (-(h n - h t))⁻¹ / (z - h t) + w / (h n - h t) / (z - h n) = w / (z - h t) * (z - h n)⁻¹ -/ field

end
end BC

end

section -- BC.Fam



/-! Polynomial families of caps, and their derivatives from their values at real nodes and a bound on a circle. -/
quick
namespace BC
open Finset Matrix Metric ComplexConjugate
noncomputable section

variable {ι : Type} [Fintype ι] {q D q' D' L N : ℕ}

namespace En
variable {F G : ℂ → ℂ} {f g : ℝ → ℝ}
lemma const (x : ℝ) : En (fun _ => x) fun _ => x := ⟨.const _, by simp⟩
lemma mul (h : En F f) (k : En G g) : En (fun z => F z * G z) fun x => f x * g x := ⟨h.1.mul k.1, by simp [h.2, k.2]⟩
lemma sub (h : En F f) (k : En G g) : En (fun z => F z - G z) fun x => f x - g x := ⟨h.1.sub k.1, by simp [h.2, k.2]⟩
lemma sum {α : Type} {S : Finset α} {F : α → ℂ → ℂ} {f : α → ℝ → ℝ} (h : ∀ i, En (F i) (f i)) :
    En (fun z => ∑ i ∈ S, F i z) fun x => ∑ i ∈ S, f i x := ⟨.sum fun i => (h i).1, by simp [(h _).2]⟩
lemma prod {F : ι → ℂ → ℂ} {f : ι → ℝ → ℝ} (h : ∀ i, En (F i) (f i)) : En (fun z => ∏ i, F i z) fun x => ∏ i, f i x :=
  ⟨.prod fun i => (h i).1, by simp [(h _).2]⟩
lemma der (h : En F f) : HasDerivAt f (deriv f 0) 0 :=
  DifferentiableAt.hasDerivAt (by simpa [h.2] using (h.1.diff (0 : ℝ)).hasDerivAt.real_of_complex.differentiableAt)
end En

def nodew (N : ℕ) (h : ℕ → ℝ) (c ρ : ℝ) (t : ℕ) : ℝ :=
  ∏ j ∈ range (N + 1), (ρ - (h j - c) * (h t - c) / ρ) / if j = t then 1 else h t - h j

variable {h : ℕ → ℝ} {c ρ M : ℝ}

lemma Nodes.cauchy (H : Nodes N h c ρ) {G : ℂ → ℂ} (hG : Pol G) (hM : ∀ z ∈ sphere (c : ℂ) ρ, ‖G z‖ ≤ M) :
    ‖∑ t ∈ range (N + 1), nodew N h c ρ t * G (h t)‖ ≤ ρ * M := by
  have r0 : 0 < ρ := (abs_nonneg _).trans_lt (H.inside 0 N.succ_pos)
  have mem (t) (ht : t < N + 1) : (h t : ℂ) ∈ ball (c : ℂ) ρ := by rw [mem_ball_iff_norm]; /-> ⊢ ‖↑(h t) - ↑c‖ < ρ -/ exact_mod_cast H.inside t ht
  let Q (z : ℂ) : ℂ := (∏ j ∈ range (N + 1), (ρ - (h j - c) * (z - c) / ρ)) * G z
  have q : Pol Q := .mul (.prod fun j => .sub (.const _) (.mul (.mul (.const _) (.sub .id (.const _))) (.const (ρ : ℂ)⁻¹))) hG
  have nQ {z} (hz : z ∈ sphere (c : ℂ) ρ) : ‖Q z‖ = ‖∏ j ∈ range (N + 1), (z - h j)‖ * ‖G z‖ := by
    simp only [Q, norm_mul, norm_prod]; refine congr_arg (· * _) (prod_congr rfl fun j _ => ?_)
    --> j : ℕ;  x✝ : j ∈ range (N + 1)  ⊢ ‖↑ρ - (↑(h j) - ↑c) * (z - ↑c) / ↑ρ‖ = ‖z - ↑(h j)‖
    rw [mem_sphere_iff_norm] at hz
    --> hz : ‖z - ↑c‖ = ρ
    have e := Complex.mul_conj' (z - c)
    --> e : (z - ↑c) * (starRingEnd ℂ) (z - ↑c) = ↑‖z - ↑c‖ ^ 2
    have : (ρ : ℂ) ≠ 0 := by simpa using r0.ne'
    rw [show ρ - (h j - c) * (z - c) / ρ = (z - c) / ρ * conj (z - h j) by simp [hz] at e ⊢; field_simp; /-> e : (z - ↑c) * ((starRingEnd ℂ) z - ↑c) = ↑ρ ^ 2  ⊢ ↑ρ ^ 2 - (↑(h j) - ↑c) * (z - ↑c) = (z - ↑c) * ((starRingEnd ℂ) z - ↑(h j)) -/ linear_combination -e]
    --> ⊢ ‖(z - ↑c) / ↑ρ * (starRingEnd ℂ) (z - ↑(h j))‖ = ‖z - ↑(h j)‖
    simp [-map_sub, hz, abs_of_pos r0, r0.ne']
  refine ((Avg.sum fun t ht => (q.cauchy (mem t (mem_range.1 ht))).smul (∏ j ∈ range (N + 1), if j = t then 1 else h t - h j : ℂ)⁻¹).congr
    (fun _ _ => rfl) (sum_congr rfl fun t _ => ?_)).le fun z hz => ?_
  --> t : ℕ;  x✝ : t ∈ range (N + 1)
  --> ⊢ (∏ j ∈ range (N + 1), if j = t then 1 else ↑(h t) - ↑(h j))⁻¹ * Q ↑(h t) = ↑(nodew N h c ρ t) * G ↑(h t)
  · simp [Q, nodew, apply_ite Complex.ofReal, -Finset.prod_ite_eq_of_mem]; /-> ⊢ … * ((∏ j ∈ range (N + 1), (↑ρ - (↑(h j) - ↑c) * (↑(h t) - ↑c) / ↑ρ)) * G ↑(h t)) = ((∏ x ∈ range (N + 1), (↑ρ - (↑(h x) - ↑c) * (↑(h t) - ↑c) / ↑ρ)) / ∏ j ∈ range (N + 1), if j = t then 1 else ↑(h t) - ↑(h j)) * G ↑(h t) -/ ring
  --> z : ℂ;  hz : ‖z‖ = 1
  --> ⊢ ‖∑ i ∈ range (N + 1), (∏ j ∈ range (N + 1), if j = i then 1 else ↑(h i) - ↑(h j))⁻¹ * (↑ρ * z * Q (↑c + ↑ρ * z) / (↑c + ↑ρ * z - ↑(h i)))‖ ≤ ρ * M
  have ne (t ht) := off_ball (mem t ht) hz
  --> ne : ∀ t < N + 1, ↑c + ↑ρ * z - ↑(h t) ≠ 0
  have s := on_sphere (mem 0 N.succ_pos) hz
  --> s : ↑c + ↑ρ * z ∈ sphere (↑c) ρ
  simp only [mul_div_left_comm (_⁻¹ : ℂ)]
  --> ⊢ ‖∑ x ∈ range (N + 1), ↑ρ * z * Q (↑c + ↑ρ * z) * ((∏ j ∈ range (N + 1), if j = x then 1 else ↑(h x) - ↑(h j))⁻¹ / (↑c + ↑ρ * z - ↑(h x)))‖ ≤ ρ * M
  rw [← mul_sum, partial_fractions (h ·) N (by simpa [sub_eq_zero] using H.inj) ne, norm_mul, norm_mul, nQ s, norm_inv, mul_assoc, mul_right_comm _ ‖G _‖,
    mul_inv_cancel₀ (norm_ne_zero_iff.2 (prod_ne_zero_iff.2 fun t ht => ne t (mem_range.1 ht)))]
  --> ⊢ ‖↑ρ * z‖ * (1 * ‖G (↑c + ↑ρ * z)‖) ≤ ρ * M
  simpa [hz, abs_of_pos, r0] using hM _ s

def fdb (N : ℕ) (h w : ℕ → ℝ) (c ρ M a : ℝ) (b : ℕ → ℝ) : ℝ :=
  (ρ * ((M + b 0) / (ρ - |c|)) + (∑ t ∈ range N, |w (t + 1) / h (t + 1)| * b (t + 1) + |∑ t ∈ range N, w (t + 1) / h (t + 1) - w 0 * a| * b 0)) / |w 0|

lemma Nodes.rule (H : Nodes N h c ρ) {F f f' w} {b : ℝ} (hw : w = nodew N h c ρ) (e : En F f) (d : HasDerivAt f f' 0)
    (hM : ∀ z ∈ sphere (c : ℂ) ρ, ‖F z‖ ≤ M) (b0 : |f 0| ≤ b) :
    |∑ t ∈ range N, w (t + 1) / h (t + 1) * f (h (t + 1)) - (∑ t ∈ range N, w (t + 1) / h (t + 1)) * f 0 + w 0 * f'| ≤ ρ * ((M + b) / (ρ - |c|)) := by
  have c0 : |c| < ρ := by simpa [H.zero] using H.inside 0 N.succ_pos
  have F0 : F 0 = f 0 := e.2 0
  obtain ⟨G, g, hG⟩ := e.1.div 0
  --> G : ℂ → ℂ;  g : Pol G;  hG : ∀ (z : ℂ), F z = F 0 + (z - 0) * G z
  have sl {z} (hz : z ≠ 0) : G z = (F z - F 0) / z := by simp [hG z, hz]
  have k := (Complex.abs_re_le_norm _).trans <| H.cauchy (M := (M + b) / (ρ - |c|)) g fun z hz => by
      --> z : ℂ;  hz : z ∈ sphere (↑c) ρ  ⊢ ‖G z‖ ≤ (M + b) / (ρ - |c|)
      have : ρ - |c| ≤ ‖z‖ := by simpa [mem_sphere_iff_norm.1 hz] using norm_sub_le z c
      rw [sl (norm_pos_iff.1 (by linarith)), norm_div]
      --> ⊢ ‖F z - F 0‖ / ‖z‖ ≤ (M + b) / (ρ - |c|)
      have a := norm_sub_le_of_le (hM z hz) (by simpa [F0] : ‖F 0‖ ≤ b)
      --> a : ‖F z - F 0‖ ≤ M + b
      exact div_le_div₀ ((norm_nonneg _).trans a) a (by linarith) this
  --> k : |(∑ t ∈ range (N + 1), ↑(nodew N h c ρ t) * G ↑(h t)).re| ≤ ρ * ((M + b) / (ρ - |c|))
  have d' := ((((hasDerivAt_id' _).sub_const 0).fun_mul (g.diff (0 : ℝ)).hasDerivAt).const_add (F 0)).real_of_complex
  --> d' : HasDerivAt (fun x => (F 0 + (↑x - 0) * G ↑x).re) (1 * G ↑0 + (↑0 - 0) * deriv G ↑0).re 0
  simp only [← hG] at d'
  --> d' : HasDerivAt (fun x => (F ↑x).re) (1 * G ↑0 + (↑0 - 0) * deriv G ↑0).re 0
  replace d' : (G 0).re = f' := HasDerivAt.unique (by simpa [e.2] using d') d
  rw [← hw] at k
  --> k : |(∑ t ∈ range (N + 1), ↑(w t) * G ↑(h t)).re| ≤ ρ * ((M + b) / (ρ - |c|))
  rw [sum_range_succ', H.zero, Complex.ofReal_zero, Complex.add_re, Complex.re_ofReal_mul, d', Complex.re_sum,
    sum_congr rfl (g := fun t => w (t + 1) / h (t + 1) * f (h (t + 1)) - w (t + 1) / h (t + 1) * f 0) fun t ht => by
      --> k : |∑ i ∈ range N, (↑(w (i + 1)) * G ↑(h (i + 1))).re + w 0 * f'| ≤ ρ * ((M + b) / (ρ - |c|));  t : ℕ
      --> ht : t ∈ range N
      --> ⊢ (↑(w (t + 1)) * G ↑(h (t + 1))).re = w (t + 1) / h (t + 1) * f (h (t + 1)) - w (t + 1) / h (t + 1) * f 0
      rw [sl (by simpa [H.zero] using H.inj (t + 1) (by simpa using ht) 0 t.succ_pos), F0, e.2]
      --> ⊢ (↑(w (t + 1)) * ((↑(f (h (t + 1))) - ↑(f 0)) / ↑(h (t + 1)))).re = …
      norm_cast; ring, sum_sub_distrib, ← sum_mul] at k
  --> k : |∑ x ∈ range N, w (x + 1) / h (x + 1) * f (h (x + 1)) - (∑ i ∈ range N, w (i + 1) / h (i + 1)) * f 0 + w 0 * f'| ≤ ρ * ((M + b) / (ρ - |c|))
  exact k

def fdw (N : ℕ) (h w : ℕ → ℝ) (t : ℕ) : ℝ := (if t = 0 then ∑ j ∈ range N, w (j + 1) / h (j + 1) else -(w t / h t)) / w 0

lemma Nodes.signed (H : Nodes N h c ρ) {F f f' w} {b : ℝ} {l u : ℕ → ℝ} (hw : w = nodew N h c ρ) (w0 : 0 < |w 0|) (e : En F f)
    (d : HasDerivAt f f' 0) (hM : ∀ z ∈ sphere (c : ℂ) ρ, ‖F z‖ ≤ M) (b0 : |f 0| ≤ b) (hb : ∀ t < N + 1, l t ≤ f (h t) ∧ f (h t) ≤ u t)
    (s) (hs : |s| = 1) :
    s * f' ≤ ρ * ((M + b) / (ρ - |c|)) / |w 0| + ∑ t ∈ range (N + 1), max (s * fdw N h w t * l t) (s * fdw N h w t * u t) := by
  have k := (le_abs_self _).trans (abs_mul_le hs.le ((abs_div ..).trans_le (div_le_div_of_nonneg_right (H.rule hw e d hM b0) w0.le)))
  --> k : s * ((∑ t ∈ range N, w (t + 1) / h (t + 1) * f (h (t + 1)) - (∑ t ∈ range N, w (t + 1) / h (t + 1)) * f 0 + w 0 * f') / w 0) ≤ 1 * (ρ * ((M + b) / (ρ - |c|)) / |w 0|)
  rw [one_mul] at k
  --> k : … ≤ ρ * ((M + b) / (ρ - |c|)) / |w 0|
  refine le_of_eq_of_le ?_ (add_le_add k (sum_le_sum (f := fun t => s * fdw N h w t * f (h t)) fun t ht => ?_))
  --> ⊢ s * f' = s * ((∑ t ∈ range N, w (t + 1) / h (t + 1) * f (h (t + 1)) - (∑ t ∈ range N, w (t + 1) / h (t + 1)) * f 0 + w 0 * f') / w 0) + ∑ i ∈ range (N + 1), s * fdw N h w i * f (h i)
  · simp only [mul_assoc, ← mul_sum, fdw, div_mul_eq_mul_div _ (w 0), ← sum_div]
    --> ⊢ s * f' = … + s * ((∑ i ∈ range (N + 1), (if i = 0 then ∑ j ∈ range N, w (j + 1) / h (j + 1) else -(w i / h i)) * f (h i)) / w 0)
    simp only [sum_range_succ', H.zero, if_true, Nat.add_one_ne_zero, if_false, neg_mul, sum_neg_distrib]
    --> ⊢ s * f' = … + s * ((-∑ x ∈ range N, w (x + 1) / h (x + 1) * f (h (x + 1)) + (∑ t ∈ range N, w (t + 1) / h (t + 1)) * f 0) / w 0)
    rw [← mul_add, ← add_div]
    --> ⊢ s * f' = s * ((… + w 0 * f' + …) / w 0)
    exact congr_arg _ (eq_div_of_mul_eq (abs_pos.1 w0) (by ring))
  --> t : ℕ;  ht : t ∈ range (N + 1)
  --> ⊢ s * fdw N h w t * f (h t) ≤ max (s * fdw N h w t * l t) (s * fdw N h w t * u t)
  · obtain ⟨a, b⟩ := hb t (mem_range.1 ht)
    --> b0 : |f 0| ≤ b✝;  k : … ≤ ρ * ((M + b✝) / (ρ - |c|)) / |w 0|;  a : l t ≤ f (h t);  b : f (h t) ≤ u t
    exact le_max_iff.2 ((le_total _ 0).imp (mul_le_mul_of_nonpos_left a) (mul_le_left b))

lemma Nodes.fd (H : Nodes N h c ρ) (w0 : 0 < |nodew N h c ρ 0|) {F f f'} {b : ℕ → ℝ} (a : ℝ) (e : En F f) (d : HasDerivAt f f' 0)
    (hM : ∀ z ∈ sphere (c : ℂ) ρ, ‖F z‖ ≤ M) (hb : ∀ t < N + 1, |f (h t)| ≤ b t) : |f' - a * f 0| ≤ fdb N h (nodew N h c ρ) c ρ M a b := by
  have b0 := H.zero ▸ hb 0 N.succ_pos
  --> b0 : |f 0| ≤ b 0
  have k := H.rule rfl e d hM b0
  --> k : |∑ t ∈ range N, nodew N h c ρ (t + 1) / h (t + 1) * f (h (t + 1)) - (∑ t ∈ range N, nodew N h c ρ (t + 1) / h (t + 1)) * f 0 + nodew N h c ρ 0 * f'| ≤ ρ * ((M + b 0) / (ρ - |c|))
  generalize nodew N h c ρ = w at *
  --> w : ℕ → ℝ;  w0 : 0 < |w 0|
  --> k : |∑ t ∈ range N, w (t + 1) / h (t + 1) * f (h (t + 1)) - (∑ t ∈ range N, w (t + 1) / h (t + 1)) * f 0 + w 0 * f'| ≤ ρ * ((M + b 0) / (ρ - |c|))
  --> ⊢ |f' - a * f 0| ≤ fdb N h w c ρ M a b
  rw [fdb, le_div_iff₀' w0, ← abs_mul]
  --> ⊢ |w 0 * (f' - a * f 0)| ≤ ρ * ((M + b 0) / (ρ - |c|)) + (∑ t ∈ range N, |w (t + 1) / h (t + 1)| * b (t + 1) + |∑ t ∈ range N, w (t + 1) / h (t + 1) - w 0 * a| * b 0)
  refine le_of_eq_of_le (congr_arg _ ?_) ((abs_sub _ _).trans (add_le_add k ((abs_sub _ _).trans
    (add_le_add (abs_sum_le fun t ht => abs_mul_le le_rfl (hb _ (by simpa using ht))) (abs_mul_le le_rfl b0)))))
  --> ⊢ w 0 * (f' - a * f 0) = ∑ t ∈ range N, w (t + 1) / h (t + 1) * f (h (t + 1)) - (∑ t ∈ range N, w (t + 1) / h (t + 1)) * f 0 + w 0 * f' - (∑ i ∈ range N, w (i + 1) / h (i + 1) * f (h (i + 1)) - (… - w 0 * a) * f 0)
  ring

def cnrm (x : ι → ℂ) : ℝ := ‖(WithLp.toLp 2 x : EuclideanSpace ℂ ι)‖
lemma cnrm_eq (x : ι → ℂ) : cnrm x = nrm (‖x ·‖) := by rw [nrm_eq, cnrm, EuclideanSpace.norm_eq]
lemma cnrm_sub (x y : ι → ℂ) : cnrm (x - y) ≤ cnrm x + cnrm y := by simpa [cnrm] using norm_sub_le _ _

lemma dual (v : ι → ℝ) : ∃ y, nrm y ≤ 1 ∧ y ⬝ᵥ v = nrm v :=
  ⟨(nrm v)⁻¹ • v, by rw [nrm_smul, abs_inv, abs_of_nonneg (nrm_nonneg _)]; exact inv_mul_le_one, by simp [dot_self, sq, ← mul_assoc]⟩
lemma cdot_le {y : ι → ℝ} {v} (h : nrm y ≤ 1) (k : cnrm v ≤ M) : ‖∑ i, y i * v i‖ ≤ M := (norm_sum_le _ _).trans <| (le_abs_self _).trans <| by
  --> ⊢ |∑ i, ‖↑(y i) * v i‖| ≤ M
  simpa [dotProduct] using dot_le ((nrm_mono (x := (|y ·|)) (by simp)).trans h) (cnrm_eq v ▸ k)

lemma Nodes.fdv (H : Nodes N h c ρ) (w0 : 0 < |nodew N h c ρ 0|) {F : ℂ → ι → ℂ} {f : ℝ → ι → ℝ} {f' : ι → ℝ} {b : ℕ → ℝ} (a : ℝ)
    (e : ∀ i, En (F · i) (f · i)) (d : ∀ i, HasDerivAt (f · i) (f' i) 0)
    (hM : ∀ z ∈ sphere (c : ℂ) ρ, cnrm (F z) ≤ M) (hb : ∀ t < N + 1, nrm (f (h t)) ≤ b t) :
    nrm (f' - a • f 0) ≤ fdb N h (nodew N h c ρ) c ρ M a b := by
  obtain ⟨y, y1, y2⟩ := dual (f' - a • f 0)
  --> y : ι → ℝ;  y1 : nrm y ≤ 1;  y2 : y ⬝ᵥ (f' - a • f 0) = nrm (f' - a • f 0)
  rw [← y2, dotProduct_sub, dotProduct_smul]
  --> ⊢ y ⬝ᵥ f' - a • (y ⬝ᵥ f 0) ≤ fdb N h (nodew N h c ρ) c ρ M a b
  exact (le_abs_self _).trans (H.fd w0 a (.sum (S := univ) fun i => (En.const (y i)).mul (e i))
    (.fun_sum fun i _ => (d i).const_mul _) (fun z hz => cdot_le y1 (hM z hz)) fun t ht => (dot_le y1 (hb t ht)).trans (one_mul _).le)

lemma maj_inside {κ : Type} [DecidableEq κ] {cl : ι → κ} {W : ℂ → Ten ι ℂ} {w : ℝ → Ten ι ℝ} {m} {x : ℝ}
    (e : ∀ p, En (fun z => unc (W z) p) fun x => unc (w x) p) (hm : ∀ z ∈ sphere (c : ℂ) ρ, Maj cl (W z) m) (hx : |x - c| < ρ) :
    Maj cl (w x) m := fun k => by
  --> ⊢ (nrm fun i => if map4 cl i = k then (fun x_1 => ‖unc (w x) x_1‖) i else 0) ≤ unc m k
  obtain ⟨y, y1, y2⟩ := dual fun p => if map4 cl p = k then unc (w x) p else 0
  --> y : (ι × ι × ι) × ι → ℝ;  y1 : nrm y ≤ 1
  --> y2 : (y ⬝ᵥ fun p => if map4 cl p = k then unc (w x) p else 0) = nrm fun p => if map4 cl p = k then unc (w x) p else 0
  have q (p) : Pol fun z => if map4 cl p = k then unc (W z) p else 0 := by split_ifs; /-> h✝ : map4 cl p = k  ⊢ Pol fun z => unc (W z) p -/ exacts [(e p).1, .const 0]
  refine le_trans (le_trans (nrm_mono fun p => by split_ifs <;> simp [*]) (y2.ge.trans ?_)) ((Complex.re_le_norm _).trans
    ((Pol.sum fun p => (Pol.const (y p)).mul (q p)).le (a := x) (c := c) (ρ := ρ) (by rw [mem_ball_iff_norm]; /-> ⊢ ‖↑x - ↑c‖ < ρ -/ exact_mod_cast hx)
    fun z hz => cdot_le y1 (by rw [cnrm_eq]; /-> z : ℂ;  hz : z ∈ sphere (↑c) ρ  ⊢ (nrm fun x => ‖if map4 cl x = k then unc (W z) x else 0‖) ≤ unc m k -/ simpa [apply_ite] using hm z hz k)))
  --> ⊢ (y ⬝ᵥ fun p => if map4 cl p = k then unc (w x) p else 0) ≤ (∑ i, ↑(y i) * if map4 cl i = k then unc (W ↑x) i else 0).re
  simp [dotProduct, apply_ite Complex.re, (e _).2]

def Ent (C : ℂ → Cap ℂ q D) (c : ℝ → Cap ℝ q D) : Prop :=
  (∀ s l, En (fun z => (C z).u s l) fun x => (c x).u s l) ∧ ∀ s l, En (fun z => (C z).P s l) fun x => (c x).P s l

namespace Ent
variable {C : ℂ → Cap ℂ q D} {c : ℝ → Cap ℝ q D} (e : Ent C c)
include e
lemma join {C' : ℂ → Cap ℂ q' D'} {c'} (e' : Ent C' c') {Q : ℂ → ℕ → ℕ → ℕ → ℂ} {q : ℝ → ℕ → ℕ → ℕ → ℝ} (h : ∀ s k p : ℕ, En (Q · s k p) (q · s k p)) :
    Ent (fun z => (C z).join (C' z) (Q z)) fun x => (c x).join (c' x) (q x) := by
  unfold Ent Cap.join; dsimp only
  --> ⊢ (∀ (s l : ℕ), En (fun z => (C z).u (s / q') (l / D') * (C' z).u (s % q') (l % D')) fun x => (c x).u (s / q') (l / D') * (c' x).u (s % q') (l % D')) ∧ ∀ (s l : ℕ), En (fun z => ∑ k ∈ range 3, (C z).P (s / q') k * Q z (s % q') k l) fun x => ∑ k ∈ range 3, (c x).P (s / q') k * q x (s % q') k l
  exact ⟨fun _ _ => (e.1 _ _).mul (e'.1 _ _), fun _ _ => .sum fun _ => (e.2 _ _).mul (h ..)⟩
lemma amp (p : Cf L L) : En (fun z => (C z).amp L L p) fun x => (c x).amp L L p :=
  have k (s t) : En (fun z => (C z).K s t) fun x => (c x).K s t := .sum fun _ => (e.1 _ _).mul (e.1 _ _)
  .sum fun _ => .prod fun _ => (e.2 _ _).mul ((k _ _).mul (k _ _))
lemma ten (p) : En (fun z => unc (C z).ten p) fun x => unc (c x).ten p := by
  unfold unc Cap.ten cpt
  --> ⊢ En (fun z => ∑ s, (fun s => (C z).P (↑s) 0) s * ((fun s l => (C z).u ↑s ↑l) s p.1.1 * (fun s l => (C z).u ↑s ↑l) s p.2 * ((fun s l => (C z).u ↑s ↑l) s p.1.2.1 * (fun s l => (C z).u ↑s ↑l) s p.1.2.2))) fun x => ∑ s, (fun s => (c x).P (↑s) 0) s * ((fun s l => (c x).u ↑s ↑l) s p.1.1 * (fun s l => (c x).u ↑s ↑l) s p.2 * ((fun s l => (c x).u ↑s ↑l) s p.1.2.1 * (fun s l => (c x).u ↑s ↑l) s p.1.2.2))
  exact .sum fun _ => (e.2 _ _).mul (((e.1 _ _).mul (e.1 _ _)).mul ((e.1 _ _).mul (e.1 _ _)))
end Ent

def sz (q : ℕ) : ℕ → ℕ | 0 => q | n + 1 => sz q n * 3
lemma sz_eq (q n) : sz q n = q * 3 ^ n := by induction n <;> simp [sz, pow_succ, mul_assoc, *]

namespace Fam
variable (F : Fam) {K : Type} [RCLike K]
def lay (y q D : ℕ) (z : K) : Cap K q D :=
  ⟨fun s l => ∑ k ∈ range (F.du + 1), F.uc y s l k * z ^ k, fun s l => ∑ k ∈ range (F.dp + 1), F.pc y s l k * z ^ k⟩
def I (v : ℝ) (s k : ℕ) : ℝ := Real.exp (v * (F.m + 1 - s)) * F.B s k
def Q (v : ℝ) (z : K) (s k p : ℕ) : K := F.I v s k * (F.lay 1 3 3 z).P s p
def col (v : ℕ → ℝ) (z : K) : (n : ℕ) → Cap K (sz F.q n) (sz F.D n)
  | 0 => F.lay 0 _ _ z
  | n + 1 => (col v z n).join (F.lay 1 3 3 z) (F.Q (v n) z)
def vec (L n : ℕ) (z : K) : Cf L L → K := (F.col 0 z n).amp L L
def T (L : ℕ) (v x : ℝ) := (F.lay 1 3 3 x).op L L (F.Q v x)

lemma ent_lay (y q D) : Ent (F.lay y q D) (F.lay y q D) := by
  constructor <;> exact fun _ _ => ⟨by dsimp only [lay]; exact Pol.sum fun _ => (Pol.const _).mul (Pol.id.pow _), by simp [lay]⟩
lemma ent (v) : ∀ n, Ent (F.col v · n) (F.col v · n)
  | 0 => F.ent_lay ..
  | n + 1 => have := (ent v n).join (F.ent_lay 1 3 3) fun s k p => (En.const (F.I (v n) s k)).mul ((F.ent_lay 1 3 3).2 s p); this
lemma amp_succ (v) (x : ℝ) (n) : (F.col v x (n + 1)).amp L L = F.T L (v n) x *ᵥ (F.col v x n).amp L L :=
  (F.col v x n).amp_join (F.lay 1 3 3 x) _

def A (L : ℕ) := An L F.p fun s p => F.B s p

lemma pev0 (n) (c : ℕ → ℝ) : ∑ k ∈ range (n + 1), c k * 0 ^ k = c 0 := by simp [sum_range_succ']
lemma pev1 {n} (hn : 0 < n) (c : ℕ → ℝ) : HasDerivAt (fun x : ℝ => ∑ k ∈ range (n + 1), c k * x ^ k) (c 1) 0 := by
  refine (HasDerivAt.fun_sum fun k _ => (hasDerivAt_pow k 0).const_mul (c k)).congr_deriv ?_
  --> ⊢ ∑ i ∈ range (n + 1), c i * (↑i * 0 ^ (i - 1)) = c 1
  obtain ⟨n, rfl⟩ := Nat.exists_eq_add_one_of_ne_zero hn.ne'
  --> hn : 0 < n + 1  ⊢ ∑ i ∈ range (n + 1 + 1), c i * (↑i * 0 ^ (i - 1)) = c 1
  simp [sum_range_succ']

def site (v : ℝ) (p k s : Cf L L) (x : Pl L L) (z : ℝ) : ℝ :=
  F.Q v z (s x) (k x) (p x) * ((F.lay 1 3 3 z).K (s x) (s (s1 x)) * (F.lay 1 3 3 z).K (s x) (s (s2 x)))

variable {F} (H : F.Phys)
include H
lemma Phys.site (v) (p k s : Cf L L) : ∏ x, F.site v p k s x 0 = F.A L s p * Real.exp (-v * dev F.m s) * F.A L s k := by
  trans ∏ x, F.B (s x) (p x) * F.B (s x) (k x) * Real.exp (v * F.m - F.p - v * sv (s x) +
    sv (s x) * (0 - sv (s x) + 2 / 3 * (tw 1 x.1 * sv (s (s1 x)) + tw 1 x.2 * sv (s (s2 x)))))
  --> ⊢ ∏ x, F.site v p k s x 0 = ∏ x, F.B ↑(s x) ↑(p x) * F.B ↑(s x) ↑(k x) * Real.exp (v * F.m - F.p - v * sv (s x) + sv (s x) * (0 - sv (s x) + 2 / 3 * (tw 1 ↑x.1 * sv (s (s1 x)) + tw 1 ↑x.2 * sv (s (s2 x)))))
  · refine prod_congr rfl fun x _ => ?_
    --> x : Pl L L;  x✝ : x ∈ univ  ⊢ F.site v p k s x 0 = …
    have := H.isB
    --> this : IsB fun s p => F.B ↑s ↑p
    simp only [Fam.site, Q, I, lay, Cap.K, RCLike.ofReal_real_eq_id, id, pev0, H.u0, H.p0, this _ _, tw, ite_self]
    --> ⊢ Real.exp (v * (F.m + 1 - ↑↑(s x))) * F.B ↑(s x) ↑(k x) * (Real.exp (-F.p - (↑↑(s x) - 1) ^ 2) * F.B ↑(s x) ↑(p x)) * (Real.exp (2 / 3 * (sv (s x) * sv (s (s1 x)))) * Real.exp (2 / 3 * (sv (s x) * sv (s (s2 x))))) = … * Real.exp (v * F.m - F.p - v * sv (s x) + sv (s x) * (0 - sv (s x) + 2 / 3 * (1 * sv (s (s1 x)) + 1 * sv (s (s2 x)))))
    rw [mul_mul_mul_comm (Real.exp _), mul_right_comm]; simp only [← Real.exp_add, sv]; /-> ⊢ Real.exp (v * (F.m + 1 - ↑↑(s x)) + (-F.p - (↑↑(s x) - 1) ^ 2) + (2 / 3 * ((↑↑(s x) - 1) * (↑↑(s (s1 x)) - 1)) + 2 / 3 * ((↑↑(s x) - 1) * (↑↑(s (s2 x)) - 1)))) * (F.B ↑(s x) ↑(k x) * F.B ↑(s x) ↑(p x)) = … * Real.exp (v * F.m - F.p - v * (↑↑(s x) - 1) + (↑↑(s x) - 1) * (0 - (↑↑(s x) - 1) + 2 / 3 * (1 * (↑↑(s (s1 x)) - 1) + 1 * (↑↑(s (s2 x)) - 1)))) -/ ring_nf
  --> ⊢ ∏ x, F.B ↑(s x) ↑(p x) * F.B ↑(s x) ↑(k x) * Real.exp (v * F.m - F.p - v * sv (s x) + sv (s x) * (0 - sv (s x) + 2 / 3 * (tw 1 ↑x.1 * sv (s (s1 x)) + tw 1 ↑x.2 * sv (s (s2 x))))) = …
  rw [prod_mul_distrib, prod_mul_distrib, ← Real.exp_sum, sum_add_distrib, ← en2, sum_sub_distrib, ← mul_sum, ← mg,
    show ∑ _ : Pl L L, (v * F.m - F.p) - v * mg s + en2 0 1 1 s = (2 : ℕ) * (-(L ^ 2 * F.p) / 2 + en2 0 1 1 s / 2) + -v * dev F.m s by
      simp [dev]; /-> ⊢ ↑L * ↑L * (v * F.m) - ↑L * ↑L * F.p - v * mg s + en2 0 1 1 s = 2 * … + -(v * (mg s - F.m * ↑L ^ 2)) -/ ring]
  --> ⊢ ((∏ x, F.B ↑(s x) ↑(p x)) * ∏ x, F.B ↑(s x) ↑(k x)) * Real.exp (↑2 * (-(↑L ^ 2 * F.p) / 2 + en2 0 1 1 s / 2) + -v * dev F.m s) = …
  simp only [A, An, AM, Matrix.smul_apply, of_apply, smul_eq_mul, Real.exp_add, Real.exp_nat_mul]; /-> ⊢ … * ((Real.exp (-(↑L ^ 2 * F.p) / 2) * Real.exp (en2 0 1 1 s / 2)) ^ 2 * Real.exp (-v * dev F.m s)) = Real.exp (-(↑L ^ 2 * F.p) / 2) * (Real.exp (en2 0 1 1 s / 2) * ∏ x, F.B ↑(s x) ↑(p x)) * Real.exp (-v * dev F.m s) * (Real.exp (-(↑L ^ 2 * F.p) / 2) * (Real.exp (en2 0 1 1 s / 2) * ∏ x, F.B ↑(s x) ↑(k x))) -/ ring

lemma Phys.T0 (v) : F.T L v 0 = (F.A L)ᵀ * diagonal (fun s : Cf L L => Real.exp (-v * dev F.m s)) * F.A L := by
  ext p k; /-> p k : Cf L L  ⊢ F.T L v 0 p k = (((F.A L)ᵀ * diagonal fun s => Real.exp (-v * dev F.m s)) * F.A L) p k -/ exact sum_congr rfl fun s _ => (H.site v p k s).trans (by simp)

lemma Phys.T1 (p k) : HasDerivAt (F.T L 0 · p k) (((F.A L)ᵀ * diagonal (dev F.m : Cf L L → ℝ) * F.A L) p k) 0 := by
  refine HasDerivAt.fun_sum fun s _ => ?_
  --> s : Pl L L → Fin 3;  x✝ : s ∈ univ
  --> ⊢ HasDerivAt (fun x => ∏ x_1, (fun x_2 s => F.Q 0 x ↑s ↑(k x_2) ↑(p x_2)) x_1 (s x_1) * ((F.lay 1 3 3 x).K (s x_1) (s (s1 x_1)) * (F.lay 1 3 3 x).K (s x_1) (s (s2 x_1)))) ((fun j => ((F.A L)ᵀ * diagonal (dev F.m)) p j) s * (fun j => F.A L j k) s) 0
  have dK (s t) : HasDerivAt (fun z : ℝ => (F.lay 1 3 3 z).K s t) 0 0 :=
    (HasDerivAt.fun_sum fun _ _ => (pev1 H.deg.1 _).mul (pev1 H.deg.1 _)).congr_deriv (by simp [pev0, H.u0, H.u1])
  have d (x) : HasDerivAt (F.site 0 p k s x) (F.site 0 p k s x 0 * (sv (s x) - F.m)) 0 :=
    (((pev1 H.deg.2 _).const_mul _).mul ((dK _ _).mul (dK _ _))).congr_deriv (by simp [Fam.site, Q, lay, pev0, H.p1, sv]; /-> x : Pl L L  ⊢ (long) -/ ring)
  refine (HasDerivAt.fun_finsetProd fun x _ => d x).congr_deriv ?_
  --> ⊢ ∑ i, (∏ j ∈ univ.erase i, F.site 0 p k s j 0) • (F.site 0 p k s i 0 * (sv (s i) - F.m)) = … * (fun j => F.A L j k) s
  simp only [smul_eq_mul, ← mul_assoc, prod_erase_mul _ _ (mem_univ _), ← mul_sum, H.site]
  --> ⊢ F.A L s p * Real.exp (-0 * dev F.m s) * F.A L s k * ∑ i, (sv (s i) - F.m) = ((F.A L)ᵀ * diagonal (dev F.m)) p s * F.A L s k
  simp [dev, mg]; /-> ⊢ F.A L s p * F.A L s k * (∑ p, sv (s p) - ↑L * ↑L * F.m) = F.A L s p * (∑ p, sv (s p) - F.m * ↑L ^ 2) * F.A L s k -/ ring

lemma Phys.amp_col {v : ℕ → ℝ} {n} (hv : ∀ k < n, v k = 0) :
    (F.col v (0 : ℝ) n).amp L L = ((F.A L)ᵀ * F.A L) ^ n *ᵥ F.vec L 0 (0 : ℝ) := by
  induction n with
  --> hv : ∀ k < 0, v k = 0  ⊢ (F.col v 0 0).amp L L = ((F.A L)ᵀ * F.A L) ^ 0 *ᵥ F.vec L 0 0
  | zero => exact (one_mulVec _).symm
  --> ih : (∀ k < n, v k = 0) → (F.col v 0 n).amp L L = ((F.A L)ᵀ * F.A L) ^ n *ᵥ F.vec L 0 0
  --> hv : ∀ k < n + 1, v k = 0
  --> ⊢ (F.col v 0 (n + 1)).amp L L = ((F.A L)ᵀ * F.A L) ^ (n + 1) *ᵥ F.vec L 0 0
  | succ n ih => rw [amp_succ, ih fun k hk => hv k (by omega), hv n (by omega), H.T0]; /-> ⊢ (((F.A L)ᵀ * diagonal fun s => Real.exp (-0 * dev F.m s)) * F.A L) *ᵥ ((F.A L)ᵀ * F.A L) ^ n *ᵥ F.vec L 0 0 = … -/ simp [pow_succ']

lemma Phys.tail_le {v : ℕ → ℝ} {n} (hv : ∀ k < n, v k = 0) (v0 : 0 ≤ v n) (K : ℝ) :
    tail (dev F.m) K (F.A L *ᵥ ((F.A L)ᵀ * F.A L) ^ n *ᵥ F.vec L 0 (0 : ℝ))
      ≤ Real.exp (-(v n * K)) * ((F.col v (0 : ℝ) (n + 1)).amp L L ⬝ᵥ (F.col v (0 : ℝ) n).amp L L) := by
  rw [← H.amp_col hv, amp_succ, H.T0, dotProduct_comm, ← mulVec_mulVec, ← mulVec_mulVec, ← mv_dot, dotProduct, mul_sum]
  --> ⊢ tail (dev F.m) K (F.A L *ᵥ (F.col v 0 n).amp L L) ≤ ∑ i, Real.exp (-(v n * K)) * ((F.A L *ᵥ (F.col v 0 n).amp L L) i * ((diagonal fun s => Real.exp (-v n * dev F.m s)) *ᵥ F.A L *ᵥ (F.col v 0 n).amp L L) i)
  refine sum_le_sum fun s _ => ?_
  --> s : Cf L L;  x✝ : s ∈ univ
  --> ⊢ (if dev F.m s ≤ -K then (F.A L *ᵥ (F.col v 0 n).amp L L) s ^ 2 else 0) ≤ Real.exp (-(v n * K)) * ((F.A L *ᵥ (F.col v 0 n).amp L L) s * … s)
  rw [mulVec_diagonal, mul_left_comm _ (Real.exp _), ← sq, ← mul_assoc, ← Real.exp_add]
  --> ⊢ … ≤ Real.exp (-(v n * K) + -v n * dev F.m s) * (F.A L *ᵥ (F.col v 0 n).amp L L) s ^ 2
  split_ifs with h
  --> h : dev F.m s ≤ -K
  --> ⊢ (F.A L *ᵥ (F.col v 0 n).amp L L) s ^ 2 ≤ Real.exp (-(v n * K) + -v n * dev F.m s) * (F.A L *ᵥ (F.col v 0 n).amp L L) s ^ 2
  · exact le_mul_of_one_le_left (sq_nonneg _) (Real.one_le_exp (by nlinarith))
  --> h : ¬dev F.m s ≤ -K
  --> ⊢ 0 ≤ Real.exp (-(v n * K) + -v n * dev F.m s) * (F.A L *ᵥ (F.col v 0 n).amp L L) s ^ 2
  · positivity

omit H in
lemma vec_inv (k s) : F.vec L 0 (0 : ℝ) (cp k s) = F.vec L 0 (0 : ℝ) s := by
  refine (Fintype.sum_equiv ((cond k s1 s2).symm.arrowCongr (.refl _)) _ _ fun _ => ?_).symm
  --> x✝ : Pl L L → Fin (sz F.q 0)  ⊢ (long)
  refine (Fintype.prod_equiv (cond k s1 s2) _ _ fun _ => ?_).symm
  --> x✝ : Pl L L  ⊢ (long)
  simp only [cp_apply, shift_comm, Equiv.arrowCongr_apply, Function.comp_apply, Equiv.symm_symm, Equiv.refl_apply]

def r' (F : Fam) (L : ℕ) (φ' : Cf L L → ℝ) :=
  ((F.A L)ᵀ * diagonal (dev F.m : Cf L L → ℝ) * F.A L) *ᵥ F.vec L 0 (0 : ℝ) + ((F.A L)ᵀ * F.A L) *ᵥ φ' - φ'

lemma Phys.der (L) : ∃ φ' : Cf L L → ℝ, (∀ p, HasDerivAt (fun x : ℝ => F.vec L 0 x p) (φ' p) 0) ∧
    ∀ p, HasDerivAt (fun x : ℝ => (F.vec L 1 x - F.vec L 0 x) p) (F.r' L φ' p) 0 := by
  have d (p : Cf L L) := ((F.ent 0 0).amp p).der
  --> d : ∀ (p : Cf L L), HasDerivAt (fun x => (F.col 0 x 0).amp L L p) (deriv (fun x => (F.col 0 x 0).amp L L p) 0) 0
  refine ⟨_, d, fun p => HasDerivAt.sub ?_ (d p)⟩
  --> p : Cf L L
  --> ⊢ HasDerivAt (fun x => F.vec L 1 x p) ((((F.A L)ᵀ * diagonal (dev F.m) * F.A L) *ᵥ F.vec L 0 0 + ((F.A L)ᵀ * F.A L) *ᵥ fun p => deriv (fun x => (F.col 0 x 0).amp L L p) 0) p) 0
  simp only [vec, F.amp_succ 0 _ 0]
  --> ⊢ HasDerivAt (fun x => (F.T L (0 0) x *ᵥ (F.col 0 x 0).amp L L) p) ((… *ᵥ (F.col 0 0 0).amp L L + …) p) 0
  refine (HasDerivAt.fun_sum fun k _ => (H.T1 p k).mul (d k)).congr_deriv ?_
  --> ⊢ ∑ i, (… p i * (F.col 0 0 0).amp L L i + F.T L 0 0 p i * deriv (fun x => (F.col 0 x 0).amp L L i) 0) = (((F.A L)ᵀ * diagonal (dev F.m) * F.A L) *ᵥ (F.col 0 0 0).amp L L + …) p
  rw [sum_add_distrib, show F.T L 0 0 = (F.A L)ᵀ * F.A L by simp [H.T0]]; /-> ⊢ ∑ x, … p x * (F.col 0 0 0).amp L L x + ∑ x, ((F.A L)ᵀ * F.A L) p x * deriv (fun x_1 => (F.col 0 x_1 0).amp L L x) 0 = … -/ rfl
end Fam

end
end BC

end

section -- BC.Maj


/-! The majorants on circles and the bootstrap, as numerics.py computes them. -/
quick
namespace BC
open Finset Matrix ComplexConjugate
open Numerics hiding gp extn ldt Q
noncomputable section

@[reducible] def FF : Fam := ⟨Numerics.Q, DD, du, dp, uc, pc, BB, mm, pp⟩
@[reducible] def col {K : Type} [RCLike K] (j side : ℕ) (z : K) := FF.col (tilt (jb j 0)) z (jb j side)
def MJ (j : ℕ) := Cap.m44 (blk j)

variable {ζ z f f' : ℂ} {i n n' s s' : ℕ} {c c' : ℕ → ℝ}
lemma Lau.to (h : Lau ζ n s c f) (hf : f = f') (hc : ∀ k ≤ n', c k = c' k := by exact fun _ _ => rfl)
    (hn : n = n' ∧ s = s' := by constructor <;> ring) : Lau ζ n' s' c' f' := by
  obtain ⟨rfl, rfl⟩ := hn
  --> hc : ∀ k ≤ n, c k = c' k  ⊢ Lau ζ n s c' f'
  rw [Lau, ← hf, h]; /-> ⊢ ∑ k ∈ range (n + 1), ↑(c k) * ζ ^ k = ∑ k ∈ range (n + 1), ↑(c' k) * ζ ^ k -/ exact sum_congr rfl fun k hk => by rw [hc k (mem_range_succ_iff.1 hk)]

section
variable (hζ : ‖ζ‖ = 1) (hz : ci i 1 * ζ + ci i 0 = z) (hi : full i = 1 ∨ ci i 1 = 0)
include hζ hz hi

omit hζ in
lemma lau_P (y q s l) : Lau ζ (db i) 0 (pz i y s l) ((FF.lay y q (nd y) z).P s l) :=
  hz ▸ Lau.shift (pc y s l) (hi.imp_left fun h => by simp [db, h])

lemma lau_kz (y q s t j r) : let C := FF.lay y q (nd y) z
    Lau ζ (db i + 8 * da i) (dl i) (kz5 i y s t j r) (conj (C.P t r) * ∏ m ∈ range 4, C.kk (Cap.sel (j - m)) s t) := by
  subst hz; intro C
  --> C : Cap ℂ q (nd y)
  --> ⊢ Lau ζ (db i + 8 * da i) (dl i) (kz5 i y s t j r) ((starRingEnd ℂ) (C.P t r) * ∏ m ∈ range 4, C.kk (Cap.sel (j - m)) s t)
  have u (s l) : Lau ζ (da i) 0 (uz i y s l) (C.u s l) := Lau.shift (uc y s l) (hi.imp_left fun h => by simp [da, h])
  have k1 (j) : Lau ζ (2 * da i) (da i) (kz i y s t (min j 1)) (C.kk (Cap.sel j) s t) :=
    (Lau.sum (S := range (nd y)) fun l => ((u s l).mul ((u t l).bar hζ)).smul (Cap.sel (min j 1) l)).to (by simp [Cap.kk, Cap.sel])
  have k2 (j) : Lau ζ (4 * da i) (2 * da i) (kz2 i y s t j) _ := ((k1 j).mul (k1 (j - 1))).to rfl
  --> k2 : ∀ (j : ℕ), Lau ζ (4 * da i) (2 * da i) (kz2 i y s t j) (C.kk (Cap.sel j) s t * C.kk (Cap.sel (j - 1)) s t)
  have k4 : Lau ζ (8 * da i) (4 * da i) (kz4 i y s t j) _ := ((k2 j).mul (k2 (j - 2))).to rfl
  --> k4 : Lau ζ (8 * da i) (4 * da i) (kz4 i y s t j) (C.kk (Cap.sel j) s t * C.kk (Cap.sel (j - 1)) s t * (C.kk (Cap.sel (j - 2)) s t * C.kk (Cap.sel (j - 2 - 1)) s t))
  rw [dl]; /-> ⊢ Lau ζ (db i + 8 * da i) (db i + 4 * da i) (kz5 i y s t j r) … -/ exact (((lau_P rfl hi y q t r).bar hζ).mul k4).to (by simp [prod_range_succ, mul_assoc, Nat.sub_sub, C]) (hn := ⟨rfl, rfl⟩)

omit hζ in
lemma lau_lz (y q g p) {s j r} (h : Lau ζ (db i + 8 * da i) (dl i) (kz6 i g s j r) f) :
    Lau ζ (2 * dl i) (dl i) (lz i y g s j p r) ((FF.lay y q (nd y) z).P s p * f) :=
  ((lau_P hz hi y q s p).mul h).to rfl (hn := by rw [dl]; /-> ⊢ db i + (db i + 8 * da i) = 2 * (db i + 4 * da i) ∧ 0 + (db i + 4 * da i) = db i + 4 * da i -/ omega)

lemma lau_gr (hn : n < 5) (j p r) : Lau ζ (2 * dl i * (n + 1)) (dl i * (n + 1)) (gr i n j p r) ((FF.col (tilt i) z n).G j p r) := by
  induction n generalizing p r with
  | zero => 
    --> hn : 0 < 5
    --> ⊢ Lau ζ (2 * dl i * (0 + 1)) (dl i * (0 + 1)) (gr i 0 j p r) ((FF.col (tilt i) z 0).G j p r)
    refine (Lau.sum (S := range FF.q) fun s => lau_lz hz hi 0 FF.q 0 p (s := s) (j := j) (r := r)
      (Lau.sum (S := range FF.q) fun t => lau_kz hζ hz hi 0 FF.q s t j r)).to ?_
    --> ⊢ ∑ i ∈ range FF.q, (FF.lay 0 FF.q (nd 0) z).P i p * ∑ i_1 ∈ range FF.q, (starRingEnd ℂ) ((FF.lay 0 FF.q (nd 0) z).P i_1 r) * ∏ m ∈ range 4, (FF.lay 0 FF.q (nd 0) z).kk (Cap.sel (j - m)) i i_1 = (FF.col (tilt i) z 0).G j p r
    simp only [mul_sum, ← mul_assoc]; /-> ⊢ ∑ x ∈ range Numerics.Q, ∑ x_1 ∈ range Numerics.Q, (FF.lay 0 Numerics.Q (nd 0) z).P x p * (starRingEnd ℂ) ((FF.lay 0 Numerics.Q (nd 0) z).P x_1 r) * ∏ x_2 ∈ range 4, (FF.lay 0 Numerics.Q (nd 0) z).kk (Cap.sel (j - x_2)) x x_1 = (FF.col (tilt i) z 0).G j p r -/ rfl
  | succ n ih =>
    --> ih : n < 5 → ∀ (p r : ℕ), Lau ζ (2 * dl i * (n + 1)) (dl i * (n + 1)) (gr i n j p r) ((FF.col (tilt i) z n).G j p r)
    --> hn : n + 1 < 5
    --> ⊢ Lau ζ (2 * dl i * (n + 1 + 1)) (dl i * (n + 1 + 1)) (gr i (n + 1) j p r) ((FF.col (tilt i) z (n + 1)).G j p r)
    have k (a b) : Lau ζ (2 * dl i) (dl i) (layer i n j a b p r) _ := (Lau.sum (S := range 3) fun s => .sum (S := range 3) fun t =>
      ((lau_lz hz hi 1 3 (t + 1) p (s := s) (j := j) (r := r) (lau_kz hζ hz hi 1 3 s t j r)).to (mul_assoc ..).symm (fun _ _ => rfl) ⟨rfl, rfl⟩).smul (inw i n s a * inw i n t b)).to rfl fun _ _ => by cases n <;> rfl
    --> k : ∀ (a b : ℕ), Lau ζ (2 * dl i) (dl i) (layer i n j a b p r) (∑ i_1 ∈ range 3, ∑ i_2 ∈ range 3, ↑(inw i n i_1 a * inw i n i_2 b) * ((FF.lay 1 3 (nd 1) z).P i_1 p * (starRingEnd ℂ) ((FF.lay 1 3 (nd 1) z).P i_2 r) * ∏ m ∈ range 4, (FF.lay 1 3 (nd 1) z).kk (Cap.sel (j - m)) i_1 i_2))
    refine (Lau.sum (S := range 3) fun a => .sum (S := range 3) fun b => (ih (by omega) a b).mul (k a b)).to
      ((FF.col (tilt i) z n).G_join (FF.lay 1 3 3 z) (FF.I (tilt i n)) j p r).symm fun _ _ => ?_
    --> x✝ : x✝¹ ≤ 2 * dl i * (n + 1 + 1)
    --> ⊢ ∑ i_1 ∈ range 3, ∑ i_2 ∈ range 3, conv (2 * dl i * (n + 1)) (2 * dl i) (gr i n j i_1 i_2) (layer i n j i_1 i_2 p r) x✝¹ = gr i (n + 1) j p r x✝¹
    obtain rfl | rfl | rfl | rfl : n = 0 ∨ n = 1 ∨ n = 2 ∨ n = 3 := by omega
    --> ⊢ ∑ i_1 ∈ range 3, ∑ i_2 ∈ range 3, conv (2 * dl i * (0 + 1)) (2 * dl i) (gr i 0 j i_1 i_2) (layer i 0 j i_1 i_2 p r) x✝¹ = gr i (0 + 1) j p r x✝¹
    all_goals rfl
end

variable [T : Top] {j : ℕ}

lemma maj_job (hj : j < cfg 9) (hz : z ∈ Metric.sphere (ci (jb j 0) 0 : ℂ) (ci (jb j 0) 1)) :
    Maj (Cap.cls (sz DD (jb j 2))) ((col j 1 z).pair (if j < 2 then (col j 2 z).bar else col j 2 z)).ten (MJ j) := by
  obtain ⟨ζ, hζ, hz⟩ : ∃ ζ : ℂ, ‖ζ‖ = 1 ∧ ci (jb j 0) 1 * ζ + ci (jb j 0) 0 = z :=
    ⟨_, Complex.norm_exp_ofReal_mul_I (z - ci (jb j 0) 0).arg, by rw [← mem_sphere_iff_norm.1 hz]; /-> ⊢ ↑‖z - ↑(ci (jb j 0) 0)‖ * Complex.exp (↑(z - ↑(ci (jb j 0) 0)).arg * Complex.I) + ↑(ci (jb j 0) 0) = z -/ simp⟩
  obtain ⟨-, n1, n2, hi⟩ := T.jobs j hj
  --> n1 : jb j 1 < 5;  n2 : jb j 2 < 5;  hi : full (jb j 0) = 1 ∨ ci (jb j 0) 1 = 0
  have k (e) (h : jb j (e + 1) < 5) (m p r) : Lau ζ _ _ (ge j e m p r) ((col j (e + 1) z).GE m p r) :=
    (Lau.sum (S := range 5) fun l => (lau_gr hζ hz hi h l p r).smul ((-1) ^ (m + l) * m.choose l)).to rfl (fun _ h => (if_pos h).symm) ⟨rfl, rfl⟩
  --> k : ∀ (e : ℕ), jb j (e + 1) < 5 → ∀ (m p r : ℕ), Lau ζ (2 * dl (jb j 0) * (jb j (e + 1) + 1)) (dl (jb j 0) * (jb j (e + 1) + 1)) (ge j e m p r) ((col j (e + 1) z).GE m p r)
  refine Cap.maj _ _ fun a b => Real.sqrt_le_sqrt (Lau.norm hζ (.sum fun p => .sum fun r => (k 0 n1 a p r).mul (c' := ge2 j b p r)
    (s' := dl (jb j 0) * (jb j 2 + 1)) ?_))
  --> a b p r : ℕ
  --> ⊢ Lau ζ (2 * dl (jb j 0) * (jb j 2 + 1)) (dl (jb j 0) * (jb j 2 + 1)) (ge2 j b p r) (….GE b p r)
  unfold ge2; split_ifs
  --> h✝ : j < 2
  --> ⊢ Lau ζ (2 * dl (jb j 0) * (jb j 2 + 1)) (dl (jb j 0) * (jb j 2 + 1)) (fun k => ge j 1 b r p k) ((col j 2 z).bar.GE b p r)
  · rw [Cap.GE_bar]; /-> ⊢ Lau ζ (2 * dl (jb j 0) * (jb j 2 + 1)) (dl (jb j 0) * (jb j 2 + 1)) (fun k => ge j 1 b r p k) ((col j 2 z).GE b r p) -/ exact k 1 n2 ..
  --> h✝ : ¬j < 2
  --> ⊢ Lau ζ (2 * dl (jb j 0) * (jb j 2 + 1)) (dl (jb j 0) * (jb j 2 + 1)) (fun k => ge j 1 b p r k) ((col j 2 z).GE b p r)
  · exact k 1 n2 ..

lemma MJ_nice (hj : j < cfg 9) : Nice (MJ j) 0 :=
  ⟨fun _ _ => funext₂ fun _ _ => congr_arg₂ (blk j) (by omega) (by omega), fun _ _ _ _ => congr_arg₂ (blk j) (by omega) (by omega), (T.jobs j hj).1⟩

omit T in
lemma sum_tri (n) (f : ℕ → ℕ → ℝ) (h : ∀ x y, f x y = f y x) :
    ∑ x ∈ range n, ∑ y ∈ range (n - x), (if y = 0 then 1 else 2) * f x (x + y) = ∑ x ∈ range n, ∑ y ∈ range n, f x y := by
  induction n generalizing f with
  --> ⊢ ∑ x ∈ range 0, ∑ y ∈ range (0 - x), … = ∑ x ∈ range 0, ∑ y ∈ range 0, f x y
  | zero => rfl
  | succ n ih =>
    --> ih : ∀ (f : ℕ → ℕ → ℝ), (∀ (x y : ℕ), f x y = f y x) → ∑ x ∈ range n, ∑ y ∈ range (n - x), (if y = 0 then 1 else 2) * f x (x + y) = ∑ x ∈ range n, ∑ y ∈ range n, f x y
    --> ⊢ ∑ x ∈ range (n + 1), ∑ y ∈ range (n + 1 - x), … = ∑ x ∈ range (n + 1), ∑ y ∈ range (n + 1), f x y
    simp only [sum_range_succ', sum_add_distrib, ← ih (fun x y => f (x + 1) (y + 1)) fun _ _ => h _ _]
    --> ⊢ ∑ k ∈ range n, ∑ y ∈ range (n + 1 - (k + 1)), (if y = 0 then 1 else 2) * f (k + 1) (k + 1 + y) + ∑ y ∈ range (n + 1 - 0), (if y = 0 then 1 else 2) * f 0 (0 + y) = ∑ x ∈ range n, ∑ y ∈ range (n - x), (if y = 0 then 1 else 2) * f (x + 1) (x + y + 1) + ∑ k ∈ range n, f 0 (k + 1) + (∑ k ∈ range n, f (k + 1) 0 + f 0 0)
    simp [sum_range_succ', add_right_comm, h 0, ← mul_sum]; /-> ⊢ (∑ x ∈ range n, ∑ x_1 ∈ range (n - x), if x_1 = 0 then f (x + 1) (x + x_1 + 1) else 2 * f (x + 1) (x + x_1 + 1)) + (2 * ∑ i ∈ range n, f (i + 1) 0 + f 0 0) = (∑ x ∈ range n, ∑ x_1 ∈ range (n - x), if x_1 = 0 then f (x + 1) (x + x_1 + 1) else 2 * f (x + 1) (x + x_1 + 1)) + ∑ i ∈ range n, f (i + 1) 0 + (∑ i ∈ range n, f (i + 1) 0 + f 0 0) -/ ring

lemma f44_le (hj : j < cfg 9) : Real.log (Z2 (MJ j) 2 2) ≤ f44 j := by
  unfold f44; extract_lets two four row pair
  --> two : ℕ → ℕ → ℕ → ℕ → ℕ → ℕ → ℝ;  four : ℕ → ℕ → ℝ;  row : ℕ → ℝ;  pair : ℕ → ℕ → ℝ
  --> ⊢ Real.log (Z2 (MJ j) 2 2) ≤ Real.log (∑ x ∈ range 256, ∑ y ∈ range (256 - x), (if y = 0 then 1 else 2) * pair x (x + y))
  have le (x y) : (∑ z ∈ range 256, four x z * four y z) ^ 2 ≤ pair x y := by unfold pair; split_ifs; /-> h✝ : row x * row y < 3e-9  ⊢ (∑ z ∈ range 256, four x z * four y z) ^ 2 ≤ row x * row y -/ exacts [sum_mul_sq_le_sq_mul_sq .., le_rfl]
  refine Real.log_le_log ((MJ_nice hj).pos2 two_pos two_pos) ?_
  --> ⊢ Z2 (MJ j) 2 2 ≤ ∑ x ∈ range 256, ∑ y ∈ range (256 - x), (if y = 0 then 1 else 2) * pair x (x + y)
  grw [← le]; apply ge_of_eq
  --> ⊢ ∑ x ∈ range 256, ∑ y ∈ range (256 - x), (if y = 0 then 1 else 2) * (∑ z ∈ range 256, four x z * four (x + y) z) ^ 2 = Z2 (MJ j) 2 2
  let e := (@finFunctionFinEquiv 4 4).symm
  have k (x y : Fin (4 ^ 4)) : four x y = rowM (MJ j) 4 (e x) (e y) := by
    refine Eq.trans ?_ (cyc_eq four_pos fun i => of (MJ j (e x i) (e y i))).symm
    --> ⊢ four ↑x ↑y = (List.ofFn fun i => of (MJ j (e x i) (e y i))).prod.trace
    simp only [List.ofFn_succ, List.ofFn_zero, List.prod_cons, List.prod_nil, mul_one, four, two, sum_range]
    --> ⊢ ∑ i, ∑ i_1, (∑ i_2, mj j (↑x / 1 % 4) (↑y / 1 % 4) ↑i ↑i_2 * mj j (↑x / 4 % 4) (↑y / 4 % 4) ↑i_2 ↑i_1) * ∑ i_2, mj j (↑x / 16 % 4) (↑y / 16 % 4) ↑i_1 ↑i_2 * mj j (↑x / 64 % 4) (↑y / 64 % 4) ↑i_2 ↑i = (of (MJ j (e x 0) (e y 0)) * (of (MJ j (e x (Fin.succ 0)) (e y (Fin.succ 0))) * (of (MJ j (e x (Fin.succ 0).succ) (e y (Fin.succ 0).succ)) * of (MJ j (e x (Fin.succ 0).succ.succ) (e y (Fin.succ 0).succ.succ))))).trace
    rw [← mul_assoc]; /-> ⊢ … = (of (MJ j (e x 0) (e y 0)) * … * …).trace -/ rfl
  clear_value four
  rw [sum_tri 256 (fun x y => (∑ z ∈ range 256, four x z * four y z) ^ 2) (by simp only [mul_comm, implies_true]),
    show 256 = 4 ^ 4 from rfl, Z2, net_trace (by omega)]
  --> ⊢ ∑ x ∈ range (4 ^ 4), ∑ y ∈ range (4 ^ 4), (∑ z ∈ range (4 ^ 4), four x z * four y z) ^ 2 = (rowM (MJ j) (2 * 2) ^ (2 * 2)).trace
  simp only [sum_range, k, Nat.reduceMul]
  --> ⊢ ∑ x, ∑ x_1, (∑ x_2, rowM (MJ j) 4 (e x) (e x_2) * rowM (MJ j) 4 (e x_1) (e x_2)) ^ 2 = (rowM (MJ j) 4 ^ 4).trace
  have := (MJ_nice hj).row_tr 4
  --> this : (rowM (MJ j) 4)ᵀ = rowM (MJ j) 4
  generalize rowM (MJ j) 4 = M at this
  --> M : Matrix (Fin 4 → Fin 4) (Fin 4 → Fin 4) ℝ;  this : Mᵀ = M
  --> ⊢ ∑ x, ∑ x_1, (∑ x_2, M (e x) (e x_2) * M (e x_1) (e x_2)) ^ 2 = (M ^ 4).trace
  rw [show M ^ 4 = (M * Mᵀ)ᵀ * (M * Mᵀ) by simp [this, pow_succ, mul_assoc], ← fro_tr, fro_sq]
  --> ⊢ ∑ x, ∑ x_1, (∑ x_2, M (e x) (e x_2) * M (e x_1) (e x_2)) ^ 2 = ∑ i, ∑ j, (M * Mᵀ) i j ^ 2
  simp only [Matrix.mul_apply, ← e.sum_comp, transpose_apply]

lemma net_big {α : Type} [Fintype α] {cl : α → Fin 4} {W : Ten α ℂ} (hj : j < cfg 9) (h : Maj cl W (MJ j)) :
    ‖net W (2 * hl) (2 * hl)‖ ≤ big j := by
  have := T.sizes.2.2.1
  --> this : 2 ≤ hl
  grw [big, ← f44_le hj]; /-> ⊢ ‖net W (2 * hl) (2 * hl)‖ ≤ Real.exp (↑hl ^ 2 / 4 * Real.log (Z2 (MJ j) 2 2)) -/ exact (h.net_le (by omega) (by omega)).trans ((MJ_nice hj).upper this)

omit T in
lemma boot_succ (w x i) : boot w x (i + 1) = step w i (boot w x i) := by rw [boot]; /-> ⊢ (if i + 1 = 0 then x else step w (i + 1 - 1) (boot w x (i + 1 - 1))) = step w i (boot w x i) -/ rfl
omit T in
lemma boot_zero (w x) : boot w x 0 = x := by rw [boot]; /-> ⊢ (if 0 = 0 then x else step w (0 - 1) (boot w x (0 - 1))) = x -/ rfl

lemma boot2 {i Z Λ x} (h : Modular Z Λ) (hx : ell (Z (sn 0 0)) (Λ (sn 0 0)) (sc 0 0) ≤ x) (hi : i < sk 0 + 1) (a)
    (ha : sn 0 i ≤ a ∧ a ≤ sn 0 (i + 1)) : ell (Z a) (Λ a) (sc 0 (i + 1)) ≤ boot 0 x (i + 1) := by
  have S := T.sched 0 three_pos
  --> S : ∀ i < sk 0 + 1, 0 < sc 0 i ∧ sc 0 i < sn 0 i ∧ sc 0 i ≤ sc 0 (i + 1) ∧ sn 0 i ≤ sn 0 (i + 1)
  obtain ⟨s1, s2, s3, -⟩ := S i hi
  --> s1 : 0 < sc 0 i;  s2 : sc 0 i < sn 0 i;  s3 : sc 0 i ≤ sc 0 (i + 1)
  rw [boot_succ]; refine ((h.ps a (by omega)).ell_le s1 s3 (h.widen (x := boot 0 x i) s1 s2 ha.1 ha.2 ?_).2).2
  --> ⊢ ell (Z (sn 0 i)) (Λ (sn 0 i)) (sc 0 i) ≤ boot 0 x i
  match i with
  --> hi : 0 < sk 0 + 1;  ha : sn 0 0 ≤ a ∧ a ≤ sn 0 (0 + 1);  s1 : 0 < sc 0 0;  s2 : sc 0 0 < sn 0 0
  --> s3 : sc 0 0 ≤ sc 0 (0 + 1)  ⊢ ell (Z (sn 0 0)) (Λ (sn 0 0)) (sc 0 0) ≤ boot 0 x 0
  | 0 => rwa [boot_zero]
  --> hi : i + 1 < sk 0 + 1;  ha : sn 0 (i + 1) ≤ a ∧ a ≤ sn 0 (i + 1 + 1);  s1 : 0 < sc 0 (i + 1)
  --> s2 : sc 0 (i + 1) < sn 0 (i + 1);  s3 : sc 0 (i + 1) ≤ sc 0 (i + 1 + 1)
  --> ⊢ ell (Z (sn 0 (i + 1))) (Λ (sn 0 (i + 1))) (sc 0 (i + 1)) ≤ boot 0 x (i + 1)
  | i + 1 => exact boot2 h hx (by omega) _ ⟨(S i (by omega)).2.2.2, le_rfl⟩

lemma boot3 {i w x} (hw : w < 3 ∧ w ≠ 0) (hx : ell (Zg (sn w 0) (sn w 0)) (Lam (sn w 0) (sn w 0)) (sc w 0) ≤ x) (hi : i < sk w + 1) :
    Inv3 (sn w i) (sn w (i + 1)) (sc w (i + 1)) (boot w x (i + 1)) := fun a b h => by
  --> ⊢ ell (Zg a b) (Lam a b) (sc w (i + 1)) ≤ boot w x (i + 1)
  have S := T.sched w hw.1
  --> S : ∀ i < sk w + 1, 0 < sc w i ∧ sc w i < sn w i ∧ sc w i ≤ sc w (i + 1) ∧ sn w i ≤ sn w (i + 1)
  obtain ⟨s1, s2, s3, -⟩ := S i hi
  --> s1 : 0 < sc w i;  s2 : sc w i < sn w i;  s3 : sc w i ≤ sc w (i + 1)
  rw [boot_succ, step, if_neg hw.2]; refine ((Zg_ps a b).ell_le s1 s3 ((inv3_step s1 s2 ?_).2 a b h)).2
  --> ⊢ ell (Zg (sn w i) (sn w i)) (Lam (sn w i) (sn w i)) (sc w i) ≤ boot w x i
  match i with
  --> hi : 0 < sk w + 1;  h : sn w 0 ≤ a ∧ a ≤ sn w (0 + 1) ∧ sn w 0 ≤ b ∧ b ≤ sn w (0 + 1)
  --> s1 : 0 < sc w 0;  s2 : sc w 0 < sn w 0;  s3 : sc w 0 ≤ sc w (0 + 1)
  --> ⊢ ell (Zg (sn w 0) (sn w 0)) (Lam (sn w 0) (sn w 0)) (sc w 0) ≤ boot w x 0
  | 0 => rwa [boot_zero]
  --> hi : i + 1 < sk w + 1
  --> h : sn w (i + 1) ≤ a ∧ a ≤ sn w (i + 1 + 1) ∧ sn w (i + 1) ≤ b ∧ b ≤ sn w (i + 1 + 1)
  --> s1 : 0 < sc w (i + 1);  s2 : sc w (i + 1) < sn w (i + 1);  s3 : sc w (i + 1) ≤ sc w (i + 1 + 1)
  --> ⊢ ell (Zg (sn w (i + 1)) (sn w (i + 1))) (Lam (sn w (i + 1)) (sn w (i + 1))) (sc w (i + 1)) ≤ boot w x (i + 1)
  | i + 1 => exact boot3 hw hx (by omega) _ _ (by have := S i; /-> this : i < sk w + 1 → 0 < sc w i ∧ sc w i < sn w i ∧ sc w i ≤ sc w (i + 1) ∧ sn w i ≤ sn w (i + 1)  ⊢ sn w i ≤ sn w (i + 1) ∧ sn w (i + 1) ≤ sn w (i + 1) ∧ sn w i ≤ sn w (i + 1) ∧ sn w (i + 1) ≤ sn w (i + 1) -/ omega)

end
end BC

end

section -- BC.Node




/-! What a task proves. -/
quick
namespace BC
open Finset Real
open Numerics (ulp wval mag sq1 mult Q DD hl hh tk jb tilt node f44)
open scoped Matrix.Norms.Frobenius
noncomputable section
variable [T : Top]

namespace Nd
variable [Job] [H : Chk]

def ctm : Ctm (Fin dS) (Fin dA) (Fin X) := ⟨fun s => ww s, fun s a => uu s a, fun a i j => th i j * V (pos i j) a, fun i => cc i,
  fun a i j => by rw [th_comm, pos_comm i.2 j.2], fun i => cc_pos i.2⟩
lemma ctm_eq : (∀ s, ctm.w s = ww s) ∧ (∀ s a, ctm.u s a = uu s a) ∧ (∀ a i j, ctm.E a i j = th i j * V (pos i j) a) ∧ ∀ i, ctm.c i = cc i := by
  simp [ctm]

lemma ctm_Es (s i j) : ctm.Es s i j = (-1) ^ (fp s * (par i + par j)) * Es (sl s) i j := by
  refine (sum_range fun a => uu s a * (th i j * V (pos i j) a)).symm.trans ?_
  --> ⊢ ∑ i_1 ∈ range dA, uu (↑s) i_1 * (th ↑i ↑j * V (pos ↑i ↑j) i_1) = …
  simp only [Es, Vs, mul_sum]
  --> ⊢ … = ∑ i_1 ∈ range dA, (-1) ^ (fp ↑s * (par ↑i + par ↑j)) * (th ↑i ↑j * (uu (rep (sl ↑s)) i_1 * V (pos ↑i ↑j) i_1))
  rcases (H.sl s s.2).2 with h | h
  --> h : fp ↑s = 1
  · rw [← sum_ia]; /-> ⊢ ∑ a ∈ range dA, uu (↑s) (ia a) * (th ↑i ↑j * V (pos ↑i ↑j) (ia a)) = … -/ exact sum_lt_congr fun a ha => by rw [uu_ia s.2 h ha, V_ia i.2 j.2 ha, h]; /-> a : ℕ;  ha : a < dA  ⊢ uu (rep (sl ↑s)) a * (th ↑i ↑j * ((-1) ^ (par ↑i + par ↑j) * V (pos ↑i ↑j) a)) = (-1) ^ (1 * (par ↑i + par ↑j)) * (th ↑i ↑j * (uu (rep (sl ↑s)) a * V (pos ↑i ↑j) a)) -/ ring
  --> h : fp ↑s = 0 ∧ rep (sl ↑s) = ↑s
  · exact sum_lt_congr fun a ha => by rw [h.1, h.2]; /-> a : ℕ;  ha : a < dA  ⊢ uu (↑s) a * (th ↑i ↑j * V (pos ↑i ↑j) a) = (-1) ^ (0 * (par ↑i + par ↑j)) * (th ↑i ↑j * (uu (↑s) a * V (pos ↑i ↑j) a)) -/ ring
lemma ctm_mul (s j) (i) (P : ℕ → ℝ) : ∑ k : Fin X, (-1) ^ (fp s.1 * (par i + par k)) * P k * (ctm.c k * ctm.Es s j k)
    = (-1) ^ (fp s * (par i + par j)) * ∑ l ∈ range X, P l * Ys (sl s) j l := by
  simp only [ctm_Es, ctm_eq, mul_left_comm (cc _) (_ ^ _), sign_mul, sum_range, mul_sum, Ys]
lemma ctm_A (s i j) : ctm.A s i j = (-1) ^ (fp s * (par i + par j)) * As (sl s) i j := by
  simp only [Ctm.A, ctm_Es s i, ctm_mul, As]
lemma ctm_H (a i j) : ctm.H a i j - ctm.c i * ctm.E a j i * ctm.c j = R1 i j a := by
  simp only [Ctm.H, ctm_A, ctm_mul]; rw [ctm.sym]; simp only [ctm_eq, R1, Pi.sub_apply, Pi.smul_apply, smul_eq_mul, dn, lf, sum_range, Hs]
  --> ⊢ ∑ x, ww ↑x * uu ↑x ↑a * ((-1) ^ (fp ↑x * (par ↑i + par ↑j)) * ∑ i_1, As (sl ↑x) ↑i ↑i_1 * Ys (sl ↑x) ↑j ↑i_1) - cc ↑i * (th ↑i ↑j * V (pos ↑i ↑j) ↑a) * cc ↑j = ∑ i_1, uu ↑i_1 ↑a * (ww ↑i_1 * ((-1) ^ (fp ↑i_1 * (par ↑i + par ↑j)) * ∑ i_2, As (sl ↑i_1) ↑i ↑i_2 * Ys (sl ↑i_1) ↑j ↑i_2)) - cc ↑i * cc ↑j * th ↑i ↑j * V (pos ↑i ↑j) ↑a
  exact congr_arg₂ _ (sum_congr rfl fun _ _ => by ring) (by ring)
lemma ctm_t2 (i j) : ctm.t2 i j = t2 i j := by
  simp only [Ctm.t2, ctm_A, ctm_eq, t2, q2, wv_def, sum_slot, mul_pow, sign_sq, one_mul]; /-> ⊢ ∑ x, ww ↑x * As (sl ↑x) ↑i ↑j ^ 2 = ∑ s ∈ range dS, ww s * As (sl s) ↑i ↑j ^ 2 -/ rw [sum_range]
lemma ctm_t3 (i j) : ctm.t3 i j = t3 i j := by
  simp only [Ctm.t3, ctm_A, ctm_eq, t3, q3, qk, kron_two, lf, sum_range]; congr! 3; /-> x✝¹ : Fin dS;  a✝¹ : x✝¹ ∈ univ;  x✝ : Fin dS;  a✝ : x✝ ∈ univ  ⊢ ww ↑x✝ * (∑ x, uu ↑x✝¹ ↑x * uu ↑x✝ ↑x) ^ 2 * ((-1) ^ (fp ↑x✝ * (par ↑i + par ↑j)) * As (sl ↑x✝) ↑i ↑j) = (∑ i, uu ↑x✝¹ ↑i * uu ↑x✝ ↑i) ^ 2 * (ww ↑x✝ * ((-1) ^ (fp ↑x✝ * (par ↑i + par ↑j)) * As (sl ↑x✝) ↑i ↑j)) -/ ring
lemma ctm_G (i j) : ctm.G i j = cc i * cc j * Gs i j := by
  rw [Ctm.G, sum_comm]; simp only [Gs, gt, vd, sum_range, mul_sum, ctm_eq, ← mul_assoc, ← px_eq (Fin.is_lt _)]; congr! 2; /-> a✝¹ : x✝¹ ∈ univ;  x✝ : Fin dA;  a✝ : x✝ ∈ univ  ⊢ cc ↑i * px ↑i ↑x✝¹ * V (pos ↑i ↑x✝¹) ↑x✝ * cc ↑j * px ↑j ↑x✝¹ * V (pos ↑j ↑x✝¹) ↑x✝ = cc ↑i * cc ↑j * px ↑i ↑x✝¹ * px ↑j ↑x✝¹ * V (pos ↑i ↑x✝¹) ↑x✝ * V (pos ↑j ↑x✝¹) ↑x✝ -/ ring

lemma xs_fin (f) : xs f = ∑ j : Fin X, ∑ i : Fin X, f i j := by rw [xs, sum_comm]; /-> ⊢ ∑ y ∈ range X, ∑ x ∈ range X, f x y = ∑ j, ∑ i, f ↑i ↑j -/ simp only [sum_range]
lemma sym_le {F : Fin X → Fin X → ℝ} {B} (f : ℕ → ℕ → ℝ) (h : (xs fun i j => mult i j * f i j) ≤ B) (e : ∀ i j, F i j = f i j)
    (hs : ∀ i j, F i j = F j i) : ∑ j, ∑ i, F i j ≤ B := by
  simp only [e] at hs ⊢
  --> hs : ∀ (i j : Fin X), f ↑i ↑j = f ↑j ↑i  ⊢ ∑ x, ∑ x_1, f ↑x_1 ↑x ≤ B
  rwa [← xs_fin, xs_sym fun i hi j hj => hs ⟨i, hi⟩ ⟨j, hj⟩]

lemma r1_le (p : temple = 1) : √(∑ j, ∑ i, ∑ a, (ctm.H a i j - ctm.c i * ctm.E a j i * ctm.c j) ^ 2) ≤ r1 := by
  rw [r1_def, if_pos p]
  --> ⊢ … ≤ √(∑ I ∈ range nb, ∑ J ∈ range nb, RB I J)
  refine sqrt_le_sqrt (sym_le (fun i j => nn (R1 i j) ^ 2) ((xs_bs _).trans_le (sum_lt_le fun _ h => sum_lt_le fun _ => RB_le h))
    (fun i j => ?_) fun i j => sum_congr rfl fun a _ => by rw [ctm.H_sym, ctm.sym]; /-> i j : Fin X;  a : Fin dA;  x✝ : a ∈ univ  ⊢ (ctm.H a j i - ctm.c i * ctm.E a i j * ctm.c j) ^ 2 = (ctm.H a j i - ctm.c j * ctm.E a i j * ctm.c i) ^ 2 -/ ring)
  --> i j : Fin X  ⊢ ∑ a, (ctm.H a i j - ctm.c i * ctm.E a j i * ctm.c j) ^ 2 = nn (R1 ↑i ↑j) ^ 2
  rw [nn, sq_sqrt (by positivity)]; /-> ⊢ ∑ a, (ctm.H a i j - ctm.c i * ctm.E a j i * ctm.c j) ^ 2 = ∑ a ∈ range dA, R1 (↑i) (↑j) a ^ 2 -/ simp only [ctm_H, sum_range]

lemma r0_le : √(∑ j, ∑ i, ctm.R0 i j ^ 2) ≤ r0 := by
  rw [r0_def]
  --> ⊢ √(∑ j, ∑ i, ctm.R0 i j ^ 2) ≤ √(∑ i ∈ range X, ∑ j ∈ range X, ↑(mult i j) * (cc i * cc j * if i = j then GT i 0 - 1 else GB i j) ^ 2)
  refine sqrt_le_sqrt (sym_le (fun i j => (cc i * cc j * if i = j then Gs i i - 1 else Gs i j) ^ 2) (xs_le fun i hi j hj h => ?_)
    (fun i j => ?_) fun i j => by by_cases h : i = j <;> simp [Ctm.R0, ctm.G_sym i, h, eq_comm])
  --> i : ℕ;  hi : i < X;  j : ℕ;  hj : j < X;  h : i ≤ j
  --> ⊢ (cc i * cc j * if i = j then Gs i i - 1 else Gs i j) ^ 2 ≤ …
  · split_ifs; rw [Gs_self hi]; /-> h✝ : ¬i = j  ⊢ (cc i * cc j * Gs i j) ^ 2 ≤ (cc i * cc j * GB i j) ^ 2 -/ grw [mul_pow, GB_le hi hj h, ← mul_pow]
  --> i j : Fin X  ⊢ ctm.R0 i j ^ 2 = (cc ↑i * cc ↑j * if ↑i = ↑j then Gs ↑i ↑i - 1 else Gs ↑i ↑j) ^ 2
  · simp only [Ctm.R0, ctm_G, ctm_eq, Fin.val_inj]; split_ifs with h; (rw [h]; ring); /-> h : ¬i = j  ⊢ (cc ↑i * cc ↑j * Gs ↑i ↑j - 0) ^ 2 = (cc ↑i * cc ↑j * Gs ↑i ↑j) ^ 2 -/ ring

lemma cut_le (p : temple = 1) : ‖ctm.D‖ ^ 2 ≤ cut := by
  rw [ctm.D_sq, cut_def, if_pos p]
  --> ⊢ ∑ j, ∑ i, (ctm.t3 i j - 2 * (ctm.c i / ctm.c j) * ctm.t2 i j) + ∑ j, ∑ i, ctm.G i j ^ 2 / (ctm.c i * ctm.c j) ≤ ∑ i ∈ range X, ∑ j ∈ range X, TT i j + err3 - (s2 - err2) + ∑ i ∈ range X, ∑ j ∈ range X, ↑(mult i j) * (cc i * cc j * GB i j ^ 2)
  refine add_le_add ?_ (sym_le (fun i j => cc i * cc j * Gs i j ^ 2) (xs_le fun i hi j hj h => ?_) (fun i j => ?_)
    fun i j => by rw [ctm.G_sym, mul_comm])
  --> ⊢ ∑ j, ∑ i, (ctm.t3 i j - 2 * (ctm.c i / ctm.c j) * ctm.t2 i j) ≤ ∑ i ∈ range X, ∑ j ∈ range X, TT i j + err3 - (s2 - err2)
  · have h1 := t3_le
    --> h1 : xs t3 ≤ xs TT + err3
    have h2 := (abs_le.1 s2_err).1
    --> h2 : -err2 ≤ (xs fun i j => (cc i / cc j + cc j / cc i) * t2 i j) - s2
    have h3 : (xs fun i j => cc i / cc j * t2 i j) = xs fun i j => cc j / cc i * t2 i j := by rw [xs, sum_comm]; /-> ⊢ ∑ y ∈ range X, ∑ x ∈ range X, cc x / cc y * t2 x y = xs fun i j => cc j / cc i * t2 i j -/ simp only [xs, t2_comm]
    rw [← xs]
    --> ⊢ ∑ j, ∑ i, (ctm.t3 i j - 2 * (ctm.c i / ctm.c j) * ctm.t2 i j) ≤ xs TT + err3 - (s2 - err2)
    simp only [xs_fin, ctm_t2, ctm_t3, ctm_eq, add_mul, sum_add_distrib, sum_sub_distrib, mul_assoc, ← mul_sum] at h1 h2 h3 ⊢
    --> h1 : ∑ j, ∑ i, t3 ↑i ↑j ≤ ∑ j, ∑ i, TT ↑i ↑j + err3
    --> h2 : -err2 ≤ ∑ x, ∑ x_1, cc ↑x_1 / cc ↑x * t2 ↑x_1 ↑x + ∑ x, ∑ x_1, cc ↑x / cc ↑x_1 * t2 ↑x_1 ↑x - s2
    --> h3 : ∑ j, ∑ i, cc ↑i / cc ↑j * t2 ↑i ↑j = ∑ j, ∑ i, cc ↑j / cc ↑i * t2 ↑i ↑j
    --> ⊢ ∑ x, ∑ x_1, t3 ↑x_1 ↑x - 2 * ∑ i, ∑ i_1, cc ↑i_1 / cc ↑i * t2 ↑i_1 ↑i ≤ ∑ j, ∑ i, TT ↑i ↑j + err3 - (s2 - err2)
    linarith
  --> i : ℕ;  hi : i < X;  j : ℕ;  hj : j < X;  h : i ≤ j
  --> ⊢ cc i * cc j * Gs i j ^ 2 ≤ cc i * cc j * GB i j ^ 2
  · exact mul_le_mul_of_nonneg_left (GB_le hi hj h) (mul_nonneg (cc_nonneg i) (cc_nonneg j))
  --> i j : Fin X  ⊢ ctm.G i j ^ 2 / (ctm.c i * ctm.c j) = cc ↑i * cc ↑j * Gs ↑i ↑j ^ 2
  · have := cc_pos i.2; have := cc_pos j.2
    --> this✝ : 0 < cc ↑i;  this : 0 < cc ↑j
    simp only [ctm_G, ctm_eq]; /-> ⊢ (cc ↑i * cc ↑j * Gs ↑i ↑j) ^ 2 / (cc ↑i * cc ↑j) = cc ↑i * cc ↑j * Gs ↑i ↑j ^ 2 -/ field_simp

lemma sum_E (P : ℕ → Prop) [DecidablePred P] : (∑ a : Fin dA, if P a then ∑ i, ∑ j, ctm.E a i j ^ 2 else 0)
    = xs fun i j => th i j ^ 2 * ∑ a ∈ range dA, if P a then V (pos i j) a ^ 2 else 0 := by
  simp only [xs, mul_sum, sum_comm (t := range dA)]; /-> ⊢ … = ∑ y ∈ range dA, ∑ x ∈ range X, ∑ x_1 ∈ range X, th x x_1 ^ 2 * if P y then V (pos x x_1) y ^ 2 else 0 -/ simp [sum_range, ctm_eq, mul_pow]

lemma ec_le (c : Fin 4) : √(∑ a, if Cap.cls (DD * m3) a = c then ∑ i, ∑ j, ctm.E a i j ^ 2 else 0) ≤ ec c := by
  simp only [Cap.cls, Fin.ext_iff, ← cl_def]; rw [sum_E (cl · = c), ec_def]
  --> ⊢ √(xs fun i j => th i j ^ 2 * ∑ a ∈ range dA, if cl a = ↑c then V (pos i j) a ^ 2 else 0) ≤ √(∑ i ∈ range X, ∑ j ∈ range X, if hq i j < 1e-7 then hq i j else th i j ^ 2 * vk (pos i j) ↑c)
  refine sqrt_le_sqrt (sum_lt_le fun i _ => sum_lt_le fun j _ => ?_)
  --> i : ℕ;  x✝¹ : i < X;  j : ℕ;  x✝ : j < X  ⊢ (fun i j => …) i j ≤ …
  rw [hq_def, vk_def, vv_eq, Nat.cast_sum, sum_mul]
  --> ⊢ … ≤ if th i j ^ 2 * ∑ a ∈ range dA, V (pos i j) a ^ 2 < 1e-7 then th i j ^ 2 * ∑ a ∈ range dA, V (pos i j) a ^ 2 else th i j ^ 2 * ∑ i_1 ∈ range dA, ↑(if cl i_1 = ↑c then sq1 (mag (V0 (pos i j * dA + i_1)) / 4294967296) else 0) * (4 * ulp)
  split_ifs <;> refine mul_le_mul_of_nonneg_left (sum_lt_le fun a _ => ?_) (sq_nonneg _) <;> split_ifs
  pick_goal 3
  --> h✝¹ : ¬th i j ^ 2 * ∑ a ∈ range dA, V (pos i j) a ^ 2 < 1e-7;  a : ℕ;  x✝ : a < dA;  h✝ : cl a = ↑c
  --> ⊢ V (pos i j) a ^ 2 ≤ ↑(sq1 (mag (V0 (pos i j * dA + a)) / 4294967296)) * (4 * ulp)
  · have k (m : ℕ) : (m + 1 : ℝ) ≤ (m / 4294967296 + 1 : ℕ) * 4294967296 := by norm_cast; /-> ⊢ m + 1 ≤ (m / 4294967296 + 1) * 4294967296 -/ omega
    have := ulp_pos
    --> this : 0 < ulp
    grw [← sq_abs, V, abs_val, k, sq1, Nat.cast_mul, ulp_eq]; /-> ⊢ (↑(mag (V0 (pos i j * dA + a)) / 4294967296 + 1) * 4294967296 * (1 / 2 ^ 62)) ^ 2 ≤ ↑(mag (V0 (pos i j * dA + a)) / 4294967296 + 1) * ↑(mag (V0 (pos i j * dA + a)) / 4294967296 + 1) * (4 * (1 / 2 ^ 62)) -/ linarith only
  --> h✝¹ : th i j ^ 2 * ∑ a ∈ range dA, V (pos i j) a ^ 2 < 1e-7;  a : ℕ;  x✝ : a < dA;  h✝ : cl a = ↑c
  --> ⊢ V (pos i j) a ^ 2 ≤ V (pos i j) a ^ 2
  all_goals simp [sq_nonneg]

lemma gain_le {N α a e b0 b2 p γ : ℝ} (N0 : 0 ≤ N) (p0 : 0 ≤ p) (h : |α - a| ≤ e) (h0 : 0 ≤ b0) (h2 : 0 ≤ b2) (g0 : 0 ≤ γ) (g1 : γ ≤ 0.6) :
    let G := N * (1.04 * (|a| + e)) + b0 + (b0 + b2 + 2.01 * (N * p)) / (1 - γ)
    let b1 := N * (α - 0.001 * |α|)
    |b1| ≤ 1.001 * (N * |α|) ∧ 1.04 * (N * |α|) + b0 + (b2 + 2 * (N * p)) ≤ G ∧ |b1 - b0| + |b2 + 2.01 * (N * (α + p)) - 2 * b1 + b0| / (1 - γ) ≤ G := by
  intro G b1; unfold G b1
  --> G b1 : ℝ
  --> ⊢ |N * (α - 1e-3 * |α|)| ≤ 1.001 * (N * |α|) ∧ … ≤ N * (1.04 * (|a| + e)) + b0 + (b0 + b2 + 2.01 * (N * p)) / (1 - γ) ∧ |N * (α - 1e-3 * |α|) - b0| + |b2 + 2.01 * (N * (α + p)) - 2 * (N * (α - 1e-3 * |α|)) + b0| / (1 - γ) ≤ N * (1.04 * (|a| + e)) + b0 + (b0 + b2 + 2.01 * (N * p)) / (1 - γ)
  have m {x y : ℝ} (h : x ≤ y) := mul_le_mul_of_nonneg_left h N0
  --> m : ∀ {x y : ℝ}, x ≤ y → N * x ≤ N * y
  have k1 := m ((abs_sub_abs_le_abs_sub ..).trans h)
  --> k1 : N * (|α| - |a|) ≤ N * e
  have k2 := m (le_abs_self α); have k3 := m (neg_le_abs α)
  --> k2 : N * α ≤ N * |α|;  k3 : N * -α ≤ N * |α|
  have k4 := mul_nonneg N0 p0
  --> k4 : 0 ≤ N * p
  have k5 : |N * (α - 0.001 * |α|)| ≤ 1.001 * (N * |α|) := by rw [abs_le]; /-> ⊢ -(1.001 * (N * |α|)) ≤ N * (α - 1e-3 * |α|) ∧ N * (α - 1e-3 * |α|) ≤ 1.001 * (N * |α|) -/ constructor <;> linarith
  have g2 : 0 < 1 - γ := by linarith only [g1]
  have k6 : b2 + 2 * (N * p) ≤ b0 + b2 + 2.01 * (N * p) := by linarith only [h0, k4]
  refine ⟨k5, add_le_add (by linarith only [k1]) (k6.trans (le_div_self (by linarith only [h0, h2, k4]) g2 (sub_le_self _ g0))), ?_⟩
  --> ⊢ |N * (α - 1e-3 * |α|) - b0| + |b2 + 2.01 * (N * (α + p)) - 2 * (N * (α - 1e-3 * |α|)) + b0| / (1 - γ) ≤ N * (1.04 * (|a| + e)) + b0 + (b0 + b2 + 2.01 * (N * p)) / (1 - γ)
  refine (add_le_add ((abs_sub ..).trans (add_le_add k5 (abs_of_nonneg h0).le))
    (div_le_div_of_nonneg_right (b := b0 + b2 + 2.01 * (N * p) + 0.03 * (N * |α|) * (1 - γ)) ?_ g2.le)).trans ?_
  --> ⊢ … ≤ b0 + b2 + 2.01 * (N * p) + 3e-2 * (N * |α|) * (1 - γ)
  · rw [abs_le]; /-> ⊢ -(b0 + b2 + 2.01 * (N * p) + 3e-2 * (N * |α|) * (1 - γ)) ≤ … ∧ b2 + 2.01 * (N * (α + p)) - 2 * (N * (α - 1e-3 * |α|)) + b0 ≤ … -/ constructor <;> linarith only [h0, h2, k2, k3, k4, m (mul_le_left g1 (abs_nonneg α))]
  --> ⊢ 1.001 * (N * |α|) + b0 + (b0 + b2 + 2.01 * (N * p) + 3e-2 * (N * |α|) * (1 - γ)) / (1 - γ) ≤ …
  · rw [add_div, mul_div_cancel_right₀ _ g2.ne']; generalize _ / (1 - γ) = z; /-> z : ℝ  ⊢ 1.001 * (N * |α|) + b0 + (z + 3e-2 * (N * |α|)) ≤ N * (1.04 * (|a| + e)) + b0 + z -/ linarith only [k1, k2, k3]

lemma ctm_le (m : Maj (Cap.cls (DD * m3)) (cpt ctm.w ctm.u) (MJ job)) : Near (temple = 1) (Z2 (cpt ctm.w ctm.u) hl hl) (1.006 * (hl * gain) + 2 * eps) := by
  obtain ⟨-, -, l2, -, -, D0, -⟩ := T.sizes
  --> l2 : 2 ≤ hl;  D0 : 0 < DD
  let o : Fin dA := ⟨0, by rw [dA_def, m1_def, m3_def]; /-> ⊢ 0 < DD * 3 ^ jb job 1 * (DD * 3 ^ jb job 2) -/ positivity⟩
  have v : exp (-Numerics.tr Job.k 2) ≤ cpt ctm.w ctm.u o o o o := H.vac.trans_eq (by simp only [cpt, sum_range, ctm_eq, uu]; congr! 1; /-> x✝ : Fin dS;  a✝ : x✝ ∈ univ  ⊢ ww ↑x✝ * kron 0 DD (↑x✝) 0 ^ 4 = ww ↑x✝ * (kron 0 DD ↑x✝ ↑o * kron 0 DD ↑x✝ ↑o * (kron 0 DD ↑x✝ ↑o * kron 0 DD ↑x✝ ↑o)) -/ ring)
  have n : Nice (cpt ctm.w ctm.u) o := Cap.nice (X := (⟨uu, fun s _ => ww s⟩ : Cap ℝ dS dA)) o ((exp_pos _).trans_le v)
  have hF : log (Z2 (cpt ctm.w ctm.u) 2 2) ≤ f44 job := by
    grw [← f44_le H.size.1]; /-> ⊢ log (Z2 (cpt ctm.w ctm.u) 2 2) ≤ log (Z2 (MJ job) 2 2) -/ exact log_le_log (n.pos2 two_pos two_pos) ((le_abs_self _).trans (m.net_le (by omega) (by omega)))
  obtain ⟨s1, s2, s3, s4⟩ := T.sched0
  --> s1 : Numerics.sc 0 0 = 2;  s2 : Numerics.sn 0 (Numerics.sk 0) ≤ hl
  --> s3 : Numerics.sn 0 (Numerics.sk 0 + 1) = 2 * hl;  s4 : Numerics.sc 0 (Numerics.sk 0 + 1) = hl
  have inv := boot2 n.mod ((congr_arg _ s1).trans_le (n.base (by have := T.sched 0 three_pos 0; omega) hF ((le_log_iff_exp_le n.pos).2 v))) (lt_add_one _)
  --> inv : ∀ (a : ℕ), Numerics.sn 0 (Numerics.sk 0) ≤ a ∧ a ≤ Numerics.sn 0 (Numerics.sk 0 + 1) → ell (Z2 (cpt ctm.w ctm.u) a) (n.lam a) (Numerics.sc 0 (Numerics.sk 0 + 1)) ≤ Numerics.boot 0 (↑(Numerics.sn 0 0) * (f44 job / 2 + 8 * Numerics.tr Job.k 2)) (Numerics.sk 0 + 1)
  rw [s3, s4, ← eps_def] at inv
  --> inv : ∀ (a : ℕ), Numerics.sn 0 (Numerics.sk 0) ≤ a ∧ a ≤ 2 * hl → ell (Z2 (cpt ctm.w ctm.u) a) (n.lam a) hl ≤ eps
  obtain ⟨c1, c2, c3, c4⟩ := H.last
  --> c1 : |k0 - 1| + a0 ≤ 5e-4;  c2 : g1 ≤ 0.9;  c3 : gain ≤ 2e-7;  c4 : ↑hl * gain ≤ 5e-4
  have a00 : 0 ≤ a0 := a0_def ▸ abs_nonneg _
  have g0 : 0 ≤ g1 := g1_def ▸ sqrt_nonneg _
  have g2 : 0 < 1 - g1 := by linarith only [c2]
  have p0 : 0 ≤ b0 := by clear * - a00; rw [b0_def]; /-> ⊢ 0 ≤ 1.005 * (↑N * (a0 + r0 ^ 2 / (1 - 0.6))) + 0.6 ^ N -/ positivity
  have p2 : 0 ≤ b2 := by clear * - a00 g0 g2; rw [b2_def]; /-> ⊢ 0 ≤ 1.005 * (↑N * (a0 + r1 ^ 2 + r2 ^ 2 / (1 - g1))) + g1 ^ N -/ positivity
  obtain ⟨α, e, k⟩ : ∃ α, α = _ ∧ |α - a1| ≤ err := ⟨_, rfl, a1_err⟩
  --> α : ℝ;  e : α = (xs fun i j => cc i * cc j * t2 i j) - k2;  k : |α - a1| ≤ err
  obtain ⟨x1, x0⟩ := max_le_iff.1 extra_def.ge
  --> x1 : err - a1 - g1 * r2 ^ 2 / 2 ≤ extra;  x0 : 0 ≤ extra
  have x2 := mul_nonneg N.cast_nonneg x0
  --> x2 : 0 ≤ ↑N * extra
  obtain ⟨k1, k2, k3⟩ := gain_le N.cast_nonneg x0 k p0 p2 H.gap.2.2.2.2.1 H.gap.2.2.2.2.2
  --> k1 : |↑N * (α - 1e-3 * |α|)| ≤ 1.001 * (↑N * |α|)
  --> k2 : 1.04 * (↑N * |α|) + b0 + (b2 + 2 * (↑N * extra)) ≤ ↑N * (1.04 * (|a1| + err)) + b0 + (b0 + b2 + 2.01 * (↑N * extra)) / (1 - Nd.g2)
  --> k3 : |↑N * (α - 1e-3 * |α|) - b0| + |b2 + 2.01 * (↑N * (α + extra)) - 2 * (↑N * (α - 1e-3 * |α|)) + b0| / (1 - Nd.g2) ≤ ↑N * (1.04 * (|a1| + err)) + b0 + (b0 + b2 + 2.01 * (↑N * extra)) / (1 - Nd.g2)
  have hg (p : temple = 1) := gain_def.trans (congr_arg _ (if_pos p))
  --> hg : temple = 1 → gain = ↑N * (1.04 * (|a1| + err)) + b0 + (b0 + b2 + 2.01 * (↑N * extra)) / (1 - Nd.g2)
  have k6 : 1.04 * (N * |α|) + b0 ≤ gain := by
    have g3 : 0 < 1 - Nd.g2 := sub_pos.2 (H.gap.2.2.2.2.2.trans_lt (by norm_num))
    rw [gain_def]; clear * - x0 k g3 p0 p2
    --> ⊢ 1.04 * (↑N * |α|) + b0 ≤ ↑N * (1.04 * (|a1| + err)) + b0 + if temple = 1 then (b0 + b2 + 2.01 * (↑N * extra)) / (1 - Nd.g2) else 0
    exact le_add_of_le_of_nonneg (by linarith only [mul_le_left ((abs_sub_abs_le_abs_sub ..).trans k) N.cast_nonneg]) (by positivity)
  have N2 := N_def
  --> N2 : N = 2 * (2 * hl)
  have k4 : |α| ≤ N * |α| := le_mul_of_one_le_left (abs_nonneg α) (by norm_cast; /-> ⊢ 1 ≤ N -/ omega)
  have k5 := abs_nonneg α
  --> k5 : 0 ≤ |α|
  replace k2 (p) := (k2.trans (hg p).ge).trans c3
  --> k2 : temple = 1 → 1.04 * (↑N * |α|) + b0 + (b2 + 2 * (↑N * extra)) ≤ 2e-7
  have k7 {x : ℝ} (e : b0 = 1.005 * x + 0.6 ^ N) : x ≤ 4e-7 := by linarith only [e, k6, c3, k4, k5, pow_nonneg (by norm_num : (0 : ℝ) ≤ 0.6) N]
  have k8 {z : ℝ} (p : temple = 1) (e : b2 = 1.005 * (N * (a0 + r1 ^ 2 + z)) + g1 ^ N) : N * (2 * (α + extra) + a0 + r1 ^ 2 + z) ≤ 4e-7 := by
    linarith only [e, k2 p, k4, k5, x2, mul_le_left (le_abs_self α) N.cast_nonneg, p0, p2, pow_nonneg g0 N]
  have cert := ctm.cert (N := N) (a0 := a0) (f := α) (err := 0) (γ := g1) (by omega) (by simp [N2]) ?_ ?_
    (by simpa only [k0_def, sum_range, ctm_eq] using c1) ?_ ?_ r0_le r1_le cut_le H.hs.2.1
    (fun j => by rw [ctm_G, Gs_self j.2, ← sq, mul_comm]; /-> j : Fin X  ⊢ GT (↑j) 0 * cc ↑j ^ 2 ≤ Numerics.tr Job.k 0 * ctm.c j ^ 2 -/ exact mul_le_mul_of_nonneg_right (H.gt j j.2) (sq_nonneg _))
    (sqrt_le_sqrt (sym_le (fun i j => if i = j then 0 else Gs i j ^ 2) (xs_le (g := fun i j => if i = j then 0 else GB i j ^ 2)
      fun i hi j hj h => by split_ifs; rfl; /-> i : ℕ;  hi : i < X;  j : ℕ;  hj : j < X;  h : i ≤ j;  h✝ : ¬i = j  ⊢ Gs i j ^ 2 ≤ GB i j ^ 2 -/ exact GB_le hi hj h)
      (fun i j => by simp [ctm_G, ctm_eq, Fin.val_inj, (cc_pos (Fin.is_lt _)).ne']) fun i j => by simp only [ctm.G_sym i, mul_comm, eq_comm]))
    rfl (add_le_add le_rfl x0) (by unfold xs; rw [← op_def, ← r2_def]; linarith only [x1, (abs_le.1 k).1]) rfl
    ⟨g0, c2, k7 b0_def, fun p => by unfold xs; rw [← op_def, ← r2_def]; /-> p : temple = 1  ⊢ ↑N * (2 * (α + extra) + a0 + r1 ^ 2 + r2 ^ 2 / (1 - g1)) ≤ 4e-7 -/ exact k8 p b2_def,
      by rw [sub_zero]; /-> ⊢ |α| ≤ 0.5 -/ linarith only [k6, c3, k4, p0]⟩
  --> cert : RowCert (temple = 1) (cpt ctm.w ctm.u) N (1.005 * (↑N * (a0 + r0 ^ 2 / (1 - 0.6))) + 0.6 ^ N) (↑N * (α - 0 - 1e-3 * |α - 0|)) (1.005 * (↑N * (2 * (α + extra) + a0 + r1 ^ 2 + (cut + √(Numerics.tr Job.k 0 + √(xs fun i j => ↑(mult i j) * if i = j then 0 else GB i j ^ 2)) * (2 * r1 + √(Numerics.tr Job.k 0 + √(xs fun i j => ↑(mult i j) * if i = j then 0 else GB i j ^ 2)) * r0)) ^ 2 / (1 - g1))) + g1 ^ N)
  · simp only [xs, ← op_def, ← r2_def, ← b0_def, sub_zero] at cert
    --> cert : RowCert (temple = 1) (cpt ctm.w ctm.u) N b0 (↑N * (α - 1e-3 * |α|)) (1.005 * (↑N * (2 * (α + extra) + a0 + r1 ^ 2 + r2 ^ 2 / (1 - g1))) + g1 ^ N)
    replace cert : RowCert (temple = 1) (cpt ctm.w ctm.u) (2 * (2 * hl)) b0 (N * (α - 0.001 * |α|)) (b2 + 2.01 * (N * (α + extra))) := by
      rw [← N2]; convert cert using 1; rw [b2_def]; /-> ⊢ 1.005 * (↑N * (a0 + r1 ^ 2 + r2 ^ 2 / (1 - g1))) + g1 ^ N + 2.01 * (↑N * (α + extra)) = 1.005 * (↑N * (2 * (α + extra) + a0 + r1 ^ 2 + r2 ^ 2 / (1 - g1))) + g1 ^ N -/ ring
    refine n.torus cert hF (fun a ha => inv a (by omega)) p0 ((abs_sub ..).trans (by linarith only [abs_of_nonneg p0, k1, k4, k5, k6])) c4 H.gap
      fun p => ⟨k3.trans (hg p).ge, ?_⟩
    --> p : temple = 1  ⊢ |b0| + |↑N * (α - 1e-3 * |α|)| + |b2 + 2.01 * (↑N * (α + extra))| ≤ 5e-6
    have := (abs_add_le b2 _).trans (add_le_add (abs_of_nonneg p2).le (abs_mul_le (abs_of_nonneg (a := 2.01) (by norm_num)).le
      (abs_mul_le N.abs_cast.le ((abs_add_le α _).trans (add_le_add le_rfl (abs_of_nonneg x0).le)))))
    --> this : |b2 + 2.01 * (↑N * (α + extra))| ≤ b2 + 2.01 * (↑N * (|α| + extra))
    rw [abs_of_nonneg p0]; /-> ⊢ b0 + |↑N * (α - 1e-3 * |α|)| + |b2 + 2.01 * (↑N * (α + extra))| ≤ 5e-6 -/ linarith only [this, k1, k2 p, p0, p2, x2]
  --> ⊢ ∑ a, ∑ i, ∑ j, ctm.E a i j ^ 2 ≤ 1.165
  · have := sum_E fun _ => True
    --> this : (∑ a, if True then ∑ i, ∑ j, ctm.E a i j ^ 2 else 0) = xs fun i j => th i j ^ 2 * ∑ a ∈ range dA, if True then V (pos i j) a ^ 2 else 0
    simp only [if_true, ← vv_eq, xs, ← hq_def, ← hs_def] at this; /-> this : ∑ x, ∑ i, ∑ j, ctm.E x i j ^ 2 = hs -/ exact this.trans_le H.hs.1
  --> ⊢ ‖tm ctm.F ctm.F‖ ^ 2 ≤ 0.999 + g1 ^ 2
  · rw [g1_def, sq_sqrt (abs_nonneg _)]; grw [← le_abs_self, add_sub_cancel]
    --> ⊢ ‖tm ctm.F ctm.F‖ ^ 2 ≤ ∑ a ∈ range 4, ∑ b ∈ range 4, (∑ l ∈ range 4, ∑ r ∈ range 4, (∑ c ∈ range 4, Numerics.mj job a c l r * ec c) * ∑ c ∈ range 4, Numerics.mj job b c l r * ec c) ^ 2
    simp only [sum_range]; /-> ⊢ ‖tm ctm.F ctm.F‖ ^ 2 ≤ ∑ i, ∑ i_1, (∑ i_2, ∑ i_3, (∑ i_4, Numerics.mj job ↑i ↑i_4 ↑i_2 ↑i_3 * ec ↑i_4) * ∑ i, Numerics.mj job ↑i_1 ↑i ↑i_2 ↑i_3 * ec ↑i) ^ 2 -/ exact hat_norm m _ ec_le
  --> ⊢ |∑ j, ctm.c j ^ 2 * ctm.G j j - ∑ j, ctm.c j ^ 4| ≤ a0
  all_goals simp only [ctm_G, ctm_t2, ctm_eq, Gs_self (Fin.is_lt _), a0_def, e, k2_def, k0_def, xs_fin, sum_range, ← mul_assoc, ← pow_succ]; simp

lemma col_eq {n} (hn : n < 2) (s l) : let C := FF.col 0 (hh (tk Job.k 0)) n
    C.P s l = hp n s l ∧ C.u s l = ut 0 (s / 3 ^ n) (l / 3 ^ n) * ut (2 - n) (s % 3 ^ n) (l % 3 ^ n) := by
  interval_cases n <;> simp [Fam.col, Fam.lay, Cap.join, Fam.Q, Fam.I, hp_def, ut_def, pt_def]

lemma pair_le : Near (temple = 1) (Z2 ((col job 1 (hh (tk Job.k 0))).pair (col job 2 (hh (tk Job.k 0)))).ten hl hl) (1.006 * (hl * gain) + 2 * eps) := by
  have key {q D} (P : Cap ℝ q D) (hq : q = dS) (hD : D = dA) (m : Maj (Cap.cls (DD * m3)) P.ten (MJ job))
      (e : ∀ s l r d t, P.P s 0 * (P.u s l * P.u s r * (P.u s d * P.u s t)) = ww s * (uu s l * uu s r * (uu s d * uu s t))) :
      Near (temple = 1) (Z2 P.ten hl hl) (1.006 * (hl * gain) + 2 * eps) := by
    subst hq hD
    --> P : Cap ℝ dS dA
    rw [show P.ten = cpt ctm.w ctm.u by unfold Cap.ten cpt; simp only [e, ctm_eq]] at m ⊢; /-> m : Maj (Cap.cls (DD * m3)) (cpt ctm.w ctm.u) (MJ job)  ⊢ Near (temple = 1) (Z2 (cpt ctm.w ctm.u) hl hl) (1.006 * (↑hl * gain) + 2 * eps) -/ exact ctm_le m
  obtain ⟨h1, h2, h3, h4, h5⟩ := H.size
  --> h1 : job < Numerics.cfg 9;  h2 : 2 ≤ job;  h3 : jb job 1 < 2;  h4 : jb job 2 < 2
  --> h5 : jb job 0 < 2 ∨ 6 ≤ jb job 0
  have m := maj_inside (cl := Cap.cls (BC.sz DD (jb job 2))) (m := MJ job) (W := fun z => ((col job 1 z).pair (col job 2 z)).ten)
    ((FF.ent (tilt (jb job 0)) (jb job 1)).join (FF.ent (tilt (jb job 0)) (jb job 2)) fun s k _ => (FF.ent (tilt (jb job 0)) (jb job 2)).2 s k).ten
    (fun z hz => by simpa only [if_neg h2.not_gt] using maj_job h1 hz) H.inside
  --> m : Maj (Cap.cls (BC.sz DD (jb job 2))) ((FF.col (tilt (jb job 0)) (hh (tk Job.k 0)) (jb job 1)).join (FF.col (tilt (jb job 0)) (hh (tk Job.k 0)) (jb job 2)) fun s k x => ((fun x => FF.col (tilt (jb job 0)) x (jb job 2)) (hh (tk Job.k 0))).P s k).ten (MJ job)
  refine key _ (by simp [sz_eq, dS_def, m1_def, m3_def]) (by simp [sz_eq, dA_def, m1_def, m3_def])
    (by rw [m3_def, ← sz_eq]; exact m) fun s l r d t => ?_
  --> s l r d t : ℕ
  --> ⊢ ….P s 0 * (((col job 1 (hh (tk Job.k 0))).pair (col job 2 (hh (tk Job.k 0)))).u s l * ((col job 1 (hh (tk Job.k 0))).pair (col job 2 (hh (tk Job.k 0)))).u s r * (((col job 1 (hh (tk Job.k 0))).pair (col job 2 (hh (tk Job.k 0)))).u s d * ((col job 1 (hh (tk Job.k 0))).pair (col job 2 (hh (tk Job.k 0)))).u s t)) = ww s * (uu s l * uu s r * (uu s d * uu s t))
  have t : tilt (jb job 0) = 0 := funext fun n => if_neg (by omega)
  --> ⊢ … * (… * (… * … s t✝)) = ww s * (uu s l * uu s r * (uu s d * uu s t✝))
  have k (y s) : nu y s ≠ 0 := by rw [nu_def]; /-> ⊢ rexp (-log (1e-9 + ∑ l ∈ range (Numerics.nd y), ut y s l ^ 2) / 2) ≠ 0 -/ positivity
  simp only [col, t, Cap.pair, Cap.join, col_eq h3, col_eq h4]
  simp only [sz_eq, ← m1_def, ← m3_def, ← y1_def, ← y3_def, ww_def, uu, kron_def, ff_def, if_true, fu_def]
  rw [div_mul_eq_mul_div, eq_div_iff (by simp [k])]; ring
end Nd

theorem node_le (k) (h : 0 ≤ node k) :
    Near (tk k 8 = 1) (FF.vec (2 * hl) (jb (tk k 1) 1) (hh (tk k 0)) ⬝ᵥ FF.vec (2 * hl) (jb (tk k 1) 2) (hh (tk k 0))) (node k) := by
  obtain ⟨J, rfl⟩ : ∃ J : Job, J.k = k := ⟨⟨k⟩, rfl⟩
  --> ⊢ Near (tk Job.k 8 = 1) (FF.vec (2 * hl) (jb (tk Job.k 1) 1) (hh (tk Job.k 0)) ⬝ᵥ FF.vec (2 * hl) (jb (tk Job.k 1) 2) (hh (tk Job.k 0))) (node Job.k)
  rw [Nd.node_eq] at h ⊢
  --> h : 0 ≤ Nd.result  ⊢ Near (tk Job.k 8 = 1) … Nd.result
  obtain ⟨H, e⟩ := Nd.chk h
  --> H : Nd.Chk;  e : Nd.result = 1.006 * (↑hl * Nd.gain) + 2 * Nd.eps
  have t : tilt (jb Nd.job 0) = 0 := funext fun n => if_neg (by have := H.size; /-> n : ℕ;  this : Nd.job < Numerics.cfg 9 ∧ 2 ≤ Nd.job ∧ jb Nd.job 1 < 2 ∧ jb Nd.job 2 < 2 ∧ (jb Nd.job 0 < 2 ∨ 6 ≤ jb Nd.job 0)  ⊢ ¬(2 ≤ jb Nd.job 0 ∧ jb Nd.job 0 < 6 ∧ n = jb (jb Nd.job 0 + 2) 2) -/ omega)
  rw [e, ← Nd.job_def, ← Nd.temple_def, Fam.vec, Fam.vec, Cap.dot_amp, ← t]; /-> ⊢ Near (Nd.temple = 1) (net ((FF.col (tilt (jb Nd.job 0)) (hh (tk Job.k 0)) (jb Nd.job 1)).pair (FF.col (tilt (jb Nd.job 0)) (hh (tk Job.k 0)) (jb Nd.job 2))).ten (2 * hl) (2 * hl)) (1.006 * (↑hl * Nd.gain) + 2 * Nd.eps) -/ exact Nd.pair_le

end
end BC

end

section -- BC.Base

/-! The cross-section 4 × 3. -/
quick
namespace BC
open Finset Matrix Real
open Numerics hiding gp extn ldt
noncomputable section

def rows : (Fin 4 → Fin 27) ≃ Cf 4 3 := (Equiv.piCongrRight fun _ => (@finFunctionFinEquiv 3 3).symm).trans (Equiv.curry ..).symm
def on4 (f : ℕ → ℕ → ℕ → ℕ → ℝ) (r : Fin 4 → Fin 27) : ℝ := f (r 0) (r 1) (r 2) (r 3)
def bond (s s' : Cf 4 3) : ℝ := ∑ x, 2 / 3 * (sv (s x) * sv (s' x))

lemma sv_rows (r i j) : sv (rows r (i, j)) = d3 (r i) j := rfl
lemma sum_on4 (f : ℕ → ℕ → ℕ → ℕ → ℝ) : ∑ a ∈ range 27, ∑ b ∈ range 27, ∑ c ∈ range 27, ∑ d ∈ range 27, f a b c d = ∑ r, on4 f r := by
  simp only [sum_range, sum_vec, on4, Fintype.sum_unique, Matrix.cons_val]
lemma vw_eq (s t r) : on4 (vw s t) r = exp (en2 0 ((-1) ^ s) ((-1) ^ t) (rows r)) := by
  simp only [on4, vw, v3, k3, ← exp_add]; refine congr_arg _ ?_
  simp [en2, Fintype.sum_prod_type, sv_rows, Fin.sum_univ_four, Fin.sum_univ_three, sum_range_succ, tw, nx]; ring
lemma sum_kp (i a) (f : ℕ → ℝ) :
    ∑ u ∈ range 3, kp i a (u * 9 + 4) * ∑ r ∈ range 9, kp i (a % 9) (9 + r) * f (u * 9 + r) = ∑ r ∈ range 27, kp i a r * f r := by
  simp only [mul_sum]; rw [← sum_divmod]; refine sum_congr rfl fun r _ => ?_
  --> r : ℕ;  x✝ : r ∈ range 27
  --> ⊢ kp i a (r / 9 * 9 + 4) * (kp i (a % 9) (9 + r % 9) * f (r / 9 * 9 + r % 9)) = kp i a r * f r
  simp only [Nat.div_add_mod', ← mul_assoc, kp, ← mul_pow, k3, ← exp_add]; congr 3
  --> ⊢ ∑ x ∈ range 3, 2 / 3 * (-1) ^ 0 * d3 a x * d3 (r / 9 * 9 + 4) x + ∑ x ∈ range 3, 2 / 3 * (-1) ^ 0 * d3 (a % 9) x * d3 (9 + r % 9) x = ∑ x ∈ range 3, 2 / 3 * (-1) ^ 0 * d3 a x * d3 r x
  have : a % 9 / 3 % 3 = a / 3 % 3 ∧ (r / 9 * 9 + 4) % 3 = 1 ∧ (r / 9 * 9 + 4) / 3 % 3 = 1 ∧ (r / 9 * 9 + 4) / 9 = r / 9 ∧
    (9 + r % 9) % 3 = r % 3 ∧ (9 + r % 9) / 3 % 3 = r / 3 % 3 ∧ (9 + r % 9) / 9 = 1 := by and_intros <;> omega
  simp [sum_range_succ, d3, this]; /-> ⊢ 2 / 3 * (↑(a / 9 % 3) - 1) * (↑(r / 9 % 3) - 1) + (2 / 3 * (↑(a % 3) - 1) * (↑(r % 3) - 1) + 2 / 3 * (↑(a / 3 % 3) - 1) * (↑(r / 3 % 3) - 1)) = 2 / 3 * (↑(a % 3) - 1) * (↑(r % 3) - 1) + 2 / 3 * (↑(a / 3 % 3) - 1) * (↑(r / 3 % 3) - 1) + 2 / 3 * (↑(a / 9 % 3) - 1) * (↑(r / 9 % 3) - 1) -/ ring
lemma sw_eq (i r) : on4 (sw4 i) r = ∑ r', exp (bond (rows r) (rows r')) ^ (2 - i / 4) * on4 (sw0 i) r' := by
  rw [on4]; simp only [sw4, sx4, sum_kp]; simp only [sw3, sx3, sum_kp]; simp only [sw2, sx2, sum_kp]; simp only [sw1, sx1, sum_kp]
  --> ⊢ ∑ x ∈ range 27, kp i (↑(r 0)) x * ∑ x_1 ∈ range 27, kp i (↑(r 1)) x_1 * ∑ x_2 ∈ range 27, kp i (↑(r 2)) x_2 * ∑ r_1 ∈ range 27, kp i (↑(r 3)) r_1 * sw0 i x x_1 x_2 r_1 = …
  simp only [mul_sum, sum_on4]; refine sum_congr rfl fun r' _ => ?_
  --> r' : Fin 4 → Fin 27;  x✝ : r' ∈ univ
  --> ⊢ on4 (fun a b c d => kp i (↑(r 0)) a * (kp i (↑(r 1)) b * (kp i (↑(r 2)) c * (kp i (↑(r 3)) d * sw0 i a b c d)))) r' = …
  simp only [on4, kp, k3, bond, Fintype.sum_prod_type, sv_rows, Fin.sum_univ_four, sum_range, exp_add, pow_zero, mul_one]; ring

lemma f432_eq : f432 = log (Zg 4 3 2) := by
  have k (i) (hi : i < 4) (t) : Zt 2 4 3 0 t ((-1) ^ (i / 2)) ((-1) ^ (i % 2))
      = ∑ r, on4 (sw0 i) r * ∑ r', exp ((1 + t) * bond (rows r) (rows r')) * on4 (sw0 i) r' := by
    rw [Zt, Z3_eq two_pos, show sw0 i = vw (i / 2) (i % 2) by funext _ _ _ _; /-> ⊢ sw0 i x✝³ x✝² x✝¹ x✝ = vw (i / 2) (i % 2) x✝³ x✝² x✝¹ x✝ -/ exact if_pos hi]
    --> ⊢ (List.ofFn fun x => diagonal (ob fun x x_1 => false) * TM 4 3 0 (tw t ↑x) ((-1) ^ (i / 2)) ((-1) ^ (i % 2))).prod.trace = ∑ r, on4 (vw (i / 2) (i % 2)) r * ∑ r', … * on4 (vw (i / 2) (i % 2)) r'
    simp only [ob_false, diagonal_one, one_mul, List.ofFn_succ, List.ofFn_zero, List.prod_cons, List.prod_nil, mul_one, trace,
      diag_apply, Matrix.mul_apply, ← rows.sum_comp, vw_eq, mul_sum, TM, of_apply, ← exp_add]
    refine sum_congr rfl fun r _ => sum_congr rfl fun r' _ => congr_arg _ ?_
    --> r : Fin 4 → Fin 27;  x✝¹ : r ∈ univ;  r' : Fin 4 → Fin 27;  x✝ : r' ∈ univ  ⊢ (long)
    simp [bond, ← mul_sum, tw, mul_comm (sv (rows r' _))]; ring
  refine congr_arg log ((sum_congr rfl (g := fun i => (Zt 2 4 3 0 1 ((-1) ^ (i / 2)) ((-1) ^ (i % 2))
    + Zt 2 4 3 0 (-1) ((-1) ^ (i / 2)) ((-1) ^ (i % 2))) / 2) fun i hi => ?_).trans ?_)
  --> i : ℕ;  hi : i ∈ range 4
  --> ⊢ (∑ a ∈ range 27, ∑ b ∈ range 27, ∑ c ∈ range 27, ∑ d ∈ range 27, sw0 i a b c d * sw4 i a b c d + (∑ a ∈ range 27, ∑ b ∈ range 27, ∑ c ∈ range 27, ∑ d ∈ range 27, sw0 i a b c d) ^ 2) / 2 = (Zt 2 4 3 0 1 ((-1) ^ (i / 2)) ((-1) ^ (i % 2)) + Zt 2 4 3 0 (-1) ((-1) ^ (i / 2)) ((-1) ^ (i % 2))) / 2
  · rw [mem_range] at hi
    --> hi : i < 4
    have := sw_eq i
    --> this : ∀ (r : Fin 4 → Fin 27), on4 (sw4 i) r = ∑ r', rexp (bond (rows r) (rows r')) ^ (2 - i / 4) * on4 (sw0 i) r'
    rw [Nat.div_eq_of_lt hi] at this
    --> this : ∀ (r : Fin 4 → Fin 27), on4 (sw4 i) r = ∑ r', rexp (bond (rows r) (rows r')) ^ (2 - 0) * on4 (sw0 i) r'
    simp only [k i hi, sum_on4, add_neg_cancel, zero_mul, exp_zero, one_mul, ← sum_mul, add_mul, exp_add, ← sq, ← this]; /-> ⊢ (∑ r, on4 (fun a b c d => sw0 i a b c d * sw4 i a b c d) r + (∑ r, on4 (sw0 i) r) ^ 2) / 2 = (∑ x, on4 (sw0 i) x * on4 (sw4 i) x + (∑ r, on4 (sw0 i) r) ^ 2) / 2 -/ rfl
  --> ⊢ ∑ i ∈ range 4, (Zt 2 4 3 0 1 ((-1) ^ (i / 2)) ((-1) ^ (i % 2)) + Zt 2 4 3 0 (-1) ((-1) ^ (i / 2)) ((-1) ^ (i % 2))) / 2 = Zg 4 3 2
  · simp only [Zg, sum_range, Fin.sum_univ_four, Fin.sum_univ_two, add_assoc]; rfl

variable [T : Top]
lemma perron : log (Lam 4 3) ≤ log (con 10) := by
  refine log_le_log (Lam_pos ..) (Lam_le_of_vec four_pos three_pos T.perron1.1
    (fun s => exp (en2 0 1 1 s / 2) * on4 (trial · · · ·) (rows.symm s)) (fun s => mul_pos (exp_pos _) (Nat.cast_pos.2 (Nat.succ_pos _)))
    (rows.surjective.forall.2 fun r => ?_))
  --> r : Fin 4 → Fin 27
  --> ⊢ (TM 4 3 0 1 1 1 *ᵥ fun s => rexp (en2 0 1 1 s / 2) * on4 (fun x1 x2 x3 x4 => ↑(trial x1 x2 x3 x4)) (rows.symm s)) (rows r) ≤ con 10 * (rexp (en2 0 1 1 (rows r) / 2) * on4 (fun x1 x2 x3 x4 => ↑(trial x1 x2 x3 x4)) (rows.symm (rows r)))
  rw [mul_left_comm, rows.symm_apply_apply]
  --> ⊢ … ≤ rexp (en2 0 1 1 (rows r) / 2) * (con 10 * on4 … r)
  refine le_trans ?_ (mul_le_mul_of_nonneg_left ((sw_eq 4 r).ge.trans (T.perron _ (r 0).2 _ (r 1).2 _ (r 2).2 _ (r 3).2)) (exp_pos _).le)
  --> ⊢ … ≤ rexp (en2 0 1 1 (rows r) / 2) * ∑ r', rexp (bond (rows r) (rows r')) ^ (2 - 4 / 4) * on4 (sw0 4) r'
  rw [mulVec, dotProduct, ← rows.sum_comp, mul_sum]; refine sum_le_sum fun r' _ => ?_
  --> r' : Fin 4 → Fin 27;  x✝ : r' ∈ univ
  --> ⊢ TM 4 3 0 1 1 1 (rows r) (rows r') * (rexp (en2 0 1 1 (rows r') / 2) * on4 … (rows.symm (rows r'))) ≤ rexp (en2 0 1 1 (rows r) / 2) * (… * on4 (sw0 4) r')
  have := vw_eq 0 0 r'
  --> this : on4 (vw 0 0) r' = rexp (en2 0 ((-1) ^ 0) ((-1) ^ 0) (rows r'))
  rw [pow_zero, ← add_halves (en2 ..), on4] at this
  --> this : vw 0 0 ↑(r' 0) ↑(r' 1) ↑(r' 2) ↑(r' 3) = rexp (en2 0 1 1 (rows r') / 2 + en2 0 1 1 (rows r') / 2)
  simp only [on4, sw0, lt_self_iff_false, if_false, this, TM, of_apply, mul_one, bond, exp_add, rows.symm_apply_apply]; /-> ⊢ rexp (en2 0 1 1 (rows r) / 2) * rexp (en2 0 1 1 (rows r') / 2) * rexp (∑ x, 2 / 3 * (sv (rows r x) * sv (rows r' x))) * (rexp (en2 0 1 1 (rows r') / 2) * ↑(trial ↑(r' 0) ↑(r' 1) ↑(r' 2) ↑(r' 3))) ≤ rexp (en2 0 1 1 (rows r) / 2) * (rexp (∑ x, 2 / 3 * (sv (rows r x) * sv (rows r' x))) ^ (2 - 4 / 4) * (rexp (en2 0 1 1 (rows r') / 2) * rexp (en2 0 1 1 (rows r') / 2) * ↑(trial ↑(r' 0) ↑(r' 1) ↑(r' 2) ↑(r' 3)))) -/ linarith only

lemma eps3_le {w} (hw : w < 2) (hp : pp - 1e-12 ≤ pres (2 * hl)) :
    Inv3 (sn (w + 1) (sk (w + 1))) (sn (w + 1) (sk (w + 1) + 1)) (sc (w + 1) (sk (w + 1) + 1)) (eps3 (w + 1)) := by
  obtain ⟨h1, h2⟩ := T.sched2 w hw
  --> h1 : sc (w + 1) 0 = 3;  h2 : sn (w + 1) 0 ≤ 2 * hl
  refine boot3 (by omega) ?_ (lt_add_one _)
  --> ⊢ ell (Zg (sn (w + 1) 0) (sn (w + 1) 0)) (Lam (sn (w + 1) 0) (sn (w + 1) 0)) (sc (w + 1) 0) ≤ ↑(sn (w + 1) 0) / 4 * (↑(sn (w + 1) 0) * (log (con 10) - 12 * (pp - 1e-12)) + Numerics.gp (f432 - 24 * (pp - 1e-12)) 2 (sn (w + 1) 0))
  rw [h1]; /-> ⊢ ell (Zg (sn (w + 1) 0) (sn (w + 1) 0)) (Lam (sn (w + 1) 0) (sn (w + 1) 0)) 3 ≤ … -/ exact base3 (by have := T.sched (w + 1) (by omega) 0; omega) h2 hp perron f432_eq.ge

end
end BC

end

section -- BC.Main


/-! The bounds. -/
quick
namespace BC
open Finset Matrix Metric
open Numerics hiding gp extn ldt
noncomputable section

abbrev phi {K : Type} [RCLike K] (n : ℕ) (z : K) := FF.vec (2 * hl) n z
lemma phi_en (n p) : En (phi n · p) (phi n · p) := (FF.ent 0 n).amp p

lemma rot_orth {p q} (hp : p < 3) (hq : q < 3) : rot p 0 * rot q 0 + rot p 1 * rot q 1 + rot p 2 * rot q 2 = if p = q then 1 else 0 := by
  interval_cases p <;> interval_cases q <;> norm_num [rot, skew] <;> field_simp <;> ring

lemma isBB : IsB fun s p => BB s p := fun s t => by
  --> ⊢ ∑ p, (fun s p => BB ↑s ↑p) s p * (fun s p => BB ↑s ↑p) t p = Real.exp (2 / 3 * (sv s * sv t))
  have (a b c d : ℝ) : ∑ l : Fin 3, (rot 0 l + a * rot 2 l + b * rot 1 l) * (rot 0 l + c * rot 2 l + d * rot 1 l) = 1 + a * c + b * d := by
    have k (p q : Fin 3) := rot_orth p.2 q.2
    --> k : ∀ (p q : Fin 3), rot (↑p) 0 * rot (↑q) 0 + rot (↑p) 1 * rot (↑q) 1 + rot (↑p) 2 * rot (↑q) 2 = if ↑p = ↑q then 1 else 0
    linear_combination (norm := (simp [Fin.sum_univ_three]; ring))
      k 0 0 + a * c * k 2 2 + b * d * k 1 1 + (a + c) * k 0 2 + (b + d) * k 0 1 + (a * d + b * c) * k 1 2
  rw [← isB0]; refine (this ..).trans ?_
  --> ⊢ 1 + √((Real.exp (2 / 3) - Real.exp (-(2 / 3))) / 2) * (↑↑s - 1) * (√((Real.exp (2 / 3) - Real.exp (-(2 / 3))) / 2) * (↑↑t - 1)) + √((Real.exp (2 / 3) + Real.exp (-(2 / 3))) / 2 - 1) * (↑↑s - 1) ^ 2 * (√((Real.exp (2 / 3) + Real.exp (-(2 / 3))) / 2 - 1) * (↑↑t - 1) ^ 2) = ∑ p, B0 s p * B0 t p
  simp [Fin.sum_univ_three, B0, sv, Real.sinh_eq, Real.cosh_eq]

variable [T : Top] {t j : ℕ} {z : ℂ}

lemma phys : FF.Phys := ⟨isBB, by simp [uc], fun s t => by simp [uc, Fin.sum_univ_three, sum_range_succ, skew]; /-> ⊢ (-(BB s 1 * con 9) + BB s 2 * con 8) * BB t 0 + BB s 0 * (-(BB t 1 * con 9) + BB t 2 * con 8) + ((BB s 0 * con 9 + -(BB s 2 * con 7)) * BB t 1 + BB s 1 * (BB t 0 * con 9 + -(BB t 2 * con 7))) + ((-(BB s 0 * con 8) + BB s 1 * con 7) * BB t 2 + BB s 2 * (-(BB t 0 * con 8) + BB t 1 * con 7)) = 0 -/ ring,
  by simp [pc], by simp [pc], T.sizes.1, T.sizes.2.1⟩

lemma er_le (n) (hn : n < 3) (ht : t < cfg (6 - n / 2) + 1) :
    Near (tk (ix t n) 8 = 1) (phi ((n + 1) / 2) (hh t) ⬝ᵥ phi (n / 2) (hh t)) (er t n) := by
  obtain ⟨h0, h1, h2, h3, -⟩ := T.tasks n hn t ht
  --> h0 : 0 ≤ er t n;  h1 : tk (ix t n) 0 = t;  h2 : jb (tk (ix t n) 1) 1 = (n + 1) / 2
  --> h3 : jb (tk (ix t n) 1) 2 = n / 2
  rw [show er t n = node (ix t n) by rw [er, task, first, rest]; simp +contextual] at h0 ⊢
  --> h0 : 0 ≤ node (ix t n)
  --> ⊢ Near (tk (ix t n) 8 = 1) (phi ((n + 1) / 2) (hh t) ⬝ᵥ phi (n / 2) (hh t)) (node (ix t n))
  simpa only [h1, h2, h3] using node_le _ h0

lemma er_abs (n) (hn : n < 3 ∧ n ≠ 1) (ht : t < cfg (6 - n / 2) + 1) : |phi ((n + 1) / 2) (hh t) ⬝ᵥ phi (n / 2) (hh t) - 1| ≤ er t n :=
  abs_le.2 ((er_le n hn.1 ht).imp_right (· ((T.tasks n hn.1 t ht).2.2.2.2.resolve_left hn.2)))

lemma er0 (ht : t < cfg 6 + 1) : |phi 0 (hh t) ⬝ᵥ phi 0 (hh t) - 1| ≤ er t 0 := er_abs 0 (by decide) ht

lemma few (ht : t < cfg 5 + 1) : t < cfg 6 + 1 := ht.trans_le (Nat.succ_le_succ T.count.1)

def z1 (t : ℕ) := phi 1 (hh t) ⬝ᵥ phi 0 (hh t) - 1

lemma res_sq (ht : t < cfg 5 + 1) : nrm (phi 1 (hh t) - phi 0 (hh t)) ^ 2 ≤ er t 0 - 2 * z1 t + er t 2 := by
  have h0 := er0 (few ht)
  --> h0 : |phi 0 (hh t) ⬝ᵥ phi 0 (hh t) - 1| ≤ er t 0
  have h2 : |phi 1 (hh t) ⬝ᵥ phi 1 (hh t) - 1| ≤ _ := er_abs 2 (by decide) ht
  --> h2 : |phi 1 (hh t) ⬝ᵥ phi 1 (hh t) - 1| ≤ er t 2
  unfold z1; generalize phi 0 (hh t) = x, phi 1 (hh t) = y at *
  --> x y : Cf (2 * hl) (2 * hl) → ℝ;  h0 : |x ⬝ᵥ x - 1| ≤ er t 0;  h2 : |y ⬝ᵥ y - 1| ≤ er t 2
  --> ⊢ nrm (y - x) ^ 2 ≤ er t 0 - 2 * (y ⬝ᵥ x - 1) + er t 2
  simp only [← dot_self, dotProduct_sub, sub_dotProduct, dotProduct_comm x y]; /-> ⊢ y ⬝ᵥ y - y ⬝ᵥ x - (y ⬝ᵥ x - x ⬝ᵥ x) ≤ er t 0 - 2 * (y ⬝ᵥ x - 1) + er t 2 -/ linarith only [abs_le.1 h0, abs_le.1 h2]

lemma on_circle (hj : j < 8) (hz : z ∈ sphere (ci (jb j 0) 0 : ℂ) (ci (jb j 0) 1)) :
    ‖(col j 1 z).amp (2 * hl) (2 * hl) ⬝ᵥ (if j < 2 then (col j 2 z).bar else col j 2 z).amp _ _‖ ≤ big j := by
  have h := hj.trans_le T.count.2
  --> h : j < cfg 9
  rw [Cap.dot_amp]; /-> ⊢ ‖net ((col j 1 z).pair (if j < 2 then (col j 2 z).bar else col j 2 z)).ten (2 * hl) (2 * hl)‖ ≤ big j -/ exact net_big h (maj_job h hz)

lemma on_rule (hj : j < 2) : (∀ z ∈ sphere (ci 0 0 : ℂ) (ci 0 1), cnrm (phi j z) ≤ √(big j)) ∧
    ∀ z ∈ sphere (ci 1 0 : ℂ) (ci 1 1), ‖phi j z ⬝ᵥ phi 0 z‖ ≤ big (j + 2) := by
  have t {i} (h : i < 2) : tilt i = 0 := funext fun n => if_neg (by omega)
  obtain ⟨a0, a1, a2, b0, b1, b2⟩ : jb j 0 = 0 ∧ jb j 1 = j ∧ jb j 2 = j ∧ jb (j + 2) 0 = 1 ∧ jb (j + 2) 1 = j ∧ jb (j + 2) 2 = 0 := by
    interval_cases j <;> simp [T.circles]
  constructor <;> intro z hz
  --> z : ℂ;  hz : z ∈ sphere (↑(ci 0 0)) (ci 0 1)  ⊢ cnrm (phi j z) ≤ √(big j)
  · have := on_circle (j := j) (z := z) (by omega) (by rwa [a0])
    --> this : ‖(col j 1 z).amp (2 * hl) (2 * hl) ⬝ᵥ (if j < 2 then (col j 2 z).bar else col j 2 z).amp (2 * hl) (2 * hl)‖ ≤ big j
    rw [if_pos hj] at this; unfold col at this; rw [a0, a1, a2, t two_pos] at this
    --> this : ‖(FF.col 0 z j).amp (2 * hl) (2 * hl) ⬝ᵥ (FF.col 0 z j).bar.amp (2 * hl) (2 * hl)‖ ≤ big j
    refine Real.le_sqrt_of_sq_le (le_trans ?_ ((Complex.re_le_norm _).trans this))
    --> ⊢ cnrm (phi j z) ^ 2 ≤ ((FF.col 0 z j).amp (2 * hl) (2 * hl) ⬝ᵥ (FF.col 0 z j).bar.amp (2 * hl) (2 * hl)).re
    simp only [cnrm_eq, nrm_sq, dotProduct, Cap.amp_bar, Complex.mul_conj']; /-> ⊢ ∑ i, ‖phi j z i‖ ^ 2 ≤ (∑ x, ↑‖(FF.col 0 z j).amp (2 * hl) (2 * hl) x‖ ^ 2).re -/ norm_cast
  --> z : ℂ;  hz : z ∈ sphere (↑(ci 1 0)) (ci 1 1)
  · have := on_circle (j := j + 2) (z := z) (by omega) (by rwa [b0])
    --> this : ‖(col (j + 2) 1 z).amp (2 * hl) (2 * hl) ⬝ᵥ (if j + 2 < 2 then (col (j + 2) 2 z).bar else col (j + 2) 2 z).amp (2 * hl) (2 * hl)‖ ≤ big (j + 2)
    rw [if_neg (by omega)] at this; unfold col at this; /-> this : ‖(FF.col (tilt (jb (j + 2) 0)) z (jb (j + 2) 1)).amp (2 * hl) (2 * hl) ⬝ᵥ (FF.col (tilt (jb (j + 2) 0)) z (jb (j + 2) 2)).amp (2 * hl) (2 * hl)‖ ≤ big (j + 2) -/ rwa [b0, b1, b2, t one_lt_two] at this

lemma tails (k) (hk : k ≤ 3) : tail (dev mm) (con (11 + k)) (FF.A _ *ᵥ ((FF.A _)ᵀ * FF.A _) ^ dep k *ᵥ phi 0 (0 : ℝ)) ≤ 1e-27 := by
  obtain ⟨a0, a1, a2, c0, c1, v0, h⟩ := T.tilts k (by omega)
  --> a0 : jb (k + 4) 0 = k + 2;  a1 : jb (k + 4) 1 = dep k + 1;  a2 : jb (k + 4) 2 = dep k
  --> c0 : ci (k + 2) 0 = 0;  c1 : ci (k + 2) 1 = 0;  v0 : 0 ≤ tilt (k + 2) (dep k)
  --> h : Real.exp (-(tilt (k + 2) (dep k) * con (11 + k))) * big (k + 4) ≤ 1e-27
  refine (phys.tail_le (n := dep k) (v := tilt (k + 2)) (fun _ h => if_neg fun e => h.ne (e.2.2.trans a2)) v0 _).trans (le_trans (mul_le_mul_of_nonneg_left ?_ (Real.exp_pos _).le) h)
  --> ⊢ (FF.col (tilt (k + 2)) 0 (dep k + 1)).amp (2 * hl) (2 * hl) ⬝ᵥ (FF.col (tilt (k + 2)) 0 (dep k)).amp (2 * hl) (2 * hl) ≤ big (k + 4)
  have := on_circle (j := k + 4) (z := (0 : ℝ)) (by omega) (by simp [a0, c0, c1])
  --> this : ‖(col (k + 4) 1 ↑0).amp (2 * hl) (2 * hl) ⬝ᵥ (if k + 4 < 2 then (col (k + 4) 2 ↑0).bar else col (k + 4) 2 ↑0).amp (2 * hl) (2 * hl)‖ ≤ big (k + 4)
  rw [if_neg (by omega)] at this; unfold col at this
  --> this : ‖(FF.col (tilt (jb (k + 4) 0)) (↑0) (jb (k + 4) 1)).amp (2 * hl) (2 * hl) ⬝ᵥ (FF.col (tilt (jb (k + 4) 0)) (↑0) (jb (k + 4) 2)).amp (2 * hl) (2 * hl)‖ ≤ big (k + 4)
  rw [a0, a1, a2, dotProduct, (En.sum fun p => ((FF.ent _ _).amp p).mul ((FF.ent _ _).amp p)).2, Complex.norm_real] at this
  --> this : ‖∑ i, (FF.col (tilt (k + 2)) 0 (dep k + 1)).amp (2 * hl) (2 * hl) i * (FF.col (tilt (k + 2)) 0 (dep k)).amp (2 * hl) (2 * hl) i‖ ≤ big (k + 4)
  exact (le_abs_self _).trans this

lemma er1 (ht : t < cfg 6 + 1) : -er t 1 ≤ z1 t ∧ z1 t ≤ crude t := by
  have h : Near _ (phi 1 (hh t) ⬝ᵥ phi 0 (hh t)) _ := er_le 1 (by decide) ht
  --> h : Near (tk (ix t 1) 8 = 1) (phi 1 (hh t) ⬝ᵥ phi 0 (hh t)) (er t 1)
  refine ⟨h.1, ?_⟩
  --> ⊢ z1 t ≤ crude t
  unfold crude; split_ifs with p k
  --> p : tk (ix t 1) 8 = 1  ⊢ z1 t ≤ er t 1
  · exact h.2 p
  --> p : ¬tk (ix t 1) 8 = 1;  k : t < cfg 5 + 1  ⊢ z1 t ≤ (er t 0 + er t 2) / 2
  · linarith only [(sq_nonneg _).trans (res_sq k)]
  --> p : ¬tk (ix t 1) 8 = 1;  k : ¬t < cfg 5 + 1  ⊢ z1 t ≤ big 3
  have e := En.sum (S := univ) fun p => (phi_en 1 p).mul (phi_en 0 p)
  --> e : En (fun z => ∑ i, phi 1 z i * phi 0 z i) fun x => ∑ i, phi 1 x i * phi 0 x i
  have := e.1.le (a := hh t) (by rw [mem_ball_iff_norm]; exact_mod_cast (T.rules 1 one_lt_two).2.1 t ht) (on_rule one_lt_two).2
  --> this : ‖∑ i, phi 1 (↑(hh t)) i * phi 0 (↑(hh t)) i‖ ≤ big (1 + 2)
  rw [e.2, Complex.norm_real] at this
  --> this : ‖∑ i, phi 1 (hh t) i * phi 0 (hh t) i‖ ≤ big (1 + 2)
  exact (sub_le_self _ zero_le_one).trans ((le_abs_self _).trans this)

lemma some_case : ∃ q < 256, ∀ t < cfg 6 + 1, bot q t ≤ z1 t ∧ z1 t ≤ roof q t := by
  have k {f : ℕ → ℝ} {z} (n) (h0 : f 0 ≤ z) (h1 : z ≤ f (n + 1)) : ∃ q < n + 1, f q ≤ z ∧ z ≤ f (q + 1) := by
    induction n with
    --> h1 : z ≤ f (0 + 1)  ⊢ ∃ q < 0 + 1, f q ≤ z ∧ z ≤ f (q + 1)
    | zero => exact ⟨0, one_pos, h0, h1⟩
    --> ih : z ≤ f (n + 1) → ∃ q < n + 1, f q ≤ z ∧ z ≤ f (q + 1);  h1 : z ≤ f (n + 1 + 1)
    --> ⊢ ∃ q < n + 1 + 1, f q ≤ z ∧ z ≤ f (q + 1)
    | succ n ih => exact (le_total z (f (n + 1))).elim (fun h => (ih h).imp fun _ => .imp_left Nat.lt_succ_of_lt) (⟨n + 1, lt_add_one _, ·, h1⟩)
  obtain ⟨q, hq, h⟩ : ∃ q < 256, 1 < cfg 6 + 1 → bot q 1 ≤ z1 1 ∧ z1 1 ≤ bot (q + 1) 1 := by
    by_cases h : 1 < cfg 6 + 1
    --> h : 1 < cfg 6 + 1
    · exact (k (f := (bot · 1)) 255 (by simpa [bot] using (er1 h).1) ((er1 h).2.trans_eq (by simp only [bot, if_true]; ring))).imp
        fun _ => .imp_right fun h _ => h
    --> h : ¬1 < cfg 6 + 1
    · exact ⟨0, by decide, (absurd · h)⟩
  refine ⟨q, hq, fun t ht => ?_⟩
  --> t : ℕ;  ht : t < cfg 6 + 1
  by_cases e : t = 1
  --> e : t = 1
  · subst e; rw [roof, if_pos rfl]; /-> ht : 1 < cfg 6 + 1  ⊢ bot q 1 ≤ z1 1 ∧ z1 1 ≤ bot (q + 1) 1 -/ exact h ht
  --> e : ¬t = 1
  · rw [roof, bot, if_neg e, if_neg e, add_zero]; /-> ⊢ -er t 1 ≤ z1 t ∧ z1 t ≤ crude t -/ exact er1 ht

theorem bounds : ∃ q < 256, lower q ≤ value ∧ value ≤ upper q := by
  obtain ⟨q, hq, hz⟩ := some_case
  --> q : ℕ;  hq : q < 256;  hz : ∀ t < cfg 6 + 1, bot q t ≤ z1 t ∧ z1 t ≤ roof q t
  refine ⟨q, hq, ?_⟩
  --> ⊢ lower q ≤ value ∧ value ≤ upper q
  have R (i) (hi : i < 2) : Nodes (cfg (5 + i)) hh (ci i 0) (ci i 1) ∧ 0 < |nw i 0| := have ⟨a, b, c, d⟩ := T.rules i hi; ⟨⟨a, b, c⟩, d⟩
  obtain ⟨⟨R0, w0⟩, R1, w1⟩ := And.intro (R 0 two_pos) (R 1 one_lt_two)
  --> R0 : Nodes (cfg (5 + 0)) hh (ci 0 0) (ci 0 1);  w0 : 0 < |nw 0 0|
  --> R1 : Nodes (cfg (5 + 1)) hh (ci 1 0) (ci 1 1);  w1 : 0 < |nw 1 0|
  obtain ⟨φ', d0, d1⟩ := phys.der (2 * hl)
  --> φ' : Cf (2 * hl) (2 * hl) → ℝ
  --> d0 : ∀ (p : Cf (2 * hl) (2 * hl)), HasDerivAt (fun x => FF.vec (2 * hl) 0 x p) (φ' p) 0
  --> d1 : ∀ (p : Cf (2 * hl) (2 * hl)), HasDerivAt (fun x => (FF.vec (2 * hl) 1 x - FF.vec (2 * hl) 0 x) p) (FF.r' (2 * hl) φ' p) 0
  have e1 : phi 1 (0 : ℝ) = _ := phys.amp_col fun _ _ => rfl
  --> e1 : phi 1 0 = ((FF.A (2 * hl))ᵀ * FF.A (2 * hl)) ^ 1 *ᵥ FF.vec (2 * hl) 0 0
  rw [pow_one] at e1
  --> e1 : phi 1 0 = ((FF.A (2 * hl))ᵀ * FF.A (2 * hl)) *ᵥ FF.vec (2 * hl) 0 0
  obtain ⟨n1, n2, -⟩ := T.num q hq
  --> n1 : 0 < sc 2 (sk 2 + 1);  n2 : sc 2 (sk 2 + 1) ≤ 2 * hl
  obtain ⟨h0, h1, h2⟩ : |phi 0 (hh 0) ⬝ᵥ phi 0 (hh 0) - 1| ≤ 1e-15 ∧ |z1 0| ≤ 2e-13 ∧ nrm (phi 1 (hh 0) - phi 0 (hh 0)) ^ 2 + 1e-21 ≤ 4e-13 := by
    have a := res_sq (Nat.succ_pos _)
    --> a : nrm (phi 1 (hh 0) - phi 0 (hh 0)) ^ 2 ≤ er 0 0 - 2 * z1 0 + er 0 2
    refine ⟨(er0 (Nat.succ_pos _)).trans T.small.1, abs_le.2 ⟨?_, ?_⟩, ?_⟩ <;>
      linarith only [a, (sq_nonneg _).trans a, (er1 (Nat.succ_pos _)).1, T.small]
  rw [z1] at h1; rw [R0.zero] at h0 h1 h2
  --> h0 : |phi 0 0 ⬝ᵥ phi 0 0 - 1| ≤ 1e-15;  h1 : |phi 1 0 ⬝ᵥ phi 0 0 - 1| ≤ 2e-13
  --> h2 : nrm (phi 1 0 - phi 0 0) ^ 2 + 1e-21 ≤ 4e-13
  obtain ⟨ρ, ap, hρ⟩ : ∃ ρ, Approx ((FF.A _)ᵀ * FF.A _) (phi 0 (0 : ℝ)) ρ ∧ ρ ^ 2 = nrm (phi 1 (0 : ℝ) - phi 0 0) ^ 2 + 1e-21 := by
    have s0 : (0 : ℝ) ≤ 1e-21 := by norm_num
    have s1 := le_add_of_nonneg_left (a := (1e-21 : ℝ)) (sq_nonneg (nrm (phi 1 (0 : ℝ) - phi 0 0)))
    --> s1 : 1e-21 ≤ nrm (phi 1 0 - phi 0 0) ^ 2 + 1e-21
    have e := Real.sq_sqrt (s0.trans s1)
    --> e : √(nrm (phi 1 0 - phi 0 0) ^ 2 + 1e-21) ^ 2 = nrm (phi 1 0 - phi 0 0) ^ 2 + 1e-21
    rw [dotProduct_comm, e1] at h1
    --> h1 : |phi 0 0 ⬝ᵥ ((FF.A (2 * hl))ᵀ * FF.A (2 * hl)) *ᵥ FF.vec (2 * hl) 0 0 - 1| ≤ 2e-13
    exact ⟨_, ⟨h0, h1, s1.trans e.ge, Real.le_sqrt_of_sq_le (by rw [e1]; exact le_add_of_nonneg_right s0), e.trans_le h2⟩, e⟩
  --> ρ : ℝ;  ap : Approx ((FF.A (2 * hl))ᵀ * FF.A (2 * hl)) (phi 0 0) ρ
  --> hρ : ρ ^ 2 = nrm (phi 1 0 - phi 0 0) ^ 2 + 1e-21
  have e2 (x : ℝ) : ∑ p, (phi 1 x p - phi 0 x p) * phi 0 x p = phi 1 x ⬝ᵥ phi 0 x - 1 - (phi 0 x ⬝ᵥ phi 0 x - 1) := by
    rw [sub_sub_sub_cancel_right]; /-> ⊢ ∑ p, (phi 1 x p - phi 0 x p) * phi 0 x p = phi 1 x ⬝ᵥ phi 0 x - phi 0 x ⬝ᵥ phi 0 x -/ exact sub_dotProduct ..
  have hp := ap.pres_ge isBB (by omega)
  --> hp : FF.p - 1e-12 ≤ pres (2 * hl)
  have s := T.sched1
  --> s : sn 1 (sk 1) ≤ 2 * hl ∧ sn 1 (sk 1 + 1) = 2 * (2 * hl) ∧ sc 1 (sk 1 + 1) = 2 * hl ∧ sn 2 (sk 2 + 1) = 2 * hl
  have i1 := eps3_le two_pos hp
  --> i1 : Inv3 (sn (0 + 1) (sk (0 + 1))) (sn (0 + 1) (sk (0 + 1) + 1)) (sc (0 + 1) (sk (0 + 1) + 1)) (eps3 (0 + 1))
  have i2 := eps3_le one_lt_two hp
  --> i2 : Inv3 (sn (1 + 1) (sk (1 + 1))) (sn (1 + 1) (sk (1 + 1) + 1)) (sc (1 + 1) (sk (1 + 1) + 1)) (eps3 (1 + 1))
  simp only [Nat.reduceAdd, s] at i1 i2
  --> i1 : Inv3 (sn 1 (sk 1)) (2 * (2 * hl)) (2 * hl) (eps3 1)
  --> i2 : Inv3 (sn 2 (sk 2)) (2 * hl) (sc 2 (sk 2 + 1)) (eps3 2)
  have en (p) := (phi_en 1 p).sub (phi_en 0 p)
  --> en : ∀ (p : Cf (2 * hl) (2 * hl)), En (fun z => phi 1 z p - phi 0 z p) fun x => phi 1 x p - phi 0 x p
  obtain ⟨⟨a0, b0⟩, a1, b1⟩ := And.intro (on_rule two_pos) (on_rule one_lt_two)
  --> a0 : ∀ z ∈ sphere (↑(ci 0 0)) (ci 0 1), cnrm (phi 0 z) ≤ √(big 0)
  --> b0 : ∀ z ∈ sphere (↑(ci 1 0)) (ci 1 1), ‖phi 0 z ⬝ᵥ phi 0 z‖ ≤ big (0 + 2)
  --> a1 : ∀ z ∈ sphere (↑(ci 0 0)) (ci 0 1), cnrm (phi 1 z) ≤ √(big 1)
  --> b1 : ∀ z ∈ sphere (↑(ci 1 0)) (ci 1 1), ‖phi 1 z ⬝ᵥ phi 0 z‖ ≤ big (1 + 2)
  have k0 := (R0.fdv (b := atnode 0) w0 0 (phi_en 0) d0 a0 fun t ht => by
    --> t : ℕ;  ht : t < cfg (5 + 0) + 1  ⊢ nrm (phi 0 (hh t)) ≤ atnode 0 t
    rw [atnode, if_pos rfl]; exact Real.le_sqrt_of_sq_le (dot_self (phi 0 (hh t)) ▸ sub_le_iff_le_add'.1 (abs_le.1 (er0 (few ht))).2)).trans T.slopes.1
  --> k0 : nrm (φ' - 0 • phi 0 0) ≤ 20000
  have k1 := R0.fdv (f := fun x => phi 1 x - phi 0 x) (b := atnode (q + 2)) w0 pull en d1
    (fun z hz => (cnrm_sub ..).trans (add_le_add (a1 z hz) (a0 z hz))) fun t ht => by
      --> t : ℕ;  ht : t < cfg (5 + 0) + 1  ⊢ nrm (phi 1 (hh t) - phi 0 (hh t)) ≤ atnode (q + 2) t
      rw [atnode, if_neg (by omega), if_neg (by omega), Nat.add_sub_cancel]
      --> ⊢ nrm (phi 1 (hh t) - phi 0 (hh t)) ≤ √(er t 0 - 2 * bot q t + er t 2)
      exact Real.le_sqrt_of_sq_le (by linarith only [res_sq ht, (hz t (few ht)).1])
  --> k1 : nrm (FF.r' (2 * hl) φ' - pull • (phi 1 0 - phi 0 0)) ≤ fdb (cfg (5 + 0)) hh (nodew (cfg (5 + 0)) hh (ci 0 0) (ci 0 1)) (ci 0 0) (ci 0 1) (√(big 1) + √(big 0)) pull (atnode (q + 2))
  have fd {F f f' b M} := R1.fd (F := F) (f := f) (f' := f') (b := b) (M := M) w1 0
  --> fd : ∀ {F : ℂ → ℂ} {f : ℝ → ℝ} {f' : ℝ} {b : ℕ → ℝ} {M : ℝ}, En F f → HasDerivAt f f' 0 → (∀ z ∈ sphere (↑(ci 1 0)) (ci 1 1), ‖F z‖ ≤ M) → (∀ t < cfg (5 + 1) + 1, |f (hh t)| ≤ b t) → |f' - 0 * f 0| ≤ fdb (cfg (5 + 1)) hh (nodew (cfg (5 + 1)) hh (ci 1 0) (ci 1 1)) (ci 1 0) (ci 1 1) M 0 b
  simp only [zero_mul, zero_smul, sub_zero] at k0 fd
  --> k0 : nrm φ' ≤ 20000
  --> fd : ∀ {F : ℂ → ℂ} {f : ℝ → ℝ} {f' : ℝ} {b : ℕ → ℝ} {M : ℝ}, En F f → HasDerivAt f f' 0 → … → … → |f'| ≤ …
  rw [e1] at hρ k1
  --> hρ : ρ ^ 2 = nrm (((FF.A (2 * hl))ᵀ * FF.A (2 * hl)) *ᵥ FF.vec (2 * hl) 0 0 - phi 0 0) ^ 2 + 1e-21
  --> k1 : nrm (FF.r' (2 * hl) φ' - pull • (((FF.A (2 * hl))ᵀ * FF.A (2 * hl)) *ᵥ FF.vec (2 * hl) 0 0 - phi 0 0)) ≤ …
  refine level (K := fun k => con (11 + k)) (φ' := φ') (d := drift q) dep rfl T.depth rfl rfl isBB ap hρ Fam.vec_inv
    ⟨by omega, by rw [eps3, boot_succ]; exact Real.exp_pos _, T.perron1.2.2, fun a b h => i1 a b (by omega)⟩
    (i2 _ _ (by have := T.sched 2 (by omega) (sk 2); omega)) (le_trans ?_ T.perron1.2.1)
    k0 ?_ k1 (R1.signed (b := 0.001) (l := fun t => bot q t - er t 0) (u := fun t => roof q t + er t 0) rfl w1 (.sum (S := univ) fun p => (en p).mul (phi_en 0 p)) ((HasDerivAt.fun_sum fun p _ => (d1 p).mul (d0 p)).congr_deriv ?_)
      (fun z hz => le_of_eq_of_le (congr_arg _ (sub_dotProduct ..)) (norm_sub_le_of_le (b1 z hz) (b0 z hz))) ?_ fun t ht => ?_) tails rfl rfl (T.num q hq)
  --> ⊢ Real.exp (↑(2 * hl) ^ 2 * (pres (2 * hl) - FF.p)) ≤ Real.exp (area * (Real.log (con 10) / 12 - pp))
  · have := pres_le_log (A := 2 * hl) le_rfl 4 3 (by have := T.sizes; /-> this : 0 < du ∧ 0 < dp ∧ 2 ≤ hl ∧ 0 < Q ∧ Q = 12 ∧ 0 < DD ∧ DD = 7  ⊢ 0 < 4 ∧ 4 ≤ 2 * hl ∧ 0 < 3 ∧ 3 ≤ 2 * hl -/ omega)
    --> this : ↑4 * ↑3 * pres (2 * hl) ≤ Real.log (Lam 4 3)
    rw [area]; gcongr; push_cast at this; /-> this : 4 * 3 * pres (2 * hl) ≤ Real.log (Lam 4 3)  ⊢ pres (2 * hl) ≤ Real.log (con 10) / 12 -/ linarith only [this, perron]
  --> ⊢ |phi 0 0 ⬝ᵥ φ'| ≤ 1e-9
  · have := (fd (b := atnode 1) ((En.sum (S := univ) fun p => (phi_en 0 p).mul (phi_en 0 p)).sub (.const 1))
      ((HasDerivAt.fun_sum fun p _ => (d0 p).mul (d0 p)).sub_const 1) (fun z hz => norm_sub_le_of_le (b0 z hz) (by simp))
      fun t ht => er0 ht).trans T.slopes.2
    --> this : |∑ i, (φ' i * FF.vec (2 * hl) 0 0 i + FF.vec (2 * hl) 0 0 i * φ' i)| ≤ 2e-9
    simp only [mul_comm (φ' _), ← two_mul, ← mul_sum, abs_mul, abs_two] at this
    --> this : 2 * |∑ i, FF.vec (2 * hl) 0 0 i * φ' i| ≤ 2e-9
    rw [dotProduct]; /-> ⊢ |∑ i, phi 0 0 i * φ' i| ≤ 1e-9 -/ linarith only [this]
  · rw [sum_add_distrib, add_comm, dotProduct_comm, dotProduct_comm (phi 0 0)]; exact congr_arg (fun x => (x - _) ⬝ᵥ φ' + _) e1
  --> ⊢ |∑ i, (phi 1 0 i - phi 0 0 i) * phi 0 0 i| ≤ 1e-3
  · rw [e2]; /-> ⊢ |phi 1 0 ⬝ᵥ phi 0 0 - 1 - (phi 0 0 ⬝ᵥ phi 0 0 - 1)| ≤ 1e-3 -/ exact ((abs_sub ..).trans (add_le_add h1 h0)).trans (by norm_num)
  --> t : ℕ;  ht : t < cfg (5 + 1) + 1
  --> ⊢ bot q t - er t 0 ≤ ∑ i, (phi 1 (hh t) i - phi 0 (hh t) i) * phi 0 (hh t) i ∧ ∑ i, (phi 1 (hh t) i - phi 0 (hh t) i) * phi 0 (hh t) i ≤ roof q t + er t 0
  · rw [e2]; /-> ⊢ bot q t - er t 0 ≤ phi 1 (hh t) ⬝ᵥ phi 0 (hh t) - 1 - (phi 0 (hh t) ⬝ᵥ phi 0 (hh t) - 1) ∧ phi 1 (hh t) ⬝ᵥ phi 0 (hh t) - 1 - (phi 0 (hh t) ⬝ᵥ phi 0 (hh t) - 1) ≤ roof q t + er t 0 -/ exact ⟨sub_le_sub (hz t ht).1 (abs_le.1 (er0 ht)).2, (sub_le_sub (hz t ht).2 (abs_le.1 (er0 ht)).1).trans (sub_neg_eq_add ..).le⟩

end
end BC

end

section -- BC.Lower

theorem main : Facts → Lower (0.9315953296967040401729) :=
  fun h => have T := BC.Top.of h; have ⟨q, hq, b⟩ := BC.bounds; (T.bounds q hq).1.trans b.1

end
```

## Numerical facts for the upper bound

The proof assumes some finite numerical facts, as the proposition `Facts`, with their definitions in the namespace `Numerics`. They were checked in ball arithmetic by a generated program, which isn't shown.

## Proof for the upper bound

What is the same as in the lower bound's proof, or nearly so, is left out.

```lean
-- Left out here: 1211 repetitive declarations (instCharZeroReal_proof, instAddLeftMonoReal_proof, instAddRightMonoReal_proof, …, bounds).
section

theorem main : Facts → Upper (0.9315953296967040404297) :=
  fun h => have T := BC.Top.of h; have ⟨q, hq, b⟩ := BC.bounds; b.2.trans (T.bounds q hq).2

end
```
